# HeNH⁺: Rydberg level: bounds proved in Lean

## Problem

I want rigorous lower and upper bounds on the binding energy, in hartree, of a Rydberg level of the cluster HeNH⁺. It is the ground-state energy with one electron fewer, minus the 100th lowest level among states with total spin 1/2. Levels are counted with their spatial degeneracy, and each spin multiplet counts once. The Hamiltonian is the nonrelativistic Coulomb one, with fixed point nuclei, and the energy includes their repulsion. The Lean file below gives their positions in bohr.

## Result

The exact value is between -13.845931 and 370.112722.

## The claim in Lean 4

```lean
import Mathlib

open MeasureTheory

abbrev Space := EuclideanSpace ℝ (Fin 3)

/-- `N` quantum particles: their masses, their potential energy, and a condition on their wave function. -/
structure Particles (N : ℕ) where
  mass : Fin N → ℝ
  potential : (Fin N → Space) → ℝ
  Allowed : ((Fin N → Space) → ℝ) → Prop

def Particles.IsState {N : ℕ} (S : Particles N) (ψ : (Fin N → Space) → ℝ) : Prop :=
  ContDiff ℝ (⊤ : ℕ∞) ψ ∧ HasCompactSupport ψ ∧ S.Allowed ψ ∧ ∫ x, ψ x ^ 2 = 1

noncomputable def kinetic {N : ℕ} (mass : Fin N → ℝ) (ψ : (Fin N → Space) → ℝ)
    (x : Fin N → Space) : ℝ :=
  ∑ i, ∑ k, fderiv ℝ ψ x (Pi.single i (EuclideanSpace.single k 1)) ^ 2 / (2 * mass i)

noncomputable def Particles.energy {N : ℕ} (S : Particles N) (ψ : (Fin N → Space) → ℝ) : ℝ :=
  ∫ x, (kinetic S.mass ψ x + S.potential x * ψ x ^ 2)

noncomputable def Particles.groundEnergy {N : ℕ} (S : Particles N) : ℝ :=
  sInf (S.energy '' {ψ | S.IsState ψ})

/-- The Pauli principle for electrons, of which the first `up` have spin up and the rest spin down. -/
def Pauli {N : ℕ} (up : ℕ) (ψ : (Fin N → Space) → ℝ) : Prop :=
  ∀ i j : Fin N, i ≠ j → (i.val < up ↔ j.val < up) → ∀ x, ψ (x ∘ Equiv.swap i j) = -ψ x

/-- The Coulomb energy of electrons at `x`, among nuclei given as (charge, position). -/
noncomputable def coulomb {N : ℕ} (nuclei : List (ℝ × Space)) (x : Fin N → Space) : ℝ :=
  ∑ i, ((∑ j ∈ Finset.Iio i, 1 / ‖x i - x j‖) - (nuclei.map fun n => n.1 / ‖x i - n.2‖).sum)

/-- The Coulomb repulsion of the nuclei, with each pair counted once. -/
noncomputable def nuclearRepulsion : List (ℝ × Space) → ℝ
  | [] => 0
  | n :: rest => (rest.map fun m => n.1 * m.1 / ‖n.2 - m.2‖).sum + nuclearRepulsion rest

/-- `N` electrons, `up` of them with spin up, among fixed nuclei. -/
noncomputable def molecule (N up : ℕ) (nuclei : List (ℝ × Space)) : Particles N where
  mass _ := 1
  potential x := coulomb nuclei x + nuclearRepulsion nuclei
  Allowed := Pauli up

/-- The same particles, with a further condition on their wave function. -/
def Particles.restrict {N : ℕ} (S : Particles N) (P : ((Fin N → Space) → ℝ) → Prop) : Particles N :=
  { S with Allowed := fun ψ => S.Allowed ψ ∧ P ψ }

/-- The same particles, with `V` added to their potential energy. -/
def Particles.perturb {N : ℕ} (S : Particles N) (V : (Fin N → Space) → ℝ) : Particles N :=
  { S with potential := fun x => S.potential x + V x }

/-- The energy levels, by the min-max principle. They are counted from 0, with multiplicity. -/
noncomputable def Particles.level {N : ℕ} (S : Particles N) (k : ℕ) : ℝ :=
  sInf {E | ∃ ψ : Fin (k + 1) → (Fin N → Space) → ℝ, ∀ c : Fin (k + 1) → ℝ, ∑ a, c a ^ 2 = 1 →
    S.IsState (∑ a, c a • ψ a) ∧ S.energy (∑ a, c a • ψ a) ≤ E}

noncomputable def mean {N : ℕ} (f ψ : (Fin N → Space) → ℝ) : ℝ :=
  ∫ x, f x * ψ x ^ 2

/-- The value of `A` in the ground state, or its least value if there are several: the lower limit of
`A ψ` as the energy of `ψ` tends to the lowest. -/
noncomputable def Particles.groundValue {N : ℕ} (S : Particles N) (A : ((Fin N → Space) → ℝ) → ℝ) : ℝ :=
  sSup {a | ∃ ε > 0, ∀ ψ, S.IsState ψ → S.energy ψ ≤ S.groundEnergy + ε → a ≤ A ψ}

/-- Fock's condition that the spin can't be raised. With `Pauli up`, it makes the total spin exactly `up - N / 2`. -/
def PureSpin {N : ℕ} (up : ℕ) (ψ : (Fin N → Space) → ℝ) : Prop :=
  ∀ j : Fin N, up ≤ j.val → ∀ x, ψ x = ∑ i : Fin N with i.val < up, ψ (x ∘ Equiv.swap i j)

noncomputable def nuclei : List (ℝ × Space) :=
  [(7, !₂[-0.536, -0.272, 0]), (1, !₂[-0.794, 1.746, 0]), (2, !₂[2.274, 0.08, 0])]

noncomputable def states : Particles 9 :=
  (molecule 9 5 nuclei).restrict fun ψ =>
    PureSpin 5 ψ

noncomputable def quantity : ℝ :=
  (molecule 8 4 nuclei).groundEnergy - states.level 99

def Claim (bound : ℝ) : Prop :=
  bound ≤ quantity
```

## Numerical facts

These assertions were checked in ball arithmetic. The proof assumes them, as the proposition `Facts` about exact real numbers, with their definitions in the namespace `Numerics`. A body of `...` stands for an array in the certificate.

```python
# Left out here: 114 repetitive lines, which define qm_gauss_derivative, qm_gauss_coefficient, qm_boys_down, qm_hermite_coulomb, qm_expansion, qm_product, qm_overlap, qm_slopes, qm_triple, qm_oscillator, qm_cell, qm_below_gaussian and more.

# Means of radial functions over a unit Gaussian charge exp(-r^2 / t), whose centre has squared distance d.
def m_coul(t: Real, d: Real) -> Real:
    r = sqrt(d)
    q = sqrt(t)
    return erf(r / q) / r if t < 4096 * d else 2 / (rpi * q) * boys(0, d / t)

def m_one(t: Real, d: Real, m: Real) -> Real:
    return (d + t / 2) * m + sqrt(t) / rpi * exp(-(d / t))

def m_poly(c1: Real, c2: Real, c3: Real, c4: Real, c5: Real, c6: Real, t: Real, d: Real) -> Real:
    m = m_coul(t, d)
    u = t * t
    m1 = m_one(t, d, m)
    m2 = d + 1.5 * t
    e3 = m2 + t
    e4 = e3 + t
    e5 = e4 + t
    m3 = e3 * m1 - 0.5 * u * m
    m4 = e4 * m2 - 1.5 * u
    return c1 * m1 + c2 * m2 + c3 * m3 + c4 * m4 + c5 * (e5 * m3 - 3 * u * m1) + c6 * ((e5 + t) * m4 - 5 * u * m2)

def m_poly8(c1: Real, c2: Real, c3: Real, c4: Real, c5: Real, c6: Real, c7: Real, c8: Real, t: Real, d: Real) -> Real:
    return m_poly(c1, c2, c3 - 7.5 * t * t * c7, c4 - 10.5 * t * t * c8, c5 + (d + 6.5 * t) * c7, c6 + (d + 7.5 * t) * c8, t, d)

def m_gauss(b: Real, t: Real, d: Real) -> Real:
    return exp(-(b * d / (1 + b * t))) / sqrt(1 + b * t) ** 3

def dist2(x: Real, y: Real, z: Real, u: Real, v: Real, w: Real) -> Real:
    a = x - u
    b = y - v
    c = z - w
    return a * a + b * b + c * c

def g_ovl(a: Real, b: Real, d: Real) -> Real:
    return exp(-(a * b / (a + b) * d)) * sqrt(pi * (1 / (a + b))) ** 3

def g_kin(a: Real, b: Real, d: Real) -> Real:
    m = a * b / (a + b)
    return g_ovl(a, b, d) * m * (3 - 2 * m * d)

def g_inv(a: Real, b: Real, d: Real) -> Real:
    return sqrt(pi * (1 / a)) ** 3 * sqrt(pi * (1 / b)) ** 3 * m_coul(1 / a + 1 / b, d) / (2 * pi)

def g_mid(a: Real, x: Real, b: Real, y: Real) -> Real:
    return (a * x + b * y) / (a + b)

def nZ(c: Nat) -> Real:
    return real(7) if c == 0 else real(1) if c == 1 else real(2) if c == 2 else real(1)
def nX(c: Nat) -> Real:
    return -0.536 if c == 0 else -0.794 if c == 1 else 2.274
def nY(c: Nat) -> Real:
    return -0.272 if c == 0 else 1.746 if c == 1 else 0.08
def nD(a: Nat, b: Nat) -> Real:
    return dist2(nX(a), nY(a), 0, nX(b), nY(b), 0)
enuc = sum(nZ(a) * nZ(b) / sqrt(nD(a, b)) for a in range(3) for b in range(a))

# The soft part of the repulsion, and the charges of its mean field.
def wc(t: Nat) -> Real: ...
def wb(t: Nat) -> Real: ...
def sgq(j: Nat) -> Real: ...
def sgt(j: Nat) -> Real: ...
assert all(0 < wc(t) and 0 < wb(t) for t in range(4)) and all(0 <= sgt(j) for j in range(6))
wzero = sum(wc(t) for t in range(4))
eself = sum(sgq(a) * sum(wc(t) * m_gauss(wb(t), sgt(a) + sgt(b), nD(a // 2, b // 2)) for t in range(4)) * sgq(b) for a in range(6) for b in range(6)) / 2
@table(4, 8)
def uc(c: Nat, i: Nat) -> Real:
    return sgq(2 * c + i // 4) * wc(i % 4) / sqrt(1 + wb(i % 4) * sgt(2 * c + i // 4)) ** 3 if c < 3 else wc(i % 4) / 2
@table(4, 8)
def ub(c: Nat, i: Nat) -> Real:
    return wb(i % 4) / (1 + wb(i % 4) * sgt(2 * c + i // 4)) if c < 3 else wb(i % 4)
assert all(0 <= uc(c, i) and 0 < ub(c, i) for c in range(4) for i in range(8))

# Polynomials above the reciprocals of the screened potentials.
def kc(c: Nat, i: Nat) -> Real: ...
def kal(c: Nat) -> Real: ...
def kbe(c: Nat) -> Real: ...
def kmesh() -> Nat: ...
def kdeg(c: Nat) -> Nat:
    return 7 if c < 3 else 5
def kg(i: Nat) -> Real:
    return i / (kmesh() + 1 - i)
def kcell(c: Nat, r: Real, s: Real) -> Real:
    p = sum(min(kc(c, i) * r ** i, kc(c, i) * s ** i) for i in range(kdeg(c) + 1))
    return max(0, kal(c) + min(p * exp(-kbe(c) * s ** 2), p * exp(-kbe(c) * r ** 2))) * (nZ(c) - s * sum(uc(c, i) * exp(-ub(c, i) * r ** 2) for i in range(8)))
def kfar(c: Nat, r: Real) -> Real:
    return r ** kdeg(c) * sum(min(kc(c, i) * real(0) ** (kdeg(c) - i), kc(c, i) * (1 / r) ** (kdeg(c) - i)) for i in range(kdeg(c) + 1))
def ktail(c: Nat, r: Real) -> Real:
    return max(0, kal(c) + (kfar(c, r) if kbe(c) == 0 else 0)) * (nZ(c) - sum(uc(c, i) / (ub(c, i) * r) for i in range(8)))
assert 0 < kmesh() and all(0 <= kbe(c) and 0 < kfar(c, kg(kmesh())) and 1 <= ktail(c, kg(kmesh())) and all(1 <= kcell(c, kg(j), kg(j + 1)) for j in range(kmesh())) for c in range(4))
assert kal(3) == 0 and kbe(3) == 0

# Gaussians above each potential, less a Hardy term. The first 8 are tight.
def vA(c: Nat, t: Nat) -> Real: ...
def va(c: Nat, t: Nat) -> Real: ...
def veps(c: Nat) -> Real: ...
def vconst(c: Nat) -> Real: ...
def vmesh(i: Nat) -> Real: ...
def vcells() -> Nat: ...
def vP(c: Nat, r: Real, R: Real, k: Nat) -> Real:
    return qm_below_poles(veps(c), -nZ(c), 3, r, R, k) + sum(qm_below_gaussian(vA(c, j), va(c, j), 3, r, R, k) for j in range(19)) + sum(qm_below_gaussian(uc(c, j), ub(c, j), 3, r, R, k) for j in range(8))
assert 0 < vcells() and vmesh(0) == 0 and vmesh(vcells()) == 0 and all(0 < veps(c) and all(0 < va(c, j) for j in range(19)) and all(
    -vconst(c) <= vP(c, vmesh(i), vmesh(i + 1), 0) + sum(min(0, vP(c, vmesh(i), vmesh(i + 1), k + 1)) for k in range(3)) for i in range(vcells())) for c in range(3))

# A cover of space by Gaussians and their mirror images.
def nL() -> Nat: ...
def lat(i: Nat, k: Nat) -> Real: ...
def cvcap(i: Nat) -> Real: ...
def dV() -> Real: ...
def dT() -> Real: ...
def kap() -> Real: ...
def eta() -> Real: ...
nG = 24 + nL()
def cva(i: Nat) -> Real:
    return va(i // 8, i % 8) if i < 24 else lat(i - 24, 3)
def cvw(i: Nat) -> Real:
    return (1 + dV()) * vA(i // 8, i % 8) / (2 * va(i // 8, i % 8)) if i < 24 else lat(i - 24, 4)
def nC(c: Nat, k: Nat) -> Real:
    return nX(c) if k == 0 else nY(c) if k == 1 else 0
def cvx(i: Nat, k: Nat) -> Real:
    return nC(i // 8, k) if i < 24 else lat(i - 24, k)
def gm(k: Nat) -> Nat: ...
def gx(k: Nat, j: Nat) -> Real: ...
def envU(k: Nat, j: Nat, a: Real, c: Real) -> Real:
    return exp(a * max((gx(k, j + 1) - gx(k, j)) ** 2, (gx(k, j) - gx(k, j - 1)) ** 2) / 4 + -a * (gx(k, j) - c) ** 2)
def tang(y: Real, z: Real) -> Real:
    t = min((y + z) / 2, min(y, z) + 1)
    return exp(t) * (y - t + 1)
def envL(k: Nat, j: Nat, a: Real, c: Real) -> Real:
    return 0 if j == gm(k) or (j == 0 and k < 2) else min(tang(-a * (gx(k, j) - c) ** 2, -a * (gx(k, j + 1) - c) ** 2), tang(-a * (gx(k, j) - c) ** 2, -a * (gx(k, j - 1) - c) ** 2))
gmax = max(gm(0), max(gm(1), gm(2))) + 1
@table(3, gmax, nG)
def tabW(k: Nat, j: Nat, i: Nat) -> Real:
    return envU(k, j, cvcap(i), cvx(i, k)) if k < 2 else cvw(i) * (envU(k, j, cvcap(i), cvx(i, k)) + envU(k, j, cvcap(i), -cvx(i, k)))
@table(3, gmax, nL())
def tabU(k: Nat, j: Nat, i: Nat) -> Real:
    return envL(k, j, lat(i, 3), lat(i, k)) if k < 2 else lat(i, 4) * lat(i, 3) * (envL(k, j, lat(i, 3), lat(i, k)) + envL(k, j, lat(i, 3), -lat(i, k)))
@table(3, gmax, 33)
def tabV(k: Nat, j: Nat, i: Nat) -> Real:
    return envU(k, j, va(i // 11, 8 + i % 11), nC(i // 11, k)) * (1 if k < 2 else (1 + dV()) * vA(i // 11, 8 + i % 11))
vshift = (1 + dV()) * sum(vconst(c) for c in range(3)) - kap()
# Groups of twelve that are far from a node are bounded at once.
@table(gmax, nG // 12)
def grpW(z: Nat, g: Nat) -> Real:
    return sum(tabW(2, z, 12 * g + k) for k in range(12))
@table(gmax, nL() // 12)
def grpU(z: Nat, g: Nat) -> Real:
    return sum(tabU(2, z, 12 * g + k) for k in range(12))
def column(x: Nat, y: Nat) -> Nat:
    @table(nG)
    def W(i: Nat) -> Real:
        return tabW(0, x, i) * tabW(1, y, i)
    @table(nL())
    def U(i: Nat) -> Real:
        return tabU(0, x, i) * tabU(1, y, i)
    @table(33)
    def V(i: Nat) -> Real:
        return tabV(0, x, i) * tabV(1, y, i)
    @table(gm(2) + 1)
    def VV(z: Nat) -> Real:
        return vshift + sum(V(i) * tabV(2, z, i) for i in range(33))
    @table(nG // 12)
    def SW(g: Nat) -> Real:
        return sum(W(12 * g + k) for k in range(12))
    @table(nL() // 12)
    def SU(g: Nat) -> Real:
        return 500 * sum(U(12 * g + k) for k in range(12))
    def part(z: Nat, g: Nat, b: Real) -> Real:
        return b if b < 0.0007 else sum(W(12 * g + k) * tabW(2, z, 12 * g + k) for k in range(12))
    return sum(0 if sum(part(z, g, SW(g) * grpW(z, g)) for g in range(nG // 12)) <= eta() and (VV(z) <= 0 or VV(z) <= sum(
        0 if SU(g) * grpU(z, g) < VV(z) else sum(U(12 * g + k) * tabU(2, z, 12 * g + k) for k in range(12)) for g in range(nL() // 12))) else 1 for z in range(gm(2) + 1))
assert 0 < dV() and 0 < dT() and all(0 < gm(k) and gx(k, 0) <= (-30 if k < 2 else 0) and 30 <= gx(k, gm(k)) for k in range(3))
assert all(0 < cvcap(i) and cvcap(i) <= cva(i) and 0 <= cvw(i) and all(abs(cvx(i, k)) <= 30 for k in range(3)) for i in range(nG))
assert all(0 <= vA(c, j) for c in range(3) for j in range(19))
assert all(column(x, y) == 0 for x in range(gm(0) + 1) for y in range(gm(1) + 1))
theta = 1 - dT() - eta() - 8 * (1 + dV()) * sum(veps(c) for c in range(3))
assert 0 < theta
@table(nG)
def cvm(i: Nat) -> Real:
    return sqrt(cvw(i) * (cva(i) * sqrt(cva(i) / pi) ** 3) / (2 * theta))
assert nL() % 12 == 0

# The Gaussians: three coordinates and an exponent.
def gd(i: Nat, k: Nat) -> Real: ...
def gdn() -> Nat: ...
def gmi(i: Nat) -> Nat: ...
assert all(0 < gd(i, 3) and gd(gmi(i), 0) == gd(i, 0) and gd(gmi(i), 1) == gd(i, 1) and gd(gmi(i), 2) == -gd(i, 2) and gd(gmi(i), 3) == gd(i, 3) for i in range(gdn()))
def radR(c: Nat, t: Real, d: Real) -> Real:
    return kal(c) * m_one(t, d, m_coul(t, d)) + m_gauss(kbe(c), t, d) * m_poly8(kc(c, 0), kc(c, 1), kc(c, 2), kc(c, 3), kc(c, 4), kc(c, 5), kc(c, 6), kc(c, 7), t / (1 + kbe(c) * t), d / (1 + kbe(c) * t) ** 2)
def radV(c: Nat, t: Real, d: Real) -> Real:
    return nZ(c) * m_coul(t, d) - sum(uc(c, i) * m_gauss(ub(c, i), t, d) for i in range(8))
def elem(m: Nat, a: Real, x: Real, y: Real, z: Real, b: Real, u: Real, v: Real, w: Real) -> Real:
    d = dist2(x, y, z, u, v, w)
    def D(c: Nat) -> Real:
        return dist2(g_mid(a, x, b, u), g_mid(a, y, b, v), g_mid(a, z, b, w), nX(c), nY(c), 0)
    return g_ovl(a, b, d) * radR(m, 1 / (a + b), D(m)) if m < 3 else g_ovl(a, b, d) if m == 3 else g_kin(a, b, d) if m == 4 else g_inv(a, b, d) if m == 5 else g_ovl(a, b, d) * sum(radV(c, 1 / (a + b), D(c)) for c in range(3))
def pelem(m: Nat, s: Real, a: Real, x: Real, y: Real, z: Real, b: Real, u: Real, v: Real, w: Real) -> Real:
    return 2 * (elem(m, a, x, y, z, b, u, v, w) + s * elem(m, a, x, y, z, b, u, v, -w))
assert 0 < kap()

def kron(i: Nat, j: Nat) -> Real:
    return real(1) if i == j else real(0)
def unzig(k: Nat) -> Real:
    return real(k // 2) if k % 2 == 0 else -real(k // 2 + 1)
def sgnb(s: Nat) -> Real:
    return real(1) if s == 0 else -real(1)

def un() -> Nat: ...
def um() -> Nat: ...
def uns() -> Nat: ...
def und() -> Nat: ...
def uG(a: Nat, k: Nat) -> Real: ...
def umi(a: Nat) -> Nat: ...
def uC(i: Nat, a: Nat) -> Real: ...
def ustr(s: Nat, i: Nat) -> Nat: ...
def uqid(a: Nat, b: Nat) -> Nat: ...
def uqa(i: Nat) -> Nat: ...
def uqb(i: Nat) -> Nat: ...
def uda(i: Nat) -> Nat: ...
def udb(i: Nat) -> Nat: ...
def ucf(i: Nat) -> Real: ...
def uE() -> Real: ...
def upidb(k: Nat, a: Nat, b: Nat) -> Nat: ...
@table(un(), un())
def upid(a: Nat, b: Nat) -> Nat:
    return upidb(0, max(a, b), min(a, b)) + 256 * upidb(1, max(a, b), min(a, b))
def upa(i: Nat) -> Nat: ...
def upb(i: Nat) -> Nat: ...
def ust(i: Nat) -> Nat: ...
def uoff(i: Nat) -> Nat: ...
def urow(i: Nat) -> Nat: ...
def unch() -> Nat: ...
@table(un(), un())
def uK(a: Nat, b: Nat) -> Real:
    return g_ovl(uG(a, 3), uG(b, 3), dist2(uG(a, 0), uG(a, 1), uG(a, 2), uG(b, 0), uG(b, 1), uG(b, 2)))
@table(un(), un(), 4)
def uP(a: Nat, b: Nat, k: Nat) -> Real:
    return g_mid(uG(a, 3), uG(a, k), uG(b, 3), uG(b, k)) if k < 3 else 1 / (uG(a, 3) + uG(b, 3))
def ueri(a: Nat, b: Nat, c: Nat, d: Nat) -> Real:
    return uK(a, b) * uK(c, d) * m_coul(uP(a, b, 3) + uP(c, d, 3), dist2(uP(a, b, 0), uP(a, b, 1), uP(a, b, 2), uP(c, d, 0), uP(c, d, 1), uP(c, d, 2)))
def uraw(i: Nat, j: Nat) -> Real:
    return ueri(upa(i), upb(i), upa(j), upb(j))
@table(unch(), 16)
def utab(c: Nat, k: Nat) -> Real:
    return uraw(urow(c), ust(urow(c)) + (c - uoff(urow(c))) * 16 + k)
def ulook(i: Nat, j: Nat, u: Nat, v: Nat) -> Real:
    return utab(uoff(i) + (j - ust(i)) // 16, (j - ust(i)) % 16) if ust(i) <= j and uoff(i) + (j - ust(i)) // 16 < uoff(i + 1) and urow(uoff(i) + (j - ust(i)) // 16) == i else utab(uoff(u) + (v - ust(u)) // 16, (v - ust(u)) % 16) if ust(u) <= v and uoff(u) + (v - ust(u)) // 16 < uoff(u + 1) and urow(uoff(u) + (v - ust(u)) // 16) == u else uraw(i, j)
def usort(i: Nat, j: Nat, u: Nat, v: Nat) -> Real:
    return ulook(max(i, j), min(i, j), max(u, v), min(u, v))
def uget(a: Nat, b: Nat, c: Nat, e: Nat) -> Real:
    return usort(upid(a, c), upid(b, e), upid(umi(a), umi(c)), upid(umi(b), umi(e)))
assert all((0 < uG(a, 3) and umi(a) < un() and uG(umi(a), 0) == uG(a, 0) and uG(umi(a), 1) == uG(a, 1) and uG(umi(a), 2) == -uG(a, 2) and uG(umi(a), 3) == uG(a, 3)) and all((upa(upid(a, b)) == a and upb(upid(a, b)) == b) or (upa(upid(a, b)) == b and upb(upid(a, b)) == a) for b in range(un())) for a in range(un()))
assert all((uqa(uqid(a, b)) == a and uqb(uqid(a, b)) == b) or (uqa(uqid(a, b)) == b and uqb(uqid(a, b)) == a) for a in range(um()) for b in range(um()))
@table(um(), un())
def uSh(j: Nat, a: Nat) -> Real:
    return sum(uK(a, b) * uC(j, b) for b in range(un()))
@table(um(), um())
def uS(i: Nat, j: Nat) -> Real:
    return sum(uC(i, a) * uSh(j, a) for a in range(un()))
@table(um(), um())
def uW(i: Nat, j: Nat) -> Real:
    return uS(j, i) - sum(uW(k, j) * uW(k, i) / uW(k, k) for k in range(i))
assert all(0 < uW(i, i) for i in range(um()))
@table(um(), um())
def uU(i: Nat, p: Nat) -> Real:
    return (kron(i, p) - sum(uW(k, i) / sqrt(uW(k, k)) * uU(k, p) for k in range(i))) / sqrt(uW(i, i))
@table(un(), un())
def uh0(a: Nat, b: Nat) -> Real:
    return g_kin(uG(a, 3), uG(b, 3), dist2(uG(a, 0), uG(a, 1), uG(a, 2), uG(b, 0), uG(b, 1), uG(b, 2))) - sum(nZ(c) * (uK(a, b) * m_coul(uP(a, b, 3), dist2(uP(a, b, 0), uP(a, b, 1), uP(a, b, 2), nX(c), nY(c), 0))) for c in range(3))
@table(um(), un())
def uh1h(j: Nat, a: Nat) -> Real:
    return sum(uh0(a, b) * uC(j, b) for b in range(un()))
@table(um(), um())
def uh1(i: Nat, j: Nat) -> Real:
    return sum(uC(i, a) * uh1h(j, a) for a in range(un()))
@table(um(), um())
def uh2h(j: Nat, a: Nat) -> Real:
    return sum(uh1(a, b) * uU(j, b) for b in range(um()))
@table(um(), um())
def uh2(i: Nat, j: Nat) -> Real:
    return sum(uU(i, a) * uh2h(j, a) for a in range(um()))
def uT(a: Nat, b: Nat, c: Nat, e: Nat) -> Real:
    return uget(a, c, b, e)
@table(un() * (un() + 1) // 2, un(), un())
def uTT(l: Nat, c: Nat, e: Nat) -> Real:
    return uT(upa(l), upb(l), c, e)
@table(un() * (un() + 1) // 2, um(), un())
def ux1(l: Nat, s: Nat, c: Nat) -> Real:
    return sum(uC(s, e) * uTT(l, c, e) for e in range(un()))
@table(um(), um(), un() * (un() + 1) // 2)
def ux2(r: Nat, s: Nat, l: Nat) -> Real:
    return sum(uC(r, c) * ux1(l, s, c) for c in range(un())) if s <= r else 0
@table(um(), um(), um(), un())
def ux3(r: Nat, s: Nat, q: Nat, a: Nat) -> Real:
    return sum(uC(q, b) * ux2(r, s, upid(a, b)) for b in range(un())) if s <= r and q <= r else 0
@table(um(), um(), um(), um())
def ux4(r: Nat, s: Nat, p: Nat, q: Nat) -> Real:
    return sum(uC(p, a) * ux3(r, s, q, a) for a in range(un())) if s <= r and q <= p and p <= r else 0
def ux(p: Nat, q: Nat, r: Nat, s: Nat) -> Real:
    return ux4(max(r, s), min(r, s), max(p, q), min(p, q)) if max(p, q) <= max(r, s) else ux4(max(p, q), min(p, q), max(r, s), min(r, s))
@table(um() * (um() + 1) // 2, um(), um())
def uy1(l: Nat, s: Nat, c: Nat) -> Real:
    return sum(uU(s, e) * ux(uqa(l), uqb(l), c, e) for e in range(um()))
@table(um(), um(), um() * (um() + 1) // 2)
def uy2(r: Nat, s: Nat, l: Nat) -> Real:
    return sum(uU(r, c) * uy1(l, s, c) for c in range(um())) if s <= r else 0
@table(um(), um(), um(), um())
def uy3(r: Nat, s: Nat, q: Nat, a: Nat) -> Real:
    return sum(uU(q, b) * uy2(r, s, uqid(a, b)) for b in range(um())) if s <= r and q <= r else 0
@table(um(), um(), um(), um())
def uy4(r: Nat, s: Nat, p: Nat, q: Nat) -> Real:
    return sum(uU(p, a) * uy3(r, s, q, a) for a in range(um())) if s <= r and q <= p and p <= r else 0
def uy(p: Nat, q: Nat, r: Nat, s: Nat) -> Real:
    return uy4(max(r, s), min(r, s), max(p, q), min(p, q)) if max(p, q) <= max(r, s) else uy4(max(p, q), min(p, q), max(r, s), min(r, s))
assert all(ustr(s, 0) < ustr(s, 1) and ustr(s, 1) < ustr(s, 2) and ustr(s, 2) < ustr(s, 3) and ustr(s, 3) < um() for s in range(uns()))
assert all(uda(i) < uns() and udb(i) < uns() for i in range(und()))
@table(uns(), 4)
def upw(s: Nat, i: Nat) -> Nat:
    return 2 ** ustr(s, i)
@table(uns())
def umask(s: Nat) -> Nat:
    return sum(upw(s, i) for i in range(4))
def ualt(i: Nat) -> Real:
    return real(1) if i % 2 == 0 else -real(1)
@table(uns(), uns())
def uoneN(s: Nat, t: Nat) -> Nat:
    return sum(sum(1 if umask(s) + upw(t, k) == umask(t) + upw(s, i) else 0 for k in range(4)) for i in range(4))
def uoneh(s: Nat, t: Nat) -> Real:
    return sum(sum(ualt(i) * ualt(k) * uh2(ustr(s, i), ustr(t, k)) if umask(s) + upw(t, k) == umask(t) + upw(s, i) else 0 for k in range(4)) for i in range(4))
def uoneg(s: Nat, t: Nat, p: Nat, q: Nat) -> Real:
    return sum(sum(ualt(i) * ualt(k) * uy(p, q, ustr(s, i), ustr(t, k)) if umask(s) + upw(t, k) == umask(t) + upw(s, i) else 0 for k in range(4)) for i in range(4))
def uonex(s: Nat, t: Nat, b: Nat, e: Nat) -> Real:
    return sum(sum(ualt(i) * ualt(k) * uoneg(b, e, ustr(s, i), ustr(t, k)) if umask(s) + upw(t, k) == umask(t) + upw(s, i) else 0 for k in range(4)) for i in range(4))
def utwo(s: Nat, t: Nat) -> Real:
    return sum(sum(0 if sum(sum(1 if i != j and k != l and umask(s) + upw(t, k) + upw(t, l) == umask(t) + upw(s, i) + upw(s, j) else 0 for l in range(4)) for j in range(4)) == 0 else sum(sum(ualt(i + k + j + l + (1 if i < j else 0) + (1 if k < l else 0)) * uy(ustr(s, i), ustr(t, k), ustr(s, j), ustr(t, l)) if i != j and k != l and umask(s) + upw(t, k) + upw(t, l) == umask(t) + upw(s, i) + upw(s, j) else 0 for l in range(4)) for j in range(4)) for k in range(4)) for i in range(4))
def uel(a: Nat, b: Nat, c: Nat, e: Nat) -> Real:
    return 0 if umask(a) != umask(c) and umask(b) != umask(e) and (uoneN(a, c) == 0 or uoneN(b, e) == 0) else ((enuc - uE() if umask(a) == umask(c) else 0) + (uoneh(a, c) + utwo(a, c) / 2) if umask(b) == umask(e) else 0) + (uoneh(b, e) + utwo(b, e) / 2 if umask(a) == umask(c) else 0) + uonex(a, c, b, e)
def unear(a: Nat, b: Nat, c: Nat, e: Nat) -> Nat:
    return 0 if umask(a) != umask(c) and umask(b) != umask(e) and (uoneN(a, c) == 0 or uoneN(b, e) == 0) else 1
assert show(sum(ucf(i) * (uel(uda(i), udb(i), uda(i), udb(i)) * ucf(i) + 2 * sum(0 if unear(uda(i), udb(i), uda(j), udb(j)) == 0 else uel(uda(i), udb(i), uda(j), udb(j)) * ucf(j) for j in range(i))) for i in range(und()))) < 0

# Determinants of the first twelve modes are bit masks.
@table(12, 8192)
def bitT(m: Nat, A: Nat) -> Nat:
    return A // 2 ** m % 2
@table(12, 4096)
def sgT(m: Nat, A: Nat) -> Real:
    return prod(-1 if bitT(i, A) == 1 else real(1) for i in range(m))
@table(2, 4096)
def spT(s: Nat, A: Nat) -> Nat:
    return sum((1 if i % 2 == s else 0) if bitT(i, A) == 1 else 0 for i in range(12))
def actT(u: Nat, x: Nat, A: Nat) -> Nat:
    return (bitT(u, A) if x == 0 else 0) if u < 12 else (1 if x == u else 0)
def nxtT(u: Nat, A: Nat) -> Nat:
    return A - 2 ** u if u < 12 else A
def sgX(u: Nat, A: Nat) -> Real:
    return sgT(u, A) if u < 12 else 1
def relT(y: Nat, B: Nat, x: Nat, A: Nat) -> Nat:
    return (sum(1 if bitT(2 * p, B) == 1 and bitT(2 * p + 1, B) != 1 and A == B + 4 ** p else 0 for p in range(6)) if x == y else 0) + (
        1 if 12 <= y and y % 2 == 0 and x == y + 1 and A == B else 0)

def o0n() -> Nat: ...
def o0f() -> Nat: ...
def o0ix(i: Nat) -> Nat: ...
def o0Y(i: Nat, j: Nat) -> Real: ...
def o0Xi(k: Nat, i: Nat, j: Nat) -> Nat: ...
def o0Xr(i: Nat) -> Real: ...
def o0Xc(i: Nat) -> Real: ...
@table(o0n(), o0n())
def o0X(i: Nat, j: Nat) -> Real:
    return unzig(o0Xi(0, i, j) + 256 * (o0Xi(1, i, j) + 256 * (o0Xi(2, i, j) + 256 * o0Xi(3, i, j)))) * o0Xr(i) * o0Xc(j)
def o0Wai(k: Nat, i: Nat, j: Nat) -> Nat: ...
def o0War(i: Nat) -> Real: ...
def o0Wac(i: Nat) -> Real: ...
@table(o0n(), o0n())
def o0Wa(i: Nat, j: Nat) -> Real:
    return unzig(o0Wai(0, i, j) + 256 * (o0Wai(1, i, j) + 256 * (o0Wai(2, i, j) + 256 * o0Wai(3, i, j)))) * o0War(i) * o0Wac(j)
def o0Wbi(k: Nat, i: Nat, j: Nat) -> Nat: ...
def o0Wbr(i: Nat) -> Real: ...
def o0Wbc(i: Nat) -> Real: ...
@table(o0n(), o0n())
def o0Wb(i: Nat, j: Nat) -> Real:
    return unzig(o0Wbi(0, i, j) + 256 * (o0Wbi(1, i, j) + 256 * (o0Wbi(2, i, j) + 256 * o0Wbi(3, i, j)))) * o0Wbr(i) * o0Wbc(j)
def o0Wci(k: Nat, i: Nat, j: Nat) -> Nat: ...
def o0Wcr(i: Nat) -> Real: ...
def o0Wcc(i: Nat) -> Real: ...
@table(o0n(), o0n())
def o0Wc(i: Nat, j: Nat) -> Real:
    return unzig(o0Wci(0, i, j) + 256 * (o0Wci(1, i, j) + 256 * (o0Wci(2, i, j) + 256 * o0Wci(3, i, j)))) * o0Wcr(i) * o0Wcc(j)
def o0Ui(k: Nat, i: Nat, j: Nat) -> Nat: ...
def o0Ur(i: Nat) -> Real: ...
def o0Uc(i: Nat) -> Real: ...
@table(o0n(), o0n())
def o0U(i: Nat, j: Nat) -> Real:
    return unzig(o0Ui(0, i, j) + 256 * (o0Ui(1, i, j) + 256 * (o0Ui(2, i, j) + 256 * o0Ui(3, i, j)))) * o0Ur(i) * o0Uc(j)
assert o0f() <= o0n() and all(o0ix(i) < gdn() for i in range(o0n())) and all(0 < o0X(i, i) for i in range(o0n()))
@table(o0n(), o0n())
def o0A0l(i: Nat, j: Nat) -> Real:
    return pelem(0, real(1), gd(o0ix(i), 3), gd(o0ix(i), 0), gd(o0ix(i), 1), gd(o0ix(i), 2), gd(o0ix(j), 3), gd(o0ix(j), 0), gd(o0ix(j), 1), gd(o0ix(j), 2)) if j <= i else 0
@table(o0n(), o0n())
def o0A0(i: Nat, j: Nat) -> Real:
    return o0A0l(max(i, j), min(i, j))
# Left out here: 36 repetitive lines, which define o0A1l, o0A1, o0A2l, o0A2, o0A3l, o0A3, o0A4l, o0A4, o0A5l, o0A5, o0A6l, o0A6.

@table(o0n(), o0n())
def o0SX(i: Nat, j: Nat) -> Real:
    return sum(o0X(i, k) * o0A3(j, k) for k in range(i + 1))
@table(o0n(), o0n())
def o0Sl(i: Nat, j: Nat) -> Real:
    return sum(o0X(j, k) * o0SX(i, k) for k in range(j + 1)) if j <= i else 0
@table(o0n(), o0n())
def o0S(i: Nat, j: Nat) -> Real:
    return o0Sl(max(i, j), min(i, j))
@table(o0n(), o0n())
def o0Th(i: Nat, j: Nat) -> Real:
    return sum(o0X(i, k) * o0A4(j, k) for k in range(i + 1)) if j <= i else 0
@table(o0n(), o0n())
def o0Tl(i: Nat, j: Nat) -> Real:
    return sum(o0X(j, k) * o0Th(i, k) for k in range(j + 1)) if j <= i else 0
@table(o0n(), o0n())
def o0T(i: Nat, j: Nat) -> Real:
    return o0Tl(max(i, j), min(i, j))
@table(o0n(), o0n())
def o0Gh(i: Nat, j: Nat) -> Real:
    return sum(o0X(i, k) * o0A5(j, k) for k in range(i + 1)) if j <= i else 0
@table(o0n(), o0n())
def o0Gl(i: Nat, j: Nat) -> Real:
    return sum(o0X(j, k) * o0Gh(i, k) for k in range(j + 1)) if j <= i else 0
@table(o0n(), o0n())
def o0G(i: Nat, j: Nat) -> Real:
    return o0Gl(max(i, j), min(i, j))
@table(o0n(), o0n())
def o0Vh(i: Nat, j: Nat) -> Real:
    return sum(o0X(i, k) * o0A6(j, k) for k in range(i + 1)) if j <= i else 0
@table(o0n(), o0n())
def o0Vl(i: Nat, j: Nat) -> Real:
    return sum(o0X(j, k) * o0Vh(i, k) for k in range(j + 1)) if j <= i else 0
@table(o0n(), o0n())
def o0V(i: Nat, j: Nat) -> Real:
    return o0Vl(max(i, j), min(i, j))
assert psd(o0n(), lambda i, j: kron(i, j) - (o0T(i, j) + 2 * kap() * o0S(i, j) + kap() * kap() * o0G(i, j)))
@table(o0n(), o0n())
def o0Rah(i: Nat, j: Nat) -> Real:
    return sum(o0Wa(i, k) * o0A0(j, k) for k in range(i + 1)) if j <= i else 0
@table(o0n(), o0n())
def o0Ral(i: Nat, j: Nat) -> Real:
    return sum(o0Wa(j, k) * o0Rah(i, k) for k in range(j + 1)) if j <= i else 0
@table(o0n(), o0n())
def o0Ra(i: Nat, j: Nat) -> Real:
    return o0Ral(max(i, j), min(i, j))
assert psd(o0n(), lambda i, j: kron(i, j) - o0Ra(i, j))
@table(o0n(), o0n())
def o0Ba(i: Nat, j: Nat) -> Real:
    return sum(o0Wa(j, k) * o0SX(i, k) for k in range(j + 1))
@table(o0n(), o0n())
def o0Lal(i: Nat, j: Nat) -> Real:
    return sum(o0Ba(i, k) * o0Ba(j, k) for k in range(o0n())) if j <= i else 0
@table(o0n(), o0n())
def o0La(i: Nat, j: Nat) -> Real:
    return o0Lal(max(i, j), min(i, j))
@table(o0n(), o0n())
def o0Rbh(i: Nat, j: Nat) -> Real:
    return sum(o0Wb(i, k) * o0A1(j, k) for k in range(i + 1)) if j <= i else 0
@table(o0n(), o0n())
def o0Rbl(i: Nat, j: Nat) -> Real:
    return sum(o0Wb(j, k) * o0Rbh(i, k) for k in range(j + 1)) if j <= i else 0
@table(o0n(), o0n())
def o0Rb(i: Nat, j: Nat) -> Real:
    return o0Rbl(max(i, j), min(i, j))
assert psd(o0n(), lambda i, j: kron(i, j) - o0Rb(i, j))
@table(o0n(), o0n())
def o0Bb(i: Nat, j: Nat) -> Real:
    return sum(o0Wb(j, k) * o0SX(i, k) for k in range(j + 1))
@table(o0n(), o0n())
def o0Lbl(i: Nat, j: Nat) -> Real:
    return sum(o0Bb(i, k) * o0Bb(j, k) for k in range(o0n())) if j <= i else 0
@table(o0n(), o0n())
def o0Lb(i: Nat, j: Nat) -> Real:
    return o0Lbl(max(i, j), min(i, j))
@table(o0n(), o0n())
def o0Rch(i: Nat, j: Nat) -> Real:
    return sum(o0Wc(i, k) * o0A2(j, k) for k in range(i + 1)) if j <= i else 0
@table(o0n(), o0n())
def o0Rcl(i: Nat, j: Nat) -> Real:
    return sum(o0Wc(j, k) * o0Rch(i, k) for k in range(j + 1)) if j <= i else 0
@table(o0n(), o0n())
def o0Rc(i: Nat, j: Nat) -> Real:
    return o0Rcl(max(i, j), min(i, j))
assert psd(o0n(), lambda i, j: kron(i, j) - o0Rc(i, j))
@table(o0n(), o0n())
def o0Bc(i: Nat, j: Nat) -> Real:
    return sum(o0Wc(j, k) * o0SX(i, k) for k in range(j + 1))
@table(o0n(), o0n())
def o0Lcl(i: Nat, j: Nat) -> Real:
    return sum(o0Bc(i, k) * o0Bc(j, k) for k in range(o0n())) if j <= i else 0
@table(o0n(), o0n())
def o0Lc(i: Nat, j: Nat) -> Real:
    return o0Lcl(max(i, j), min(i, j))
@table(o0n(), o0n())
def o0SG(i: Nat, j: Nat) -> Real:
    return o0S(i, j) + kap() * o0G(i, j)
@table(o0n(), o0n())
def o0SSl(i: Nat, j: Nat) -> Real:
    return sum(o0SG(i, k) * o0SG(j, k) for k in range(o0n())) if j <= i else 0
@table(o0n(), o0n())
def o0SS(i: Nat, j: Nat) -> Real:
    return o0SSl(max(i, j), min(i, j))
@table(o0n(), o0n())
def o0Gr(i: Nat, j: Nat) -> Real:
    return o0G(i, j) - o0SS(i, j)
@table(o0n(), o0n())
def o0GUh(i: Nat, j: Nat) -> Real:
    return sum(o0U(i, k) * o0Gr(j, k) for k in range(i + 1)) if j <= i else 0
@table(o0n(), o0n())
def o0GUl(i: Nat, j: Nat) -> Real:
    return sum(o0U(j, k) * o0GUh(i, k) for k in range(j + 1)) if j <= i else 0
@table(o0n(), o0n())
def o0GU(i: Nat, j: Nat) -> Real:
    return o0GUl(max(i, j), min(i, j))
assert psd(o0n(), lambda i, j: kron(i, j) - o0GU(i, j))
@table(o0n(), o0n())
def o0Be(i: Nat, j: Nat) -> Real:
    return sum(o0U(j, k) * o0S(i, k) for k in range(j + 1))
@table(o0n(), o0n())
def o0El(i: Nat, j: Nat) -> Real:
    return sum(o0Be(i, k) * o0Be(j, k) for k in range(o0n())) if j <= i else 0
@table(o0n(), o0n())
def o0E(i: Nat, j: Nat) -> Real:
    return o0El(max(i, j), min(i, j))
@table(nG, o0n())
def o0Og(i: Nat, j: Nat) -> Real:
    return cvm(i) * (pelem(3, real(1), cva(i), cvx(i, 0), cvx(i, 1), cvx(i, 2), gd(o0ix(j), 3), gd(o0ix(j), 0), gd(o0ix(j), 1), gd(o0ix(j), 2)) + kap() * pelem(5, real(1), cva(i), cvx(i, 0), cvx(i, 1), cvx(i, 2), gd(o0ix(j), 3), gd(o0ix(j), 0), gd(o0ix(j), 1), gd(o0ix(j), 2)))
@table(nG, o0n())
def o0O(i: Nat, j: Nat) -> Real:
    return sum(o0X(j, k) * o0Og(i, k) for k in range(j + 1))
@table(nG, nG)
def o0OOl(i: Nat, j: Nat) -> Real:
    return sum(o0O(i, k) * o0O(j, k) for k in range(o0n())) if j <= i else 0
@table(nG, nG)
def o0OO(i: Nat, j: Nat) -> Real:
    return o0OOl(max(i, j), min(i, j))
@table(nG, nG)
def o0Ggl(i: Nat, j: Nat) -> Real:
    return cvm(i) * cvm(j) * pelem(5, real(1), cva(i), cvx(i, 0), cvx(i, 1), cvx(i, 2), cva(j), cvx(j, 0), cvx(j, 1), cvx(j, 2)) if j <= i else 0
@table(nG, nG)
def o0Gg(i: Nat, j: Nat) -> Real:
    return o0Ggl(max(i, j), min(i, j))
assert psd(nG, lambda i, j: kron(i, j) - (o0Gg(i, j) - o0OO(i, j)))
@table(o0f(), o0f())
def o0Ys(i: Nat, j: Nat) -> Real:
    return o0Y(max(i, j), min(i, j))
@table(o0n(), o0f())
def o0YB(j: Nat, a: Nat) -> Real:
    return sum(o0Ys(a, b) * o0SX(j, b) for b in range(o0f()))
@table(o0n(), o0n())
def o0YYl(i: Nat, j: Nat) -> Real:
    return sum(o0SX(i, a) * o0YB(j, a) for a in range(o0f())) if j <= i else 0
@table(o0n(), o0n())
def o0YY(i: Nat, j: Nat) -> Real:
    return o0YYl(max(i, j), min(i, j))
def o0M(a: Nat, b: Nat, i: Nat, j: Nat) -> Real:
    return (o0T(i, j) - (1 + 1 / dV()) * o0V(i, j) + kap() * o0S(i, j) if a + b == 0 else 0) + (dT() * o0E(i, j) if a + b == 2 else 0) + (-dV()) ** (a + b) / dV() * (o0La(i, j) + o0Lb(i, j) + o0Lc(i, j)) - o0YY(i, j)
assert psd(2 * o0n(), lambda i, j: o0M(i // o0n(), j // o0n(), i % o0n(), j % o0n()))

# Left out here: 35 repetitive lines, which define o1n, o1f, o1ix, o1Y, o1Xi, o1Xr, o1Xc, o1X, o1Wai, o1War, o1Wac, o1Wa and more.

@table(o1n(), o1n())
def o1A0l(i: Nat, j: Nat) -> Real:
    return pelem(0, -real(1), gd(o1ix(i), 3), gd(o1ix(i), 0), gd(o1ix(i), 1), gd(o1ix(i), 2), gd(o1ix(j), 3), gd(o1ix(j), 0), gd(o1ix(j), 1), gd(o1ix(j), 2)) if j <= i else 0
# Left out here: 164 repetitive lines, which define o1A0, o1A1l, o1A1, o1A2l, o1A2, o1A3l, o1A3, o1A4l, o1A4, o1A5l, o1A5, o1A6l and more.

@table(nG, o1n())
def o1Og(i: Nat, j: Nat) -> Real:
    return cvm(i) * (pelem(3, -real(1), cva(i), cvx(i, 0), cvx(i, 1), cvx(i, 2), gd(o1ix(j), 3), gd(o1ix(j), 0), gd(o1ix(j), 1), gd(o1ix(j), 2)) + kap() * pelem(5, -real(1), cva(i), cvx(i, 0), cvx(i, 1), cvx(i, 2), gd(o1ix(j), 3), gd(o1ix(j), 0), gd(o1ix(j), 1), gd(o1ix(j), 2)))
@table(nG, o1n())
def o1O(i: Nat, j: Nat) -> Real:
    return sum(o1X(j, k) * o1Og(i, k) for k in range(j + 1))
@table(nG, nG)
def o1OOl(i: Nat, j: Nat) -> Real:
    return sum(o1O(i, k) * o1O(j, k) for k in range(o1n())) if j <= i else 0
@table(nG, nG)
def o1OO(i: Nat, j: Nat) -> Real:
    return o1OOl(max(i, j), min(i, j))
@table(nG, nG)
def o1Ggl(i: Nat, j: Nat) -> Real:
    return cvm(i) * cvm(j) * pelem(5, -real(1), cva(i), cvx(i, 0), cvx(i, 1), cvx(i, 2), cva(j), cvx(j, 0), cvx(j, 1), cvx(j, 2)) if j <= i else 0
@table(nG, nG)
def o1Gg(i: Nat, j: Nat) -> Real:
    return o1Ggl(max(i, j), min(i, j))
assert psd(nG, lambda i, j: kron(i, j) - (o1Gg(i, j) - o1OO(i, j)))
@table(o1f(), o1f())
def o1Ys(i: Nat, j: Nat) -> Real:
    return o1Y(max(i, j), min(i, j))
@table(o1n(), o1f())
def o1YB(j: Nat, a: Nat) -> Real:
    return sum(o1Ys(a, b) * o1SX(j, b) for b in range(o1f()))
@table(o1n(), o1n())
def o1YYl(i: Nat, j: Nat) -> Real:
    return sum(o1SX(i, a) * o1YB(j, a) for a in range(o1f())) if j <= i else 0
@table(o1n(), o1n())
def o1YY(i: Nat, j: Nat) -> Real:
    return o1YYl(max(i, j), min(i, j))
def o1M(a: Nat, b: Nat, i: Nat, j: Nat) -> Real:
    return (o1T(i, j) - (1 + 1 / dV()) * o1V(i, j) + kap() * o1S(i, j) if a + b == 0 else 0) + (dT() * o1E(i, j) if a + b == 2 else 0) + (-dV()) ** (a + b) / dV() * (o1La(i, j) + o1Lb(i, j) + o1Lc(i, j)) - o1YY(i, j)
assert psd(2 * o1n(), lambda i, j: o1M(i // o1n(), j // o1n(), i % o1n(), j % o1n()))

def bM() -> Nat: ...
def bC() -> Nat: ...
def bnP() -> Nat: ...
def bn1() -> Nat: ...
def bne() -> Nat: ...
def bn() -> Nat: ...
def bnl() -> Nat: ...
def bU(p: Nat, a: Nat) -> Real: ...
def bce(j: Nat, e: Nat) -> Real: ...
def bDo(j: Nat, p: Nat, q: Nat) -> Real: ...
def bbs(i: Nat) -> Nat: ...
def bla(i: Nat) -> Nat: ...
def blb(i: Nat) -> Nat: ...
def bnp(i: Nat) -> Nat: ...
def bbo(i: Nat) -> Nat: ...
def bpl(a: Nat, b: Nat) -> Nat: ...
def bdp(a: Nat, b: Nat) -> Nat: ...
def bdq(a: Nat, b: Nat) -> Nat: ...
def bpidb(k: Nat, a: Nat, b: Nat) -> Nat: ...
@table(bn(), bn())
def bpid(a: Nat, b: Nat) -> Nat:
    return bpidb(0, max(a, b), min(a, b)) + 256 * bpidb(1, max(a, b), min(a, b))
def bpa(i: Nat) -> Nat: ...
def bpb(i: Nat) -> Nat: ...
def bst(i: Nat) -> Nat: ...
def boff(i: Nat) -> Nat: ...
def brow(i: Nat) -> Nat: ...
def bnch() -> Nat: ...
@table(bn(), bn())
def bK(a: Nat, b: Nat) -> Real:
    return g_ovl(gd(a, 3), gd(b, 3), dist2(gd(a, 0), gd(a, 1), gd(a, 2), gd(b, 0), gd(b, 1), gd(b, 2)))
@table(bn(), bn(), 4)
def bP(a: Nat, b: Nat, k: Nat) -> Real:
    return g_mid(gd(a, 3), gd(a, k), gd(b, 3), gd(b, k)) if k < 3 else 1 / (gd(a, 3) + gd(b, 3))
def beri(a: Nat, b: Nat, c: Nat, d: Nat) -> Real:
    return bK(a, b) * bK(c, d) * m_poly(kc(3, 0), kc(3, 1), kc(3, 2), kc(3, 3), kc(3, 4), kc(3, 5), bP(a, b, 3) + bP(c, d, 3), dist2(bP(a, b, 0), bP(a, b, 1), bP(a, b, 2), bP(c, d, 0), bP(c, d, 1), bP(c, d, 2)))
def braw(i: Nat, j: Nat) -> Real:
    return beri(bpa(i), bpb(i), bpa(j), bpb(j))
@table(bnch(), 16)
def btab(c: Nat, k: Nat) -> Real:
    return braw(brow(c), bst(brow(c)) + (c - boff(brow(c))) * 16 + k)
def blook(i: Nat, j: Nat, u: Nat, v: Nat) -> Real:
    return btab(boff(i) + (j - bst(i)) // 16, (j - bst(i)) % 16) if bst(i) <= j and boff(i) + (j - bst(i)) // 16 < boff(i + 1) and brow(boff(i) + (j - bst(i)) // 16) == i else btab(boff(u) + (v - bst(u)) // 16, (v - bst(u)) % 16) if bst(u) <= v and boff(u) + (v - bst(u)) // 16 < boff(u + 1) and brow(boff(u) + (v - bst(u)) // 16) == u else braw(i, j)
def bsort(i: Nat, j: Nat, u: Nat, v: Nat) -> Real:
    return blook(max(i, j), min(i, j), max(u, v), min(u, v))
def bget(a: Nat, b: Nat, c: Nat, e: Nat) -> Real:
    return bsort(bpid(a, c), bpid(b, e), bpid(gmi(a), gmi(c)), bpid(gmi(b), gmi(e)))
assert all((0 < gd(a, 3) and gmi(a) < bn() and gd(gmi(a), 0) == gd(a, 0) and gd(gmi(a), 1) == gd(a, 1) and gd(gmi(a), 2) == -gd(a, 2) and gd(gmi(a), 3) == gd(a, 3)) and all((bpa(bpid(a, b)) == a and bpb(bpid(a, b)) == b) or (bpa(bpid(a, b)) == b and bpb(bpid(a, b)) == a) for b in range(bn())) for a in range(bn()))
assert 6 <= bC() and bC() <= bn1() and bnP() <= bn1() and bn1() <= bM() and bn() == bM() + bne() and bn() <= gdn()
assert all(not (a < bn1() or (b < bnP() and a < bM()) or (bM() <= a and a == b)) or (bla(bpl(a, b)) == a and blb(bpl(a, b)) == b) for a in range(bn()) for b in range(a + 1))
def bnb(b: Nat) -> Nat:
    return bbo(b + 1) - bbo(b)
def bnn(b: Nat) -> Nat:
    return bnp(b) + bnb(b)
assert all(all(bdq(b, i) <= bdp(b, i) and bdp(b, i) < bM() and (bdq(b, i) < 6 or bdp(b, i) < bC()) for i in range(bnp(b))) and all(bbs(bbo(b) + j) == b // 2 for j in range(bnb(b))) for b in range(4))
def blen(p: Nat) -> Nat:
    return bnP() if p < 6 else bn1() if p < bn1() else bM()
@table(bM(), bM(), bM(), 6)
def bT1(a: Nat, b: Nat, c: Nat, i: Nat) -> Real:
    return sum(bU(i, e) * bget(a, b, c, e) for e in range(blen(i))) if min(a, b) < bnP() or max(a, b) < bn1() else 0
@table(6, 6, bM(), bM())
def bA1(j: Nat, i: Nat, c: Nat, a: Nat) -> Real:
    return sum(bU(j, b) * bT1(a, b, c, i) for b in range(blen(j)))
@table(6, 6, bM(), bM())
def bA2(j: Nat, i: Nat, p: Nat, c: Nat) -> Real:
    return sum(bU(p, a) * bA1(j, i, c, a) for a in range(blen(p)))
@table(6, 6, bM(), bM())
def bA3(j: Nat, i: Nat, p: Nat, r: Nat) -> Real:
    return sum(bU(r, c) * bA2(j, i, p, c) for c in range(blen(r)))
@table(6, bM(), bM(), bC())
def bX1(i: Nat, c: Nat, b: Nat, j: Nat) -> Real:
    return sum(bU(j, a) * bT1(a, b, c, i) for a in range(blen(j))) if j < 6 or b < bn1() else 0
@table(bC(), 6, bM(), bM())
def bX2(j: Nat, i: Nat, c: Nat, q: Nat) -> Real:
    return sum(bU(q, b) * bX1(i, c, b, j) for b in range(blen(q))) if j < 6 or q < bC() else 0
def bX3(j: Nat, i: Nat, q: Nat, r: Nat) -> Real:
    return sum(bU(r, c) * bX2(j, i, c, q) for c in range(blen(r)))
@table(bn1(), bn1(), bn1(), bn1())
def bD0(a: Nat, c: Nat, b: Nat, e: Nat) -> Real:
    return bget(a, b, c, e)
@table(bn1(), bn1(), bn1(), bC())
def bD1(a: Nat, c: Nat, b: Nat, t: Nat) -> Real:
    return sum(bU(t, e) * bD0(a, c, b, e) for e in range(blen(t))) if c <= a and 6 <= t else 0
@table(bn1(), bn1(), bC(), bC())
def bD2(a: Nat, c: Nat, t: Nat, q: Nat) -> Real:
    return sum(bU(q, b) * bD1(a, c, b, t) for b in range(blen(q))) if c <= a and 6 <= min(q, t) else 0
@table(bC(), bC(), bC(), bn1())
def bD3(q: Nat, t: Nat, p: Nat, c: Nat) -> Real:
    return sum(bU(p, a) * bD2(max(a, c), min(a, c), t, q) for a in range(blen(p))) if 6 <= min(q, t) else 0
def bD4(q: Nat, t: Nat, p: Nat, r: Nat) -> Real:
    return sum(bU(r, c) * bD3(q, t, p, c) for c in range(blen(r)))
def bG4(p: Nat, q: Nat, r: Nat, t: Nat) -> Real:
    return (bA3(q, t, p, r) if q < 6 else bX3(p, t, q, r)) if t < 6 else bX3(r, q, t, p) if q < 6 else bX3(t, p, r, q) if p < 6 else bD4(q, t, p, r)
@table(bn(), bM())
def bUm(a: Nat, p: Nat) -> Real:
    return bU(p, a) if a < blen(p) else 0
@table(36, bn1(), bn1())
def bDh(j: Nat, b: Nat, p: Nat) -> Real:
    return sum(bDo(j, p, q) * bUm(b, q) for q in range(bn1()))
@table(36, bn1(), bn1())
def bDp(j: Nat, a: Nat, b: Nat) -> Real:
    return sum(bUm(a, p) * bDh(j, b, p) for p in range(bn1()))
@table(36, bn1(), bn1())
def bDt(j: Nat, a: Nat, b: Nat) -> Real:
    return bDp(j, a, b) if a == b else bDp(j, a, b) + sgnb(bbs(j)) * bDp(j, b, a)
@table(2, bnl(), bn1() * (bn1() + 1) // 2 + bne())
def bKS(s: Nat, l: Nat, k: Nat) -> Real:
    return bget(bla(l), blb(l), bla(k), blb(k)) + sgnb(s) * bget(bla(l), blb(l), blb(k), bla(k))
@table(bnl(), 36)
def bKB(l: Nat, j: Nat) -> Real:
    return sum(sum(bDt(j, a, b) * bKS(bbs(j), l, bpl(a, b)) for b in range(a + 1)) for a in range(bn1())) + sum(bce(j, e) * bKS(bbs(j), l, bpl(bM() + e, bM() + e)) for e in range(bne()))
def bB1(j: Nat, a: Nat, b: Nat) -> Real:
    return bKB(bpl(a, b), j) if b <= a else sgnb(bbs(j)) * bKB(bpl(b, a), j)
@table(36, bC(), bM())
def bB2(j: Nat, q: Nat, a: Nat) -> Real:
    return sum(bU(q, b) * bB1(j, a, b) for b in range(blen(q))) if q < 6 or a < bn1() else 0
def bB3(j: Nat, p: Nat, q: Nat) -> Real:
    return sum(bU(p, a) * bB2(j, q, a) for a in range(blen(p)))
@table(36, 36)
def bBB(i: Nat, j: Nat) -> Real:
    return sum(sum(bDt(i, a, b) * bB1(j, a, b) for b in range(a + 1)) for a in range(bn1())) + sum(bce(i, e) * bB1(j, bM() + e, bM() + e) for e in range(bne()))
def bG(b: Nat, i: Nat, c: Nat, j: Nat) -> Real:
    return 2 * ((bG4(bdp(b, i), bdq(b, i), bdp(c, j), bdq(c, j)) + sgnb(b // 2) * bG4(bdq(b, i), bdp(b, i), bdp(c, j), bdq(c, j)) if j < bnp(c) else bB3(bbo(c) + (j - bnp(c)), bdp(b, i), bdq(b, i))) if i < bnp(b) else bB3(bbo(b) + (i - bnp(b)), bdp(c, j), bdq(c, j)) if j < bnp(c) else bBB(bbo(b) + (i - bnp(b)), bbo(c) + (j - bnp(c))))
def zn() -> Nat: ...
def zXi(k: Nat, b: Nat, i: Nat, j: Nat) -> Nat: ...
def zXr(b: Nat, i: Nat) -> Real: ...
def zXc(b: Nat, i: Nat) -> Real: ...
def zXb(j: Nat, i: Nat) -> Real: ...
def zLb(j: Nat, i: Nat) -> Real: ...
def zep(b: Nat, i: Nat) -> Real: ...
@table(4, zn(), zn())
def zX(b: Nat, i: Nat, j: Nat) -> Real:
    return zXb(2 * bbo(b) + i + bnb(b) - bnp(b), j) if bnp(b) <= i + bnb(b) and i < bnn(b) else unzig(zXi(0, b, i, j) + 256 * (zXi(1, b, i, j) + 256 * zXi(2, b, i, j))) * zXr(b, i) * zXc(b, j)
@table(4, zn(), zn())
def zLt(b: Nat, j: Nat, i: Nat) -> Real:
    return zLb(2 * bbo(b) + i + bnb(b) - bnp(b), j) if bnp(b) <= i + bnb(b) and i < bnn(b) else zX(b, i, j)
def zL(b: Nat, i: Nat, j: Nat) -> Real:
    return zLt(b, j, i)
@table(bnn(0), bnn(0))
def zG0l(i: Nat, j: Nat) -> Real:
    return bG(0, i, 0, j) + (1000 * zep(0, i) ** 2 if i == j else 0) if j <= i else 0
@table(bnn(0), bnn(0))
def zG0(i: Nat, j: Nat) -> Real:
    return zG0l(max(i, j), min(i, j))
@table(bnn(0), bnn(0))
def zX0(i: Nat, j: Nat) -> Real:
    return zX(0, i, j)
@table(bnn(0), bnn(0))
def zT0h(i: Nat, j: Nat) -> Real:
    return sum(zX0(i, k) * zG0(j, k) for k in range(i + 1)) if j <= i else 0
@table(bnn(0), bnn(0))
def zT0l(i: Nat, j: Nat) -> Real:
    return sum(zX0(j, k) * zT0h(i, k) for k in range(j + 1)) if j <= i else 0
@table(bnn(0), bnn(0))
def zT0(i: Nat, j: Nat) -> Real:
    return zT0l(max(i, j), min(i, j))
assert bnn(0) <= 1000 and psd(bnn(0), lambda i, j: kron(i, j) - zT0(i, j))
# Left out here: 57 repetitive lines, which define zG1l, zG1, zX1, zT1h, zT1l, zT1, zG2l, zG2, zX2, zT2h, zT2l, zT2 and more.

assert all(abs(bG(2 * s, i, 2 * s + 1, j)) <= zep(2 * s, i) * zep(2 * s + 1, j) for s in range(2) for i in range(bnn(2 * s)) for j in range(bnn(2 * s + 1)))
@table(4, zn(), zn())
def zR(b: Nat, j: Nat, k: Nat) -> Real:
    return 2 * zX(b, k, j) - (zL(b, k, j) if j < bnp(b) else 0)
@table(4, zn(), zn())
def zY(b: Nat, i: Nat, j: Nat) -> Real:
    return sum(zLt(b, i, max(i, j) + k) * zR(b, j, max(i, j) + k) for k in range(bnn(b) - max(i, j)))
def hE(i: Nat, j: Nat) -> Real: ...
def hKd(i: Nat, j: Nat) -> Real: ...
def hAd(i: Nat, j: Nat) -> Real: ...
def hh(i: Nat, j: Nat) -> Real: ...
def hPen(i: Nat, j: Nat) -> Real: ...
def hpos(b: Nat, p: Nat, q: Nat) -> Nat: ...
@table(bne(), bne())
def hK(i: Nat, j: Nat) -> Real:
    return hKd(max(i, j), min(i, j))
@table(bne(), bne())
def hA(i: Nat, j: Nat) -> Real:
    return hAd(max(i, j), min(i, j))
assert all(all(hpos(b, bdp(b, i), bdq(b, i)) == i and all(bdp(b, i) < 6 or zY(b, i, bnp(b) + j) == 0 for j in range(bnb(b))) for i in range(bnp(b))) and all(bnp(b) <= hpos(b, p, q) or (bdp(b, hpos(b, p, q)) == p and bdq(b, hpos(b, p, q)) == q) for p in range(bM()) for q in range(bM())) for b in range(4))
@table(bM(), bn())
def hUt(p: Nat, a: Nat) -> Real:
    return bUm(a, p)
@table(bM(), bn())
def hSh(j: Nat, a: Nat) -> Real:
    return sum(bK(a, b) * hUt(j, b) for b in range(bn()))
@table(bM(), bM())
def hS(i: Nat, j: Nat) -> Real:
    return sum(hUt(i, a) * hSh(j, a) for a in range(bn()))
assert psd(2 * bM(), lambda i, j: kron(i, j) - kron(i % 2, j % 2) * hS(i // 2, j // 2))
assert psd(2 * bne(), lambda i, j: hA(i % bne(), j % bne()) if i // bne() + j // bne() == 0 else kron(i % bne(), j % bne()) if i // bne() + j // bne() == 1 else hK(i % bne(), j % bne()))
assert psd(bne(), lambda i, j: hK(i, j))
@table(bn(), bne())
def hEp(a: Nat, e: Nat) -> Real:
    return sum(hE(e, p) * bUm(a, p) for p in range(bM()))
@table(bn(), bne())
def hLm(a: Nat, e: Nat) -> Real:
    return kron(bM() + e, a) - hEp(a, e)
@table(bn(), bne())
def hBm(a: Nat, e: Nat) -> Real:
    return (kron(bM() + e, a) + hEp(a, e)) / 2
@table(bne(), bn())
def hBt(e: Nat, a: Nat) -> Real:
    return hBm(a, e)
def hcw(b: Nat, j: Nat, p: Nat, q: Nat) -> Real:
    return zY(b, hpos(b, p, q), bnp(b) + j) if hpos(b, p, q) < bnp(b) else 0
@table(bne(), 6, 6)
def hc0(e: Nat, p: Nat, q: Nat) -> Real:
    return sum(sum(hcw(b, j, p, q) * (bce(bbo(b) + j, e) * (1 + sgnb(b // 2))) for j in range(bnb(b))) for b in range(4))
@table(bne(), 6, 6)
def hcs(e: Nat, p: Nat, q: Nat) -> Real:
    return (hc0(e, p, q) + hc0(e, q, p)) / 2
def hcx(x: Nat, e: Nat) -> Real:
    return hcs(e, x // 6, x % 6)
@table(bne(), bn())
def hSbh(j: Nat, a: Nat) -> Real:
    return sum(bK(a, b) * hBt(j, b) for b in range(bn()))
@table(bne(), bne())
def hSb(i: Nat, j: Nat) -> Real:
    return sum(hBt(i, a) * hSbh(j, a) for a in range(bn()))
@table(bne(), bne())
def hK1(e: Nat, f: Nat) -> Real:
    return hK(e, f) * hSb(e, f)
@table(36, bne())
def hPch(j: Nat, a: Nat) -> Real:
    return sum(hK1(a, b) * hcx(j, b) for b in range(bne()))
@table(36, 36)
def hPc(i: Nat, j: Nat) -> Real:
    return sum(hcx(i, a) * hPch(j, a) for a in range(bne()))
assert psd(36, lambda i, j: hPen(i, j) - hPc(i, j))
@table(bne(), bne())
def hK2(e: Nat, f: Nat) -> Real:
    return 16 * hK(e, f) * sum(sum(hcs(e, i, j) * hcs(f, i, j) for j in range(6)) for i in range(6))
@table(bn(), bM())
def hW1h(j: Nat, a: Nat) -> Real:
    return sum(hh(a, b) * bUm(j, b) for b in range(bM()))
@table(bn(), bn())
def hW1(i: Nat, j: Nat) -> Real:
    return sum(bUm(i, a) * hW1h(j, a) for a in range(bM()))
@table(bn(), bne())
def hW2h(j: Nat, a: Nat) -> Real:
    return sum(hA(a, b) * hLm(j, b) for b in range(bne()))
@table(bn(), bn())
def hW2(i: Nat, j: Nat) -> Real:
    return sum(hLm(i, a) * hW2h(j, a) for a in range(bne()))
@table(bn(), bne())
def hW3h(j: Nat, a: Nat) -> Real:
    return sum(hK2(a, b) * hBm(j, b) for b in range(bne()))
@table(bn(), bn())
def hW3(i: Nat, j: Nat) -> Real:
    return sum(hBm(i, a) * hW3h(j, a) for a in range(bne()))
@table(o0f(), bn())
def o0Y1(l: Nat, a: Nat) -> Real:
    return sum((kron(o0ix(k), a) + real(1) * kron(gmi(o0ix(k)), a)) * o0Ys(l, k) if o0ix(k) == a or gmi(o0ix(k)) == a else 0 for k in range(o0f()))
@table(bn(), bn())
def o0YF(a: Nat, b: Nat) -> Real:
    return sum((kron(o0ix(k), a) + real(1) * kron(gmi(o0ix(k)), a)) * o0Y1(k, b) if o0ix(k) == a or gmi(o0ix(k)) == a else 0 for k in range(o0f()))
@table(o1f(), bn())
def o1Y1(l: Nat, a: Nat) -> Real:
    return sum((kron(o1ix(k), a) + -real(1) * kron(gmi(o1ix(k)), a)) * o1Ys(l, k) if o1ix(k) == a or gmi(o1ix(k)) == a else 0 for k in range(o1f()))
@table(bn(), bn())
def o1YF(a: Nat, b: Nat) -> Real:
    return sum((kron(o1ix(k), a) + -real(1) * kron(gmi(o1ix(k)), a)) * o1Y1(k, b) if o1ix(k) == a or gmi(o1ix(k)) == a else 0 for k in range(o1f()))
assert psd(bn(), lambda i, j: o0YF(i, j) + o1YF(i, j) - (hW1(i, j) + hW2(i, j) + hW3(i, j)))
assert all(o0ix(k) < bn() and gmi(o0ix(k)) < bn() for k in range(o0f())) and all(o1ix(k) < bn() and gmi(o1ix(k)) < bn() for k in range(o1f()))
@table(6, 6, bM(), bne())
def hcE(p: Nat, q: Nat, r: Nat, e: Nat) -> Real:
    return hcs(e, p, q) * hE(e, r)
@table(bM(), bne())
def hEt(t: Nat, e: Nat) -> Real:
    return hE(e, t)
@table(6, 6, bM(), bM())
def hB(p: Nat, q: Nat, r: Nat, t: Nat) -> Real:
    return (sum(sum(hcw(b, j, p, q) * (bDo(bbo(b) + j, r, t) + sgnb(b // 2) * bDo(bbo(b) + j, t, r)) for j in range(bnb(b))) for b in range(4)) if r < bn1() and t < bn1() else 0) + sum(hcE(p, q, r, e) * hEt(t, e) for e in range(bne())) - (hPen(p * 6 + q, r * 6 + t) if r < 6 and t < 6 else 0)
def hYk(b: Nat, i: Nat, j: Nat) -> Real:
    return zY(b, i, j) if j < bnp(b) else 0
def hY(p: Nat, q: Nat, r: Nat, t: Nat) -> Real:
    return sum(hYk(b, hpos(b, p, q), hpos(b, r, t)) + sgnb(b // 2) * hYk(b, hpos(b, p, q), hpos(b, t, r)) if hpos(b, p, q) < bnp(b) else 0 for b in range(4)) + (hB(p, q, r, t) if p < 6 and q < 6 else 0)

def wKv(t: Real, d: Real) -> Real:
    return sum(wc(k) * m_gauss(wb(k), t, d) for k in range(4))
def basev(N: Nat, q: Real, t: Real, x: Real, y: Real) -> Real:
    return enuc - eself - N * wzero / 2 + abs(q) * (sum(sgq(a) * wKv(sgt(a) + abs(t), dist2(nX(a // 2), nY(a // 2), 0, x, y, 0)) for a in range(6)) - N * wKv(abs(t), 0) - abs(q) * wKv(abs(t) + abs(t), 0) / 2)
def outn(p: Nat) -> Nat:
    return 0 if p < 6 else 1
def clsn(a: Nat, b: Nat, p: Nat) -> Nat:
    return 2 if p < a else 1 if p < b else 0

assert bM() == 157 and bC() == 30
def c9K() -> Nat: ...
def c9n() -> Nat: ...
def c9n1() -> Nat: ...
def c9nb() -> Nat: ...
def c9nr() -> Nat: ...
def c9Lx(i: Nat) -> Nat: ...
def c9LA(i: Nat) -> Nat: ...
def c9L1(i: Nat) -> Nat: ...
def c9blk(i: Nat) -> Nat: ...
def c9off(i: Nat) -> Nat: ...
def c9sz(i: Nat) -> Nat: ...
def c9Ry(i: Nat) -> Nat: ...
def c9RB(i: Nat) -> Nat: ...
def c9rb(i: Nat) -> Nat: ...
def c9zb(i: Nat) -> Nat: ...
def c9R(k: Nat, p: Nat) -> Real: ...
def c9z(i: Nat, j: Nat) -> Real: ...
def c9Ya(k: Nat, i: Nat, l: Nat, j: Nat) -> Real: ...
def c9Yb(k: Nat, i: Nat, l: Nat, j: Nat) -> Real: ...
def c9Y1(k: Nat, i: Nat, l: Nat, j: Nat) -> Real: ...
def c9ex(i: Nat) -> Real: ...
def c9E() -> Real: ...
def c9tau() -> Real: ...
def c9Y0(k: Nat, i: Nat, l: Nat, j: Nat) -> Real:
    return real(0)
@table(c9K(), 157)
def c9um(k: Nat, p: Nat) -> Real:
    return kron(k, p) if k < 6 else 0 if p < 6 else c9R(k, p)
@table(2 * c9K(), 12, 2 * c9K(), 12)
def c9Ys0(u: Nat, i: Nat, v: Nat, j: Nat) -> Real:
    return (c9Ya(u // 2, i // 2, v // 2, j // 2) if u % 2 == v % 2 and i % 2 == j % 2 else 0) - (c9Yb(u // 2, i // 2, v // 2, j // 2) if u % 2 == j % 2 and i % 2 == v % 2 else 0)
def c9ent0(x: Nat, A: Nat, y: Nat, B: Nat) -> Real:
    return 0 if sum(sum(sum(sum(1 if bitT(j, nxtT(v, B)) == 1 and nxtT(i, nxtT(u, A)) == nxtT(j, nxtT(v, B)) else 0 for j in range(12)) if actT(v, y, B) == 1 else 0 for v in range(2 * c9K())) if bitT(i, nxtT(u, A)) == 1 else 0 for i in range(12)) if actT(u, x, A) == 1 else 0 for u in range(2 * c9K())) == 0 else sum(sum(sum(sum(c9Ys0(u, i, v, j) * (sgX(u, A) * sgT(i, nxtT(u, A))) * (sgX(v, B) * sgT(j, nxtT(v, B))) if bitT(j, nxtT(v, B)) == 1 and nxtT(i, nxtT(u, A)) == nxtT(j, nxtT(v, B)) else 0 for j in range(12)) if actT(v, y, B) == 1 else 0 for v in range(2 * c9K())) if bitT(i, nxtT(u, A)) == 1 else 0 for i in range(12)) if actT(u, x, A) == 1 else 0 for u in range(2 * c9K()))
@table(12, 12, 12, 12)
def c9Ys1(u: Nat, i: Nat, v: Nat, j: Nat) -> Real:
    return (c9Y1(u // 2, i // 2, v // 2, j // 2) if u % 2 == v % 2 and i % 2 == j % 2 else 0) - (c9Y0(u // 2, i // 2, v // 2, j // 2) if u % 2 == j % 2 and i % 2 == v % 2 else 0)
def c9ent1(x: Nat, A: Nat, y: Nat, B: Nat) -> Real:
    return 0 if sum(sum(sum(sum(1 if bitT(j, nxtT(v, B)) == 1 and nxtT(i, nxtT(u, A)) == nxtT(j, nxtT(v, B)) else 0 for j in range(12)) if actT(v, y, B) == 1 else 0 for v in range(12)) if bitT(i, nxtT(u, A)) == 1 else 0 for i in range(12)) if actT(u, x, A) == 1 else 0 for u in range(12)) == 0 else sum(sum(sum(sum(c9Ys1(u, i, v, j) * (sgX(u, A) * sgT(i, nxtT(u, A))) * (sgX(v, B) * sgT(j, nxtT(v, B))) if bitT(j, nxtT(v, B)) == 1 and nxtT(i, nxtT(u, A)) == nxtT(j, nxtT(v, B)) else 0 for j in range(12)) if actT(v, y, B) == 1 else 0 for v in range(12)) if bitT(i, nxtT(u, A)) == 1 else 0 for i in range(12)) if actT(u, x, A) == 1 else 0 for u in range(12))
@table(c9n(), c9nr())
def c9rel(i: Nat, j: Nat) -> Nat:
    return relT(c9Ry(j), c9RB(j), c9Lx(i), c9LA(i))
def c9H(I: Nat, J: Nat) -> Real:
    return c9ent0(c9Lx(I), c9LA(I), c9Lx(J), c9LA(J)) + (c9ent1(0, c9LA(I), 0, c9LA(J)) if c9Lx(I) == c9Lx(J) and 12 <= c9Lx(I) else 0)
def c9T(I: Nat, J: Nat) -> Real:
    return c9H(I, J) + real(20 * sum(c9rel(I, j) * c9rel(J, j) for j in range(c9nr()))) + sum(c9z(I, j) * c9z(J, j) if c9zb(j) == c9blk(I) else 0 for j in range(99))
assert 6 <= c9K() and 6 <= 157 and 5 <= 9
assert psd(c9K(), lambda i, j: kron(i, j) - sum(c9um(i, p) * c9um(j, p) for p in range(157)) + (real(1) if i == j and i < 6 else real(0)))
assert all(c9L1(i) < 4096 for i in range(c9n1()))
assert all(sum(1 if c9L1(i) == A else 0 for i in range(c9n1())) == (1 if spT(0, A) + spT(1, A) + 1 == 9 and spT(1, A) <= 9 - 5 else 0) for A in range(4096))
assert psd(c9n1(), lambda i, j: c9ent1(0, c9L1(i), 0, c9L1(j)))
assert all(c9Lx(i) < 2 * c9K() and c9LA(i) < 4096 and c9blk(i) < c9nb() and c9off(c9blk(i)) <= i and i - c9off(c9blk(i)) < c9sz(c9blk(i)) for i in range(c9n()))
assert all(sum(1 if c9Lx(i) == x and c9LA(i) == A else 0 for i in range(c9n())) == (1 if (x == 0 or 12 <= x) and spT(0, A) + spT(1, A) + (0 if x == 0 else 1) == 9 and spT(1, A) + x % 2 + 5 == 9 else 0) for x in range(2 * c9K()) for A in range(4096))
assert all(c9Ry(j) < 2 * c9K() and (c9Ry(j) == 0 or 12 <= c9Ry(j)) and c9RB(j) < 4096 and all(c9rb(j) == c9blk(i) or c9rel(i, j) == 0 for i in range(c9n())) for j in range(c9nr()))
assert all(c9zb(j) == c9blk(i) or c9z(i, j) == 0 for j in range(99) for i in range(c9n()))
assert all(c9blk(i) == c9blk(j) or c9H(i, j) == 0 for i in range(c9n()) for j in range(c9n()))
assert all(psd(c9sz(b), lambda i, j: c9T(c9off(b) + i, c9off(b) + j)) for b in range(c9nb()))
@table(6, 6, 157, c9K())
def c9Bah(i: Nat, j: Nat, r: Nat, k: Nat) -> Real:
    return sum(c9Ya(k, i, l, j) * c9um(l, r) for l in range(c9K()))
@table(6, 6, 157, 157)
def c9Ba(i: Nat, j: Nat, p: Nat, r: Nat) -> Real:
    return sum(c9um(k, p) * c9Bah(i, j, r, k) for k in range(c9K()))
@table(6, 6, 157, c9K())
def c9Bbh(i: Nat, j: Nat, r: Nat, k: Nat) -> Real:
    return sum(c9Yb(k, i, l, j) * c9um(l, r) for l in range(c9K()))
@table(6, 6, 157, 157)
def c9Bb(i: Nat, j: Nat, p: Nat, r: Nat) -> Real:
    return sum(c9um(k, p) * c9Bbh(i, j, r, k) for k in range(c9K()))
@table(6, 6, 157, 6)
def c9Bch(i: Nat, j: Nat, r: Nat, k: Nat) -> Real:
    return sum(c9Y1(k, i, l, j) * c9um(l, r) for l in range(6))
@table(6, 6, 157, 157)
def c9Bc(i: Nat, j: Nat, p: Nat, r: Nat) -> Real:
    return sum(c9um(k, p) * c9Bch(i, j, r, k) for k in range(6))
@table(6, 6, 157, 6)
def c9Bdh(i: Nat, j: Nat, r: Nat, k: Nat) -> Real:
    return sum(c9Y0(k, i, l, j) * c9um(l, r) for l in range(6))
@table(6, 6, 157, 157)
def c9Bd(i: Nat, j: Nat, p: Nat, r: Nat) -> Real:
    return sum(c9um(k, p) * c9Bdh(i, j, r, k) for k in range(6))
def c9mod(s: Nat, p: Nat, q: Nat, r: Nat, t: Nat) -> Real:
    return ((c9Ba(q, t, p, r) if q < 6 and t < 6 else 0) + (c9Bb(q, r, p, t) if q < 6 and r < 6 else 0) if 0 <= min(s + 0, 3) and min(s + 0, 3) <= 0 else real(0)) + ((c9Bc(q, t, p, r) if q < 6 and t < 6 else 0) + (c9Bd(q, r, p, t) if q < 6 and r < 6 else 0) if 1 <= min(s + 0, 3) and min(s + 0, 3) <= 1 else real(0))
def c9T14an() -> Nat: ...
def c9T14am() -> Nat: ...
def c9T14ai(k: Nat, i: Nat, j: Nat) -> Nat: ...
def c9T14ar(i: Nat) -> Real: ...
def c9T14ad(i: Nat) -> Real: ...
@table(c9T14an(), c9T14an())
def c9T14a(i: Nat, j: Nat) -> Real:
    return c9T14ad(i) if i == j else unzig(c9T14ai(0, i, j) + 256 * (c9T14ai(1, i, j) + 256 * (c9T14ai(2, i, j) + 256 * (c9T14ai(3, i, j) + 256 * c9T14ai(4, i, j))))) * c9T14ar(i) * c9T14ar(j) if j < i and (i < c9T14am() or c9T14am() <= j) else 0
def c9T14av(i: Nat, j: Nat) -> Real:
    return c9T14a(max(i, j), min(i, j)) if max(i, j) < c9T14an() and (max(i, j) < c9T14am() or c9T14am() <= min(i, j)) else 0
assert c9T14am() <= c9T14an() and psd(c9T14am(), lambda i, j: c9T14av(i, j)) and psd(c9T14an() - c9T14am(), lambda i, j: c9T14av(c9T14am() + i, c9T14am() + j))
def c9T14ae(k: Nat, j: Nat, i: Nat) -> Nat: ...
def c9T14e1(p: Nat) -> Nat: ...
def c9T14af(k: Nat, j: Nat, i: Nat) -> Nat:
    return c9T14ae(k, j, i) if k < 6 and j < 6 and i < 6 else c9T14an()
@table(6, 6, 6, 6)
def c9T144(p: Nat, q: Nat, r: Nat, t: Nat) -> Real:
    return sum(c9T14av(c9T14af(u, q, p), c9T14af(u, t, r)) + 2 * c9T14av(c9T14af(p, r, u), c9T14af(t, q, u)) - c9T14av(c9T14af(p, u, t), c9T14af(r, u, q)) - c9T14av(c9T14af(p, r, u), c9T14af(t, u, q)) - c9T14av(c9T14af(p, u, r), c9T14af(t, q, u)) for u in range(6))
def c9T14c(s: Nat) -> Real:
    return real(0)
def c9T14h(s: Nat, p: Nat, q: Nat) -> Real:
    return (c9T14av(c9T14e1(p), c9T14e1(q)) if 1 <= min(s + 0, 3) and min(s + 0, 3) <= 3 else real(0)) + (sum(sum(2 * c9T14av(c9T14af(p, v, u), c9T14af(q, v, u)) - c9T14av(c9T14af(p, v, u), c9T14af(q, u, v)) for v in range(6)) for u in range(6)) if p < 6 and q < 6 else 0)
def c9T14Y(s: Nat, p: Nat, q: Nat, r: Nat, t: Nat) -> Real:
    return (2 * c9T14av(c9T14af(q, t, r), c9T14e1(p)) if 1 <= min(s + outn(q), 3) and min(s + outn(q), 3) <= 3 else real(0)) + (c9T144(p, q, r, t) if p < 6 and q < 6 and r < 6 and t < 6 else 0)
# Left out here: 24 repetitive lines, which define c9T23an, c9T23am, c9T23ai, c9T23ar, c9T23ad, c9T23a, c9T23av, c9T23ae, c9T23e1, c9T23af, c9T234, c9T23c and more.

def c9res0(s: Nat, p: Nat, q: Nat, r: Nat, t: Nat) -> Real:
    return hY(p, q, r, t) - c9T14Y(s, p, q, r, t) - c9T23Y(s, p, q, r, t)
def c9sym0(s: Nat, p: Nat, q: Nat, r: Nat, t: Nat) -> Real:
    return c9res0(s, p, q, r, t) + c9res0(s, q, p, t, r) + c9res0(s, r, t, p, q) + c9res0(s, t, r, q, p)
def c9D22an() -> Nat: ...
def c9D22am() -> Nat: ...
def c9D22a(i: Nat, j: Nat) -> Real: ...
def c9D22av(i: Nat, j: Nat) -> Real:
    return c9D22a(max(i, j), min(i, j)) if max(i, j) < c9D22an() and (max(i, j) < c9D22am() or c9D22am() <= min(i, j)) else 0
assert c9D22am() <= c9D22an() and psd(c9D22am(), lambda i, j: c9D22av(i, j)) and psd(c9D22an() - c9D22am(), lambda i, j: c9D22av(c9D22am() + i, c9D22am() + j))
def c9D22ae(p: Nat, q: Nat) -> Nat: ...
@table(157, 157)
def c9D22af(p: Nat, q: Nat) -> Nat:
    return c9D22ae(p, q) if 2 <= clsn(0, 6, p) + clsn(0, 6, q) else c9D22an()
def c9D22bn() -> Nat: ...
def c9D22bm() -> Nat: ...
def c9D22b(i: Nat, j: Nat) -> Real: ...
def c9D22bv(i: Nat, j: Nat) -> Real:
    return c9D22b(max(i, j), min(i, j)) if max(i, j) < c9D22bn() and (max(i, j) < c9D22bm() or c9D22bm() <= min(i, j)) else 0
assert c9D22bm() <= c9D22bn() and psd(c9D22bm(), lambda i, j: c9D22bv(i, j)) and psd(c9D22bn() - c9D22bm(), lambda i, j: c9D22bv(c9D22bm() + i, c9D22bm() + j))
def c9D22be(p: Nat, q: Nat) -> Nat: ...
@table(157, 157)
def c9D22bf(p: Nat, q: Nat) -> Nat:
    return c9D22be(p, q) if 2 <= clsn(0, 6, p) + clsn(0, 6, q) else c9D22bn()
def c9D22Z(p: Nat, q: Nat, r: Nat, t: Nat) -> Real:
    return c9D22av(c9D22af(p, q), c9D22af(r, t)) + (c9D22bv(c9D22bf(p, q), c9D22bf(r, t)) if (p < q and r < t) or (q <= p and t <= r) else -c9D22bv(c9D22bf(p, q), c9D22bf(r, t)))
def c9D22c(s: Nat) -> Real:
    return real(0)
def c9D22h(s: Nat, p: Nat, q: Nat) -> Real:
    return real(0)
def c9D22Y(s: Nat, p: Nat, q: Nat, r: Nat, t: Nat) -> Real:
    return (c9D22Z(p, q, r, t) if 2 <= min(s + 0, 3) and min(s + 0, 3) <= 2 else real(0))
def c9Q03an() -> Nat: ...
def c9Q03am() -> Nat: ...
def c9Q03ai(k: Nat, i: Nat, j: Nat) -> Nat: ...
def c9Q03ar(i: Nat) -> Real: ...
def c9Q03ad(i: Nat) -> Real: ...
@table(c9Q03an(), c9Q03an())
def c9Q03a(i: Nat, j: Nat) -> Real:
    return c9Q03ad(i) if i == j else unzig(c9Q03ai(0, i, j) + 256 * (c9Q03ai(1, i, j) + 256 * (c9Q03ai(2, i, j) + 256 * (c9Q03ai(3, i, j) + 256 * c9Q03ai(4, i, j))))) * c9Q03ar(i) * c9Q03ar(j) if j < i and (i < c9Q03am() or c9Q03am() <= j) else 0
def c9Q03av(i: Nat, j: Nat) -> Real:
    return c9Q03a(max(i, j), min(i, j)) if max(i, j) < c9Q03an() and (max(i, j) < c9Q03am() or c9Q03am() <= min(i, j)) else 0
assert c9Q03am() <= c9Q03an() and psd(c9Q03am(), lambda i, j: c9Q03av(i, j)) and psd(c9Q03an() - c9Q03am(), lambda i, j: c9Q03av(c9Q03am() + i, c9Q03am() + j))
def c9Q03ae(p: Nat, q: Nat) -> Nat: ...
@table(157, 157)
def c9Q03af(p: Nat, q: Nat) -> Nat:
    return c9Q03ae(p, q) if 2 <= clsn(0, 30, p) + clsn(0, 30, q) else c9Q03an()
def c9Q03bn() -> Nat: ...
def c9Q03bm() -> Nat: ...
def c9Q03bi(k: Nat, i: Nat, j: Nat) -> Nat: ...
def c9Q03br(i: Nat) -> Real: ...
def c9Q03bd(i: Nat) -> Real: ...
@table(c9Q03bn(), c9Q03bn())
def c9Q03b(i: Nat, j: Nat) -> Real:
    return c9Q03bd(i) if i == j else unzig(c9Q03bi(0, i, j) + 256 * (c9Q03bi(1, i, j) + 256 * (c9Q03bi(2, i, j) + 256 * (c9Q03bi(3, i, j) + 256 * c9Q03bi(4, i, j))))) * c9Q03br(i) * c9Q03br(j) if j < i and (i < c9Q03bm() or c9Q03bm() <= j) else 0
def c9Q03bv(i: Nat, j: Nat) -> Real:
    return c9Q03b(max(i, j), min(i, j)) if max(i, j) < c9Q03bn() and (max(i, j) < c9Q03bm() or c9Q03bm() <= min(i, j)) else 0
assert c9Q03bm() <= c9Q03bn() and psd(c9Q03bm(), lambda i, j: c9Q03bv(i, j)) and psd(c9Q03bn() - c9Q03bm(), lambda i, j: c9Q03bv(c9Q03bm() + i, c9Q03bm() + j))
def c9Q03be(p: Nat, q: Nat) -> Nat: ...
@table(157, 157)
def c9Q03bf(p: Nat, q: Nat) -> Nat:
    return c9Q03be(p, q) if 2 <= clsn(0, 30, p) + clsn(0, 30, q) else c9Q03bn()
def c9Q03Z(p: Nat, q: Nat, r: Nat, t: Nat) -> Real:
    return c9Q03av(c9Q03af(p, q), c9Q03af(r, t)) + (c9Q03bv(c9Q03bf(p, q), c9Q03bf(r, t)) if (p < q and r < t) or (q <= p and t <= r) else -c9Q03bv(c9Q03bf(p, q), c9Q03bf(r, t)))
@table(157, 157)
def c9Q031(p: Nat, q: Nat) -> Real:
    return sum(c9Q03Z(u, p, q, u) + c9Q03Z(p, u, u, q) - 2 * (c9Q03Z(u, p, u, q) + c9Q03Z(p, u, q, u)) for u in range(157))
def c9Q03c(s: Nat) -> Real:
    return sum(sum(4 * c9Q03Z(p, q, p, q) - 2 * c9Q03Z(p, q, q, p) for q in range(157)) for p in range(157))
def c9Q03h(s: Nat, p: Nat, q: Nat) -> Real:
    return c9Q031(p, q)
def c9Q03Y(s: Nat, p: Nat, q: Nat, r: Nat, t: Nat) -> Real:
    return c9Q03Z(p, q, r, t)
def c9G00an() -> Nat: ...
def c9G00am() -> Nat: ...
def c9G00ai(k: Nat, i: Nat, j: Nat) -> Nat: ...
def c9G00ar(i: Nat) -> Real: ...
def c9G00ad(i: Nat) -> Real: ...
@table(c9G00an(), c9G00an())
def c9G00a(i: Nat, j: Nat) -> Real:
    return c9G00ad(i) if i == j else unzig(c9G00ai(0, i, j) + 256 * (c9G00ai(1, i, j) + 256 * (c9G00ai(2, i, j) + 256 * (c9G00ai(3, i, j) + 256 * c9G00ai(4, i, j))))) * c9G00ar(i) * c9G00ar(j) if j < i and (i < c9G00am() or c9G00am() <= j) else 0
def c9G00av(i: Nat, j: Nat) -> Real:
    return c9G00a(max(i, j), min(i, j)) if max(i, j) < c9G00an() and (max(i, j) < c9G00am() or c9G00am() <= min(i, j)) else 0
assert c9G00am() <= c9G00an() and psd(c9G00am(), lambda i, j: c9G00av(i, j)) and psd(c9G00an() - c9G00am(), lambda i, j: c9G00av(c9G00am() + i, c9G00am() + j))
def c9G00bi(k: Nat, i: Nat, j: Nat) -> Nat: ...
def c9G00br(i: Nat) -> Real: ...
def c9G00bd(i: Nat) -> Real: ...
@table(c9G00an(), c9G00an())
def c9G00b(i: Nat, j: Nat) -> Real:
    return c9G00bd(i) if i == j else unzig(c9G00bi(0, i, j) + 256 * (c9G00bi(1, i, j) + 256 * (c9G00bi(2, i, j) + 256 * (c9G00bi(3, i, j) + 256 * c9G00bi(4, i, j))))) * c9G00br(i) * c9G00br(j) if j < i and (i < c9G00am() or c9G00am() <= j) else 0
def c9G00bv(i: Nat, j: Nat) -> Real:
    return c9G00b(max(i, j), min(i, j)) if max(i, j) < c9G00an() and (max(i, j) < c9G00am() or c9G00am() <= min(i, j)) else 0
assert c9G00am() <= c9G00an() and psd(c9G00am(), lambda i, j: c9G00bv(i, j)) and psd(c9G00an() - c9G00am(), lambda i, j: c9G00bv(c9G00am() + i, c9G00am() + j))
def c9G00ae(p: Nat, q: Nat) -> Nat: ...
@table(157, 157)
def c9G00af(p: Nat, q: Nat) -> Nat:
    return c9G00ae(p, q) if 2 <= clsn(6, 6, p) + clsn(6, 6, q) else c9G00an()
def c9G00c(s: Nat) -> Real:
    return (c9G00av(0, 0) if 0 <= min(s + 0, 3) and min(s + 0, 3) <= 0 else real(0))
def c9G00h(s: Nat, p: Nat, q: Nat) -> Real:
    return (2 * c9G00av(c9G00af(p, q), 0) if 0 <= min(s + outn(q), 3) and min(s + outn(q), 3) <= 0 else real(0)) + sum((c9G00av(c9G00af(p, k), c9G00af(q, k)) + 3 * c9G00bv(c9G00af(p, k), c9G00af(q, k)) if 0 <= min(s + outn(k), 3) and min(s + outn(k), 3) <= 0 else real(0)) for k in range(157))
def c9G00Y(s: Nat, p: Nat, q: Nat, r: Nat, t: Nat) -> Real:
    return (c9G00av(c9G00af(p, r), c9G00af(t, q)) - c9G00bv(c9G00af(p, r), c9G00af(t, q)) if 0 <= min(s + (outn(r) + outn(q)), 3) and min(s + (outn(r) + outn(q)), 3) <= 0 else real(0)) + (-real(2) * c9G00bv(c9G00af(p, t), c9G00af(r, q)) if 0 <= min(s + (outn(t) + outn(q)), 3) and min(s + (outn(t) + outn(q)), 3) <= 0 else real(0))
def c9G11an() -> Nat: ...
def c9G11am() -> Nat: ...
def c9G11ap(i: Nat) -> Nat: ...
def c9G11aq(i: Nat) -> Nat: ...
def c9G11ai(k: Nat, i: Nat, j: Nat) -> Nat: ...
def c9G11ar(i: Nat) -> Real: ...
def c9G11ad(i: Nat) -> Real: ...
def c9G11bi(k: Nat, i: Nat, j: Nat) -> Nat: ...
def c9G11br(i: Nat) -> Real: ...
def c9G11ae(p: Nat, q: Nat) -> Nat: ...
def c9G11araw(i: Nat, j: Nat) -> Real:
    return unzig(c9G11ai(0, i, j) + 256 * (c9G11ai(1, i, j) + 256 * (c9G11ai(2, i, j) + 256 * (c9G11ai(3, i, j) + 256 * c9G11ai(4, i, j))))) * c9G11ar(i) * c9G11ar(j)
def c9G11aat(p: Nat, q: Nat, r: Nat, t: Nat) -> Real:
    return c9G11araw(max(c9G11ae(p, q), c9G11ae(r, t)), min(c9G11ae(p, q), c9G11ae(r, t)))
def c9G11braw(i: Nat, j: Nat) -> Real:
    return unzig(c9G11bi(0, i, j) + 256 * (c9G11bi(1, i, j) + 256 * (c9G11bi(2, i, j) + 256 * (c9G11bi(3, i, j) + 256 * c9G11bi(4, i, j))))) * c9G11br(i) * c9G11br(j)
def c9G11bat(p: Nat, q: Nat, r: Nat, t: Nat) -> Real:
    return c9G11braw(max(c9G11ae(p, q), c9G11ae(r, t)), min(c9G11ae(p, q), c9G11ae(r, t)))
def c9G11own(p: Nat, q: Nat, r: Nat, t: Nat) -> Real:
    return c9G11aat(p, r, t, q) - c9G11bat(p, r, t, q) - 2 * c9G11bat(p, t, r, q)
def c9G11fix(p: Nat, q: Nat, r: Nat, t: Nat) -> Real:
    return c9sym0(0, p, q, r, t) / 4 - (c9G11own(p, q, r, t) + c9G11own(q, p, t, r)) / 2
@table(c9G11an(), c9G11an())
def c9G11a(i: Nat, j: Nat) -> Real:
    return c9G11ad(i) if i == j else unzig(c9G11ai(0, i, j) + 256 * (c9G11ai(1, i, j) + 256 * (c9G11ai(2, i, j) + 256 * (c9G11ai(3, i, j) + 256 * c9G11ai(4, i, j))))) * c9G11ar(i) * c9G11ar(j) + (c9G11fix(c9G11ap(i), c9G11aq(j), c9G11aq(i), c9G11ap(j)) if 6 <= min(c9G11ap(i), c9G11aq(j)) and 30 <= max(c9G11ap(i), c9G11aq(j)) else 0) + (c9G11fix(c9G11ap(j), c9G11aq(i), c9G11aq(j), c9G11ap(i)) if 6 <= min(c9G11ap(j), c9G11aq(i)) and 30 <= max(c9G11ap(j), c9G11aq(i)) else 0) if j < i and (i < c9G11am() or c9G11am() <= j) else 0
# Left out here: 65 repetitive lines, which define c9G11av, c9G11bd, c9G11b, c9G11bv, c9G11af, c9G11c, c9G11h, c9G11Y, c9G23an, c9G23am, c9G23ap, c9G23aq and more.

def c9G22a(i: Nat, j: Nat) -> Real: ...
def c9G22av(i: Nat, j: Nat) -> Real:
    return c9G22a(max(i, j), min(i, j)) if max(i, j) < c9G22an() and (max(i, j) < c9G22am() or c9G22am() <= min(i, j)) else 0
assert c9G22am() <= c9G22an() and psd(c9G22am(), lambda i, j: c9G22av(i, j)) and psd(c9G22an() - c9G22am(), lambda i, j: c9G22av(c9G22am() + i, c9G22am() + j))
def c9G22b(i: Nat, j: Nat) -> Real: ...
# Left out here: 33 repetitive lines, which define c9G22bv, c9G22ae, c9G22af, c9G22c, c9G22h, c9G22Y, c9G33an, c9G33am, c9G33a, c9G33av, c9G33b, c9G33bv and more.

def c9C11an() -> Nat: ...
def c9C11am() -> Nat: ...
def c9C11ai(k: Nat, i: Nat, j: Nat) -> Nat: ...
def c9C11ar(i: Nat) -> Real: ...
def c9C11ad(i: Nat) -> Real: ...
@table(c9C11an(), c9C11an())
def c9C11a(i: Nat, j: Nat) -> Real:
    return c9C11ad(i) if i == j else unzig(c9C11ai(0, i, j) + 256 * (c9C11ai(1, i, j) + 256 * (c9C11ai(2, i, j) + 256 * (c9C11ai(3, i, j) + 256 * c9C11ai(4, i, j))))) * c9C11ar(i) * c9C11ar(j) if j < i and (i < c9C11am() or c9C11am() <= j) else 0
def c9C11av(i: Nat, j: Nat) -> Real:
    return c9C11a(max(i, j), min(i, j)) if max(i, j) < c9C11an() and (max(i, j) < c9C11am() or c9C11am() <= min(i, j)) else 0
assert c9C11am() <= c9C11an() and psd(c9C11am(), lambda i, j: c9C11av(i, j)) and psd(c9C11an() - c9C11am(), lambda i, j: c9C11av(c9C11am() + i, c9C11am() + j))
def c9C11bi(k: Nat, i: Nat, j: Nat) -> Nat: ...
def c9C11br(i: Nat) -> Real: ...
def c9C11bd(i: Nat) -> Real: ...
@table(c9C11an(), c9C11an())
def c9C11b(i: Nat, j: Nat) -> Real:
    return c9C11bd(i) if i == j else unzig(c9C11bi(0, i, j) + 256 * (c9C11bi(1, i, j) + 256 * (c9C11bi(2, i, j) + 256 * (c9C11bi(3, i, j) + 256 * c9C11bi(4, i, j))))) * c9C11br(i) * c9C11br(j) if j < i and (i < c9C11am() or c9C11am() <= j) else 0
def c9C11bv(i: Nat, j: Nat) -> Real:
    return c9C11b(max(i, j), min(i, j)) if max(i, j) < c9C11an() and (max(i, j) < c9C11am() or c9C11am() <= min(i, j)) else 0
assert c9C11am() <= c9C11an() and psd(c9C11am(), lambda i, j: c9C11bv(i, j)) and psd(c9C11an() - c9C11am(), lambda i, j: c9C11bv(c9C11am() + i, c9C11am() + j))
def c9C11ae(p: Nat, q: Nat) -> Nat: ...
@table(157, 157)
def c9C11af(p: Nat, q: Nat) -> Nat:
    return c9C11ae(p, q) if 2 <= clsn(0, 30, p) + clsn(0, 30, q) else c9C11an()
def c9C11c(s: Nat) -> Real:
    return (c9C11av(0, 0) if 1 <= min(s + 0, 3) and min(s + 0, 3) <= 1 else real(0))
def c9C11h(s: Nat, p: Nat, q: Nat) -> Real:
    return (2 * c9C11av(c9C11af(p, q), 0) if 1 <= min(s + outn(q), 3) and min(s + outn(q), 3) <= 1 else real(0)) + sum((c9C11av(c9C11af(p, k), c9C11af(q, k)) + 3 * c9C11bv(c9C11af(p, k), c9C11af(q, k)) if 1 <= min(s + outn(k), 3) and min(s + outn(k), 3) <= 1 else real(0)) for k in range(157))
def c9C11Y(s: Nat, p: Nat, q: Nat, r: Nat, t: Nat) -> Real:
    return (c9C11av(c9C11af(p, r), c9C11af(t, q)) - c9C11bv(c9C11af(p, r), c9C11af(t, q)) if 1 <= min(s + (outn(r) + outn(q)), 3) and min(s + (outn(r) + outn(q)), 3) <= 1 else real(0)) + (-real(2) * c9C11bv(c9C11af(p, t), c9C11af(r, q)) if 1 <= min(s + (outn(t) + outn(q)), 3) and min(s + (outn(t) + outn(q)), 3) <= 1 else real(0))
# Left out here: 30 repetitive lines, which define c9C23an, c9C23am, c9C23ai, c9C23ar, c9C23ad, c9C23a, c9C23av, c9C23bi, c9C23br, c9C23bd, c9C23b, c9C23bv and more.

def c9K00an() -> Nat: ...
def c9K00am() -> Nat: ...
def c9K00a(i: Nat, j: Nat) -> Real: ...
def c9K00av(i: Nat, j: Nat) -> Real:
    return c9K00a(max(i, j), min(i, j)) if max(i, j) < c9K00an() and (max(i, j) < c9K00am() or c9K00am() <= min(i, j)) else 0
def c9K00ae(p: Nat) -> Nat: ...
def c9K00af(p: Nat) -> Nat:
    return c9K00ae(p) if p < 157 else c9K00an()
def c9K00N() -> Nat:
    return 9
def c9K00c(s: Nat) -> Real:
    return real(0)
def c9K00h(s: Nat, p: Nat, q: Nat) -> Real:
    return ((real(c9K00N()) - 1) * c9K00av(c9K00af(p), c9K00af(q)) if 0 <= min(s + 0, 3) and min(s + 0, 3) <= 0 else real(0))
def c9K00Y(s: Nat, p: Nat, q: Nat, r: Nat, t: Nat) -> Real:
    return ((-c9K00av(c9K00af(p), c9K00af(r)) if q == t and q < 6 else 0) if 0 <= min(s + outn(q), 3) and min(s + outn(q), 3) <= 0 else real(0))
def c9K11an() -> Nat: ...
def c9K11am() -> Nat: ...
def c9K11a(i: Nat, j: Nat) -> Real: ...
def c9K11av(i: Nat, j: Nat) -> Real:
    return c9K11a(max(i, j), min(i, j)) if max(i, j) < c9K11an() and (max(i, j) < c9K11am() or c9K11am() <= min(i, j)) else 0
def c9K11ae(p: Nat) -> Nat: ...
def c9K11af(p: Nat) -> Nat:
    return c9K11ae(p) if p < 157 else c9K11an()
def c9K11N() -> Nat:
    return 8
def c9K11c(s: Nat) -> Real:
    return real(0)
def c9K11h(s: Nat, p: Nat, q: Nat) -> Real:
    return ((real(c9K11N()) - 1) * c9K11av(c9K11af(p), c9K11af(q)) if 1 <= min(s + 0, 3) and min(s + 0, 3) <= 1 else real(0))
def c9K11Y(s: Nat, p: Nat, q: Nat, r: Nat, t: Nat) -> Real:
    return ((-c9K11av(c9K11af(p), c9K11af(r)) if q == t and q < 6 else 0) if 1 <= min(s + outn(q), 3) and min(s + outn(q), 3) <= 1 else real(0))
def c9K23an() -> Nat: ...
def c9K23am() -> Nat: ...
def c9K23a(i: Nat, j: Nat) -> Real: ...
def c9K23av(i: Nat, j: Nat) -> Real:
    return c9K23a(max(i, j), min(i, j)) if max(i, j) < c9K23an() and (max(i, j) < c9K23am() or c9K23am() <= min(i, j)) else 0
assert c9K23am() <= c9K23an() and psd(c9K23am(), lambda i, j: c9K23av(i, j)) and psd(c9K23an() - c9K23am(), lambda i, j: c9K23av(c9K23am() + i, c9K23am() + j))
def c9K23ae(p: Nat) -> Nat: ...
def c9K23af(p: Nat) -> Nat:
    return c9K23ae(p) if p < 157 else c9K23an()
def c9K23N() -> Nat:
    return 7
def c9K23c(s: Nat) -> Real:
    return real(0)
def c9K23h(s: Nat, p: Nat, q: Nat) -> Real:
    return ((real(c9K23N()) - 1) * c9K23av(c9K23af(p), c9K23af(q)) if 2 <= min(s + 0, 3) and min(s + 0, 3) <= 3 else real(0))
def c9K23Y(s: Nat, p: Nat, q: Nat, r: Nat, t: Nat) -> Real:
    return ((-c9K23av(c9K23af(p), c9K23af(r)) if q == t and q < 6 else 0) if 2 <= min(s + outn(q), 3) and min(s + outn(q), 3) <= 3 else real(0))
def c9Kp00an() -> Nat: ...
def c9Kp00am() -> Nat: ...
def c9Kp00a(i: Nat, j: Nat) -> Real: ...
def c9Kp00av(i: Nat, j: Nat) -> Real:
    return c9Kp00a(max(i, j), min(i, j)) if max(i, j) < c9Kp00an() and (max(i, j) < c9Kp00am() or c9Kp00am() <= min(i, j)) else 0
def c9Kp00ae(p: Nat) -> Nat: ...
def c9Kp00af(p: Nat) -> Nat:
    return c9Kp00ae(p) if p < 6 else c9Kp00an()
def c9Kp00N() -> Nat:
    return 9
def c9Kp00c(s: Nat) -> Real:
    return real(0)
def c9Kp00h(s: Nat, p: Nat, q: Nat) -> Real:
    return ((real(c9Kp00N()) - 1) * c9Kp00av(c9Kp00af(p), c9Kp00af(q)) if 0 <= min(s + 0, 3) and min(s + 0, 3) <= 0 else real(0))
def c9Kp00Y(s: Nat, p: Nat, q: Nat, r: Nat, t: Nat) -> Real:
    return ((-c9Kp00av(c9Kp00af(p), c9Kp00af(r)) if q == t and q < 6 else 0) if 0 <= min(s + outn(q), 3) and min(s + outn(q), 3) <= 0 else real(0))
# Left out here: 37 repetitive lines, which define c9Kp11an, c9Kp11am, c9Kp11a, c9Kp11av, c9Kp11ae, c9Kp11af, c9Kp11N, c9Kp11c, c9Kp11h, c9Kp11Y, c9Kp22an, c9Kp22am and more.

assert c9Kp33am() <= c9Kp33an() and psd(c9Kp33am(), lambda i, j: c9Kp33av(i, j)) and psd(c9Kp33an() - c9Kp33am(), lambda i, j: c9Kp33av(c9Kp33am() + i, c9Kp33am() + j))
def c9Kp33ae(p: Nat) -> Nat: ...
def c9Kp33af(p: Nat) -> Nat:
    return c9Kp33ae(p) if p < 6 else c9Kp33an()
def c9Kp33N() -> Nat:
    return 6
def c9Kp33c(s: Nat) -> Real:
    return real(0)
def c9Kp33h(s: Nat, p: Nat, q: Nat) -> Real:
    return ((real(c9Kp33N()) - 1) * c9Kp33av(c9Kp33af(p), c9Kp33af(q)) if 3 <= min(s + 0, 3) and min(s + 0, 3) <= 3 else real(0))
def c9Kp33Y(s: Nat, p: Nat, q: Nat, r: Nat, t: Nat) -> Real:
    return ((-c9Kp33av(c9Kp33af(p), c9Kp33af(r)) if q == t and q < 6 else 0) if 3 <= min(s + outn(q), 3) and min(s + outn(q), 3) <= 3 else real(0))
def c9Hp00an() -> Nat: ...
def c9Hp00am() -> Nat: ...
def c9Hp00a(i: Nat, j: Nat) -> Real: ...
def c9Hp00av(i: Nat, j: Nat) -> Real:
    return c9Hp00a(max(i, j), min(i, j)) if max(i, j) < c9Hp00an() and (max(i, j) < c9Hp00am() or c9Hp00am() <= min(i, j)) else 0
def c9Hp00ae(p: Nat) -> Nat: ...
def c9Hp00af(p: Nat) -> Nat:
    return c9Hp00ae(p) if p < 6 else c9Hp00an()
def c9Hp00N() -> Nat:
    return 9
def c9Hp00c(s: Nat) -> Real:
    return sum((2 * real(c9Hp00N()) * c9Hp00av(c9Hp00af(k), c9Hp00af(k)) if 0 <= min(s + outn(k), 3) and min(s + outn(k), 3) <= 0 else real(0)) for k in range(6))
def c9Hp00h(s: Nat, p: Nat, q: Nat) -> Real:
    return ((1 - real(c9Hp00N())) * c9Hp00av(c9Hp00af(p), c9Hp00af(q)) if 0 <= min(s + (outn(p) + outn(q)), 3) and min(s + (outn(p) + outn(q)), 3) <= 0 else real(0)) + sum(((-real(2) * c9Hp00av(c9Hp00af(k), c9Hp00af(k)) if p == q and p < 6 else 0) if 0 <= min(s + (outn(k) + outn(p)), 3) and min(s + (outn(k) + outn(p)), 3) <= 0 else real(0)) for k in range(6))
def c9Hp00Y(s: Nat, p: Nat, q: Nat, r: Nat, t: Nat) -> Real:
    return ((c9Hp00av(c9Hp00af(p), c9Hp00af(r)) if q == t and q < 6 else 0) if 0 <= min(s + (outn(p) + outn(r) + outn(q)), 3) and min(s + (outn(p) + outn(r) + outn(q)), 3) <= 0 else real(0))
# Left out here: 37 repetitive lines, which define c9Hp11an, c9Hp11am, c9Hp11a, c9Hp11av, c9Hp11ae, c9Hp11af, c9Hp11N, c9Hp11c, c9Hp11h, c9Hp11Y, c9Hp22an, c9Hp22am and more.

assert c9Hp33am() <= c9Hp33an() and psd(c9Hp33am(), lambda i, j: c9Hp33av(i, j)) and psd(c9Hp33an() - c9Hp33am(), lambda i, j: c9Hp33av(c9Hp33am() + i, c9Hp33am() + j))
def c9Hp33ae(p: Nat) -> Nat: ...
def c9Hp33af(p: Nat) -> Nat:
    return c9Hp33ae(p) if p < 6 else c9Hp33an()
def c9Hp33N() -> Nat:
    return 6
def c9Hp33c(s: Nat) -> Real:
    return sum((2 * real(c9Hp33N()) * c9Hp33av(c9Hp33af(k), c9Hp33af(k)) if 3 <= min(s + outn(k), 3) and min(s + outn(k), 3) <= 3 else real(0)) for k in range(6))
def c9Hp33h(s: Nat, p: Nat, q: Nat) -> Real:
    return ((1 - real(c9Hp33N())) * c9Hp33av(c9Hp33af(p), c9Hp33af(q)) if 3 <= min(s + (outn(p) + outn(q)), 3) and min(s + (outn(p) + outn(q)), 3) <= 3 else real(0)) + sum(((-real(2) * c9Hp33av(c9Hp33af(k), c9Hp33af(k)) if p == q and p < 6 else 0) if 3 <= min(s + (outn(k) + outn(p)), 3) and min(s + (outn(k) + outn(p)), 3) <= 3 else real(0)) for k in range(6))
def c9Hp33Y(s: Nat, p: Nat, q: Nat, r: Nat, t: Nat) -> Real:
    return ((c9Hp33av(c9Hp33af(p), c9Hp33af(r)) if q == t and q < 6 else 0) if 3 <= min(s + (outn(p) + outn(r) + outn(q)), 3) and min(s + (outn(p) + outn(r) + outn(q)), 3) <= 3 else real(0))
def c9Ko11an() -> Nat: ...
def c9Ko11am() -> Nat: ...
def c9Ko11a(i: Nat, j: Nat) -> Real: ...
def c9Ko11av(i: Nat, j: Nat) -> Real:
    return c9Ko11a(max(i, j), min(i, j)) if max(i, j) < c9Ko11an() and (max(i, j) < c9Ko11am() or c9Ko11am() <= min(i, j)) else 0
assert c9Ko11am() <= c9Ko11an() and psd(c9Ko11am(), lambda i, j: c9Ko11av(i, j)) and psd(c9Ko11an() - c9Ko11am(), lambda i, j: c9Ko11av(c9Ko11am() + i, c9Ko11am() + j))
def c9Ko11ae(p: Nat) -> Nat: ...
def c9Ko11af(p: Nat) -> Nat:
    return c9Ko11ae(p) if p < 6 else c9Ko11an()
def c9Ko11N() -> Nat:
    return 9
def c9Ko11c(s: Nat) -> Real:
    return real(0)
def c9Ko11h(s: Nat, p: Nat, q: Nat) -> Real:
    return ((real(c9Ko11N()) - 1) * c9Ko11av(c9Ko11af(p), c9Ko11af(q)) if 1 <= min(s + 0, 3) and min(s + 0, 3) <= 1 else real(0))
def c9Ko11Y(s: Nat, p: Nat, q: Nat, r: Nat, t: Nat) -> Real:
    return ((-c9Ko11av(c9Ko11af(p), c9Ko11af(r)) if q == t and q < 157 else 0) if 1 <= min(s + outn(q), 3) and min(s + outn(q), 3) <= 1 else real(0))
# Left out here: 34 repetitive lines, which define c9Ko22an, c9Ko22am, c9Ko22a, c9Ko22av, c9Ko22ae, c9Ko22af, c9Ko22N, c9Ko22c, c9Ko22h, c9Ko22Y, c9Ko33an, c9Ko33am and more.

def c9Ho11an() -> Nat: ...
def c9Ho11am() -> Nat: ...
def c9Ho11a(i: Nat, j: Nat) -> Real: ...
def c9Ho11av(i: Nat, j: Nat) -> Real:
    return c9Ho11a(max(i, j), min(i, j)) if max(i, j) < c9Ho11an() and (max(i, j) < c9Ho11am() or c9Ho11am() <= min(i, j)) else 0
assert c9Ho11am() <= c9Ho11an() and psd(c9Ho11am(), lambda i, j: c9Ho11av(i, j)) and psd(c9Ho11an() - c9Ho11am(), lambda i, j: c9Ho11av(c9Ho11am() + i, c9Ho11am() + j))
def c9Ho11ae(p: Nat) -> Nat: ...
def c9Ho11af(p: Nat) -> Nat:
    return c9Ho11ae(p) if p < 6 else c9Ho11an()
def c9Ho11N() -> Nat:
    return 9
def c9Ho11c(s: Nat) -> Real:
    return sum((2 * real(c9Ho11N()) * c9Ho11av(c9Ho11af(k), c9Ho11af(k)) if 1 <= min(s + outn(k), 3) and min(s + outn(k), 3) <= 1 else real(0)) for k in range(157))
def c9Ho11h(s: Nat, p: Nat, q: Nat) -> Real:
    return ((1 - real(c9Ho11N())) * c9Ho11av(c9Ho11af(p), c9Ho11af(q)) if 1 <= min(s + (outn(p) + outn(q)), 3) and min(s + (outn(p) + outn(q)), 3) <= 1 else real(0)) + sum(((-real(2) * c9Ho11av(c9Ho11af(k), c9Ho11af(k)) if p == q and p < 157 else 0) if 1 <= min(s + (outn(k) + outn(p)), 3) and min(s + (outn(k) + outn(p)), 3) <= 1 else real(0)) for k in range(157))
# Left out here: 36 repetitive lines, which define c9Ho11Y, c9Ho22an, c9Ho22am, c9Ho22a, c9Ho22av, c9Ho22ae, c9Ho22af, c9Ho22N, c9Ho22c, c9Ho22h, c9Ho22Y, c9Ho33an and more.

def c9Kc03an() -> Nat: ...
def c9Kc03am() -> Nat: ...
def c9Kc03a(i: Nat, j: Nat) -> Real: ...
def c9Kc03av(i: Nat, j: Nat) -> Real:
    return c9Kc03a(max(i, j), min(i, j)) if max(i, j) < c9Kc03an() and (max(i, j) < c9Kc03am() or c9Kc03am() <= min(i, j)) else 0
assert c9Kc03am() <= c9Kc03an() and psd(c9Kc03am(), lambda i, j: c9Kc03av(i, j)) and psd(c9Kc03an() - c9Kc03am(), lambda i, j: c9Kc03av(c9Kc03am() + i, c9Kc03am() + j))
def c9Kc03ae(p: Nat) -> Nat: ...
def c9Kc03af(p: Nat) -> Nat:
    return c9Kc03ae(p) if p < 30 else c9Kc03an()
def c9Kc03N() -> Nat:
    return 9
def c9Kc03c(s: Nat) -> Real:
    return real(0)
def c9Kc03h(s: Nat, p: Nat, q: Nat) -> Real:
    return ((real(c9Kc03N()) - 1) * c9Kc03av(c9Kc03af(p), c9Kc03af(q)) if 0 <= min(s + 0, 3) and min(s + 0, 3) <= 3 else real(0))
def c9Kc03Y(s: Nat, p: Nat, q: Nat, r: Nat, t: Nat) -> Real:
    return ((-c9Kc03av(c9Kc03af(p), c9Kc03af(r)) if q == t and q < 30 else 0) if 0 <= min(s + outn(q), 3) and min(s + outn(q), 3) <= 3 else real(0))
def c9Hc03an() -> Nat: ...
def c9Hc03am() -> Nat: ...
def c9Hc03a(i: Nat, j: Nat) -> Real: ...
def c9Hc03av(i: Nat, j: Nat) -> Real:
    return c9Hc03a(max(i, j), min(i, j)) if max(i, j) < c9Hc03an() and (max(i, j) < c9Hc03am() or c9Hc03am() <= min(i, j)) else 0
assert c9Hc03am() <= c9Hc03an() and psd(c9Hc03am(), lambda i, j: c9Hc03av(i, j)) and psd(c9Hc03an() - c9Hc03am(), lambda i, j: c9Hc03av(c9Hc03am() + i, c9Hc03am() + j))
def c9Hc03ae(p: Nat) -> Nat: ...
def c9Hc03af(p: Nat) -> Nat:
    return c9Hc03ae(p) if p < 30 else c9Hc03an()
def c9Hc03N() -> Nat:
    return 9
def c9Hc03c(s: Nat) -> Real:
    return sum((2 * real(c9Hc03N()) * c9Hc03av(c9Hc03af(k), c9Hc03af(k)) if 0 <= min(s + outn(k), 3) and min(s + outn(k), 3) <= 3 else real(0)) for k in range(30))
def c9Hc03h(s: Nat, p: Nat, q: Nat) -> Real:
    return ((1 - real(c9Hc03N())) * c9Hc03av(c9Hc03af(p), c9Hc03af(q)) if 0 <= min(s + (outn(p) + outn(q)), 3) and min(s + (outn(p) + outn(q)), 3) <= 3 else real(0)) + sum(((-real(2) * c9Hc03av(c9Hc03af(k), c9Hc03af(k)) if p == q and p < 30 else 0) if 0 <= min(s + (outn(k) + outn(p)), 3) and min(s + (outn(k) + outn(p)), 3) <= 3 else real(0)) for k in range(30))
def c9Hc03Y(s: Nat, p: Nat, q: Nat, r: Nat, t: Nat) -> Real:
    return ((c9Hc03av(c9Hc03af(p), c9Hc03af(r)) if q == t and q < 30 else 0) if 0 <= min(s + (outn(p) + outn(r) + outn(q)), 3) and min(s + (outn(p) + outn(r) + outn(q)), 3) <= 3 else real(0))
def c9Xg0x6c(s: Nat) -> Real:
    return c9D22c(s) + c9G22c(s) + c9G33c(s) + c9Kp00c(s) + c9Kp11c(s) + c9Kp22c(s) + c9Kp33c(s) + c9Hp00c(s) + c9Hp11c(s) + c9Hp22c(s) + c9Hp33c(s)
def c9Xg0x6h(s: Nat, p: Nat, q: Nat) -> Real:
    return c9D22h(s, p, q) + c9G22h(s, p, q) + c9G33h(s, p, q) + c9Kp00h(s, p, q) + c9Kp11h(s, p, q) + c9Kp22h(s, p, q) + c9Kp33h(s, p, q) + c9Hp00h(s, p, q) + c9Hp11h(s, p, q) + c9Hp22h(s, p, q) + c9Hp33h(s, p, q)
def c9Xg0x6Y(s: Nat, p: Nat, q: Nat, r: Nat, t: Nat) -> Real:
    return c9D22Y(s, p, q, r, t) + c9G22Y(s, p, q, r, t) + c9G33Y(s, p, q, r, t) + c9Kp00Y(s, p, q, r, t) + c9Kp11Y(s, p, q, r, t) + c9Kp22Y(s, p, q, r, t) + c9Kp33Y(s, p, q, r, t) + c9Hp00Y(s, p, q, r, t) + c9Hp11Y(s, p, q, r, t) + c9Hp22Y(s, p, q, r, t) + c9Hp33Y(s, p, q, r, t)
def c9Xg0x6uc(s: Nat) -> Real:
    return c9Xg0x6c(s)
def c9Xg0x6uh(s: Nat, p: Nat, q: Nat) -> Real:
    return c9Xg0x6h(s, p, q)
def c9Xg0x6uY(s: Nat, p: Nat, q: Nat, r: Nat, t: Nat) -> Real:
    return 0 if clsn(0, 6, p) + clsn(0, 6, q) + clsn(0, 6, r) + clsn(0, 6, t) < 4 else c9Xg0x6Y(s, p, q, r, t)
def c9Xg0x30c(s: Nat) -> Real:
    return c9Q03c(s) + c9C11c(s) + c9C23c(s) + c9Kc03c(s) + c9Hc03c(s)
def c9Xg0x30h(s: Nat, p: Nat, q: Nat) -> Real:
    return c9Q03h(s, p, q) + c9C11h(s, p, q) + c9C23h(s, p, q) + c9Kc03h(s, p, q) + c9Hc03h(s, p, q)
def c9Xg0x30Y(s: Nat, p: Nat, q: Nat, r: Nat, t: Nat) -> Real:
    return c9Q03Y(s, p, q, r, t) + c9C11Y(s, p, q, r, t) + c9C23Y(s, p, q, r, t) + c9Kc03Y(s, p, q, r, t) + c9Hc03Y(s, p, q, r, t)
def c9Xg0x30uc(s: Nat) -> Real:
    return c9Xg0x30c(s)
def c9Xg0x30uh(s: Nat, p: Nat, q: Nat) -> Real:
    return c9Xg0x30h(s, p, q)
def c9Xg0x30uY(s: Nat, p: Nat, q: Nat, r: Nat, t: Nat) -> Real:
    return 0 if clsn(0, 30, p) + clsn(0, 30, q) + clsn(0, 30, r) + clsn(0, 30, t) < 4 else c9Xg0x30Y(s, p, q, r, t)
def c9Xg6x6c(s: Nat) -> Real:
    return c9T14c(s) + c9G00c(s) + c9G11c(s) + c9G23c(s) + c9K00c(s) + c9K11c(s) + c9K23c(s) + c9Ko11c(s) + c9Ko22c(s) + c9Ko33c(s) + c9Ho11c(s) + c9Ho22c(s) + c9Ho33c(s)
def c9Xg6x6h(s: Nat, p: Nat, q: Nat) -> Real:
    return c9T14h(s, p, q) + c9G00h(s, p, q) + c9G11h(s, p, q) + c9G23h(s, p, q) + c9K00h(s, p, q) + c9K11h(s, p, q) + c9K23h(s, p, q) + c9Ko11h(s, p, q) + c9Ko22h(s, p, q) + c9Ko33h(s, p, q) + c9Ho11h(s, p, q) + c9Ho22h(s, p, q) + c9Ho33h(s, p, q)
def c9Xg6x6Y(s: Nat, p: Nat, q: Nat, r: Nat, t: Nat) -> Real:
    return c9T14Y(s, p, q, r, t) + c9G00Y(s, p, q, r, t) + c9G11Y(s, p, q, r, t) + c9G23Y(s, p, q, r, t) + c9K00Y(s, p, q, r, t) + c9K11Y(s, p, q, r, t) + c9K23Y(s, p, q, r, t) + c9Ko11Y(s, p, q, r, t) + c9Ko22Y(s, p, q, r, t) + c9Ko33Y(s, p, q, r, t) + c9Ho11Y(s, p, q, r, t) + c9Ho22Y(s, p, q, r, t) + c9Ho33Y(s, p, q, r, t)
def c9Xg6x6uc(s: Nat) -> Real:
    return c9Xg6x6c(s)
def c9Xg6x6uh(s: Nat, p: Nat, q: Nat) -> Real:
    return c9Xg6x6h(s, p, q)
def c9Xg6x6uY(s: Nat, p: Nat, q: Nat, r: Nat, t: Nat) -> Real:
    return 0 if clsn(6, 6, p) + clsn(6, 6, q) + clsn(6, 6, r) + clsn(6, 6, t) < 4 else c9Xg6x6Y(s, p, q, r, t)
def c9Xg6x30c(s: Nat) -> Real:
    return c9T23c(s)
def c9Xg6x30h(s: Nat, p: Nat, q: Nat) -> Real:
    return c9T23h(s, p, q)
def c9Xg6x30Y(s: Nat, p: Nat, q: Nat, r: Nat, t: Nat) -> Real:
    return c9T23Y(s, p, q, r, t)
def c9Xg6x30uc(s: Nat) -> Real:
    return c9Xg6x30c(s)
def c9Xg6x30uh(s: Nat, p: Nat, q: Nat) -> Real:
    return c9Xg6x30h(s, p, q)
def c9Xg6x30uY(s: Nat, p: Nat, q: Nat, r: Nat, t: Nat) -> Real:
    return 0 if clsn(6, 30, p) + clsn(6, 30, q) + clsn(6, 30, r) + clsn(6, 30, t) < 4 else c9Xg6x30Y(s, p, q, r, t)
def c9Xc(s: Nat) -> Real:
    return c9Xg0x6uc(s) + c9Xg0x30uc(s) + c9Xg6x6uc(s) + c9Xg6x30uc(s)
def c9Xh(s: Nat, p: Nat, q: Nat) -> Real:
    return c9Xg0x6uh(s, p, q) + c9Xg0x30uh(s, p, q) + c9Xg6x6uh(s, p, q) + c9Xg6x30uh(s, p, q)
def c9XY(s: Nat, p: Nat, q: Nat, r: Nat, t: Nat) -> Real:
    return c9Xg0x6uY(s, p, q, r, t) + c9Xg0x30uY(s, p, q, r, t) + c9Xg6x6uY(s, p, q, r, t) + c9Xg6x30uY(s, p, q, r, t)
def c9res1(s: Nat, p: Nat, q: Nat, r: Nat, t: Nat) -> Real:
    return hY(p, q, r, t) - c9XY(s, p, q, r, t) - c9mod(s, p, q, r, t)
def c9sym1(s: Nat, p: Nat, q: Nat, r: Nat, t: Nat) -> Real:
    return c9res1(s, p, q, r, t) + c9res1(s, q, p, t, r) + c9res1(s, r, t, p, q) + c9res1(s, t, r, q, p)
def c9D00an() -> Nat: ...
def c9D00am() -> Nat: ...
def c9D00ap(i: Nat) -> Nat: ...
def c9D00aq(i: Nat) -> Nat: ...
@table(c9D00an(), c9D00an())
def c9D00a(i: Nat, j: Nat) -> Real:
    return (c9sym1(0, c9D00ap(i), c9D00aq(i), c9D00ap(j), c9D00aq(j)) + c9sym1(0, c9D00ap(i), c9D00aq(i), c9D00aq(j), c9D00ap(j))) / 8 if j <= i and (i < c9D00am() or c9D00am() <= j) else 0
def c9D00av(i: Nat, j: Nat) -> Real:
    return c9D00a(max(i, j), min(i, j)) if max(i, j) < c9D00an() and (max(i, j) < c9D00am() or c9D00am() <= min(i, j)) else 0
assert c9D00am() <= c9D00an() and psd(c9D00am(), lambda i, j: c9D00av(i, j)) and psd(c9D00an() - c9D00am(), lambda i, j: c9D00av(c9D00am() + i, c9D00am() + j))
def c9D00ae(p: Nat, q: Nat) -> Nat: ...
@table(157, 157)
def c9D00af(p: Nat, q: Nat) -> Nat:
    return c9D00ae(p, q) if 2 <= clsn(6, 30, p) + clsn(6, 30, q) else c9D00an()
def c9D00bn() -> Nat: ...
def c9D00bm() -> Nat: ...
def c9D00bp(i: Nat) -> Nat: ...
def c9D00bq(i: Nat) -> Nat: ...
@table(c9D00bn(), c9D00bn())
def c9D00b(i: Nat, j: Nat) -> Real:
    return (c9sym1(0, c9D00bp(i), c9D00bq(i), c9D00bp(j), c9D00bq(j)) - c9sym1(0, c9D00bp(i), c9D00bq(i), c9D00bq(j), c9D00bp(j))) / 8 if j <= i and (i < c9D00bm() or c9D00bm() <= j) else 0
# Left out here: 91 repetitive lines, which define c9D00bv, c9D00be, c9D00bf, c9D00Z, c9D00c, c9D00h, c9D00Y, c9D11an, c9D11am, c9D11ap, c9D11aq, c9D11a and more.

@table(c9D33an(), c9D33an())
def c9D33a(i: Nat, j: Nat) -> Real:
    return (c9sym1(3, c9D33ap(i), c9D33aq(i), c9D33ap(j), c9D33aq(j)) + c9sym1(3, c9D33ap(i), c9D33aq(i), c9D33aq(j), c9D33ap(j)) - (c9sym1(2, c9D33ap(i), c9D33aq(i), c9D33ap(j), c9D33aq(j)) + c9sym1(2, c9D33ap(i), c9D33aq(i), c9D33aq(j), c9D33ap(j)))) / 8 if j <= i and (i < c9D33am() or c9D33am() <= j) else 0
def c9D33av(i: Nat, j: Nat) -> Real:
    return c9D33a(max(i, j), min(i, j)) if max(i, j) < c9D33an() and (max(i, j) < c9D33am() or c9D33am() <= min(i, j)) else 0
assert c9D33am() <= c9D33an() and psd(c9D33am(), lambda i, j: c9D33av(i, j)) and psd(c9D33an() - c9D33am(), lambda i, j: c9D33av(c9D33am() + i, c9D33am() + j))
def c9D33ae(p: Nat, q: Nat) -> Nat: ...
@table(157, 157)
def c9D33af(p: Nat, q: Nat) -> Nat:
    return c9D33ae(p, q) if 2 <= clsn(0, 6, p) + clsn(0, 6, q) else c9D33an()
def c9D33bn() -> Nat: ...
def c9D33bm() -> Nat: ...
def c9D33bp(i: Nat) -> Nat: ...
def c9D33bq(i: Nat) -> Nat: ...
@table(c9D33bn(), c9D33bn())
def c9D33b(i: Nat, j: Nat) -> Real:
    return (c9sym1(3, c9D33bp(i), c9D33bq(i), c9D33bp(j), c9D33bq(j)) - c9sym1(3, c9D33bp(i), c9D33bq(i), c9D33bq(j), c9D33bp(j)) - (c9sym1(2, c9D33bp(i), c9D33bq(i), c9D33bp(j), c9D33bq(j)) - c9sym1(2, c9D33bp(i), c9D33bq(i), c9D33bq(j), c9D33bp(j)))) / 8 if j <= i and (i < c9D33bm() or c9D33bm() <= j) else 0
def c9D33bv(i: Nat, j: Nat) -> Real:
    return c9D33b(max(i, j), min(i, j)) if max(i, j) < c9D33bn() and (max(i, j) < c9D33bm() or c9D33bm() <= min(i, j)) else 0
assert c9D33bm() <= c9D33bn() and psd(c9D33bm(), lambda i, j: c9D33bv(i, j)) and psd(c9D33bn() - c9D33bm(), lambda i, j: c9D33bv(c9D33bm() + i, c9D33bm() + j))
def c9D33be(p: Nat, q: Nat) -> Nat: ...
@table(157, 157)
def c9D33bf(p: Nat, q: Nat) -> Nat:
    return c9D33be(p, q) if 2 <= clsn(0, 6, p) + clsn(0, 6, q) else c9D33bn()
def c9D33Z(p: Nat, q: Nat, r: Nat, t: Nat) -> Real:
    return c9D33av(c9D33af(p, q), c9D33af(r, t)) + (c9D33bv(c9D33bf(p, q), c9D33bf(r, t)) if (p < q and r < t) or (q <= p and t <= r) else -c9D33bv(c9D33bf(p, q), c9D33bf(r, t)))
def c9D33c(s: Nat) -> Real:
    return real(0)
def c9D33h(s: Nat, p: Nat, q: Nat) -> Real:
    return real(0)
def c9D33Y(s: Nat, p: Nat, q: Nat, r: Nat, t: Nat) -> Real:
    return (c9D33Z(p, q, r, t) if 3 <= min(s + 0, 3) and min(s + 0, 3) <= 3 else real(0))
def c9Fg0x6c(s: Nat) -> Real:
    return c9D33c(s)
def c9Fg0x6h(s: Nat, p: Nat, q: Nat) -> Real:
    return c9D33h(s, p, q)
def c9Fg0x6Y(s: Nat, p: Nat, q: Nat, r: Nat, t: Nat) -> Real:
    return c9D33Y(s, p, q, r, t)
def c9Fg0x6uc(s: Nat) -> Real:
    return c9Fg0x6c(s)
def c9Fg0x6uh(s: Nat, p: Nat, q: Nat) -> Real:
    return c9Fg0x6h(s, p, q)
def c9Fg0x6uY(s: Nat, p: Nat, q: Nat, r: Nat, t: Nat) -> Real:
    return 0 if clsn(0, 6, p) + clsn(0, 6, q) + clsn(0, 6, r) + clsn(0, 6, t) < 4 else c9Fg0x6Y(s, p, q, r, t)
def c9Fg6x30c(s: Nat) -> Real:
    return c9D00c(s) + c9D11c(s) + c9D23c(s)
def c9Fg6x30h(s: Nat, p: Nat, q: Nat) -> Real:
    return c9D00h(s, p, q) + c9D11h(s, p, q) + c9D23h(s, p, q)
def c9Fg6x30Y(s: Nat, p: Nat, q: Nat, r: Nat, t: Nat) -> Real:
    return c9D00Y(s, p, q, r, t) + c9D11Y(s, p, q, r, t) + c9D23Y(s, p, q, r, t)
def c9Fg6x30uc(s: Nat) -> Real:
    return c9Fg6x30c(s)
def c9Fg6x30uh(s: Nat, p: Nat, q: Nat) -> Real:
    return c9Fg6x30h(s, p, q)
def c9Fg6x30uY(s: Nat, p: Nat, q: Nat, r: Nat, t: Nat) -> Real:
    return 0 if clsn(6, 30, p) + clsn(6, 30, q) + clsn(6, 30, r) + clsn(6, 30, t) < 4 else c9Fg6x30Y(s, p, q, r, t)
def c9Fc(s: Nat) -> Real:
    return c9Fg0x6uc(s) + c9Fg6x30uc(s)
def c9Fh(s: Nat, p: Nat, q: Nat) -> Real:
    return c9Fg0x6uh(s, p, q) + c9Fg6x30uh(s, p, q)
def c9FY(s: Nat, p: Nat, q: Nat, r: Nat, t: Nat) -> Real:
    return c9Fg0x6uY(s, p, q, r, t) + c9Fg6x30uY(s, p, q, r, t)
def c9Wc(s: Nat) -> Real:
    return c9Xc(s) + c9Fc(s)
def c9Wh(s: Nat, p: Nat, q: Nat) -> Real:
    return c9Xh(s, p, q) + c9Fh(s, p, q)
def c9WY(s: Nat, p: Nat, q: Nat, r: Nat, t: Nat) -> Real:
    return c9XY(s, p, q, r, t) + c9FY(s, p, q, r, t)
def c9res(s: Nat, p: Nat, q: Nat, r: Nat, t: Nat) -> Real:
    return hY(p, q, r, t) - (c9WY(s, p, q, r, t) + c9mod(s, p, q, r, t))
@table(4, 157, 157)
def c9one(s: Nat, p: Nat, q: Nat) -> Real:
    return hh(p, q) - c9Wh(s, p, q)
def c9N() -> Nat:
    return 9
assert 0 <= c9tau() and all(c9E() + c9tau() * real(bM() * 9 + (bM() * 9) ** 2) <= show(basev(9, c9ex(0), c9ex(1), c9ex(2), c9ex(3)) - c9N() * kap() - c9Wc(s)) for s in range(4))
assert all(abs(c9one(s, p, q) + c9one(s, q, p)) <= c9tau() for s in range(4) for p in range(bM()) for q in range(bM()))
assert all(clsn(6, bC(), p) + clsn(6, bC(), q) + clsn(6, bC(), r) + clsn(6, bC(), t) < 4 or abs(c9res(s, p, q, r, t) + c9res(s, q, p, t, r) + c9res(s, r, t, p, q) + c9res(s, t, r, q, p)) <= c9tau() for s in range(4) for p in range(bM()) for q in range(p + 1) for r in range(p + 1) for t in range(p + 1))

# Left out here: 39 repetitive lines, which define c8K, c8n, c8n1, c8nb, c8nr, c8Lx, c8LA, c8L1, c8blk, c8off, c8sz, c8Ry and more.

@table(c8n(), 0)
def c8rel(i: Nat, j: Nat) -> Nat:
    return relT(c8Ry(j), c8RB(j), c8Lx(i), c8LA(i))
# Left out here: 539 repetitive lines, which define c8H, c8T, c8Bah, c8Ba, c8Bbh, c8Bb, c8Bch, c8Bc, c8Bdh, c8Bd, c8mod, c8T14an and more.

def c8Xg0x6c(s: Nat) -> Real:
    return c8D11c(s) + c8G11c(s) + c8G23c(s) + c8Kp00c(s) + c8Kp11c(s) + c8Kp23c(s) + c8Hp00c(s) + c8Hp11c(s) + c8Hp23c(s)
def c8Xg0x6h(s: Nat, p: Nat, q: Nat) -> Real:
    return c8D11h(s, p, q) + c8G11h(s, p, q) + c8G23h(s, p, q) + c8Kp00h(s, p, q) + c8Kp11h(s, p, q) + c8Kp23h(s, p, q) + c8Hp00h(s, p, q) + c8Hp11h(s, p, q) + c8Hp23h(s, p, q)
def c8Xg0x6Y(s: Nat, p: Nat, q: Nat, r: Nat, t: Nat) -> Real:
    return c8D11Y(s, p, q, r, t) + c8G11Y(s, p, q, r, t) + c8G23Y(s, p, q, r, t) + c8Kp00Y(s, p, q, r, t) + c8Kp11Y(s, p, q, r, t) + c8Kp23Y(s, p, q, r, t) + c8Hp00Y(s, p, q, r, t) + c8Hp11Y(s, p, q, r, t) + c8Hp23Y(s, p, q, r, t)
def c8Xg0x6uc(s: Nat) -> Real:
    return c8Xg0x6c(s)
def c8Xg0x6uh(s: Nat, p: Nat, q: Nat) -> Real:
    return c8Xg0x6h(s, p, q)
def c8Xg0x6uY(s: Nat, p: Nat, q: Nat, r: Nat, t: Nat) -> Real:
    return 0 if clsn(0, 6, p) + clsn(0, 6, q) + clsn(0, 6, r) + clsn(0, 6, t) < 4 else c8Xg0x6Y(s, p, q, r, t)
def c8Xg0x30c(s: Nat) -> Real:
    return c8Q03c(s) + c8C13c(s) + c8Kc03c(s) + c8Hc03c(s)
def c8Xg0x30h(s: Nat, p: Nat, q: Nat) -> Real:
    return c8Q03h(s, p, q) + c8C13h(s, p, q) + c8Kc03h(s, p, q) + c8Hc03h(s, p, q)
def c8Xg0x30Y(s: Nat, p: Nat, q: Nat, r: Nat, t: Nat) -> Real:
    return c8Q03Y(s, p, q, r, t) + c8C13Y(s, p, q, r, t) + c8Kc03Y(s, p, q, r, t) + c8Hc03Y(s, p, q, r, t)
# Left out here: 160 repetitive lines, which define c8Xg0x30uc, c8Xg0x30uh, c8Xg0x30uY, c8Xg6x6c, c8Xg6x6h, c8Xg6x6Y, c8Xg6x6uc, c8Xg6x6uh, c8Xg6x6uY, c8Xg6x30c, c8Xg6x30h, c8Xg6x30Y and more.

def c8Fg6x30c(s: Nat) -> Real:
    return c8D00c(s) + c8D13c(s)
def c8Fg6x30h(s: Nat, p: Nat, q: Nat) -> Real:
    return c8D00h(s, p, q) + c8D13h(s, p, q)
def c8Fg6x30Y(s: Nat, p: Nat, q: Nat, r: Nat, t: Nat) -> Real:
    return c8D00Y(s, p, q, r, t) + c8D13Y(s, p, q, r, t)
# Left out here: 29 repetitive lines, which define c8Fg6x30uc, c8Fg6x30uh, c8Fg6x30uY, c8Fc, c8Fh, c8FY, c8Wc, c8Wh, c8WY, c8res, c8one, c8N.

assert all(umask(uda(i)) != umask(uda(j)) or umask(udb(i)) != umask(udb(j)) for i in range(und()) for j in range(i))
unorm = sum(ucf(i) * ucf(i) for i in range(und()))
uclosed = sum(ucf(i) * ucf(i) if uda(i) == udb(i) else 0 for i in range(und()))
assert (uE() - (c8E() - 0.000001)) * show(unorm) <= 13.845931 * show(uclosed) and c9E() <= 0 and uE() - c9E() < 370.112722
```

The certificate's arrays, by value or by size: vA: 3 × 19; va: 3 × 19; veps = [0.00075, 0.0001666666666666667, 0.0003333333333333334]; vconst = [0.045098191494478426, 0.01913268112919677, 0.009681433107245018]; vmesh: 1502; vcells = 1501; nL = 816; lat: 816 × 5; cvcap: 840; dV = 0.2; dT = 0.201; kap = 0.16; eta = 0.6483381685801898; gm = [229, 223, 97]; gx: 3 × 232; bpidb: 2 × 588 × 588; bpa: 173182; bpb: 173182; bst: 173166; boff: 173167; brow: 1275336; bnch = 1275336; bM = 157; bC = 30; bnP = 39; bn1 = 88; bne = 431; bn = 588; bnl = 7038; bbs = [0, 0, 0, 0, 0, 0, 0, 0, 0, 0, 0, 0, 0, 0, 0, 0, 0, 0, 0, 0, 0, 1, 1, 1, 1, 1, 1, 1, 1, 1, 1, 1, 1, 1, 1, 1]; bla: 7038; blb: 7038; bnp = [771, 456, 741, 456]; bbo = [0, 16, 21, 31, 36]; bpl: 588 × 588; bdp: 4 × 787; bdq: 4 × 787; zn = 787; hpos: 4 × 157 × 157; bU: 157 × 157; bce: 36 × 431; bDo: 36 × 88 × 88; zXi: 3 × 4 × 787 × 787; zXr: 4 × 787; zXc: 4 × 787; zXb: 72 × 787; zLb: 72 × 787; zep: 4 × 787; hE: 431 × 157; hKd: 431 × 431; hAd: 431 × 431; hh: 157 × 157; hPen: 36 × 36; upidb: 2 × 104 × 104; upa: 5476; upb: 5476; ust: 5460; uoff: 5461; urow: 579645; unch = 579645; un = 104; um = 54; uns = 3403; und = 40000; uG: 104 × 4; umi: 104; uC: 54 × 104; ustr: 3403 × 4; uqid: 54 × 54; uqa: 1485; uqb: 1485; uda: 40000; udb: 40000; ucf: 40000; uE = -56.66945; c9K = 16; c9n = 3540; c9n1 = 360; c9nb = 6; c9nr = 1370; ….

The calls to `show` printed:

```text
[-8.435208018258661425166204e-5 +/- 1.32e-10]
[-57.33976112737065134947190 +/- 5.09e-17]
[-57.35753304812227506073730 +/- 5.13e-17]
[-59.86265697023647398486434 +/- 5.22e-17]
[-426.7817611980926693626692 +/- 1.03e-16]
[-56.72228743428885256241956 +/- 5.08e-17]
[-56.66668807889270128089199 +/- 5.73e-17]
[-69.99534274138165482886942 +/- 6.16e-17]
[-69.99534274138165482886942 +/- 6.16e-17]
[1.000346143640150842202274 +/- 3.62e-25]
[0.9628039987566481272551755 +/- 4.49e-27]
```

## Proof

Comments that start with `-->` or `/->` are Lean's own output: what is new in the first goal and its hypotheses before the next tactic, apart from very long entries. In them, … is a subterm that hasn't changed since that goal or hypothesis was last shown.

```lean
-- Left out here: 1416 repetitive declarations (Config, unit, unitOf, …, molecule_potential_comp).
section
noncomputable section
namespace Ry
open QM Numerics Real Finset

def gs (a : ℝ) (A : Space) (x : Space) : ℝ := exp (-a * ‖x - A‖ ^ 2)
def cl (t : ℝ) (P : Space) (x : Space) : ℝ := (√(π * t) ^ 3)⁻¹ * gs (1 / t) P x

variable {a b t u : ℝ} {A B P Q C : Space}

@[fun_prop] theorem trial_gs (ha : 0 < a) : Trial (gs a A) := by
  unfold gs; fun_prop (disch := positivity)
@[fun_prop] theorem rapid_gs (ha : 0 < a) : Rapid (gs a A) := (trial_gs ha).rapid
@[fun_prop] theorem trial_cl (ht : 0 < t) : Trial (cl t A) := by
  unfold cl; /-> ⊢ Trial fun x => (√(π * t) ^ 3)⁻¹ * gs (1 / t) A x -/ fun_prop (disch := positivity)
@[fun_prop] theorem rapid_cl (ht : 0 < t) : Rapid (cl t A) := (trial_cl ht).rapid
@[fun_prop] theorem diff_gs : Differentiable ℝ (gs a A) := by unfold gs; fun_prop
theorem gs_pos (x) : 0 < gs a A x := exp_pos _

theorem nsq (x : Space) : ‖x‖ ^ 2 = x 0 ^ 2 + x 1 ^ 2 + x 2 ^ 2 := by
  simp [EuclideanSpace.norm_sq_eq, Fin.sum_univ_three]

theorem nsq_sub (A B : Space) : ‖A - B‖ ^ 2 = dist2 (A 0) (A 1) (A 2) (B 0) (B 1) (B 2) := by
  rw [nsq]; simp [dist2, sq]

theorem gs_herm (x) : gs a A x = hermiteGauss a 0 (A - x) := by rw [hermiteGauss_zero, norm_sub_rev, gs]

theorem pd_gs (k x) : pd (unit k) (gs a A) x = -2 * a * (x k - A k) * gs a A x := by
  unfold gs
  rw [pd_exp (by fun_prop), pd_const_mul, pd_norm_sq]; ring

theorem gs_cl (ha : 0 < a) (x) : gs a A x = √(π * (1 / a)) ^ 3 * cl (1 / a) A x := by
  rw [cl, one_div_one_div]; /-> ⊢ gs a A x = √(π * (1 / a)) ^ 3 * ((√(π * (1 / a)) ^ 3)⁻¹ * gs a A x) -/ field_simp

def mid (a : ℝ) (A : Space) (b : ℝ) (B : Space) : Space := .toLp 2 fun k => g_mid a (A k) b (B k)

theorem gs_mul (ha : 0 < a) (hb : 0 < b) (x) :
    gs a A x * gs b B x = g_ovl a b (‖A - B‖ ^ 2) * cl (1 / (a + b)) (mid a A b B) x := by
  rw [g_ovl, mul_assoc, ← gs_cl (by positivity)]
  --> ⊢ gs a A x * gs b B x = rexp (-(a * b / (a + b) * ‖A - B‖ ^ 2)) * gs (a + b) (mid a A b B) x
  simp only [gs, ← exp_add, nsq, mid, g_mid, PiLp.sub_apply]
  congr 1; field_simp; ring

/-- `F t d` is the mean of the radial function `k`. -/
structure Avg (k : ℝ → ℝ) (F : ℝ → ℝ → ℝ) : Prop where
  weight : Weight fun x : Space => k ‖x‖
  eq : ∀ t > 0, ∀ P, ∫ x, k ‖x‖ * cl t P x = F t (‖P‖ ^ 2)

variable {k l : ℝ → ℝ} {F G : ℝ → ℝ → ℝ}

theorem Avg.weight' (h : Avg k F) (C : Space) : Weight fun x : Space => k ‖x - C‖ :=
  Weight.comp (f := fun x : Space => k ‖x‖) h.weight (A := fun x => x - C) (by fun_prop)

theorem Avg.at (h : Avg k F) (ht : 0 < t) : ∫ x, k ‖x - C‖ * cl t P x = F t (‖P - C‖ ^ 2) := by
  rw [← h.eq t ht, ← integral_sub_right_eq_self (fun x => k ‖x‖ * cl t (P - C) x) C]
  --> ⊢ ∫ (x : Space), k ‖x - C‖ * cl t P x = ∫ (x : Space), k ‖x - C‖ * cl t (P - C) (x - C) ∂volume
  simp [cl, gs]

theorem Avg.one (h : Avg k F) (ha : 0 < a) (hb : 0 < b) : ∫ x, k ‖x - C‖ * (gs a A x * gs b B x) =
    g_ovl a b (‖A - B‖ ^ 2) * F (1 / (a + b)) (‖mid a A b B - C‖ ^ 2) := by
  simp only [gs_mul ha hb, mul_left_comm (k _), integral_const_mul]
  --> ⊢ g_ovl a b (‖A - B‖ ^ 2) * ∫ (a_1 : Space), k ‖a_1 - C‖ * cl (1 / (a + b)) (mid a A b B) a_1 = …
  rw [h.at (by positivity)]

theorem Avg.two (h : Avg k F) (ht : 0 < t) (hu : 0 < u) :
    ∫ x, ∫ y, cl t P x * cl u Q y * k ‖x - y‖ = F (t + u) (‖P - Q‖ ^ 2) := by
  have e := hermiteGauss_interaction (l := 0) (m := 0) (P := P) (Q := Q) (one_div_pos.2 ht) (one_div_pos.2 hu) h.weight
  --> e : ∫ (x : Space) (y : Space), hermiteGauss (1 / t) 0 (P - x) * hermiteGauss (1 / u) 0 (Q - y) * k ‖x - y‖ = (-1) ^ (0 0 + 0 1 + 0 2) * √(π / (1 / t + 1 / u)) ^ 3 * ∫ (x : Space), k ‖x - Q‖ * hermiteGauss (1 / t * (1 / u) / (1 / t + 1 / u)) (0 + 0) (P - x)
  have e1 : 1 / t * (1 / u) / (1 / t + 1 / u) = 1 / (t + u) := by field_simp; /-> ⊢ t + u = u + t -/ ring
  simp only [add_zero, e1, ← gs_herm, Pi.zero_apply, pow_zero, one_mul] at e
  --> e : ∫ (x : Space) (y : Space), gs (1 / t) P x * gs (1 / u) Q y * k ‖x - y‖ = √(π / (1 / t + 1 / u)) ^ 3 * ∫ (x : Space), k ‖x - Q‖ * gs (1 / (t + u)) P x
  rw [← h.at (by positivity)]
  --> ⊢ ∫ (x : Space) (y : Space), cl t P x * cl u Q y * k ‖x - y‖ = ∫ (x : Space), k ‖x - Q‖ * cl (t + u) P x
  have e2 (x y) : cl t P x * cl u Q y * k ‖x - y‖ =
    ((√(π * t) ^ 3)⁻¹ * (√(π * u) ^ 3)⁻¹) * (gs (1 / t) P x * gs (1 / u) Q y * k ‖x - y‖) := by unfold cl; /-> ⊢ (√(π * t) ^ 3)⁻¹ * gs (1 / t) P x * ((√(π * u) ^ 3)⁻¹ * gs (1 / u) Q y) * k ‖x - y‖ = … -/ ring
  simp only [e2, integral_const_mul, e]
  --> ⊢ (√(π * t) ^ 3)⁻¹ * (√(π * u) ^ 3)⁻¹ * (√(π / (1 / t + 1 / u)) ^ 3 * ∫ (x : Space), k ‖x - Q‖ * gs (1 / (t + u)) P x) = …
  simp only [cl, mul_left_comm (k _), integral_const_mul]
  --> ⊢ … = (√(π * (t + u)) ^ 3)⁻¹ * ∫ (a : Space), k ‖a - Q‖ * gs (1 / (t + u)) P a
  have e3 : √(π / (1 / t + 1 / u)) = √(π * t) * √(π * u) / √(π * (t + u)) := by
    rw [← sqrt_mul (by positivity), ← sqrt_div (by positivity)]; congr 1; field_simp; ring
  rw [e3]; /-> ⊢ (√(π * t) ^ 3)⁻¹ * (√(π * u) ^ 3)⁻¹ * ((√(π * t) * √(π * u) / √(π * (t + u))) ^ 3 * …) = … -/ field_simp

theorem Avg.add (h : Avg k F) (g : Avg l G) : Avg (fun r => k r + l r) fun t d => F t d + G t d := by
  refine ⟨h.weight.add g.weight, fun t ht P => ?_⟩
  --> t : ℝ;  ht : t > 0;  P : Space
  --> ⊢ ∫ (x : Space), (k ‖x‖ + l ‖x‖) * cl t P x = F t (‖P‖ ^ 2) + G t (‖P‖ ^ 2)
  simp only [add_mul]
  --> ⊢ ∫ (x : Space), k ‖x‖ * cl t P x + l ‖x‖ * cl t P x = F t (‖P‖ ^ 2) + G t (‖P‖ ^ 2)
  rw [integral_add (h.weight.mul_rapid (rapid_cl ht)).integrable (g.weight.mul_rapid (rapid_cl ht)).integrable,
    h.eq t ht, g.eq t ht]

theorem Avg.mul (h : Avg k F) (c : ℝ) : Avg (fun r => c * k r) fun t d => c * F t d :=
  ⟨h.weight.const_mul c, fun t ht P => by simp only [mul_assoc, integral_const_mul, h.eq t ht]⟩

theorem Avg.congr (h : Avg k F) (e : ∀ r, k r = l r) (f : ∀ t d, F t d = G t d) : Avg l G := by
  rwa [← funext e, ← funext₂ f]

theorem Avg.sum {n : ℕ} {k : ℕ → ℝ → ℝ} {F : ℕ → ℝ → ℝ → ℝ} (h : ∀ i < n, Avg (k i) (F i)) :
    Avg (fun r => ∑ i ∈ range n, k i r) fun t d => ∑ i ∈ range n, F i t d := by
  induction n with
  --> h : ∀ i < 0, Avg (k i) (F i)  ⊢ Avg (fun r => ∑ i ∈ range 0, k i r) fun t d => ∑ i ∈ range 0, F i t d
  | zero => exact ⟨by simpa using Weight.const 0, by simp⟩
  --> ih : (∀ i < n, Avg (k i) (F i)) → Avg (fun r => ∑ i ∈ range n, k i r) fun t d => ∑ i ∈ range n, F i t d
  --> h : ∀ i < n + 1, Avg (k i) (F i)
  --> ⊢ Avg (fun r => ∑ i ∈ range (n + 1), k i r) fun t d => ∑ i ∈ range (n + 1), F i t d
  | succ n ih => simpa only [sum_range_succ] using (ih fun i hi => h i (by omega)).add (h n (by omega))

theorem avg_gauss (hb : 0 ≤ b) : Avg (fun r => exp (-b * r ^ 2)) (m_gauss b) := by
  refine ⟨(Tempered.gaussian (A := fun x : Space => x) (by fun_prop) hb).weight, fun t ht P => ?_⟩
  --> t : ℝ;  ht : t > 0;  P : Space
  --> ⊢ ∫ (x : Space), rexp (-b * ‖x‖ ^ 2) * cl t P x = m_gauss b t (‖P‖ ^ 2)
  have e := hermiteGauss_gaussian (l := 0) (P := P) (C := 0) (one_div_pos.2 ht) hb
  --> e : ∫ (x : Space), rexp (-b * ‖x - 0‖ ^ 2) * hermiteGauss (1 / t) 0 (P - x) = √(π / (1 / t + b)) ^ 3 * hermiteGauss (1 / t * b / (1 / t + b)) 0 (P - 0)
  simp only [sub_zero, ← gs_herm] at e
  --> e : ∫ (x : Space), rexp (-b * ‖x‖ ^ 2) * gs (1 / t) P x = √(π / (1 / t + b)) ^ 3 * hermiteGauss (1 / t * b / (1 / t + b)) 0 P
  simp only [cl, mul_left_comm (exp _), integral_const_mul, e, hermiteGauss_zero, m_gauss]
  --> ⊢ (√(π * t) ^ 3)⁻¹ * (√(π / (1 / t + b)) ^ 3 * rexp (-(1 / t * b / (1 / t + b)) * ‖P‖ ^ 2)) = rexp (-(b * ‖P‖ ^ 2 / (1 + b * t))) / √(1 + b * t) ^ 3
  have e3 : √(π / (1 / t + b)) = √(π * t) / √(1 + b * t) := by
    rw [← sqrt_div (by positivity)]; congr 1; /-> ⊢ π / (1 / t + b) = π * t / (1 + b * t) -/ field_simp
  have e4 : -(1 / t * b / (1 / t + b)) * ‖P‖ ^ 2 = -(b * ‖P‖ ^ 2 / (1 + b * t)) := by field_simp
  rw [e3, e4]; /-> ⊢ (√(π * t) ^ 3)⁻¹ * ((√(π * t) / √(1 + b * t)) ^ 3 * rexp (-(b * ‖P‖ ^ 2 / (1 + b * t)))) = … -/ field_simp

theorem avg_const : Avg (fun _ => 1) fun _ _ => 1 := (avg_gauss le_rfl).congr (by simp) (by simp [m_gauss])

theorem m_coul_eq (ht : 0 < t) (d : ℝ) : m_coul t d = 2 / (√π * √t) * boys 0 (d / t) := by
  simp only [m_coul, rpi]
  --> ⊢ (if t < 4096 * d then erf (√d / √t) / √d else 2 / (√π * √t) * boys 0 (d / t)) = 2 / (√π * √t) * boys 0 (d / t)
  split_ifs with h
  --> h : t < 4096 * d  ⊢ erf (√d / √t) / √d = 2 / (√π * √t) * boys 0 (d / t)
  · have hd : 0 < d := by linarith
    have e := softCoulomb_eq_boys (1 / √t) √d
    --> e : softCoulomb (1 / √t) √d = 2 * (1 / √t) / √π * boys 0 ((1 / √t) ^ 2 * √d ^ 2)
    rw [softCoulomb_eq_erf _ (by positivity), div_pow, sq_sqrt hd.le, sq_sqrt ht.le] at e
    --> e : erf (1 / √t * √d) / √d = 2 * (1 / √t) / √π * boys 0 (1 ^ 2 / t * d)
    rw [show √d / √t = 1 / √t * √d by ring, e, show 1 ^ 2 / t * d = d / t by ring]; /-> ⊢ 2 * (1 / √t) / √π * boys 0 (d / t) = 2 / (√π * √t) * boys 0 (d / t) -/ ring
  --> h : ¬t < 4096 * d  ⊢ 2 / (√π * √t) * boys 0 (d / t) = 2 / (√π * √t) * boys 0 (d / t)
  · rfl

theorem cl_const (ht : 0 < t) : (√(π * t) ^ 3)⁻¹ * (2 * π / (1 / t)) = 2 / (√π * √t) := by
  rw [pow_succ, sq_sqrt (by positivity), sqrt_mul pi_pos.le]; /-> ⊢ (π * t * (√π * √t))⁻¹ * (2 * π / (1 / t)) = 2 / (√π * √t) -/ field_simp

theorem avg_coul : Avg (fun r => 1 / r) m_coul := by
  refine ⟨HermiteGaussian.weight_coulomb, fun t ht P => ?_⟩
  --> t : ℝ;  ht : t > 0;  P : Space  ⊢ ∫ (x : Space), 1 / ‖x‖ * cl t P x = m_coul t (‖P‖ ^ 2)
  have e := hermiteGauss_coulomb (l := 0) (P := P) (C := 0) (one_div_pos.2 ht)
  --> e : ∫ (x : Space), 1 / ‖x - 0‖ * hermiteGauss (1 / t) 0 (P - x) = 2 * π / (1 / t) * hermiteCoulomb 0 (1 / t) 0 (P - 0)
  simp only [sub_zero, ← gs_herm] at e
  --> e : ∫ (x : Space), 1 / ‖x‖ * gs (1 / t) P x = 2 * π / (1 / t) * hermiteCoulomb 0 (1 / t) 0 P
  rw [show (0 : Fin 3 → ℕ) = ![0, 0, 0] by ext i; fin_cases i <;> rfl, hermiteCoulomb_zero] at e
  --> e : … = 2 * π / (1 / t) * ((-2 * (1 / t)) ^ 0 * boys 0 (1 / t * (P.ofLp 0 ^ 2 + P.ofLp 1 ^ 2 + P.ofLp 2 ^ 2)))
  simp only [cl, mul_left_comm (1 / ‖_‖), integral_const_mul, e, m_coul_eq ht]
  --> ⊢ (√(π * t) ^ 3)⁻¹ * (2 * π / (1 / t) * ((-2 * (1 / t)) ^ 0 * boys 0 (1 / t * (P.ofLp 0 ^ 2 + P.ofLp 1 ^ 2 + P.ofLp 2 ^ 2)))) = 2 / (√π * √t) * boys 0 (‖P‖ ^ 2 / t)
  rw [← mul_assoc, cl_const ht, nsq]; /-> ⊢ 2 / (√π * √t) * … = 2 / (√π * √t) * boys 0 ((P.ofLp 0 ^ 2 + P.ofLp 1 ^ 2 + P.ofLp 2 ^ 2) / t) -/ simp [div_eq_inv_mul]

def dotp (P x : Space) : ℝ := P 0 * x 0 + P 1 * x 1 + P 2 * x 2

theorem low_moments (ht : 0 < t) (P : Space) :
    ∫ x, ‖x‖ * cl t P x = m_one t (‖P‖ ^ 2) (m_coul t (‖P‖ ^ 2)) ∧
    ∫ x, 1 / ‖x‖ * (dotp P x * cl t P x) = m_one t (‖P‖ ^ 2) (m_coul t (‖P‖ ^ 2)) - t * m_coul t (‖P‖ ^ 2) := by
  have hp := one_div_pos.2 ht
  --> hp : 0 < 1 / t
  have d0 (p x) : qm_gauss_derivative 0 p x = 1 := by rw [qm_gauss_derivative]; /-> ⊢ (if 0 = 0 then 1 else -2 * p * if 0 = 1 then x else x * qm_gauss_derivative (0 - 1) p x + ↑(0 - 1) * qm_gauss_derivative (0 - 2) p x) = 1 -/ simp
  have d1 (p x) : qm_gauss_derivative 1 p x = -2 * p * x := by rw [qm_gauss_derivative]; /-> ⊢ (if 1 = 0 then 1 else -2 * p * if 1 = 1 then x else x * qm_gauss_derivative (1 - 1) p x + ↑(1 - 1) * qm_gauss_derivative (1 - 2) p x) = -2 * p * x -/ simp
  have d2 (p x) : qm_gauss_derivative 2 p x = -2 * p * (x * (-2 * p * x) + 1) := by rw [qm_gauss_derivative]; /-> ⊢ (if 2 = 0 then 1 else -2 * p * if 2 = 1 then x else x * qm_gauss_derivative (2 - 1) p x + ↑(2 - 1) * qm_gauss_derivative (2 - 2) p x) = -2 * p * (x * (-2 * p * x) + 1) -/ simp [d0, d1]
  let H (l : Fin 3 → ℕ) (x : Space) := (√(π * t) ^ 3)⁻¹ * (1 / ‖x‖ * hermiteGauss (1 / t) l (P - x))
  have hi (l) : Integrable (H l) :=
    (HermiteGaussian.weight_coulomb.mul_rapid (HermiteGaussian.rapid hp)).integrable.const_mul _
  have e (l) : ∫ x, H l x = 2 / (√π * √t) * hermiteCoulomb 0 (1 / t) l P := by
    have e := hermiteGauss_coulomb (l := l) (P := P) (C := 0) hp
    --> e : ∫ (x : Space), 1 / ‖x - 0‖ * hermiteGauss (1 / t) l (P - x) = 2 * π / (1 / t) * hermiteCoulomb 0 (1 / t) l (P - 0)
    simp only [sub_zero] at e
    --> e : ∫ (x : Space), 1 / ‖x‖ * hermiteGauss (1 / t) l (P - x) = 2 * π / (1 / t) * hermiteCoulomb 0 (1 / t) l P
    simp only [H, integral_const_mul, e]; /-> ⊢ (√(π * t) ^ 3)⁻¹ * (2 * π / (1 / t) * hermiteCoulomb 0 (1 / t) l P) = … -/ rw [← mul_assoc, cl_const ht]
  let L : Fin 7 → Fin 3 → ℕ := ![![0,0,0], ![1,0,0], ![0,1,0], ![0,0,1], ![2,0,0], ![0,2,0], ![0,0,2]]
  have lin (c : Fin 7 → ℝ) : ∫ x, ∑ i, c i * H (L i) x = 2 / (√π * √t) * ∑ i, c i * hermiteCoulomb 0 (1 / t) (L i) P := by
    rw [integral_finsetSum _ fun i _ => (hi _).const_mul _, mul_sum]
    --> ⊢ ∑ i, ∫ (a : Space), c i * H (L i) a = ∑ i, 2 / (√π * √t) * (c i * hermiteCoulomb 0 (1 / t) (L i) P)
    simp only [integral_const_mul, e, mul_left_comm]
  have m1 : m_one t (‖P‖ ^ 2) (m_coul t (‖P‖ ^ 2)) =
      2 / (√π * √t) * ((‖P‖ ^ 2 + t / 2) * boys 0 (‖P‖ ^ 2 / t) + t / 2 * exp (-(‖P‖ ^ 2 / t))) := by
    rw [m_one, m_coul_eq ht, rpi]
    --> ⊢ (‖P‖ ^ 2 + t / 2) * (2 / (√π * √t) * boys 0 (‖P‖ ^ 2 / t)) + √t / √π * rexp (-(‖P‖ ^ 2 / t)) = …
    have : √t / √π = 2 / (√π * √t) * (t / 2) := by field_simp; /-> ⊢ √t ^ 2 = t -/ exact sq_sqrt ht.le
    rw [this]; /-> ⊢ … + 2 / (√π * √t) * (t / 2) * rexp (-(‖P‖ ^ 2 / t)) = … -/ ring
  have b0 := boys_succ 0 (‖P‖ ^ 2 / t)
  --> b0 : (2 * ↑0 + 1) * boys 0 (‖P‖ ^ 2 / t) = 2 * (‖P‖ ^ 2 / t) * boys (0 + 1) (‖P‖ ^ 2 / t) + rexp (-(‖P‖ ^ 2 / t))
  have b1 := boys_succ 1 (‖P‖ ^ 2 / t)
  --> b1 : (2 * ↑1 + 1) * boys 1 (‖P‖ ^ 2 / t) = 2 * (‖P‖ ^ 2 / t) * boys (1 + 1) (‖P‖ ^ 2 / t) + rexp (-(‖P‖ ^ 2 / t))
  have hz (n) : hermiteCoulomb n (1 / t) ![0, 0, 0] P = (-2 / t) ^ n * boys n (‖P‖ ^ 2 / t) := by
    rw [hermiteCoulomb_zero, nsq]; /-> ⊢ (-2 * (1 / t)) ^ n * boys n (1 / t * (P.ofLp 0 ^ 2 + P.ofLp 1 ^ 2 + P.ofLp 2 ^ 2)) = (-2 / t) ^ n * boys n ((P.ofLp 0 ^ 2 + P.ofLp 1 ^ 2 + P.ofLp 2 ^ 2) / t) -/ congr 2 <;> ring
  norm_num at b0 b1
  --> b0 : boys 0 (‖P‖ ^ 2 / t) = 2 * (‖P‖ ^ 2 / t) * boys 1 (‖P‖ ^ 2 / t) + rexp (-(‖P‖ ^ 2 / t))
  --> b1 : 3 * boys 1 (‖P‖ ^ 2 / t) = 2 * (‖P‖ ^ 2 / t) * boys 2 (‖P‖ ^ 2 / t) + rexp (-(‖P‖ ^ 2 / t))
  constructor
  --> ⊢ ∫ (x : Space), ‖x‖ * cl t P x = m_one t (‖P‖ ^ 2) (m_coul t (‖P‖ ^ 2))
  · convert lin ![‖P‖ ^ 2 + 3 * t / 2, t * P 0, t * P 1, t * P 2, t ^ 2 / 4, t ^ 2 / 4, t ^ 2 / 4] using 1
    --> ⊢ ∫ (x : Space), ‖x‖ * cl t P x = ∫ (x : Space), ∑ i, ![‖P‖ ^ 2 + 3 * t / 2, t * P.ofLp 0, t * P.ofLp 1, t * P.ofLp 2, t ^ 2 / 4, t ^ 2 / 4, t ^ 2 / 4] i * H (L i) x
    · congr 1; ext x
      --> x : Space  ⊢ ‖x‖ * cl t P x = …
      have : ‖x‖ = 1 / ‖x‖ * (x 0 ^ 2 + x 1 ^ 2 + x 2 ^ 2) := by rw [← nsq]; /-> ⊢ ‖x‖ = 1 / ‖x‖ * ‖x‖ ^ 2 -/ by_cases h : ‖x‖ = 0 <;> [simp [h]; field_simp]
      conv_lhs => rw [this]
      --> ⊢ 1 / ‖x‖ * (x.ofLp 0 ^ 2 + x.ofLp 1 ^ 2 + x.ofLp 2 ^ 2) * cl t P x = …
      simp [Fin.sum_univ_succ, H, L, hermiteGauss, Fin.prod_univ_three, d0, d1, d2, cl, gs, norm_sub_rev x P, nsq P]
      field_simp; /-> ⊢ … * 2 * 4 / ‖x‖ = (((P.ofLp 0 ^ 2 + P.ofLp 1 ^ 2 + P.ofLp 2 ^ 2) * 2 + t * 3) * 4 + 2 ^ 2 * (-(P.ofLp 0 * (P.ofLp 0 - x.ofLp 0) * 4) + (-(P.ofLp 1 * (P.ofLp 1 - x.ofLp 1) * 4) + (-(P.ofLp 2 * (P.ofLp 2 - x.ofLp 2) * 4) + (-(-(2 * (P.ofLp 0 - x.ofLp 0) ^ 2) + t) + (-(-(2 * (P.ofLp 1 - x.ofLp 1) ^ 2) + t) + -(-(2 * (P.ofLp 2 - x.ofLp 2) ^ 2) + t))))))) / ‖x‖ -/ ring
    --> ⊢ … = 2 / (√π * √t) * ∑ i, ![‖P‖ ^ 2 + 3 * t / 2, t * P.ofLp 0, t * P.ofLp 1, t * P.ofLp 2, t ^ 2 / 4, t ^ 2 / 4, t ^ 2 / 4] i * hermiteCoulomb 0 (1 / t) (L i) P
    · rw [m1]; congr 1
      --> ⊢ (‖P‖ ^ 2 + t / 2) * boys 0 (‖P‖ ^ 2 / t) + t / 2 * rexp (-(‖P‖ ^ 2 / t)) = …
      simp only [Fin.sum_univ_succ, Fin.sum_univ_zero, L, Matrix.cons_val_zero, Matrix.cons_val_succ,
        hermiteCoulomb_succ_x, hermiteCoulomb_succ_y, hermiteCoulomb_succ_z, Nat.sub_self, Nat.zero_sub, hz]
      norm_num
      rw [b0, show exp (-(‖P‖ ^ 2 / t)) = 3 * boys 1 (‖P‖ ^ 2 / t) - 2 * (‖P‖ ^ 2 / t) * boys 2 (‖P‖ ^ 2 / t) by linarith]
      generalize boys 1 _ = y; generalize boys 2 _ = z
      --> y z : ℝ  ⊢ (long)
      rw [nsq]; field_simp; ring
  --> ⊢ ∫ (x : Space), 1 / ‖x‖ * (dotp P x * cl t P x) = m_one t (‖P‖ ^ 2) (m_coul t (‖P‖ ^ 2)) - t * m_coul t (‖P‖ ^ 2)
  · convert lin ![‖P‖ ^ 2, t * P 0 / 2, t * P 1 / 2, t * P 2 / 2, 0, 0, 0] using 1
    --> ⊢ … = ∫ (x : Space), ∑ i, ![‖P‖ ^ 2, t * P.ofLp 0 / 2, t * P.ofLp 1 / 2, t * P.ofLp 2 / 2, 0, 0, 0] i * H (L i) x
    · congr 1; ext x
      --> x : Space  ⊢ 1 / ‖x‖ * (dotp P x * cl t P x) = …
      simp [Fin.sum_univ_succ, H, L, hermiteGauss, Fin.prod_univ_three, d0, d1, d2, cl, gs, norm_sub_rev x P, nsq P, dotp]
      field_simp; /-> ⊢ (P.ofLp 0 * x.ofLp 0 + P.ofLp 1 * x.ofLp 1 + P.ofLp 2 * x.ofLp 2) / ‖x‖ = (P.ofLp 0 ^ 2 + P.ofLp 1 ^ 2 + P.ofLp 2 ^ 2 + (-(P.ofLp 0 * (P.ofLp 0 - x.ofLp 0)) + (-(P.ofLp 1 * (P.ofLp 1 - x.ofLp 1)) + -(P.ofLp 2 * (P.ofLp 2 - x.ofLp 2))))) / ‖x‖ -/ ring
    --> ⊢ … = 2 / (√π * √t) * ∑ i, ![‖P‖ ^ 2, t * P.ofLp 0 / 2, t * P.ofLp 1 / 2, t * P.ofLp 2 / 2, 0, 0, 0] i * hermiteCoulomb 0 (1 / t) (L i) P
    · rw [m1, m_coul_eq ht, mul_left_comm t, ← mul_sub]; congr 1
      --> ⊢ (‖P‖ ^ 2 + t / 2) * boys 0 (‖P‖ ^ 2 / t) + t / 2 * rexp (-(‖P‖ ^ 2 / t)) - t * boys 0 (‖P‖ ^ 2 / t) = …
      simp only [Fin.sum_univ_succ, Fin.sum_univ_zero, L, Matrix.cons_val_zero, Matrix.cons_val_succ,
        hermiteCoulomb_succ_x, hermiteCoulomb_succ_y, hermiteCoulomb_succ_z, Nat.sub_self, Nat.zero_sub, hz]
      norm_num
      --> ⊢ … = ‖P‖ ^ 2 * boys 0 (‖P‖ ^ 2 / t) + (t * P.ofLp 0 / 2 * (P.ofLp 0 * (-2 / t * boys 1 (‖P‖ ^ 2 / t))) + (t * P.ofLp 1 / 2 * (P.ofLp 1 * (-2 / t * boys 1 (‖P‖ ^ 2 / t))) + t * P.ofLp 2 / 2 * (P.ofLp 2 * (-2 / t * boys 1 (‖P‖ ^ 2 / t)))))
      rw [b0]
      --> ⊢ (‖P‖ ^ 2 + t / 2) * (2 * (‖P‖ ^ 2 / t) * boys 1 (‖P‖ ^ 2 / t) + rexp (-(‖P‖ ^ 2 / t))) + t / 2 * rexp (-(‖P‖ ^ 2 / t)) - t * (2 * (‖P‖ ^ 2 / t) * boys 1 (‖P‖ ^ 2 / t) + rexp (-(‖P‖ ^ 2 / t))) = ‖P‖ ^ 2 * (2 * (‖P‖ ^ 2 / t) * boys 1 (‖P‖ ^ 2 / t) + rexp (-(‖P‖ ^ 2 / t))) + …
      generalize boys 1 _ = y; generalize exp _ = z
      --> y z : ℝ
      --> ⊢ (‖P‖ ^ 2 + t / 2) * (2 * (‖P‖ ^ 2 / t) * y + z) + t / 2 * z - t * (2 * (‖P‖ ^ 2 / t) * y + z) = ‖P‖ ^ 2 * (2 * (‖P‖ ^ 2 / t) * y + z) + (t * P.ofLp 0 / 2 * (P.ofLp 0 * (-2 / t * y)) + (t * P.ofLp 1 / 2 * (P.ofLp 1 * (-2 / t * y)) + t * P.ofLp 2 / 2 * (P.ofLp 2 * (-2 / t * y))))
      rw [nsq]; field_simp; /-> ⊢ ((P.ofLp 0 ^ 2 + P.ofLp 1 ^ 2 + P.ofLp 2 ^ 2) * 2 + t) * ((P.ofLp 0 ^ 2 + P.ofLp 1 ^ 2 + P.ofLp 2 ^ 2) * 2 * y + t * z) + t ^ 2 * z - t * 2 * ((P.ofLp 0 ^ 2 + P.ofLp 1 ^ 2 + P.ofLp 2 ^ 2) * 2 * y + t * z) = 2 * ((P.ofLp 0 ^ 2 + P.ofLp 1 ^ 2 + P.ofLp 2 ^ 2) * ((P.ofLp 0 ^ 2 + P.ofLp 1 ^ 2 + P.ofLp 2 ^ 2) * 2 * y + t * z) + t * y * (-P.ofLp 0 ^ 2 + (-P.ofLp 1 ^ 2 + -P.ofLp 2 ^ 2))) -/ ring

theorem moment_parts (ht : 0 < t) (P : Space) (n : ℕ) (α β : ℝ) :
    ∫ x, (‖x‖ ^ n * (3 * α - 2 / t * (α * (‖x‖ ^ 2 - dotp P x) + β * (dotp P x - ‖P‖ ^ 2))) +
      n * ‖x‖ ^ (n - 1) / ‖x‖ * (α * ‖x‖ ^ 2 + β * dotp P x)) * cl t P x = 0 := by
  have hc : Trial (cl t P) := trial_cl ht
  have hd : Differentiable ℝ (cl t P) := by unfold cl; /-> ⊢ Differentiable ℝ fun x => (√(π * t) ^ 3)⁻¹ * gs (1 / t) P x -/ fun_prop
  have hf : Tempered fun x : Space => ‖x‖ ^ n := by fun_prop
  have hg (k) : Trial fun x : Space => ‖x‖ ^ n * ((α * x k + β * P k) * cl t P x) := by fun_prop
  have z : ∫ x, ∑ k, pd (unit k) (fun x : Space => ‖x‖ ^ n * ((α * x k + β * P k) * cl t P x)) x = 0 := by
    rw [integral_finsetSum _ fun k _ => (Rapid.pd (hg k) _).integrable]
    --> ⊢ ∑ i, ∫ (a : Space), pd (unit i) (fun x => ‖x‖ ^ n * ((α * x.ofLp i + β * P.ofLp i) * cl t P x)) a = 0
    exact sum_eq_zero fun k _ => integral_pd (hg k) _
  rw [← z]
  --> ⊢ … = ∫ (x : Space), ∑ k, pd (unit k) (fun x => ‖x‖ ^ n * ((α * x.ofLp k + β * P.ofLp k) * cl t P x)) x
  refine integral_congr_ae ?_
  --> ⊢ (fun x => …) =ᵐ[volume] fun x => …
  filter_upwards [volume.ae_ne (0 : Space)] with x hx
  --> x : Space;  hx : x ≠ 0
  --> ⊢ (‖x‖ ^ n * (3 * α - 2 / t * (α * (‖x‖ ^ 2 - dotp P x) + β * (dotp P x - ‖P‖ ^ 2))) + ↑n * ‖x‖ ^ (n - 1) / ‖x‖ * (α * ‖x‖ ^ 2 + β * dotp P x)) * cl t P x = ∑ k, pd (unit k) (fun x => ‖x‖ ^ n * ((α * x.ofLp k + β * P.ofLp k) * cl t P x)) x
  have dn : DifferentiableAt ℝ (fun x : Space => ‖x‖) x := differentiableAt_id.norm ℝ hx
  have pn (k) : pd (unit k) (fun y : Space => ‖y‖) x = x k / ‖x‖ := by simpa using pd_norm k hx
  have pc (k) : pd (unit k) (cl t P) x = -2 / t * (x k - P k) * cl t P x := by
    unfold cl; rw [pd_const_mul, pd_gs]; /-> ⊢ (√(π * t) ^ 3)⁻¹ * (-2 * (1 / t) * (x.ofLp k - P.ofLp k) * gs (1 / t) P x) = -2 / t * (x.ofLp k - P.ofLp k) * ((√(π * t) ^ 3)⁻¹ * gs (1 / t) P x) -/ ring
  have this (k) : pd (unit k) (fun x : Space => ‖x‖ ^ n * ((α * x k + β * P k) * cl t P x)) x =
      n * ‖x‖ ^ (n - 1) * (x k / ‖x‖) * ((α * x k + β * P k) * cl t P x) +
        ‖x‖ ^ n * (α * cl t P x + (α * x k + β * P k) * (-2 / t * (x k - P k) * cl t P x)) := by
    rw [pd_mul (dn.fun_pow n) (by fun_prop), pd_mul (by fun_prop) (by fun_prop), pd_pow dn, pn, pc,
      pd_add (by fun_prop) (by fun_prop), pd_const_mul, pd_coord, pd_const]
    --> ⊢ … + ‖x‖ ^ n * (((α * if k = k then 1 else 0) + 0) * cl t P x + …) = ↑n * ‖x‖ ^ (n - 1) * (x.ofLp k / ‖x‖) * ((α * x.ofLp k + β * P.ofLp k) * cl t P x) + ‖x‖ ^ n * (α * cl t P x + (α * x.ofLp k + β * P.ofLp k) * (-2 / t * (x.ofLp k - P.ofLp k) * cl t P x))
    simp
  simp only [this, Fin.sum_univ_three, nsq, dotp]; ring

def mA (t : ℝ) (P : Space) (n : ℕ) : ℝ := ∫ x, ‖x‖ ^ n * cl t P x
def mB (t : ℝ) (P : Space) (n : ℕ) : ℝ := ∫ x, ‖x‖ ^ n * (dotp P x * cl t P x)

theorem rapid_dot (ht : 0 < t) : Rapid fun x => dotp P x * cl t P x := by
  have := rapid_cl (A := P) ht
  --> this : Rapid (cl t P)
  unfold dotp; /-> ⊢ Rapid fun x => (P.ofLp 0 * x.ofLp 0 + P.ofLp 1 * x.ofLp 1 + P.ofLp 2 * x.ofLp 2) * cl t P x -/ fun_prop

theorem int_pow {f : Space → ℝ} (h : Rapid f) (n : ℕ) : Integrable fun x => ‖x‖ ^ n * f x := by fun_prop

theorem int3 {f g h : Space → ℝ} (hf : Integrable f) (hg : Integrable g) (hh : Integrable h) (a b c : ℝ) :
    ∫ x, (a * f x + b * g x + c * h x) = a * (∫ x, f x) + b * (∫ x, g x) + c * ∫ x, h x := by
  rw [integral_add (by exact (hf.const_mul a).add (hg.const_mul b)) (hh.const_mul c), integral_add (hf.const_mul a) (hg.const_mul b)]
  --> ⊢ ((∫ (a_1 : Space), a * f a_1) + ∫ (a : Space), b * g a) + ∫ (a : Space), c * h a = …
  simp only [integral_const_mul]

theorem mB_eq (ht : 0 < t) (n : ℕ) : mB t P n = mA t P (n + 2) - (n + 3) * t / 2 * mA t P n := by
  have e := int3 (int_pow (rapid_cl (A := P) ht) n) (int_pow (rapid_cl (A := P) ht) (n + 2))
    (int_pow (rapid_dot (P := P) ht) n) (n + 3) (-2 / t) (2 / t)
  --> e : ∫ (x : Space), (↑n + 3) * (‖x‖ ^ n * cl t P x) + -2 / t * (‖x‖ ^ (n + 2) * cl t P x) + 2 / t * (‖x‖ ^ n * (dotp P x * cl t P x)) = (((↑n + 3) * ∫ (x : Space), ‖x‖ ^ n * cl t P x) + -2 / t * ∫ (x : Space), ‖x‖ ^ (n + 2) * cl t P x) + 2 / t * ∫ (x : Space), ‖x‖ ^ n * (dotp P x * cl t P x)
  have : (n + 3) * mA t P n + -2 / t * mA t P (n + 2) + 2 / t * mB t P n = 0 := by
    refine e.symm.trans (.trans (integral_congr_ae ?_) (moment_parts ht P n 1 0))
    --> ⊢ (fun x => (↑n + 3) * (‖x‖ ^ n * cl t P x) + -2 / t * (‖x‖ ^ (n + 2) * cl t P x) + 2 / t * (‖x‖ ^ n * (dotp P x * cl t P x))) =ᵐ[volume] fun a => (‖a‖ ^ n * (3 * 1 - 2 / t * (1 * (‖a‖ ^ 2 - dotp P a) + 0 * (dotp P a - ‖P‖ ^ 2))) + ↑n * ‖a‖ ^ (n - 1) / ‖a‖ * (1 * ‖a‖ ^ 2 + 0 * dotp P a)) * cl t P a
    filter_upwards [volume.ae_ne (0 : Space)] with x hx
    --> x : Space;  hx : x ≠ 0
    --> ⊢ … = (‖x‖ ^ n * (3 * 1 - 2 / t * (1 * (‖x‖ ^ 2 - dotp P x) + 0 * (dotp P x - ‖P‖ ^ 2))) + ↑n * ‖x‖ ^ (n - 1) / ‖x‖ * (1 * ‖x‖ ^ 2 + 0 * dotp P x)) * cl t P x
    have := norm_ne_zero_iff.2 hx
    --> this : ‖x‖ ≠ 0
    cases n <;> simp <;> field_simp <;> ring
  field_simp at this; /-> this : (↑n + 3) * mA t P n * t + -(2 * mA t P (n + 2)) + 2 * mB t P n = t * 0 -/ linarith

theorem mB_rec (ht : 0 < t) (n : ℕ) {f : Space → ℝ} (hf : Integrable f)
    (h : ∀ x, x ≠ 0 → n * f x = n * ‖x‖ ^ (n - 1) / ‖x‖ * (dotp P x * cl t P x)) :
    mA t P (n + 2) = (‖P‖ ^ 2 + (n + 3) * t / 2) * mA t P n + n * t / 2 * ∫ x, f x := by
  have e := int3 (int_pow (rapid_cl (A := P) ht) n) (int_pow (rapid_dot (P := P) ht) n) hf (2 / t * ‖P‖ ^ 2) (-2 / t) n
  --> e : ∫ (x : Space), 2 / t * ‖P‖ ^ 2 * (‖x‖ ^ n * cl t P x) + -2 / t * (‖x‖ ^ n * (dotp P x * cl t P x)) + ↑n * f x = ((2 / t * ‖P‖ ^ 2 * ∫ (x : Space), ‖x‖ ^ n * cl t P x) + -2 / t * ∫ (x : Space), ‖x‖ ^ n * (dotp P x * cl t P x)) + ↑n * ∫ (x : Space), f x
  have : 2 / t * ‖P‖ ^ 2 * mA t P n + -2 / t * mB t P n + n * ∫ x, f x = 0 := by
    refine e.symm.trans (.trans (integral_congr_ae ?_) (moment_parts ht P n 0 1))
    --> ⊢ (fun x => 2 / t * ‖P‖ ^ 2 * (‖x‖ ^ n * cl t P x) + -2 / t * (‖x‖ ^ n * (dotp P x * cl t P x)) + ↑n * f x) =ᵐ[volume] fun a => (‖a‖ ^ n * (3 * 0 - 2 / t * (0 * (‖a‖ ^ 2 - dotp P a) + 1 * (dotp P a - ‖P‖ ^ 2))) + ↑n * ‖a‖ ^ (n - 1) / ‖a‖ * (0 * ‖a‖ ^ 2 + 1 * dotp P a)) * cl t P a
    filter_upwards [volume.ae_ne (0 : Space)] with x hx
    --> x : Space;  hx : x ≠ 0
    --> ⊢ … = (‖x‖ ^ n * (3 * 0 - 2 / t * (0 * (‖x‖ ^ 2 - dotp P x) + 1 * (dotp P x - ‖P‖ ^ 2))) + ↑n * ‖x‖ ^ (n - 1) / ‖x‖ * (0 * ‖x‖ ^ 2 + 1 * dotp P x)) * cl t P x
    rw [h x hx]; /-> ⊢ … + ↑n * ‖x‖ ^ (n - 1) / ‖x‖ * (dotp P x * cl t P x) = … -/ ring
  rw [mB_eq ht] at this
  --> this : 2 / t * ‖P‖ ^ 2 * mA t P n + -2 / t * (mA t P (n + 2) - (↑n + 3) * t / 2 * mA t P n) + ↑n * ∫ (x : Space), f x = 0
  field_simp at this; /-> this : 2 * ‖P‖ ^ 2 * mA t P n + -(2 * mA t P (n + 2) - t * mA t P n * (↑n + 3)) + t * ↑n * ∫ (x : Space), f x = t * 0 -/ linarith

theorem mA_rec (ht : 0 < t) (n : ℕ) : mA t P (n + 4) =
    (‖P‖ ^ 2 + (n + 7 / 2) * t) * mA t P (n + 2) - (n + 2) * (n + 3) / 4 * t ^ 2 * mA t P n := by
  rw [mB_rec ht (n + 2) (int_pow (rapid_dot (P := P) ht) n) fun x hx => by
    --> x : Space;  hx : x ≠ 0
    --> ⊢ ↑(n + 2) * (‖x‖ ^ n * (dotp P x * cl t P x)) = ↑(n + 2) * ‖x‖ ^ (n + 2 - 1) / ‖x‖ * (dotp P x * cl t P x)
    have := norm_ne_zero_iff.2 hx
    --> this : ‖x‖ ≠ 0
    simp; field_simp; ring, ← mB, mB_eq ht]
  --> ⊢ (‖P‖ ^ 2 + (↑(n + 2) + 3) * t / 2) * mA t P (n + 2) + ↑(n + 2) * t / 2 * (mA t P (n + 2) - (↑n + 3) * t / 2 * mA t P n) = …
  push_cast; /-> ⊢ (‖P‖ ^ 2 + (↑n + 2 + 3) * t / 2) * mA t P (n + 2) + (↑n + 2) * t / 2 * … = … -/ ring

theorem avg_poly8 (c : ℕ → ℝ) : Avg (fun r => ∑ i ∈ range 8, c i * r ^ (i + 1))
    (m_poly8 (c 0) (c 1) (c 2) (c 3) (c 4) (c 5) (c 6) (c 7)) := by
  refine ⟨by fun_prop, fun t ht P => ?_⟩
  --> t : ℝ;  ht : t > 0;  P : Space
  --> ⊢ ∫ (x : Space), (∑ i ∈ range 8, c i * ‖x‖ ^ (i + 1)) * cl t P x = m_poly8 (c 0) (c 1) (c 2) (c 3) (c 4) (c 5) (c 6) (c 7) t (‖P‖ ^ 2)
  simp only [sum_mul, mul_assoc]
  --> ⊢ ∫ (x : Space), ∑ x_1 ∈ range 8, c x_1 * (‖x‖ ^ (x_1 + 1) * cl t P x) = …
  rw [integral_finsetSum _ fun i _ => (int_pow (rapid_cl ht) _).const_mul _]
  --> ⊢ ∑ i ∈ range 8, ∫ (a : Space), c i * (‖a‖ ^ (i + 1) * cl t P a) = …
  simp only [integral_const_mul]
  --> ⊢ ∑ x ∈ range 8, c x * ∫ (a : Space), ‖a‖ ^ (x + 1) * cl t P a = …
  change ∑ i ∈ range 8, c i * mA t P (i + 1) = _
  --> ⊢ ∑ i ∈ range 8, c i * mA t P (i + 1) = m_poly8 (c 0) (c 1) (c 2) (c 3) (c 4) (c 5) (c 6) (c 7) t (‖P‖ ^ 2)
  have h0 : mA t P 0 = 1 := by simpa [mA] using avg_const.eq t ht P
  have h1 : mA t P 1 = m_one t (‖P‖ ^ 2) (m_coul t (‖P‖ ^ 2)) := by simpa [mA] using (low_moments ht P).1
  have h2 := mB_rec (P := P) ht 0 (integrable_zero _ _ _) (by simp)
  --> h2 : mA t P (0 + 2) = (‖P‖ ^ 2 + (↑0 + 3) * t / 2) * mA t P 0 + ↑0 * t / 2 * ∫ (x : Space), 0 x
  have h3 := mB_rec (P := P) ht 1 (avg_coul.weight.mul_rapid (rapid_dot (P := P) ht)).integrable (by simp)
  --> h3 : mA t P (1 + 2) = (‖P‖ ^ 2 + (↑1 + 3) * t / 2) * mA t P 1 + ↑1 * t / 2 * ∫ (x : Space), 1 / ‖x‖ * (dotp P x * cl t P x)
  rw [(low_moments ht P).2] at h3
  --> h3 : mA t P (1 + 2) = … + ↑1 * t / 2 * (m_one t (‖P‖ ^ 2) (m_coul t (‖P‖ ^ 2)) - t * m_coul t (‖P‖ ^ 2))
  simp only [Nat.reduceAdd] at h2 h3
  --> h2 : mA t P 2 = (‖P‖ ^ 2 + (↑0 + 3) * t / 2) * mA t P 0 + ↑0 * t / 2 * ∫ (x : Space), 0 x
  --> h3 : mA t P 3 = …
  simp only [sum_range_succ, sum_range_zero, Nat.reduceAdd, mA_rec ht, h3, h2, h1, h0, m_poly8, m_poly]
  push_cast; ring

theorem avg_poly (c : ℕ → ℝ) : Avg (fun r => ∑ i ∈ range 6, c i * r ^ (i + 1))
    (m_poly (c 0) (c 1) (c 2) (c 3) (c 4) (c 5)) :=
  (avg_poly8 fun i => if i < 6 then c i else 0).congr (by simp [sum_range_succ]) (by simp [m_poly8])

theorem gs_ovl (ha : 0 < a) (hb : 0 < b) : ∫ x, gs a A x * gs b B x = g_ovl a b (‖A - B‖ ^ 2) := by
  simpa using avg_const.one (C := 0) (A := A) (B := B) ha hb

/-- The kinetic energy. -/
def kin (f g : Space → ℝ) : ℝ := form₁ (fun _ => 0) f g

theorem gs_kin (ha : 0 < a) (hb : 0 < b) : kin (gs a A) (gs b B) = g_kin a b (‖A - B‖ ^ 2) := by
  have h1 : Trial (gs a A) := trial_gs ha
  have h2 : Trial (gs b B) := trial_gs hb
  let m := a * b / (a + b)
  let f (k : Fin 3) (x : Space) := (-m * x k + -m * (g_mid a (A k) b (B k) - A k - B k)) * (gs a A x * gs b B x)
  have hf (k) : Trial (f k) := by unfold f; /-> ⊢ Trial fun x => (-m * x.ofLp k + -m * (g_mid a (A.ofLp k) b (B.ofLp k) - A.ofLp k - B.ofLp k)) * (gs a A x * gs b B x) -/ fun_prop
  have this (x) : ∑ k, pd (unit k) (gs a A) x * pd (unit k) (gs b B) x / 2 + 0 * (gs a A x * gs b B x) =
      m * (3 - 2 * m * ‖A - B‖ ^ 2) * (gs a A x * gs b B x) + ∑ k, pd (unit k) (f k) x := by
    have this (k) : pd (unit k) (f k) x = -m * (gs a A x * gs b B x) + (-m * x k + -m * (g_mid a (A k) b (B k) - A k - B k)) *
        (pd (unit k) (gs a A) x * gs b B x + gs a A x * pd (unit k) (gs b B) x) := by
      unfold f
      --> ⊢ pd (unit k) (fun x => … * (gs a A x * gs b B x)) x = -m * (gs a A x * gs b B x) + (-m * x.ofLp k + -m * (g_mid a (A.ofLp k) b (B.ofLp k) - A.ofLp k - B.ofLp k)) * …
      rw [pd_mul (by fun_prop) (by fun_prop), pd_mul (f := gs a A) (by fun_prop) (by fun_prop),
        pd_add (by fun_prop) (by fun_prop), pd_const_mul, pd_coord, pd_const]
      --> ⊢ ((-m * if k = k then 1 else 0) + 0) * (gs a A x * gs b B x) + … = -m * (gs a A x * gs b B x) + (-m * x.ofLp k + -m * (g_mid a (A.ofLp k) b (B.ofLp k) - A.ofLp k - B.ofLp k)) * (pd (unit k) (gs a A) x * gs b B x + gs a A x * pd (unit k) (gs b B) x)
      simp
    simp only [this, pd_gs, Fin.sum_univ_three, nsq, PiLp.sub_apply, m, g_mid]
    field_simp; ring
  simp only [kin, form₁, this]
  --> ⊢ ∫ (x : Space), m * (3 - 2 * m * ‖A - B‖ ^ 2) * (gs a A x * gs b B x) + ∑ k, pd (unit k) (f k) x = g_kin a b (‖A - B‖ ^ 2)
  rw [integral_add (by fun_prop) (integrable_finsetSum _ fun k _ => (Rapid.pd (hf k) _).integrable),
    integral_finsetSum _ fun k _ => (Rapid.pd (hf k) _).integrable, integral_const_mul, gs_ovl ha hb]
  --> ⊢ m * (3 - 2 * m * ‖A - B‖ ^ 2) * g_ovl a b (‖A - B‖ ^ 2) + ∑ i, ∫ (a : Space), pd (unit i) (f i) a = g_kin a b (‖A - B‖ ^ 2)
  simp only [integral_pd (hf _), sum_const_zero, g_kin, m]; /-> ⊢ a * b / (a + b) * (3 - 2 * (a * b / (a + b)) * ‖A - B‖ ^ 2) * g_ovl a b (‖A - B‖ ^ 2) + 0 = g_ovl a b (‖A - B‖ ^ 2) * (a * b / (a + b)) * (3 - 2 * (a * b / (a + b)) * ‖A - B‖ ^ 2) -/ ring

theorem gs_inv (ha : 0 < a) (hb : 0 < b) :
    (∫ x, ∫ y, gs a A x * gs b B y / ‖x - y‖) / (2 * π) = g_inv a b (‖A - B‖ ^ 2) := by
  rw [g_inv, ← avg_coul.two (one_div_pos.2 ha) (one_div_pos.2 hb)]
  --> ⊢ … = (√(π * (1 / a)) ^ 3 * √(π * (1 / b)) ^ 3 * ∫ (x : Space) (y : Space), cl (1 / a) A x * cl (1 / b) B y * (1 / ‖x - y‖)) / (2 * π)
  simp only [← integral_const_mul, gs_cl ha, gs_cl hb]
  --> ⊢ (∫ (x : Space) (y : Space), √(π * (1 / a)) ^ 3 * cl (1 / a) A x * (√(π * (1 / b)) ^ 3 * cl (1 / b) B y) / ‖x - y‖) / (2 * π) = (∫ (a_1 : Space) (a_2 : Space), … * (cl (1 / a) A a_1 * cl (1 / b) B a_2 * (1 / ‖a_1 - a_2‖))) / (2 * π)
  congr 2; ext x; congr 1; ext y; /-> x y : Space  ⊢ … = … * (cl (1 / a) A x * cl (1 / b) B y * (1 / ‖x - y‖)) -/ ring

theorem Avg.four {c d : ℝ} {D : Space} (h : Avg k F) (ha : 0 < a) (hb : 0 < b) (hc : 0 < c) (hd : 0 < d) :
    ∫ x, ∫ y, gs a A x * gs b B x * (gs c C y * gs d D y) * k ‖x - y‖ =
      g_ovl a b (‖A - B‖ ^ 2) * g_ovl c d (‖C - D‖ ^ 2) *
        F (1 / (a + b) + 1 / (c + d)) (‖mid a A b B - mid c C d D‖ ^ 2) := by
  rw [← h.two (by positivity) (by positivity)]
  --> ⊢ … = … * ∫ (x : Space) (y : Space), cl (1 / (a + b)) (mid a A b B) x * cl (1 / (c + d)) (mid c C d D) y * k ‖x - y‖
  simp only [← integral_const_mul, gs_mul ha hb, gs_mul hc hd]
  --> ⊢ ∫ (x : Space) (y : Space), g_ovl a b (‖A - B‖ ^ 2) * cl (1 / (a + b)) (mid a A b B) x * (g_ovl c d (‖C - D‖ ^ 2) * cl (1 / (c + d)) (mid c C d D) y) * k ‖x - y‖ = ∫ (a_1 : Space) (a_2 : Space), … * (cl (1 / (a + b)) (mid a A b B) a_1 * cl (1 / (c + d)) (mid c C d D) a_2 * k ‖a_1 - a_2‖)
  congr 1; ext x; congr 1; ext y; /-> x y : Space  ⊢ … = … * (cl (1 / (a + b)) (mid a A b B) x * cl (1 / (c + d)) (mid c C d D) y * k ‖x - y‖) -/ ring

end Ry
end
end

-- Module Kin
section
/-! Lower bounds on the kinetic energy. -/
set_option maxHeartbeats 300000
set_option autoImplicit false
noncomputable section
namespace Ry
open QM Numerics Real Finset Filter Topology

variable {u f g : Space → ℝ} {a : ℝ} {A : Space}

theorem kin_self (hu : Trial u) : kin u u = (∫ x, gradSq u x) / 2 := by
  simp [kin, form₁_self (Weight.const 0) hu]

theorem lap_parts (hu : Test u) (hf : Trial f) :
    ∫ y, f y * lap u y = -∑ k, ∫ y, pd (unit k) f y * pd (unit k) u y := by
  simp only [lap, mul_sum]
  --> ⊢ ∫ (y : Space), ∑ i, f y * pd (unit i) (pd (unit i) u) y = …
  rw [integral_finsetSum _ fun k _ => ((hu.pd _).pd _).integrable_mul hf.continuous, ← sum_neg_distrib]
  --> ⊢ ∑ i, ∫ (a : Space), f a * pd (unit i) (pd (unit i) u) a = ∑ x, -∫ (y : Space), pd (unit x) f y * pd (unit x) u y
  exact sum_congr rfl fun k _ => by_parts hf.tempered (hu.pd _).trial _

theorem lap_gauss (hu : Test u) (ha : 0 < a) (A : Space) :
    ∫ y, gs a A y * lap u y = ∫ y, (4 * a ^ 2 * ‖y - A‖ ^ 2 - 6 * a) * gs a A y * u y := by
  have hg : Trial (gs a A) := trial_gs ha
  have hc := hg.continuous
  --> hc : Continuous (gs a A)
  rw [lap_parts hu hg]
  --> ⊢ -∑ k, ∫ (y : Space), pd (unit k) (gs a A) y * pd (unit k) u y = …
  have e (k) : ∫ y, pd (unit k) (gs a A) y * pd (unit k) u y =
      -∫ y, (4 * a ^ 2 * (y k - A k) ^ 2 - 2 * a) * gs a A y * u y := by
    simp only [pd_gs]
    --> ⊢ ∫ (y : Space), -2 * a * (y.ofLp k - A.ofLp k) * gs a A y * pd (unit k) u y = …
    rw [by_parts (f := fun y : Space => -2 * a * (y k - A k) * gs a A y) (Trial.tempered (by fun_prop)) hu.trial]
    --> ⊢ -∫ (x : Space), pd (unit k) (fun y => …) x * u x = …
    congr 2; ext y
    --> y : Space  ⊢ pd (unit k) … y * u y = …
    rw [pd_mul (by fun_prop) (by fun_prop), pd_const_mul, pd_sub (by fun_prop) (by fun_prop), pd_coord, pd_const, pd_gs]
    --> ⊢ (-2 * a * ((if k = k then 1 else 0) - 0) * gs a A y + -2 * a * (y.ofLp k - A.ofLp k) * (-2 * a * (y.ofLp k - A.ofLp k) * gs a A y)) * u y = …
    simp only [if_true]; /-> ⊢ (-2 * a * (1 - 0) * gs a A y + …) * u y = … -/ ring
  simp only [e, sum_neg_distrib, neg_neg]
  --> ⊢ ∑ x, ∫ (y : Space), (4 * a ^ 2 * (y.ofLp x - A.ofLp x) ^ 2 - 2 * a) * gs a A y * u y = …
  rw [← integral_finsetSum _ fun k _ => hu.integrable_mul (by fun_prop)]
  --> ⊢ ∫ (a_1 : Space), ∑ i, (4 * a ^ 2 * (a_1.ofLp i - A.ofLp i) ^ 2 - 2 * a) * gs a A a_1 * u a_1 = …
  congr 1; ext y
  --> y : Space  ⊢ ∑ i, (4 * a ^ 2 * (y.ofLp i - A.ofLp i) ^ 2 - 2 * a) * gs a A y * u y = …
  simp only [Fin.sum_univ_three, nsq, PiLp.sub_apply]; /-> ⊢ (4 * a ^ 2 * (y.ofLp 0 - A.ofLp 0) ^ 2 - 2 * a) * gs a A y * u y + (4 * a ^ 2 * (y.ofLp 1 - A.ofLp 1) ^ 2 - 2 * a) * gs a A y * u y + (4 * a ^ 2 * (y.ofLp 2 - A.ofLp 2) ^ 2 - 2 * a) * gs a A y * u y = (4 * a ^ 2 * ((y.ofLp 0 - A.ofLp 0) ^ 2 + (y.ofLp 1 - A.ofLp 1) ^ 2 + (y.ofLp 2 - A.ofLp 2) ^ 2) - 6 * a) * gs a A y * u y -/ ring

theorem swap_interval (hu : Test u) {K : ℝ → Space → ℝ} (hK : Continuous K.uncurry) {μ : ℝ} (hμ : 0 ≤ μ) :
    ∫ y, (∫ t in (0 : ℝ)..μ, K t y) * u y = ∫ t in Set.Ioc 0 μ, ∫ y, K t y * u y := by
  simp only [intervalIntegral.integral_of_le hμ, ← integral_mul_const]
  --> ⊢ ∫ (y : Space), ∫ (a : ℝ) in Set.Ioc 0 μ, K a y * u y ∂volume = …
  refine (integral_integral_swap ?_).symm
  --> ⊢ Integrable (Function.uncurry fun a y => K a y * u y) ((volume.restrict (Set.Ioc 0 μ)).prod volume)
  obtain ⟨C, hC⟩ := ((isCompact_Icc (a := (0 : ℝ)) (b := μ)).prod hu.compact).exists_bound_of_continuousOn hK.continuousOn
  --> C : ℝ;  hC : ∀ x ∈ Set.Icc 0 μ ×ˢ tsupport u, ‖Function.uncurry K x‖ ≤ C
  refine Integrable.mono' ((integrable_const C).mul_prod hu.integrable.norm)
    (hK.mul (hu.continuous.comp continuous_snd)).aestronglyMeasurable ?_
  --> ⊢ ∀ᵐ (a : ℝ × Space) ∂… volume, ‖Function.uncurry (fun a y => K a y * u y) a‖ ≤ C * ‖u a.2‖
  filter_upwards [Measure.quasiMeasurePreserving_fst.ae (ae_restrict_mem measurableSet_Ioc)] with p hp
  --> p : ℝ × Space;  hp : p.1 ∈ Set.Ioc 0 μ  ⊢ ‖Function.uncurry (fun a y => K a y * u y) p‖ ≤ C * ‖u p.2‖
  simp only [Function.uncurry, norm_mul]
  --> ⊢ ‖K p.1 p.2‖ * ‖u p.2‖ ≤ C * ‖u p.2‖
  by_cases h : u p.2 = 0
  --> h : u p.2 = 0
  · simp [h]
  --> h : ¬u p.2 = 0
  · exact mul_le_mul_of_nonneg_right (hC p ⟨⟨hp.1.le, hp.2⟩, subset_tsupport _ h⟩) (norm_nonneg _)

theorem fundamental (hu : Test u) (x : Space) : ∫ y, lap u y / ‖x - y‖ = -4 * π * u x := …  -- left out, as it's proved elsewhere

def ovl (f g : Space → ℝ) : ℝ := ∫ x, f x * g x
def pot (V f g : Space → ℝ) : ℝ := ∫ x, V x * (f x * g x)
def tinv (f g : Space → ℝ) : ℝ := (∫ x, ∫ y, f x * g y / ‖x - y‖) / (2 * π)

theorem extend_trial {V : Space → ℝ} {c C : ℝ} (hV : Weight V) (hf : Weight f)
    (h : ∀ u, Test u → pot V u u + 2 * ovl f u ≤ c * kin u u + C) (hu : Trial u) :
    pot V u u + 2 * ovl f u ≤ c * kin u u + C := by
  obtain ⟨F, hF⟩ := hu.exists_approximates
  --> F : ℕ → Space → ℝ;  hF : Approximates F u
  exact le_of_tendsto_of_tendsto' (((hF.value.mul hF.value).integral_mul hV).add ((hF.value.integral_mul hf).const_mul 2))
    (((hF.tendsto_form₁ hF (Weight.const 0)).const_mul c).add_const C) fun n => h _ (hF.test n)

theorem tinv_le (hf : Trial f) (hu : Trial u) : 2 * ovl f u ≤ kin u u + tinv f f := by
  have := extend_trial (c := 1) (C := tinv f f) (Weight.const 0) hf.weight (fun u hu => ?_) hu
  --> this : pot (fun x => 0) u u + 2 * ovl f u ≤ 1 * kin u u + tinv f f
  · simpa [pot] using this
  --> hu✝ : Trial u✝;  hu : Test u  ⊢ pot (fun x => 0) u u + 2 * ovl f u ≤ 1 * kin u u + tinv f f
  have h := coulomb_tangent_le hf.rapid (hu.lap.rapid.const_mul (-1 / 2))
  --> h : (2 * ∫ (x : Space) (y : Space), f x * (-1 / 2 * lap u y) / ‖x - y‖) - ∫ (x : Space) (y : Space), -1 / 2 * lap u x * (-1 / 2 * lap u y) / ‖x - y‖ ≤ ∫ (x : Space) (y : Space), f x * f y / ‖x - y‖
  have e (g : Space → ℝ) : ∫ x, ∫ y, g x * (-1 / 2 * lap u y) / ‖x - y‖ = 2 * π * ∫ x, g x * u x := by
    rw [← integral_const_mul]; congr 1; ext x
    --> x : Space  ⊢ ∫ (y : Space), g x * (-1 / 2 * lap u y) / ‖x - y‖ = 2 * π * (g x * u x)
    simp only [mul_div_assoc, integral_const_mul, fundamental hu]; /-> ⊢ g x * (-1 / 2 * (-4 * π * u x)) = 2 * π * (g x * u x) -/ ring
  have e2 : ∫ x, -1 / 2 * lap u x * u x = kin u u := by
    simp only [mul_assoc, integral_const_mul, mul_comm (lap u _), lap_parts hu hu.trial, kin_self hu.trial, gradSq, sq]
    --> ⊢ -1 / 2 * -∑ k, ∫ (y : Space), pd (unit k) u y * pd (unit k) u y = (∫ (x : Space), ∑ x_1, pd (unit x_1) u x * pd (unit x_1) u x) / 2
    rw [integral_finsetSum _ fun k _ => (hu.pd _).integrable_mul (hu.pd _).continuous]; /-> ⊢ … = (∑ i, ∫ (a : Space), pd (unit i) u a * pd (unit i) u a) / 2 -/ ring
  rw [e f, e fun x => -1 / 2 * lap u x, e2] at h
  --> h : 2 * (2 * π * ∫ (x : Space), f x * u x) - 2 * π * kin u u ≤ ∫ (x : Space) (y : Space), f x * f y / ‖x - y‖
  simp only [pot, zero_mul, integral_zero, zero_add, one_mul, ovl, tinv]
  --> ⊢ 2 * ∫ (x : Space), f x * u x ≤ kin u u + (∫ (x : Space) (y : Space), f x * f y / ‖x - y‖) / (2 * π)
  rw [← sub_le_iff_le_add', le_div_iff₀ (by positivity)]; /-> ⊢ ((2 * ∫ (x : Space), f x * u x) - kin u u) * (2 * π) ≤ ∫ (x : Space) (y : Space), f x * f y / ‖x - y‖ -/ linarith

theorem weight_sq (A : Space) : Weight fun x => 1 / ‖x - A‖ ^ 2 := by
  simpa only [one_div] using Weight.inv_norm_sq (A := fun x : Space => x - A) (by fun_prop)

theorem hardy_trial (hu : Trial u) (A : Space) : pot (fun x => 1 / ‖x - A‖ ^ 2) u u ≤ 8 * kin u u := by
  have := extend_trial (c := 8) (C := 0) (weight_sq A) (Weight.const 0) (fun u hu => ?_) hu
  · simpa [ovl] using this
  have := hardy hu A
  simp only [ovl, zero_mul, integral_zero, kin_self hu.trial, pot, ← sq]; linarith

theorem poincare (hu : Trial u) (ha : 0 < a) (A : Space) :
    a * pot (gs a A) u u ≤ (∫ x, gs a A x * gradSq u x) / 2 + a * √(a / π) ^ 3 * ovl (gs a A) u ^ 2 := by
  have h := gaussian_poincare ha A 1 hu
  --> h : (2 * a * ↑1 * ∫ (x : Space), rexp (-a * ‖x - A‖ ^ 2) * u x ^ 2) - ∑ m ∈ shellsBelow 1, 2 * a * (↑1 - ↑(m 0) - ↑(m 1) - ↑(m 2)) * (∫ (x : Space), oscillatorState (fun x => a) A m x * rexp (-(a / 2) * ‖x - A‖ ^ 2) * u x) ^ 2 ≤ ∫ (x : Space), rexp (-a * ‖x - A‖ ^ 2) * gradSq u x
  have e (x) : oscillatorState (fun _ => a) A ![0, 0, 0] x * exp (-(a / 2) * ‖x - A‖ ^ 2) = √(√(a / π)) ^ 3 * gs a A x := by
    have : gs a A x = exp (-(a / 2) * ‖x - A‖ ^ 2) * (exp (-(a / 2) * (x 0 - A 0) ^ 2) * exp (-(a / 2) * (x 1 - A 1) ^ 2) * exp (-(a / 2) * (x 2 - A 2) ^ 2)) := by
      simp only [gs, ← exp_add, nsq, PiLp.sub_apply]; congr 1; /-> ⊢ -a * ((x.ofLp 0 - A.ofLp 0) ^ 2 + (x.ofLp 1 - A.ofLp 1) ^ 2 + (x.ofLp 2 - A.ofLp 2) ^ 2) = -(a / 2) * ((x.ofLp 0 - A.ofLp 0) ^ 2 + (x.ofLp 1 - A.ofLp 1) ^ 2 + (x.ofLp 2 - A.ofLp 2) ^ 2) + (-(a / 2) * (x.ofLp 0 - A.ofLp 0) ^ 2 + -(a / 2) * (x.ofLp 1 - A.ofLp 1) ^ 2 + -(a / 2) * (x.ofLp 2 - A.ofLp 2) ^ 2) -/ ring
    rw [this]; simp [oscillatorState, oscillatorMode, Fin.prod_univ_three]; /-> ⊢ √√(a / π) * rexp (-(a / 2 * (x.ofLp 0 - A.ofLp 0) ^ 2)) * (√√(a / π) * rexp (-(a / 2 * (x.ofLp 1 - A.ofLp 1) ^ 2))) * (√√(a / π) * rexp (-(a / 2 * (x.ofLp 2 - A.ofLp 2) ^ 2))) * rexp (-(a / 2 * ‖x - A‖ ^ 2)) = √√(a / π) ^ 3 * (rexp (-(a / 2 * ‖x - A‖ ^ 2)) * (rexp (-(a / 2 * (x.ofLp 0 - A.ofLp 0) ^ 2)) * rexp (-(a / 2 * (x.ofLp 1 - A.ofLp 1) ^ 2)) * rexp (-(a / 2 * (x.ofLp 2 - A.ofLp 2) ^ 2)))) -/ ring
  --> e : ∀ (x : Space), oscillatorState (fun x => a) A ![0, 0, 0] x * rexp (-(a / 2) * ‖x - A‖ ^ 2) = √√(a / π) ^ 3 * gs a A x
  simp only [sum_shellsBelow, sum_range_one, Nat.sub_zero, e, mul_assoc _ (gs a A _), integral_const_mul, mul_pow] at h
  --> h : … - 2 * a * (↑1 - ↑(![0, 0, 0] 0) - ↑(![0, 0, 0] 1) - ↑(![0, 0, 0] 2)) * ((√√(a / π) ^ 3) ^ 2 * (∫ (a_1 : Space), gs a A a_1 * u a_1) ^ 2) ≤ …
  rw [show (√(√(a / π)) ^ 3) ^ 2 = √(a / π) ^ 3 by rw [pow_right_comm, sq_sqrt (sqrt_nonneg _)]] at h
  --> h : … - … * (√(a / π) ^ 3 * …) ≤ …
  simp only [Matrix.cons_val, Nat.cast_zero, Nat.cast_one, gs] at h
  --> h : (2 * a * 1 * …) - 2 * a * (1 - 0 - 0 - 0) * (√(a / π) ^ 3 * (∫ (a_1 : Space), rexp (-a * ‖a_1 - A‖ ^ 2) * u a_1) ^ 2) ≤ …
  simp only [pot, ovl, gs, ← sq]; /-> ⊢ a * ∫ (x : Space), rexp (-a * ‖x - A‖ ^ 2) * u x ^ 2 ≤ (∫ (x : Space), rexp (-a * ‖x - A‖ ^ 2) * gradSq u x) / 2 + a * √(a / π) ^ 3 * (∫ (x : Space), rexp (-a * ‖x - A‖ ^ 2) * u x) ^ 2 -/ linarith

/-! ## Forms -/

def comb (n : ℕ) (c : ℕ → ℝ) (s : ℕ → Space → ℝ) : Space → ℝ := fun x => ∑ i ∈ range n, c i * s i x

variable {n m : ℕ} {s t : ℕ → Space → ℝ} {Q : (Space → ℝ) → (Space → ℝ) → ℝ}

theorem trial_comb (hs : ∀ i < n, Trial (s i)) (c) : Trial (comb n c s) :=
  Trial.sum _ fun i hi => (hs i (mem_range.1 hi)).const_mul _

structure Form (Q : (Space → ℝ) → (Space → ℝ) → ℝ) : Prop where
  symm : ∀ {f g}, Trial f → Trial g → Q f g = Q g f
  lin : ∀ {f g u}, Trial f → Trial g → Trial u → ∀ t : ℝ, Q u (fun x => f x + t * g x) = Q u f + t * Q u g

theorem Form.of (h : IsForm Trial Q) : Form Q :=
  ⟨h.symm _ _, fun {f g u} hf hg hu t => by
    --> ⊢ (Q u fun x => f x + t * g x) = Q u f + t * Q u g
    rw [add_comm (Q u f), ← h.linear u hu t g f hg hf]; congr 1; ext x; /-> x : Space  ⊢ f x + t * g x = (t • g + f) x -/ simp [add_comm]⟩

theorem form_kin : Form kin := .of (isL2Form_form₁ (Weight.const 0)).toIsForm
theorem form_pot {V : Space → ℝ} (h : Weight V) : Form (pot V) := .of (isForm_potential h)
theorem form_ovl : Form ovl := by convert form_pot (Weight.const 1); ext; /-> x✝¹ x✝ : Space → ℝ  ⊢ ovl x✝¹ x✝ = pot (fun x => 1) x✝¹ x✝ -/ simp [ovl, pot]
theorem form_tinv : Form tinv := by
  refine ⟨fun {f g} hf hg => ?_, fun {f g u} hf hg hu t => ?_⟩
  --> f g : Space → ℝ;  hf : Trial f;  hg : Trial g  ⊢ tinv f g = tinv g f
  · exact congrArg (· / (2 * π)) ((posKernel_coulomb (u := ![f, g]) (by simp [Fin.forall_fin_two, hf.rapid, hg.rapid])).symm 0 1)
  --> f g u : Space → ℝ;  hf : Trial f;  hg : Trial g;  hu : Trial u;  t : ℝ
  --> ⊢ (tinv u fun x => f x + t * g x) = tinv u f + t * tinv u g
  · have := repulsion_sum_sum (ρ := fun _ : Unit => u) (σ := ![f, g]) univ univ (fun _ => 1) ![1, t] (by simp [hu.rapid])
      (by simp [Fin.forall_fin_two, hf.rapid, hg.rapid])
    --> this : ∫ (x : Space) (y : Space), ((∑ i, 1 * u x) * ∑ j, ![1, t] j * ![f, g] j y) / ‖x - y‖ = ∑ i, 1 * ∑ j, ![1, t] j * ∫ (x : Space) (y : Space), u x * ![f, g] j y / ‖x - y‖
    simp at this
    --> this : ∫ (x : Space) (y : Space), u x * (f y + t * g y) / ‖x - y‖ = (∫ (x : Space) (y : Space), u x * f y / ‖x - y‖) + t * ∫ (x : Space) (y : Space), u x * g y / ‖x - y‖
    simp only [tinv, this]; /-> ⊢ ((∫ (x : Space) (y : Space), u x * f y / ‖x - y‖) + t * ∫ (x : Space) (y : Space), u x * g y / ‖x - y‖) / (2 * π) = (∫ (x : Space) (y : Space), u x * f y / ‖x - y‖) / (2 * π) + t * ((∫ (x : Space) (y : Space), u x * g y / ‖x - y‖) / (2 * π)) -/ ring

theorem Form.right (h : Form Q) (hs : ∀ i < n, Trial (s i)) (hu : Trial u) (c) :
    Q u (comb n c s) = ∑ i ∈ range n, c i * Q u (s i) := by
  induction n with
  | zero =>
    --> hs : ∀ i < 0, Trial (s i)  ⊢ Q u (comb 0 c s) = ∑ i ∈ range 0, c i * Q u (s i)
    have := h.lin hu hu hu (-1)
    --> this : (Q u fun x => u x + -1 * u x) = Q u u + -1 * Q u u
    unfold comb; /-> ⊢ (Q u fun x => ∑ i ∈ range 0, c i * s i x) = ∑ i ∈ range 0, c i * Q u (s i) -/ simpa using this
  | succ n ih =>
    --> ih : (∀ i < n, Trial (s i)) → Q u (comb n c s) = ∑ i ∈ range n, c i * Q u (s i)
    --> hs : ∀ i < n + 1, Trial (s i)  ⊢ Q u (comb (n + 1) c s) = ∑ i ∈ range (n + 1), c i * Q u (s i)
    have hs' : ∀ i < n, Trial (s i) := fun i hi => hs i (by omega)
    rw [sum_range_succ, ← ih hs', ← h.lin (trial_comb hs' c) (hs n (by omega)) hu]
    --> ⊢ Q u (comb (n + 1) c s) = Q u fun x => comb n c s x + c n * s n x
    congr 1; ext x; /-> x : Space  ⊢ comb (n + 1) c s x = comb n c s x + c n * s n x -/ simp [comb, sum_range_succ]

theorem Form.left (h : Form Q) (hs : ∀ i < n, Trial (s i)) (hu : Trial u) (c) :
    Q (comb n c s) u = ∑ i ∈ range n, c i * Q (s i) u := by
  rw [h.symm (trial_comb hs c) hu, h.right hs hu]
  --> ⊢ ∑ i ∈ range n, c i * Q u (s i) = ∑ i ∈ range n, c i * Q (s i) u
  exact sum_congr rfl fun i hi => by rw [h.symm hu (hs i (mem_range.1 hi))]

theorem Form.quad (h : Form Q) (hs : ∀ i < n, Trial (s i)) (c) :
    Q (comb n c s) (comb n c s) = quad n (fun i j => Q (s i) (s j)) c := by
  rw [h.left hs (trial_comb hs c)]
  --> ⊢ ∑ i ∈ range n, c i * Q (s i) (comb n c s) = QM.quad n (fun i j => Q (s i) (s j)) c
  refine sum_congr rfl fun i hi => ?_
  --> i : ℕ;  hi : i ∈ range n
  --> ⊢ c i * Q (s i) (comb n c s) = ∑ j ∈ range n, c i * (fun i j => Q (s i) (s j)) i j * c j
  rw [h.right hs (hs i (mem_range.1 hi)), mul_sum]
  --> ⊢ ∑ i_1 ∈ range n, c i * (c i_1 * Q (s i) (s i_1)) = ∑ j ∈ range n, c i * (fun i j => Q (s i) (s j)) i j * c j
  exact sum_congr rfl fun j _ => by ring

theorem Form.sq (h : Form Q) (hf : Trial f) (hg : Trial g) (t : ℝ) :
    Q (fun x => f x + t * g x) (fun x => f x + t * g x) = Q f f + 2 * t * Q f g + t ^ 2 * Q g g := by
  have hw := hf.add (hg.const_mul t)
  --> hw : Trial fun x => f x + t * g x
  rw [h.lin hf hg hw, h.symm hw hf, h.symm hw hg, h.lin hf hg hf, h.lin hf hg hg, h.symm hg hf]; /-> ⊢ Q f f + t * Q f g + t * (Q f g + t * Q g g) = Q f f + 2 * t * Q f g + t ^ 2 * Q g g -/ ring

theorem Form.proj (h : Form Q) (pos : ∀ f, Trial f → 0 ≤ Q f f) (hs : ∀ i < n, Trial (s i)) (hu : Trial u) :
    ∃ c, ∀ i < n, Q (s i) u = Q (s i) (comb n c s) := by
  induction n generalizing u with
  --> hs : ∀ i < 0, Trial (s i)  ⊢ ∃ c, ∀ i < 0, Q (s i) u = Q (s i) (comb 0 c s)
  | zero => simp
  | succ n ih =>
    --> ih : ∀ {u : Space → ℝ}, (∀ i < n, Trial (s i)) → Trial u → ∃ c, ∀ i < n, Q (s i) u = Q (s i) (comb n c s)
    --> hs : ∀ i < n + 1, Trial (s i)  ⊢ ∃ c, ∀ i < n + 1, Q (s i) u = Q (s i) (comb (n + 1) c s)
    have hs' : ∀ i < n, Trial (s i) := fun i hi => hs i (by omega)
    have hn := hs n (by omega)
    --> hn : Trial (s n)
    obtain ⟨c, hc⟩ := ih hs' hu
    --> c : ℕ → ℝ;  hc : ∀ i < n, Q (s i) u = Q (s i) (comb n c s)
    obtain ⟨d, hd⟩ := ih hs' hn
    --> d : ℕ → ℝ;  hd : ∀ i < n, Q (s i) (s n) = Q (s i) (comb n d s)
    have tc := trial_comb hs' c
    --> tc : Trial (comb n c s)
    have td := trial_comb hs' d
    --> td : Trial (comb n d s)
    let r := fun x => u x + -1 * comb n c s x
    let w := fun x => s n x + -1 * comb n d s x
    have tr : Trial r := hu.add (tc.const_mul _)
    have tw : Trial w := hn.add (td.const_mul _)
    have r0 (i) (hi : i < n) : Q (s i) r = 0 := by rw [h.lin hu tc (hs' i hi), hc i hi]; /-> ⊢ Q (s i) (comb n c s) + -1 * Q (s i) (comb n c s) = 0 -/ ring
    have w0 (i) (hi : i < n) : Q (s i) w = 0 := by rw [h.lin hn td (hs' i hi), hd i hi]; /-> ⊢ Q (s i) (comb n d s) + -1 * Q (s i) (comb n d s) = 0 -/ ring
    have top {v} (hv : Trial v) (h0 : ∀ i < n, Q (s i) v = 0) : Q (s n) v = Q v w := by
      rw [h.lin hn td hv, h.symm hv td, h.left hs' hv, sum_eq_zero fun i hi => by simp [h0 i (mem_range.1 hi)], h.symm hn hv]; /-> ⊢ Q v (s n) = Q v (s n) + -1 * 0 -/ ring
    let t := Q r w / Q w w
    have ht : Q r w = t * Q w w := by
      by_cases z : Q w w = 0
      --> z : Q w w = 0
      · rw [z, mul_zero]; by_contra ne
        --> ne : ¬Q r w = 0  ⊢ False
        have := pos _ (tr.add (tw.const_mul (-(Q r r + 1) / (2 * Q r w))))
        --> this : 0 ≤ Q (fun x => r x + -(Q r r + 1) / (2 * Q r w) * w x) fun x => r x + -(Q r r + 1) / (2 * Q r w) * w x
        rw [h.sq tr tw, z, mul_zero] at this
        --> this : 0 ≤ Q r r + 2 * (-(Q r r + 1) / (2 * Q r w)) * Q r w + 0
        field_simp at this; /-> this : 0 ≤ Q r r + -(Q r r + 1) + 0 -/ linarith
      --> z : ¬Q w w = 0
      · simp [t, z]
    refine ⟨fun i => if i < n then c i - t * d i else t, fun i hi => ?_⟩
    --> i : ℕ;  hi : i < n + 1
    --> ⊢ Q (s i) u = Q (s i) (comb (n + 1) (fun i => if i < n then c i - t * d i else t) s)
    have e : Q (s i) r = t * Q (s i) w := by
      rcases Nat.lt_succ_iff_lt_or_eq.1 hi with hi | rfl
      --> hi : i < n
      · simp [r0 i hi, w0 i hi]
      --> ih : ∀ {u : Space → ℝ}, (∀ i_1 < i, Trial (s i_1)) → Trial u → ∃ c, ∀ i_1 < i, Q (s i_1) u = Q (s i_1) (comb i c s)
      --> hs : ∀ i_1 < i + 1, Trial (s i_1);  hs' : ∀ i_1 < i, Trial (s i_1);  hn : Trial (s i)
      --> hc : ∀ i_1 < i, Q (s i_1) u = Q (s i_1) (comb i c s)
      --> hd : ∀ i_1 < i, Q (s i_1) (s i) = Q (s i_1) (comb i d s);  tc : Trial (comb i c s)
      --> td : Trial (comb i d s);  r0 : ∀ i_1 < i, Q (s i_1) r = 0;  w0 : ∀ i_1 < i, Q (s i_1) w = 0
      --> top : ∀ {v : Space → ℝ}, Trial v → (∀ i_1 < i, Q (s i_1) v = 0) → Q (s i) v = Q v w;  hi : i < i + 1
      · rwa [top tr r0, top tw w0]
    rw [h.lin hu tc (hs i hi), h.lin hn td (hs i hi), h.right hs' (hs i hi), h.right hs' (hs i hi)] at e
    --> e : Q (s i) u + -1 * ∑ i_1 ∈ range n, c i_1 * Q (s i) (s i_1) = t * (Q (s i) (s n) + -1 * ∑ i_1 ∈ range n, d i_1 * Q (s i) (s i_1))
    rw [h.right hs (hs i hi), sum_range_succ, if_neg (lt_irrefl _),
      sum_congr rfl fun j hj => by rw [if_pos (mem_range.1 hj), sub_mul, mul_assoc], sum_sub_distrib, ← mul_sum]
    --> ⊢ Q (s i) u = ∑ x ∈ range n, c x * Q (s i) (s x) - t * ∑ i_1 ∈ range n, d i_1 * Q (s i) (s i_1) + t * Q (s i) (s n)
    linarith

theorem kin_nonneg (f) (hf : Trial f) : 0 ≤ kin f f := by
  rw [kin_self hf]; exact div_nonneg (integral_nonneg fun x => by unfold gradSq; positivity) two_pos.le
theorem ovl_nonneg (f) (_ : Trial f) : 0 ≤ ovl f f := integral_nonneg fun _ => mul_self_nonneg _

theorem young {k V f u : ℝ} (hk : 0 < k) (h : 1 ≤ k * V) : 2 * (f * u) ≤ V * (u * u) + k * (f * f) := by
  refine le_of_mul_le_mul_left ?_ hk
  --> ⊢ k * (2 * (f * u)) ≤ k * (V * (u * u) + k * (f * f))
  nlinarith [sq_nonneg (u - k * f), mul_nonneg (sub_nonneg.2 h) (mul_self_nonneg u)]

theorem int_pot {V : Space → ℝ} (hV : Weight V) (hf : Trial f) (hg : Trial g) : Integrable fun x => V x * (f x * g x) :=
  (hV.mul_rapid (hf.rapid.mul_slow hg.slow)).integrable
theorem int_ovl (hf : Trial f) (hg : Trial g) : Integrable fun x => f x * g x := (hf.rapid.mul_slow hg.slow).integrable

theorem pot_dual {V k : Space → ℝ} (hV : Weight V) (hk : Weight k) (h : ∀ᵐ x, 0 < k x ∧ 1 ≤ k x * V x)
    (hf : Trial f) (hu : Trial u) : 2 * ovl f u ≤ pot V u u + pot k f f := by
  rw [ovl, pot, pot, ← integral_const_mul, ← integral_add (int_pot hV hu hu) (int_pot hk hf hf)]
  --> ⊢ ∫ (a : Space), 2 * (f a * u a) ≤ ∫ (a : Space), V a * (u a * u a) + k a * (f a * f a)
  exact integral_mono_ae ((int_ovl hf hu).const_mul _) ((int_pot hV hu hu).add (int_pot hk hf hf))
    (h.mono fun x hx => young hx.1 hx.2)

/-- If `2 y·b - yᵀ G y ≤ q` always, and `G ≤ 1`, then `|b|² ≤ q`. -/
theorem sq_le_of_dual {G : ℕ → ℕ → ℝ} {b : ℕ → ℝ} {q : ℝ} (h : 2 * ∑ i ∈ range n, b i * b i ≤ q + quad n G b)
    (hG : psd n fun i j => (if i = j then 1 else 0) - G i j) : ∑ i ∈ range n, b i ^ 2 ≤ q := by
  have := quad_le hG b
  --> this : quad n G b ≤ quad n (fun i j => if i = j then 1 else 0) b
  simp only [quad_diagonal, one_mul, ← sq] at this h; /-> this : quad n G b ≤ ∑ x ∈ range n, b x ^ 2;  h : 2 * ∑ x ∈ range n, b x ^ 2 ≤ q + quad n G b -/ linarith

theorem dual_bessel (hQ : Form Q) (hs : ∀ i < n, Trial (s i)) (hu : Trial u) {q : ℝ}
    (h : ∀ f, Trial f → 2 * ovl f u ≤ q + Q f f) {G : ℕ → ℕ → ℝ} (e : ∀ i < n, ∀ j < n, G i j = Q (s i) (s j))
    (hG : psd n fun i j => (if i = j then 1 else 0) - G i j) : ∑ i ∈ range n, ovl (s i) u ^ 2 ≤ q := by
  refine sq_le_of_dual ?_ hG
  --> ⊢ 2 * ∑ i ∈ range n, ovl (s i) u * ovl (s i) u ≤ q + quad n G fun i => ovl (s i) u
  rw [quad_congr e, ← hQ.quad hs, ← form_ovl.left hs hu]
  --> ⊢ 2 * ovl (comb n (fun i => ovl (s i) u) s) u ≤ q + Q (comb n (fun i => ovl (s i) u) s) (comb n (fun i => ovl (s i) u) s)
  exact h _ (trial_comb hs _)

/-- The inverse kinetic energy, less its part in the span of `t`. -/
def tres (n : ℕ) (t : ℕ → Space → ℝ) (f g : Space → ℝ) : ℝ := tinv f g - ∑ k ∈ range n, ovl (t k) f * ovl (t k) g

theorem form_tres (ht : ∀ i < n, Trial (t i)) : Form (tres n t) := by
  refine ⟨fun hf hg => by simp only [tres, form_tinv.symm hf hg, mul_comm], fun {f g u} hf hg hu c => ?_⟩
  --> f g u : Space → ℝ;  hf : Trial f;  hg : Trial g;  hu : Trial u;  c : ℝ
  --> ⊢ (tres n t u fun x => f x + c * g x) = tres n t u f + c * tres n t u g
  simp only [tres]
  --> ⊢ ((tinv u fun x => f x + c * g x) - ∑ k ∈ range n, ovl (t k) u * ovl (t k) fun x => f x + c * g x) = tinv u f - ∑ k ∈ range n, ovl (t k) u * ovl (t k) f + c * (tinv u g - ∑ k ∈ range n, ovl (t k) u * ovl (t k) g)
  rw [form_tinv.lin hf hg hu, sum_congr rfl fun k hk => by rw [form_ovl.lin hf hg (ht k (mem_range.1 hk)), mul_add, mul_left_comm],
    sum_add_distrib, ← mul_sum]; /-> ⊢ tinv u f + c * tinv u g - (∑ x ∈ range n, ovl (t x) u * ovl (t x) f + c * ∑ i ∈ range n, ovl (t i) u * ovl (t i) g) = … -/ ring

theorem tres_le (ht : ∀ i < n, Trial (t i)) (hT : psd n fun i j => (if i = j then 1 else 0) - kin (t i) (t j))
    (hu : Trial u) (h0 : ∀ i < n, kin (t i) u = 0) (f) (hf : Trial f) : 2 * ovl f u ≤ kin u u + tres n t f f := by
  have tc := trial_comb ht fun k => ovl (t k) f
  --> tc : Trial (comb n (fun k => ovl (t k) f) t)
  have h := tinv_le hf (hu.add (tc.const_mul 1))
  --> h : (2 * ovl f fun x => u x + 1 * comb n (fun k => ovl (t k) f) t x) ≤ (kin (fun x => u x + 1 * comb n (fun k => ovl (t k) f) t x) fun x => u x + 1 * comb n (fun k => ovl (t k) f) t x) + tinv f f
  have q := quad_le hT fun k => ovl (t k) f
  --> q : (quad n (fun i j => kin (t i) (t j)) fun k => ovl (t k) f) ≤ quad n (fun i j => if i = j then 1 else 0) fun k => ovl (t k) f
  rw [form_kin.sq hu tc, form_ovl.lin hu tc hf, form_kin.quad ht, form_kin.symm hu tc, form_kin.left ht hu,
    sum_eq_zero fun i hi => by simp [h0 i (mem_range.1 hi)], form_ovl.symm hf tc, form_ovl.left ht hf] at h
  --> h : 2 * (ovl f u + 1 * ∑ i ∈ range n, ovl (t i) f * ovl (t i) f) ≤ (kin u u + 2 * 1 * 0 + 1 ^ 2 * quad n (fun i j => kin (t i) (t j)) fun k => ovl (t k) f) + tinv f f
  simp only [quad_diagonal, one_mul, sq] at q
  --> q : (quad n (fun i j => kin (t i) (t j)) fun k => ovl (t k) f) ≤ ∑ x ∈ range n, ovl (t x) f * ovl (t x) f
  unfold tres; /-> ⊢ 2 * ovl f u ≤ kin u u + (tinv f f - ∑ k ∈ range n, ovl (t k) f * ovl (t k) f) -/ linarith

/-! ## The mirror -/

def mirL : Space →ₗ[ℝ] Space where
  toFun x := !₂[x 0, x 1, -x 2]
  map_add' x y := by ext i; fin_cases i <;> simp [add_comm]
  map_smul' c x := by ext i; fin_cases i <;> simp

theorem mirL_inv : Function.Involutive mirL := fun x => by ext i; /-> i : Fin 3  ⊢ (mirL (mirL x)).ofLp i = x.ofLp i -/ fin_cases i <;> simp [mirL]

def mir : Space ≃ₗᵢ[ℝ] Space := ⟨LinearEquiv.ofInvolutive mirL mirL_inv, fun x => by
  --> ⊢ ‖(LinearEquiv.ofInvolutive mirL mirL_inv) x‖ = ‖x‖
  simp [EuclideanSpace.norm_eq, Fin.sum_univ_three, mirL]⟩

theorem mir_apply (x : Space) : mir x = !₂[x 0, x 1, -x 2] := rfl
@[simp] theorem mir_mir (x : Space) : mir (mir x) = x := mirL_inv x
theorem mir_dist (x y : Space) : ‖mir x - mir y‖ = ‖x - y‖ := by rw [← map_sub, mir.norm_map]
theorem integral_mir (f : Space → ℝ) : ∫ x, f (mir x) = ∫ x, f x :=
  mir.measurePreserving.integral_comp mir.toHomeomorph.measurableEmbedding f

def fl (f : Space → ℝ) : Space → ℝ := fun x => f (mir x)
@[simp] theorem fl_fl : fl (fl f) = f := by ext; /-> x✝ : Space  ⊢ fl (fl f) x✝ = f x✝ -/ simp [fl]
theorem trial_fl (hf : Trial f) : Trial (fl f) := ⟨fun n => by
  --> ⊢ ∃ K, LipschitzWith K fun x => (1 + ‖x‖) ^ n * fl f x
  obtain ⟨K, hK⟩ := hf.weighted n
  --> K : NNReal;  hK : LipschitzWith K fun x => (1 + ‖x‖) ^ n * f x
  exact ⟨K * 1, by simpa only [Function.comp_def, mir.norm_map, fl] using hK.comp mir.lipschitz⟩⟩
theorem fl_gs : fl (gs a A) = gs a (mir A) := by ext x; /-> x : Space  ⊢ fl (gs a A) x = gs a (mir A) x -/ rw [fl, gs, ← mir_dist, mir_mir, gs]

def Even' (Q : (Space → ℝ) → (Space → ℝ) → ℝ) : Prop := ∀ f g, Q (fl f) (fl g) = Q f g

theorem even_pot {V : Space → ℝ} (h : ∀ x, V (mir x) = V x) : Even' (pot V) := fun f g => by
  --> ⊢ pot V (fl f) (fl g) = pot V f g
  rw [pot, ← integral_mir]; /-> ⊢ ∫ (x : Space), V (mir x) * (fl f (mir x) * fl g (mir x)) = pot V f g -/ simp [fl, h, pot]
theorem even_ovl : Even' ovl := fun f g => integral_mir fun x => f x * g x
theorem even_tinv : Even' tinv := fun f g => by
  --> ⊢ tinv (fl f) (fl g) = tinv f g
  rw [tinv, ← integral_mir, tinv]; congr 2; ext x; rw [← integral_mir]; /-> x : Space  ⊢ ∫ (x_1 : Space), fl f (mir x) * fl g (mir x_1) / ‖mir x - mir x_1‖ = ∫ (y : Space), f x * g y / ‖x - y‖ -/ simp [fl, mir_dist]
theorem even_kin : Even' kin := fun f g => by
  --> ⊢ kin (fl f) (fl g) = kin f g
  have e (f : Space → ℝ) (k x) : pd (unit k) (fl f) x = (if k = 2 then -1 else 1) * pd (unit k) f (mir x) := by
    have := mir.toContinuousLinearEquiv.comp_right_fderiv (f := f) (x := x)
    --> this : fderiv ℝ (f ∘ ⇑↑mir) x = fderiv ℝ f (↑mir x) ∘SL ↑↑mir
    have e : mir (unit k) = (if k = 2 then -1 else 1 : ℝ) • unit k := by
      ext i; /-> i : Fin 3  ⊢ (mir (unit k)).ofLp i = ((if k = 2 then -1 else 1) • unit k).ofLp i -/ fin_cases k <;> fin_cases i <;> simp [mir_apply, unit]
    exact (congrArg (· (unit k)) this).trans (show fderiv ℝ f (mir x) (mir (unit k)) = _ by rw [e, map_smul]; try rfl)
  rw [kin, form₁, ← integral_mir]; /-> ⊢ ∫ (x : Space), ∑ k, pd (unit k) (fl f) (mir x) * pd (unit k) (fl g) (mir x) / 2 + 0 * (fl f (mir x) * fl g (mir x)) = kin f g -/ simp [e, Fin.sum_univ_three, kin, form₁]

/-- Twice the even or odd part. -/
def par (σ : ℝ) (f : Space → ℝ) : Space → ℝ := fun x => f x + σ * fl f x
theorem trial_par (σ) (hf : Trial f) : Trial (par σ f) := hf.add ((trial_fl hf).const_mul σ)

theorem Form.par_adj (h : Form Q) (e : Even' Q) (hf : Trial f) (hg : Trial g) (σ) : Q (par σ f) g = Q f (par σ g) := by
  rw [h.symm (trial_par σ hf) hg]; unfold par
  --> ⊢ (Q g fun x => f x + σ * fl f x) = Q f fun x => g x + σ * fl g x
  rw [h.lin hf (trial_fl hf) hg, h.lin hg (trial_fl hg) hf, h.symm hg hf, ← e f (fl g), fl_fl, h.symm hg (trial_fl hf)]

theorem Form.smul (h : Form Q) (hf : Trial f) (hg : Trial g) (c : ℝ) : Q f (fun x => c * g x) = c * Q f g := by
  convert h.lin hg hg hf (c - 1) using 1
  --> ⊢ (Q f fun x => c * g x) = Q f fun x => g x + (c - 1) * g x
  · congr 1; ext; /-> x✝ : Space  ⊢ c * g x✝ = g x✝ + (c - 1) * g x✝ -/ ring
  --> ⊢ c * Q f g = Q f g + (c - 1) * Q f g
  · ring

theorem Form.par_left (h : Form Q) (e : Even' Q) (hf : Trial f) (hg : Trial g) {σ : ℝ} (p : ∀ x, σ * g (mir x) = g x) :
    Q (par σ f) g = 2 * Q f g := by
  rw [h.par_adj e hf hg, ← h.smul hf hg]; congr 1; ext x; /-> x : Space  ⊢ par σ g x = 2 * g x -/ simp [par, fl, p, two_mul]

theorem par_par {σ : ℝ} (hσ : σ * σ = 1) (x) : σ * par σ f (mir x) = par σ f x := by
  simp only [par, fl, mir_mir]; /-> ⊢ σ * (f (mir x) + σ * f x) = f x + σ * f (mir x) -/ linear_combination f x * hσ

theorem Form.par_gs (h : Form Q) (e : Even' Q) {σ b : ℝ} {B : Space} (hσ : σ * σ = 1) (ha : 0 < a) (hb : 0 < b) :
    Q (par σ (gs a A)) (par σ (gs b B)) = 2 * (Q (gs a A) (gs b B) + σ * Q (gs a A) (gs b (mir B))) := by
  rw [h.par_left e (trial_gs ha) (trial_par σ (trial_gs hb)) (par_par hσ), ← fl_gs,
    ← h.lin (trial_gs hb) (trial_fl (trial_gs hb)) (trial_gs ha)]; /-> ⊢ 2 * Q (gs a A) (par σ (gs b B)) = 2 * Q (gs a A) fun x => gs b B x + σ * fl (gs b B) x -/ rfl

theorem Form.par_split (h : Form Q) (e : Even' Q) (hf : Trial f) :
    Q (par 1 f) (par 1 f) + Q (par (-1) f) (par (-1) f) = 4 * Q f f := by
  unfold par; rw [h.sq hf (trial_fl hf), h.sq hf (trial_fl hf), e]; /-> ⊢ Q f f + 2 * 1 * Q f (fl f) + 1 ^ 2 * Q f f + (Q f f + 2 * -1 * Q f (fl f) + (-1) ^ 2 * Q f f) = 4 * Q f f -/ ring

end Ry
end
end

-- Module Pot
def Pot.Facts : Prop :=
  ((∀ «t» : ℕ, «t» < (4 : ℕ) → (((0 : ℝ) < (Numerics.«wc» «t»)) ∧ ((0 : ℝ) < (Numerics.«wb» «t»)))) ∧ (∀ «j» : ℕ, «j» < (6 : ℕ) → ((0 : ℝ) ≤ (Numerics.«sgt» «j»)))) ∧
  (∀ «c» : ℕ, «c» < (4 : ℕ) → (∀ «i» : ℕ, «i» < (8 : ℕ) → (((0 : ℝ) ≤ (Numerics.«uc» «c» «i»)) ∧ ((0 : ℝ) < (Numerics.«ub» «c» «i»))))) ∧
  (((0 : ℕ) < (Numerics.«kmesh»)) ∧ (∀ «c» : ℕ, «c» < (4 : ℕ) → (((0 : ℝ) ≤ (Numerics.«kbe» «c»)) ∧ (((0 : ℝ) < (Numerics.«kfar» «c» (Numerics.«kg» (Numerics.«kmesh»)))) ∧ (((1 : ℝ) ≤ (Numerics.«ktail» «c» (Numerics.«kg» (Numerics.«kmesh»)))) ∧ (∀ «j» : ℕ, «j» < (Numerics.«kmesh») → ((1 : ℝ) ≤ (Numerics.«kcell» «c» (Numerics.«kg» «j») (Numerics.«kg» («j» + (1 : ℕ))))))))))) ∧
  (((Numerics.«kal» (3 : ℕ)) = (0 : ℝ)) ∧ ((Numerics.«kbe» (3 : ℕ)) = (0 : ℝ))) ∧
  True
section
/-! Screening by a soft kernel, and polynomial bounds on the reciprocals. -/
set_option maxHeartbeats 300000
set_option autoImplicit false
noncomputable section
namespace Ry
open QM Numerics Real Finset

def nR (c : ℕ) : Space := !₂[nX c, nY c, 0]
def vr (c : ℕ) (r : ℝ) : ℝ := nZ c * (1 / r) + -1 * ∑ i ∈ range 8, uc c i * exp (-ub c i * r ^ 2)
def kr (c : ℕ) (r : ℝ) : ℝ := (kal c + (∑ i ∈ range (kdeg c + 1), kc c i * r ^ i) * exp (-kbe c * r ^ 2)) * r
def vtot (x : Space) : ℝ := ∑ c ∈ range 3, vr c ‖x - nR c‖

theorem mir_nR (c) : mir (nR c) = nR c := by simp [mir_apply, nR]
theorem mir_nR_dist (c x) : ‖mir x - nR c‖ = ‖x - nR c‖ := by rw [← mir_dist x, mir_nR]

theorem avg_vr (h : Pot.Facts) {c} (hc : c < 4) :
    Avg (vr c) fun t d => nZ c * m_coul t d - ∑ i ∈ range 8, uc c i * m_gauss (ub c i) t d :=
  ((avg_coul.mul (nZ c)).add ((Avg.sum fun i hi => (avg_gauss (h.2.1 c hc i hi).2.le).mul (uc c i)).mul (-1))).congr
    (fun _ => rfl) fun _ _ => by ring

theorem weight_vtot (h : Pot.Facts) : Weight vtot :=
  Weight.sum _ fun c hc => (avg_vr h (by grind)).weight' _

theorem min_pow_le (c : ℝ) {a b r : ℝ} (ha : 0 ≤ a) (h1 : a ≤ r) (h2 : r ≤ b) (i : ℕ) : min (c * a ^ i) (c * b ^ i) ≤ c * r ^ i := by
  rcases le_total 0 c with h | h
  --> h : 0 ≤ c
  · exact (min_le_left _ _).trans (by gcongr)
  --> h : c ≤ 0
  · exact (min_le_right _ _).trans (mul_le_mul_of_nonpos_left (pow_le_pow_left₀ (ha.trans h1) h2 i) h)

theorem kr_vr (h : Pot.Facts) {c} (hc : c < 4) {r : ℝ} (hr : 0 < r) : 0 < kr c r ∧ 1 ≤ kr c r * vr c r := by
  obtain ⟨-, hu, ⟨hm, hk⟩, -⟩ := h
  --> hu : ∀ c < 4, ∀ i < 8, 0 ≤ uc c i ∧ 0 < ub c i;  hm : 0 < kmesh
  --> hk : ∀ c < 4, 0 ≤ kbe c ∧ 0 < kfar c (kg kmesh) ∧ 1 ≤ ktail c (kg kmesh) ∧ ∀ j < kmesh, 1 ≤ kcell c (kg j) (kg (j + 1))
  obtain ⟨b0, far, tail, cell⟩ := hk c hc
  --> b0 : 0 ≤ kbe c;  far : 0 < kfar c (kg kmesh);  tail : 1 ≤ ktail c (kg kmesh)
  --> cell : ∀ j < kmesh, 1 ≤ kcell c (kg j) (kg (j + 1))
  have fin {A B : ℝ} (h : 1 ≤ max 0 A * (nZ c - B)) (hA : A ≤ kal c + (∑ i ∈ range (kdeg c + 1), kc c i * r ^ i) * exp (-kbe c * r ^ 2))
      (hB : r * ∑ i ∈ range 8, uc c i * exp (-ub c i * r ^ 2) ≤ B) : 0 < kr c r ∧ 1 ≤ kr c r * vr c r := by
    have pA : 0 < A := by by_contra! h'; rw [max_eq_left h'] at h; /-> h : 1 ≤ 0 * (nZ c - B);  h' : A ≤ 0  ⊢ False -/ linarith
    rw [max_eq_right pA.le] at h
    --> h : 1 ≤ A * (nZ c - B)
    have pB : 0 < nZ c - B := pos_of_mul_pos_right (by linarith) pA.le
    simp only [kr, vr]
    --> ⊢ 0 < (kal c + (∑ i ∈ range (kdeg c + 1), kc c i * r ^ i) * rexp (-kbe c * r ^ 2)) * r ∧ 1 ≤ (kal c + (∑ i ∈ range (kdeg c + 1), kc c i * r ^ i) * rexp (-kbe c * r ^ 2)) * r * (nZ c * (1 / r) + -1 * ∑ i ∈ range 8, uc c i * rexp (-ub c i * r ^ 2))
    refine ⟨mul_pos (pA.trans_le hA) hr, h.trans ((mul_le_mul hA (sub_le_sub_left hB _) pB.le (pA.le.trans hA)).trans_eq ?_)⟩
    --> ⊢ … * (nZ c - r * …) = (kal c + (∑ i ∈ range (kdeg c + 1), kc c i * r ^ i) * rexp (-kbe c * r ^ 2)) * r * (nZ c * (1 / r) + -1 * ∑ i ∈ range 8, uc c i * rexp (-ub c i * r ^ 2))
    generalize ∑ i ∈ range 8, uc c i * _ = y
    --> y : ℝ  ⊢ … * (nZ c - r * y) = … * (nZ c * (1 / r) + -1 * y)
    generalize kal c + _ = z
    --> z : ℝ  ⊢ z * (nZ c - r * y) = z * r * (nZ c * (1 / r) + -1 * y)
    field_simp; /-> ⊢ z * (nZ c - r * y) = z * (nZ c + -(r * y)) -/ ring
  have g0 (j) : 0 ≤ kg j := by unfold kg; /-> ⊢ 0 ≤ ↑j / ↑(kmesh + 1 - j) -/ positivity
  rcases le_total r (kg kmesh) with hR | hR
  --> hR : r ≤ kg kmesh
  · obtain ⟨j, hj, h1, h2⟩ := exists_mesh_cell kg hm ⟨by simpa [kg] using hr.le, hR⟩
    --> j : ℕ;  hj : j < kmesh;  h1 : kg j ≤ r;  h2 : r ≤ kg (j + 1)
    have gj := g0 j
    --> gj : 0 ≤ kg j
    refine fin (cell j hj) (add_le_add le_rfl ?_) ?_
    --> ⊢ min ((∑ i ∈ range (kdeg c + 1), min (kc c i * kg j ^ i) (kc c i * kg (j + 1) ^ i)) * rexp (-kbe c * kg (j + 1) ^ 2)) ((∑ i ∈ range (kdeg c + 1), min (kc c i * kg j ^ i) (kc c i * kg (j + 1) ^ i)) * rexp (-kbe c * kg j ^ 2)) ≤ (∑ i ∈ range (kdeg c + 1), kc c i * r ^ i) * rexp (-kbe c * r ^ 2)
    · refine le_trans ?_ (mul_le_mul_of_nonneg_right (sum_le_sum fun i _ => min_pow_le _ (g0 j) h1 h2 i) (exp_pos _).le)
      --> ⊢ … ≤ (∑ i ∈ range (kdeg c + 1), min (kc c i * kg j ^ i) (kc c i * kg (j + 1) ^ i)) * rexp (-kbe c * r ^ 2)
      simpa only [pow_one] using min_pow_le (∑ i ∈ range (kdeg c + 1), min (kc c i * kg j ^ i) (kc c i * kg (j + 1) ^ i)) (exp_pos _).le
        (show exp (-kbe c * kg (j + 1) ^ 2) ≤ exp (-kbe c * r ^ 2) by simp only [neg_mul]; /-> ⊢ rexp (-(kbe c * kg (j + 1) ^ 2)) ≤ rexp (-(kbe c * r ^ 2)) -/ gcongr)
        (show _ ≤ exp (-kbe c * kg j ^ 2) by simp only [neg_mul]; gcongr) 1
    --> ⊢ r * ∑ i ∈ range 8, uc c i * rexp (-ub c i * r ^ 2) ≤ kg (j + 1) * ∑ i ∈ range 8, uc c i * rexp (-ub c i * kg j ^ 2)
    refine mul_le_mul h2 (sum_le_sum fun i hi => ?_) (sum_nonneg fun i hi => ?_) (g0 _) <;>
      obtain ⟨u1, u2⟩ := hu c hc i (mem_range.1 hi)
    --> i : ℕ;  hi : i ∈ range 8;  u1 : 0 ≤ uc c i;  u2 : 0 < ub c i
    --> ⊢ uc c i * rexp (-ub c i * r ^ 2) ≤ uc c i * rexp (-ub c i * kg j ^ 2)
    · have := g0 j
      --> this : 0 ≤ kg j
      simp only [neg_mul]; /-> ⊢ uc c i * rexp (-(ub c i * r ^ 2)) ≤ uc c i * rexp (-(ub c i * kg j ^ 2)) -/ gcongr
    --> i : ℕ;  hi : i ∈ range 8;  u1 : 0 ≤ uc c i;  u2 : 0 < ub c i  ⊢ 0 ≤ uc c i * rexp (-ub c i * r ^ 2)
    · positivity
  --> hR : kg kmesh ≤ r
  · have pR : 0 < kg kmesh := by simpa [kg] using hm
    refine fin tail (add_le_add le_rfl ?_) ?_
    --> ⊢ (if kbe c = 0 then kfar c (kg kmesh) else 0) ≤ (∑ i ∈ range (kdeg c + 1), kc c i * r ^ i) * rexp (-kbe c * r ^ 2)
    · have p' := pos_of_mul_pos_right far (by positivity)
      --> p' : 0 < ∑ i ∈ range (kdeg c + 1), min (kc c i * 0 ^ (kdeg c - i)) (kc c i * (1 / kg kmesh) ^ (kdeg c - i))
      suffices le : kfar c (kg kmesh) ≤ ∑ i ∈ range (kdeg c + 1), kc c i * r ^ i by
        --> le : kfar c (kg kmesh) ≤ ∑ i ∈ range (kdeg c + 1), kc c i * r ^ i
        split_ifs with z
        --> z : kbe c = 0
        --> ⊢ kfar c (kg kmesh) ≤ (∑ i ∈ range (kdeg c + 1), kc c i * r ^ i) * rexp (-kbe c * r ^ 2)
        exacts [by simpa [z] using le, mul_nonneg (far.le.trans le) (exp_pos _).le]
      refine (mul_le_mul (pow_le_pow_left₀ pR.le hR _) (sum_le_sum fun i _ =>
        min_pow_le _ le_rfl (one_div_pos.2 hr).le (one_div_le_one_div_of_le pR hR) _) p'.le (by positivity)).trans_eq ?_
      --> ⊢ r ^ kdeg c * ∑ i ∈ range (kdeg c + 1), kc c i * (1 / r) ^ (kdeg c - i) = …
      rw [mul_sum]; refine sum_congr rfl fun i hi => ?_
      --> i : ℕ;  hi : i ∈ range (kdeg c + 1)
      --> ⊢ r ^ kdeg c * (kc c i * (1 / r) ^ (kdeg c - i)) = kc c i * r ^ i
      rw [← pow_sub_mul_pow r (show i ≤ kdeg c by grind), one_div_pow]; /-> ⊢ r ^ (kdeg c - i) * r ^ i * (kc c i * (1 / r ^ (kdeg c - i))) = kc c i * r ^ i -/ field_simp
    --> ⊢ r * ∑ i ∈ range 8, uc c i * rexp (-ub c i * r ^ 2) ≤ ∑ i ∈ range 8, uc c i / (ub c i * kg kmesh)
    · rw [mul_sum]; refine sum_le_sum fun i hi => ?_
      --> i : ℕ;  hi : i ∈ range 8  ⊢ r * (uc c i * rexp (-ub c i * r ^ 2)) ≤ uc c i / (ub c i * kg kmesh)
      obtain ⟨u1, u2⟩ := hu c hc i (mem_range.1 hi)
      --> u1 : 0 ≤ uc c i;  u2 : 0 < ub c i
      have : exp (-ub c i * r ^ 2) ≤ (ub c i * r ^ 2)⁻¹ := by
        rw [neg_mul, exp_neg]; /-> ⊢ (rexp (ub c i * r ^ 2))⁻¹ ≤ (ub c i * r ^ 2)⁻¹ -/ exact inv_anti₀ (by positivity) (by linarith [add_one_le_exp (ub c i * r ^ 2)])
      calc _ ≤ r * (uc c i * (ub c i * r ^ 2)⁻¹) := by gcongr
        _ = uc c i / (ub c i * r) := by field_simp
        _ ≤ _ := by gcongr

def wr (r : ℝ) : ℝ := ∑ t ∈ range 4, wc t * exp (-wb t * r ^ 2)

theorem vr_three (r) : 1 / r = wr r + vr 3 r := by
  simp [vr, wr, sum_range_succ, uc, ub, nZ]; ring

theorem nD_eq (a b) : ‖nR a - nR b‖ ^ 2 = nD a b := by rw [nsq_sub]; /-> ⊢ dist2 ((nR a).ofLp 0) ((nR a).ofLp 1) ((nR a).ofLp 2) ((nR b).ofLp 0) ((nR b).ofLp 1) ((nR b).ofLp 2) = nD a b -/ rfl

theorem enuc_eq : nuclearRepulsion nuclei = enuc := by
  have e (a b) : √(nD a b) = ‖nR b - nR a‖ := by rw [← nD_eq, sqrt_sq (norm_nonneg _), norm_sub_rev]
  rw [show nuclei = [(nZ 0, nR 0), (nZ 1, nR 1), (nZ 2, nR 2)] from rfl]
  --> ⊢ nuclearRepulsion [(nZ 0, nR 0), (nZ 1, nR 1), (nZ 2, nR 2)] = enuc
  simp [nuclearRepulsion, enuc, sum_range_succ, e]; /-> ⊢ nZ 0 * nZ 1 / ‖nR 0 - nR 1‖ + nZ 0 * nZ 2 / ‖nR 0 - nR 2‖ + nZ 1 * nZ 2 / ‖nR 1 - nR 2‖ = nZ 1 * nZ 0 / ‖nR 0 - nR 1‖ + (nZ 2 * nZ 0 / ‖nR 0 - nR 2‖ + nZ 2 * nZ 1 / ‖nR 1 - nR 2‖) -/ ring

theorem potential_ge (h : Pot.Facts) {N : ℕ} (up : ℕ) (x : Config N) :
    enuc - eself - N * wzero / 2 + ∑ i, -vtot (x i) + ∑ i, ∑ j ∈ Iio i, vr 3 ‖x i - x j‖ ≤ (molecule N up nuclei).potential x := by
  obtain ⟨⟨hw, hs⟩, -⟩ := h
  --> hw : ∀ t < 4, 0 < wc t ∧ 0 < wb t;  hs : ∀ j < 6, 0 ≤ sgt j
  let K (p q : Space × ℝ) := ∑ t ∈ range 4, wc t * m_gauss (wb t) (|p.2| + |q.2|) (‖p.1 - q.1‖ ^ 2)
  have hK : PosKernel K := by
    refine PosKernel.sum fun t ht => ?_
    --> t : ℕ;  ht : t ∈ range 4
    --> ⊢ PosKernel fun p q => wc t * m_gauss (wb t) (|p.2| + |q.2|) (‖p.1 - q.1‖ ^ 2)
    obtain ⟨h1, h2⟩ := hw t (mem_range.1 ht)
    --> h1 : 0 < wc t;  h2 : 0 < wb t
    convert (posKernel_cloud_overlap (X := Space × ℝ) (·.1) (s := fun p => 1 / (2 * wb t) + |p.2|)
      fun _ => by positivity).const_mul (show 0 ≤ wc t / √(wb t) ^ 3 by positivity) using 3 with p q
    --> p q : Space × ℝ
    --> ⊢ … = wc t / √(wb t) ^ 3 * (rexp (-‖p.1 - q.1‖ ^ 2 / (1 / (2 * wb t) + |p.2| + (1 / (2 * wb t) + |q.2|))) / √(1 / (2 * wb t) + |p.2| + (1 / (2 * wb t) + |q.2|)) ^ 3)
    have e : 1 + wb t * (|p.2| + |q.2|) = wb t * (1 / (2 * wb t) + |p.2| + (1 / (2 * wb t) + |q.2|)) := by field_simp; /-> ⊢ (1 + wb t * (|p.2| + |q.2|)) * 2 = 1 + wb t * |p.2| * 2 + (1 + wb t * |q.2| * 2) -/ ring
    rw [m_gauss, e, sqrt_mul h2.le, mul_div_mul_left _ _ h2.ne', neg_div]; /-> ⊢ wc t * (rexp (-(‖p.1 - q.1‖ ^ 2 / …)) / (√(wb t) * …) ^ 3) = wc t / √(wb t) ^ 3 * (rexp (-(‖p.1 - q.1‖ ^ 2 / (1 / (2 * wb t) + |p.2| + (1 / (2 * wb t) + |q.2|)))) / √(1 / (2 * wb t) + |p.2| + (1 / (2 * wb t) + |q.2|)) ^ 3) -/ ring
  have o := hK.onsager (fun i => (x i, 0)) (range 6) sgq fun a => (nR (a / 2), sgt a)
  --> o : ∑ i, (∑ a ∈ range 6, sgq a * K (x i, 0) (nR (a / 2), sgt a) - K (x i, 0) (x i, 0) / 2) - (∑ a ∈ range 6, ∑ b ∈ range 6, sgq a * K (nR (a / 2), sgt a) (nR (b / 2), sgt b) * sgq b) / 2 ≤ ∑ i, ∑ j < i, K (x i, 0) (x j, 0)
  have e1 : (∑ a ∈ range 6, ∑ b ∈ range 6, sgq a * K (nR (a / 2), sgt a) (nR (b / 2), sgt b) * sgq b) / 2 = eself := by
    unfold eself; congr 1
    --> ⊢ ∑ a ∈ range 6, … = ∑ a ∈ range 6, ∑ b ∈ range 6, (sgq a * ∑ t ∈ range 4, wc t * m_gauss (wb t) (sgt a + sgt b) (nD (a / 2) (b / 2))) * sgq b
    refine sum_congr rfl fun a ha => sum_congr rfl fun b hb => ?_
    --> a : ℕ;  ha : a ∈ range 6;  b : ℕ;  hb : b ∈ range 6
    --> ⊢ sgq a * K (nR (a / 2), sgt a) (nR (b / 2), sgt b) * sgq b = (sgq a * ∑ t ∈ range 4, wc t * m_gauss (wb t) (sgt a + sgt b) (nD (a / 2) (b / 2))) * sgq b
    simp only [K, nD_eq, abs_of_nonneg (hs a (mem_range.1 ha)), abs_of_nonneg (hs b (mem_range.1 hb))]
  have e2 (y z : Space) : K (y, 0) (z, 0) = wr ‖y - z‖ := by simp [K, wr, m_gauss]
  have e3 (y : Space) : ∑ a ∈ range 6, sgq a * K (y, 0) (nR (a / 2), sgt a) = (nuclei.map fun n => n.1 / ‖y - n.2‖).sum - vtot y := by
    rw [show nuclei = [(nZ 0, nR 0), (nZ 1, nR 1), (nZ 2, nR 2)] from rfl]
    --> ⊢ … = (List.map (fun n => n.1 / ‖y - n.2‖) [(nZ 0, nR 0), (nZ 1, nR 1), (nZ 2, nR 2)]).sum - vtot y
    have m (b t d) : m_gauss b t d = exp (-(b / (1 + b * t)) * d) / √(1 + b * t) ^ 3 := by rw [m_gauss]; congr 2; /-> ⊢ -(b * d / (1 + b * t)) = -(b / (1 + b * t)) * d -/ ring
    have hs' (a) (ha : a < 6) := abs_of_nonneg (hs a ha)
    --> hs' : ∀ a < 6, |sgt a| = sgt a
    simp [K, vtot, vr, sum_range_succ, uc, ub, hs', m]; ring
  simp only [e1, e2, e3, sub_self, norm_zero, show wr 0 = wzero by simp [wr, wzero], sum_sub_distrib, sum_const, card_univ,
    Fintype.card_fin, nsmul_eq_mul] at o
  --> o : ∑ x_1, (List.map (fun n => n.1 / ‖x x_1 - n.2‖) nuclei).sum - ∑ x_1, vtot (x x_1) - ↑N * (wzero / 2) - eself ≤ ∑ x_1, ∑ x_2 < x_1, wr ‖x x_1 - x x_2‖
  simp only [molecule, coulomb, enuc_eq, vr_three, sum_sub_distrib, sum_add_distrib, sum_neg_distrib]
  --> ⊢ enuc - eself - ↑N * wzero / 2 + -∑ x_1, vtot (x x_1) + ∑ i, ∑ j < i, vr 3 ‖x i - x j‖ ≤ ∑ x_1, ∑ x_2 < x_1, wr ‖x x_1 - x x_2‖ + ∑ i, ∑ j < i, vr 3 ‖x i - x j‖ - ∑ x_1, (List.map (fun n => n.1 / ‖x x_1 - n.2‖) nuclei).sum + enuc
  linarith

end Ry
end
end

-- Module Cover
def Cover.Facts : Prop :=
  (((0 : ℕ) < (Numerics.«vcells»)) ∧ (((Numerics.«vmesh» (0 : ℕ)) = (0 : ℝ)) ∧ (((Numerics.«vmesh» (Numerics.«vcells»)) = (0 : ℝ)) ∧ (∀ «c» : ℕ, «c» < (3 : ℕ) → (((0 : ℝ) < (Numerics.«veps» «c»)) ∧ ((∀ «j» : ℕ, «j» < (19 : ℕ) → ((0 : ℝ) < (Numerics.«va» «c» «j»))) ∧ (∀ «i» … (the rest restates the numerics in Lean)
section
/-! The potential lies below part of the kinetic energy plus a finite rank. -/
set_option maxHeartbeats 300000
set_option autoImplicit false
noncomputable section
namespace Ry
open QM Numerics Real Finset

def itp (j : ℕ) (t : ℝ) (f : ℕ → ℝ) : ℝ := (1 - t) * f j + t * f (j + 1)

theorem itp_mono {j t f g} (h0 : 0 ≤ t) (h1 : t ≤ 1) (a : f j ≤ g j) (b : f (j + 1) ≤ g (j + 1)) : itp j t f ≤ itp j t g :=
  add_le_add (mul_le_mul_of_nonneg_left a (by linarith)) (mul_le_mul_of_nonneg_left b h0)

theorem tang_nonneg (y z) : 0 ≤ tang y z :=
  mul_nonneg (exp_pos _).le (by linarith [min_le_right ((y + z) / 2) (min y z + 1), min_le_left y z])

/-- Interpolation at `x`, with its envelopes. -/
structure Itp (k : ℕ) (x : ℝ) (L : (ℕ → ℝ) → ℝ) : Prop where
  lin : ∃ j t, L = itp j t
  mono : ∀ f g : ℕ → ℝ, (∀ j < gm k + 1, f j ≤ g j) → L f ≤ L g
  up : ∀ a c, 0 ≤ a → |c| ≤ 30 → exp (-a * (x - c) ^ 2) ≤ L (envU k · a c)
  lo : ∀ a c, 0 ≤ a → L (envL k · a c) ≤ exp (-a * (x - c) ^ 2)
  pos : ∀ a c, 0 ≤ L (envL k · a c)

theorem exists_itp (h : Cover.Facts) {k} (hk : k < 3) (x : ℝ) (hx : k < 2 ∨ 0 ≤ x) : ∃ L, Itp k x L := by
  obtain ⟨hm, h0, h1⟩ := h.2.1.2.2 k hk
  --> hm : 0 < gm k;  h0 : gx k 0 ≤ if k < 2 then -30 else 0;  h1 : 30 ≤ gx k (gm k)
  have lpos (j a c) : 0 ≤ envL k j a c := by
    unfold envL; split_ifs; /-> h✝ : j = gm k ∨ j = 0 ∧ k < 2  ⊢ 0 ≤ 0 -/ exacts [le_rfl, le_min (tang_nonneg _ _) (tang_nonneg _ _)]
  suffices ∃ j < gm k, ∃ t, 0 ≤ t ∧ t ≤ 1 ∧ (∀ a c, 0 ≤ a → |c| ≤ 30 → exp (-a * (x - c) ^ 2) ≤ itp j t (envU k · a c)) ∧
      ∀ a c, 0 ≤ a → itp j t (envL k · a c) ≤ exp (-a * (x - c) ^ 2) by
    --> this : ∃ j < gm k, ∃ t, 0 ≤ t ∧ t ≤ 1 ∧ (∀ (a c : ℝ), 0 ≤ a → |c| ≤ 30 → rexp (-a * (x - c) ^ 2) ≤ itp j t fun x => envU k x a c) ∧ ∀ (a c : ℝ), 0 ≤ a → (itp j t fun x => envL k x a c) ≤ rexp (-a * (x - c) ^ 2)
    obtain ⟨j, hj, t, t0, t1, u, l⟩ := this
    --> j : ℕ;  hj : j < gm k;  t : ℝ;  t0 : 0 ≤ t;  t1 : t ≤ 1
    --> u : ∀ (a c : ℝ), 0 ≤ a → |c| ≤ 30 → rexp (-a * (x - c) ^ 2) ≤ itp j t fun x => envU k x a c
    --> l : ∀ (a c : ℝ), 0 ≤ a → (itp j t fun x => envL k x a c) ≤ rexp (-a * (x - c) ^ 2)
    refine ⟨_, ⟨j, t, rfl⟩, fun f g h => itp_mono t0 t1 (h _ (by omega)) (h _ (by omega)), u, l, fun a c => ?_⟩
    --> a c : ℝ  ⊢ 0 ≤ itp j t fun x => envL k x a c
    exact le_trans (by simp [itp]) (itp_mono (f := fun _ => 0) t0 t1 (lpos ..) (lpos ..))
  have node (j a c) (ha : 0 ≤ a) (h : (gx k j - c) ^ 2 ≤ (x - c) ^ 2) : exp (-a * (x - c) ^ 2) ≤ envU k j a c := by
    refine exp_le_exp.2 (le_add_of_nonneg_of_le (by positivity) (by nlinarith))
  by_cases! lo : x < gx k 0
  --> lo : x < gx k 0
  · have k2 : k < 2 := by split_ifs at h0 <;> grind
    rw [if_pos k2] at h0
    --> h0 : gx k 0 ≤ -30
    refine ⟨0, hm, 0, le_rfl, zero_le_one, fun a c ha hc => ?_, fun a c ha => ?_⟩
    --> a c : ℝ;  ha : 0 ≤ a;  hc : |c| ≤ 30  ⊢ rexp (-a * (x - c) ^ 2) ≤ itp 0 0 fun x => envU k x a c
    · rw [abs_le] at hc; /-> hc : -30 ≤ c ∧ c ≤ 30 -/ simpa [itp] using node 0 a c ha (by nlinarith)
    --> a c : ℝ;  ha : 0 ≤ a  ⊢ (itp 0 0 fun x => envL k x a c) ≤ rexp (-a * (x - c) ^ 2)
    · simp [itp, envL, k2, (exp_pos _).le]
  --> lo : gx k 0 ≤ x
  by_cases! hi : gx k (gm k) < x
  --> hi : gx k (gm k) < x
  · have e : gm k - 1 + 1 = gm k := by omega
    refine ⟨gm k - 1, by omega, 1, zero_le_one, le_rfl, fun a c ha hc => ?_, fun a c ha => ?_⟩
    --> a c : ℝ;  ha : 0 ≤ a;  hc : |c| ≤ 30
    --> ⊢ rexp (-a * (x - c) ^ 2) ≤ itp (gm k - 1) 1 fun x => envU k x a c
    · rw [abs_le] at hc; simpa [itp, e] using node (gm k) a c ha (by nlinarith)
    --> a c : ℝ;  ha : 0 ≤ a  ⊢ (itp (gm k - 1) 1 fun x => envL k x a c) ≤ rexp (-a * (x - c) ^ 2)
    · simp [itp, envL, e, (exp_pos _).le]
  --> hi : x ≤ gx k (gm k)
  obtain ⟨j, hj, hx⟩ := exists_mesh_cell (gx k) hm ⟨lo, hi⟩
  --> j : ℕ;  hj : j < gm k;  hx : x ∈ Set.Icc (gx k j) (gx k (j + 1))
  obtain ⟨s, t, s0, t0, st, e⟩ := Icc_subset_segment hx
  --> s t : ℝ;  s0 : 0 ≤ s;  t0 : 0 ≤ t;  st : s + t = 1;  e : s • gx k j + t • gx k (j + 1) = x
  obtain rfl : s = 1 - t := by linarith
  have t1 : t ≤ 1 := by linarith
  simp only [smul_eq_mul] at e
  --> e : (1 - t) * gx k j + t * gx k (j + 1) = x
  have id (a c : ℝ) : -a * (x - c) ^ 2 = a * (gx k (j + 1) - gx k j) ^ 2 * (t * (1 - t)) +
    ((1 - t) * (-a * (gx k j - c) ^ 2) + t * (-a * (gx k (j + 1) - c) ^ 2)) := by rw [← e]; /-> ⊢ -a * ((1 - t) * gx k j + t * gx k (j + 1) - c) ^ 2 = … -/ ring
  refine ⟨j, hj, t, t0, t1, fun a c ha _ => ?_, fun a c ha => ?_⟩
  --> a c : ℝ;  ha : 0 ≤ a;  x✝ : |c| ≤ 30  ⊢ rexp (-a * (x - c) ^ 2) ≤ itp j t fun x => envU k x a c
  · refine le_trans ?_ (itp_mono (f := fun i => exp (a * (gx k (j + 1) - gx k j) ^ 2 / 4 + -a * (gx k i - c) ^ 2)) t0 t1 ?_ ?_)
    --> ⊢ rexp (-a * (x - c) ^ 2) ≤ itp j t fun i => rexp (a * (gx k (j + 1) - gx k j) ^ 2 / 4 + -a * (gx k i - c) ^ 2)
    · refine le_trans (exp_le_exp.2 ?_) (convexOn_exp.2 (Set.mem_univ _) (Set.mem_univ _) s0 t0 st)
      --> ⊢ -a * (x - c) ^ 2 ≤ (1 - t) • (a * (gx k (j + 1) - gx k j) ^ 2 / 4 + -a * (gx k j - c) ^ 2) + t • (a * (gx k (j + 1) - gx k j) ^ 2 / 4 + -a * (gx k (j + 1) - c) ^ 2)
      rw [id, smul_eq_mul, smul_eq_mul]
      --> ⊢ a * (gx k (j + 1) - gx k j) ^ 2 * (t * (1 - t)) + ((1 - t) * (-a * (gx k j - c) ^ 2) + t * (-a * (gx k (j + 1) - c) ^ 2)) ≤ (1 - t) * … + t * …
      linarith [show 0 ≤ a * (gx k (j + 1) - gx k j) ^ 2 * (t - 1 / 2) ^ 2 by positivity]
    --> ⊢ rexp (a * (gx k (j + 1) - gx k j) ^ 2 / 4 + -a * (gx k j - c) ^ 2) ≤ envU k j a c
    · simp only [envU]; gcongr; /-> ⊢ (gx k (j + 1) - gx k j) ^ 2 ≤ max ((gx k (j + 1) - gx k j) ^ 2) ((gx k j - gx k (j - 1)) ^ 2) -/ exact le_max_left _ _
    --> ⊢ rexp (a * (gx k (j + 1) - gx k j) ^ 2 / 4 + -a * (gx k (j + 1) - c) ^ 2) ≤ envU k (j + 1) a c
    · simp only [envU]; gcongr; /-> ⊢ (gx k (j + 1) - gx k j) ^ 2 ≤ max ((gx k (j + 1 + 1) - gx k (j + 1)) ^ 2) ((gx k (j + 1) - gx k (j + 1 - 1)) ^ 2) -/ exact le_max_right _ _
  --> a c : ℝ;  ha : 0 ≤ a
  · let y (i) := -a * (gx k i - c) ^ 2
    let m := min ((y j + y (j + 1)) / 2) (min (y j) (y (j + 1)) + 1)
    have e2 : exp m * (y (j + 1) - m + 1) = tang (y (j + 1)) (y j) := by simp only [tang, m, add_comm (y j), min_comm (y j)]
    refine le_trans (itp_mono (g := fun i => exp m * (y i - m + 1)) t0 t1 ?_ ?_) ?_
    --> ⊢ envL k j a c ≤ rexp m * (y j - m + 1)
    · simp only [envL]; split_ifs; /-> h✝ : j = gm k ∨ j = 0 ∧ k < 2  ⊢ 0 ≤ rexp m * (y j - m + 1) -/ exacts [tang_nonneg _ _, min_le_left _ _]
    --> ⊢ envL k (j + 1) a c ≤ rexp m * (y (j + 1) - m + 1)
    · simp only [envL, e2]; /-> ⊢ (if j + 1 = gm k ∨ j + 1 = 0 ∧ k < 2 then 0 else min (tang (-a * (gx k (j + 1) - c) ^ 2) (-a * (gx k (j + 1 + 1) - c) ^ 2)) (tang (-a * (gx k (j + 1) - c) ^ 2) (-a * (gx k (j + 1 - 1) - c) ^ 2))) ≤ tang (y (j + 1)) (y j) -/ split_ifs <;> first | exact tang_nonneg _ _ | exact min_le_right _ _
    --> ⊢ (itp j t fun i => rexp m * (y i - m + 1)) ≤ rexp (-a * (x - c) ^ 2)
    · calc _ = exp m * ((1 - t) * y j + t * y (j + 1) - m + 1) := by unfold itp; /-> ⊢ (1 - t) * (fun i => rexp m * (y i - m + 1)) j + t * (fun i => rexp m * (y i - m + 1)) (j + 1) = … -/ ring
        _ ≤ exp m * exp ((1 - t) * y j + t * y (j + 1) - m) := mul_le_mul_of_nonneg_left (add_one_le_exp _) (exp_pos _).le
        _ ≤ _ := by rw [← exp_add, add_sub_cancel, id]; /-> ⊢ rexp ((1 - t) * y j + t * y (j + 1)) ≤ rexp (a * (gx k (j + 1) - gx k j) ^ 2 * (t * (1 - t)) + ((1 - t) * (-a * (gx k j - c) ^ 2) + t * (-a * (gx k (j + 1) - c) ^ 2))) -/ exact exp_le_exp.2 (le_add_of_nonneg_left (by positivity))

def pt (f : ℕ → ℝ) : Space := !₂[f 0, f 1, f 2]

theorem gs_pt (a f) (x : Space) : gs a (pt f) x = exp (-a * (x 0 - f 0) ^ 2) * exp (-a * (x 1 - f 1) ^ 2) * exp (-a * (x 2 - f 2) ^ 2) := by
  simp only [gs, nsq, mul_add, exp_add]; rfl
theorem gs_pair (a f) (x : Space) : par 1 (gs a (pt f)) x =
    exp (-a * (x 0 - f 0) ^ 2) * exp (-a * (x 1 - f 1) ^ 2) * (exp (-a * (x 2 - f 2) ^ 2) + exp (-a * (x 2 - -f 2) ^ 2)) := by
  simp only [par, fl_gs, gs, nsq, mul_add, exp_add, one_mul]; /-> ⊢ rexp (-a * (x - pt f).ofLp 0 ^ 2) * rexp (-a * (x - pt f).ofLp 1 ^ 2) * rexp (-a * (x - pt f).ofLp 2 ^ 2) + rexp (-a * (x - mir (pt f)).ofLp 0 ^ 2) * rexp (-a * (x - mir (pt f)).ofLp 1 ^ 2) * rexp (-a * (x - mir (pt f)).ofLp 2 ^ 2) = … * rexp (-a * (x.ofLp 2 - f 2) ^ 2) + rexp (-a * (x.ofLp 0 - f 0) ^ 2) * rexp (-a * (x.ofLp 1 - f 1) ^ 2) * rexp (-a * (x.ofLp 2 - -f 2) ^ 2) -/ rfl

def cvg (i : ℕ) : Space → ℝ := gs (cva i) (pt (cvx i))

theorem cover_pointwise (h : Cover.Facts) (x : Space) : ∑ i ∈ range nG, cvw i * par 1 (cvg i) x ≤ eta ∧
    vshift + ∑ i ∈ range 33, (1 + dV) * vA (i / 11) (8 + i % 11) * gs (va (i / 11) (8 + i % 11)) (nR (i / 11)) x ≤
      ∑ i ∈ range nL, lat i 4 * lat i 3 * par 1 (gs (lat i 3) (pt (lat i))) x := by
  wlog hx : 0 ≤ x 2 generalizing x
  --> this : ∀ (x : Space), 0 ≤ x.ofLp 2 → ∑ i ∈ range nG, cvw i * par 1 (cvg i) x ≤ eta ∧ vshift + ∑ i ∈ range 33, (1 + dV) * vA (i / 11) (8 + i % 11) * gs (va (i / 11) (8 + i % 11)) (nR (i / 11)) x ≤ ∑ i ∈ range nL, lat i 4 * lat i 3 * par 1 (gs (lat i 3) (pt (lat i))) x
  --> hx : ¬0 ≤ x.ofLp 2
  · have := this (mir x) (by simp [mir_apply]; /-> ⊢ x.ofLp 2 ≤ 0 -/ linarith)
    --> this : ∑ i ∈ range nG, cvw i * par 1 (cvg i) (mir x) ≤ eta ∧ vshift + ∑ i ∈ range 33, (1 + dV) * vA (i / 11) (8 + i % 11) * gs (va (i / 11) (8 + i % 11)) (nR (i / 11)) (mir x) ≤ ∑ i ∈ range nL, lat i 4 * lat i 3 * par 1 (gs (lat i 3) (pt (lat i))) (mir x)
    have e (f) : par 1 f (mir x) = par 1 f x := by simp [par, fl, add_comm]
    simpa only [e, gs, mir_nR_dist] using this
  --> hx : 0 ≤ x.ofLp 2
  obtain ⟨X, hX⟩ := exists_itp h (k := 0) (by omega) (x 0) (by simp)
  --> X : (ℕ → ℝ) → ℝ;  hX : Itp 0 (x.ofLp 0) X
  obtain ⟨Y, hY⟩ := exists_itp h (k := 1) (by omega) (x 1) (by simp)
  --> Y : (ℕ → ℝ) → ℝ;  hY : Itp 1 (x.ofLp 1) Y
  obtain ⟨Z, hZ⟩ := exists_itp h (k := 2) (by omega) (x 2) (.inr hx)
  --> Z : (ℕ → ℝ) → ℝ;  hZ : Itp 2 (x.ofLp 2) Z
  obtain ⟨⟨-, -, -, hv⟩, ⟨hd, -⟩, hg, hA, col, -, twelve, -⟩ := h
  --> hv : ∀ c < 3, 0 < veps c ∧ (∀ j < 19, 0 < va c j) ∧ ∀ i < vcells, -vconst c ≤ vP c (vmesh i) (vmesh (i + 1)) 0 + ∑ k ∈ range 3, min 0 (vP c (vmesh i) (vmesh (i + 1)) (k + 1))
  --> hd : 0 < dV;  hg : ∀ i < nG, 0 < cvcap i ∧ cvcap i ≤ cva i ∧ 0 ≤ cvw i ∧ ∀ k < 3, |cvx i k| ≤ 30
  --> hA : ∀ c < 3, ∀ j < 19, 0 ≤ vA c j;  col : ∀ x < gm 0 + 1, ∀ y < gm 1 + 1, column x y = 0
  --> twelve : nL % 12 = 0
  have lin (n c) (T : ℕ → ℕ → ℕ → ℝ) : (X fun a => Y fun b => Z fun d => c + ∑ i ∈ range n, T 0 a i * T 1 b i * T 2 d i) =
      c + ∑ i ∈ range n, X (T 0 · i) * Y (T 1 · i) * Z (T 2 · i) := by
    obtain ⟨_, _, rfl⟩ := hX.lin; obtain ⟨_, _, rfl⟩ := hY.lin; obtain ⟨_, _, rfl⟩ := hZ.lin
    --> hX : Itp 0 (x.ofLp 0) (itp w✝⁵ w✝⁴);  hY : Itp 1 (x.ofLp 1) (itp w✝³ w✝²)
    --> hZ : Itp 2 (x.ofLp 2) (itp w✝¹ w✝)
    --> ⊢ (itp w✝⁵ w✝⁴ fun a => itp w✝³ w✝² fun b => itp w✝¹ w✝ …) = c + ∑ i ∈ range n, ((itp w✝⁵ w✝⁴ fun x => T 0 x i) * itp w✝³ w✝² fun x => T 1 x i) * itp w✝¹ w✝ fun x => T 2 x i
    induction n with
    --> ⊢ (itp w✝⁵ w✝⁴ fun a => itp w✝³ w✝² fun b => itp w✝¹ w✝ fun d => c + ∑ i ∈ range 0, T 0 a i * T 1 b i * T 2 d i) = c + ∑ i ∈ range 0, …
    | zero => simp only [itp, sum_range_zero]; /-> ⊢ (1 - w✝⁴) * ((1 - w✝²) * ((1 - w✝) * (c + 0) + w✝ * (c + 0)) + w✝² * ((1 - w✝) * (c + 0) + w✝ * (c + 0))) + w✝⁴ * ((1 - w✝²) * ((1 - w✝) * (c + 0) + w✝ * (c + 0)) + w✝² * ((1 - w✝) * (c + 0) + w✝ * (c + 0))) = c + 0 -/ ring
    --> ih : (itp w✝⁵ w✝⁴ fun a => itp w✝³ w✝² fun b => itp w✝¹ w✝ fun d => c + ∑ i ∈ range n, T 0 a i * T 1 b i * T 2 d i) = c + ∑ i ∈ range n, ((itp w✝⁵ w✝⁴ fun x => T 0 x i) * itp w✝³ w✝² fun x => T 1 x i) * itp w✝¹ w✝ fun x => T 2 x i
    --> ⊢ (itp w✝⁵ w✝⁴ fun a => itp w✝³ w✝² fun b => itp w✝¹ w✝ fun d => c + ∑ i ∈ range (n + 1), T 0 a i * T 1 b i * T 2 d i) = c + ∑ i ∈ range (n + 1), …
    | succ n ih => simp only [itp, sum_range_succ] at ih ⊢; linear_combination ih
  have z2 (c : ℝ) (f g : ℕ → ℝ) : Z (fun j => c * (f j + g j)) = c * (Z f + Z g) := by
    obtain ⟨_, _, rfl⟩ := hZ.lin; unfold itp; /-> w✝¹ : ℕ;  hZ : Itp 2 (x.ofLp 2) (itp w✝¹ w✝);  lin : ∀ (n : ℕ) (c : ℝ) (T : ℕ → ℕ → ℕ → ℝ), (X fun a => Y fun b => itp w✝¹ w✝ …) = c + ∑ i ∈ range n, … * itp w✝¹ w✝ fun x => T 2 x i  ⊢ (1 - w✝) * (fun j => c * (f j + g j)) w✝¹ + w✝ * (fun j => c * (f j + g j)) (w✝¹ + 1) = c * ((1 - w✝) * f w✝¹ + w✝ * f (w✝¹ + 1) + ((1 - w✝) * g w✝¹ + w✝ * g (w✝¹ + 1))) -/ ring
  have z1 (c : ℝ) (f : ℕ → ℝ) : Z (fun j => f j * c) = c * Z f := by obtain ⟨_, _, rfl⟩ := hZ.lin; unfold itp; /-> w✝¹ : ℕ;  hZ : Itp 2 (x.ofLp 2) (itp w✝¹ w✝);  lin : ∀ (n : ℕ) (c : ℝ) (T : ℕ → ℕ → ℕ → ℝ), (X fun a => Y fun b => itp w✝¹ w✝ …) = c + ∑ i ∈ range n, … * itp w✝¹ w✝ fun x => T 2 x i;  z2 : ∀ (c : ℝ) (f g : ℕ → ℝ), (itp w✝¹ w✝ fun j => c * (f j + g j)) = c * (itp w✝¹ w✝ f + itp w✝¹ w✝ g)  ⊢ (1 - w✝) * (fun j => f j * c) w✝¹ + w✝ * (fun j => f j * c) (w✝¹ + 1) = c * ((1 - w✝) * f w✝¹ + w✝ * f (w✝¹ + 1)) -/ ring
  have grp {n} (h : n % 12 = 0) (f : ℕ → ℝ) : ∑ i ∈ range n, f i = ∑ g ∈ range (n / 12), ∑ k ∈ range 12, f (12 * g + k) := by
    rw [← sum_range_div_mod, show n / 12 * 12 = n by omega]; /-> ⊢ ∑ i ∈ range n, f i = ∑ p ∈ range n, f (12 * (p / 12) + p % 12) -/ simp only [Nat.div_add_mod]
  have pW (k j i) (hi : i < nG) : 0 ≤ tabW k j i := by have := (hg i hi).2.2.1; unfold tabW envU; /-> this : 0 ≤ cvw i  ⊢ 0 ≤ if k < 2 then rexp (cvcap i * max ((gx k (j + 1) - gx k j) ^ 2) ((gx k j - gx k (j - 1)) ^ 2) / 4 + -cvcap i * (gx k j - cvx i k) ^ 2) else cvw i * (rexp (cvcap i * max ((gx k (j + 1) - gx k j) ^ 2) ((gx k j - gx k (j - 1)) ^ 2) / 4 + -cvcap i * (gx k j - cvx i k) ^ 2) + rexp (cvcap i * max ((gx k (j + 1) - gx k j) ^ 2) ((gx k j - gx k (j - 1)) ^ 2) / 4 + -cvcap i * (gx k j - -cvx i k) ^ 2)) -/ split <;> positivity
  have pU (k j i) (hi : i < nL) : 0 ≤ tabU k j i := by
    have l (j a c) : 0 ≤ envL k j a c := by unfold envL; split_ifs; exacts [le_rfl, le_min (tang_nonneg _ _) (tang_nonneg _ _)]
    obtain ⟨c0, c1, w0, -⟩ := hg (24 + i) (by simpa [nG] using hi)
    --> c0 : 0 < cvcap (24 + i);  c1 : cvcap (24 + i) ≤ cva (24 + i);  w0 : 0 ≤ cvw (24 + i)
    unfold tabU; split
    --> h✝ : k < 2  ⊢ 0 ≤ envL k j (lat i 3) (lat i k)
    exacts [l .., mul_nonneg (mul_nonneg (by simpa [cvw] using w0) (by simpa [cva] using c0.le.trans c1)) (add_nonneg (l ..) (l ..))]
  have ck (a) (ha : a < gm 0 + 1) (b) (hb : b < gm 1 + 1) (d) (hd : d < gm 2 + 1) : ∑ i ∈ range nG, tabW 0 a i * tabW 1 b i * tabW 2 d i ≤ eta ∧
      vshift + ∑ i ∈ range 33, tabV 0 a i * tabV 1 b i * tabV 2 d i ≤ ∑ i ∈ range nL, tabU 0 a i * tabU 1 b i * tabU 2 d i := by
    obtain ⟨w, u⟩ := not_not.1 (mt (ite_eq_left_iff.1 (sum_eq_zero_iff.1 (col a ha b hb) d (mem_range.2 hd))) one_ne_zero)
    --> w : ∑ g ∈ range (nG / 12), (fun z g b_1 => if b_1 < 7e-4 then b_1 else ∑ k ∈ range 12, (fun i => tabW 0 a i * tabW 1 b i) (12 * g + k) * tabW 2 z (12 * g + k)) d g ((fun g => ∑ k ∈ range 12, (fun i => tabW 0 a i * tabW 1 b i) (12 * g + k)) g * grpW d g) ≤ eta
    have lt {n g k} (hg : g ∈ range (n / 12)) (hk : k ∈ range 12) : 12 * g + k < n := by rw [mem_range] at hg hk; /-> hg : g < n / 12;  hk : k < 12 -/ omega
    have p3 (i hi) := mul_nonneg (mul_nonneg (pU 0 a i hi) (pU 1 b i hi)) (pU 2 d i hi)
    --> p3 : ∀ i < nL, 0 ≤ tabU 0 a i * tabU 1 b i * tabU 2 d i
    constructor
    --> ⊢ ∑ i ∈ range nG, tabW 0 a i * tabW 1 b i * tabW 2 d i ≤ eta
    · rw [grp (by unfold nG; omega)]; refine le_trans (sum_le_sum fun g hg => ?_) w
      --> g : ℕ;  hg : g ∈ range (nG / 12)
      --> ⊢ ∑ k ∈ range 12, tabW 0 a (12 * g + k) * tabW 1 b (12 * g + k) * tabW 2 d (12 * g + k) ≤ (fun z g b_1 => if b_1 < 7e-4 then b_1 else ∑ k ∈ range 12, (fun i => tabW 0 a i * tabW 1 b i) (12 * g + k) * tabW 2 z (12 * g + k)) d g ((fun g => ∑ k ∈ range 12, (fun i => tabW 0 a i * tabW 1 b i) (12 * g + k)) g * grpW d g)
      dsimp only; split_ifs; swap; /-> h✝ : ¬(∑ k ∈ range 12, tabW 0 a (12 * g + k) * tabW 1 b (12 * g + k)) * grpW d g < 7e-4  ⊢ … ≤ ∑ k ∈ range 12, tabW 0 a (12 * g + k) * tabW 1 b (12 * g + k) * tabW 2 d (12 * g + k) -/ exact le_rfl
      --> h✝ : (∑ k ∈ range 12, tabW 0 a (12 * g + k) * tabW 1 b (12 * g + k)) * grpW d g < 7e-4
      --> ⊢ … ≤ (∑ k ∈ range 12, tabW 0 a (12 * g + k) * tabW 1 b (12 * g + k)) * grpW d g
      rw [sum_mul]; exact sum_le_sum fun k hk => mul_le_mul_of_nonneg_left
        (single_le_sum (f := fun k => tabW 2 d (12 * g + k)) (fun k hk => pW _ _ _ (lt hg hk)) hk) (mul_nonneg (pW _ _ _ (lt hg hk)) (pW _ _ _ (lt hg hk)))
    --> ⊢ vshift + ∑ i ∈ range 33, tabV 0 a i * tabV 1 b i * tabV 2 d i ≤ ∑ i ∈ range nL, tabU 0 a i * tabU 1 b i * tabU 2 d i
    rcases u with u | u
    --> u : (fun z => vshift + ∑ i ∈ range 33, (fun i => tabV 0 a i * tabV 1 b i) i * tabV 2 z i) d ≤ 0
    · exact u.trans (sum_nonneg fun i hi => p3 i (mem_range.1 hi))
    --> u : (fun z => vshift + ∑ i ∈ range 33, (fun i => tabV 0 a i * tabV 1 b i) i * tabV 2 z i) d ≤ ∑ g ∈ range (nL / 12), if (fun g => 500 * ∑ k ∈ range 12, (fun i => tabU 0 a i * tabU 1 b i) (12 * g + k)) g * grpU d g < (fun z => vshift + ∑ i ∈ range 33, (fun i => tabV 0 a i * tabV 1 b i) i * tabV 2 z i) d then 0 else ∑ k ∈ range 12, (fun i => tabU 0 a i * tabU 1 b i) (12 * g + k) * tabU 2 d (12 * g + k)
    rw [grp twelve]; refine u.trans (sum_le_sum fun g hg => ?_)
    --> g : ℕ;  hg : g ∈ range (nL / 12)
    --> ⊢ (if (fun g => 500 * ∑ k ∈ range 12, (fun i => tabU 0 a i * tabU 1 b i) (12 * g + k)) g * grpU d g < (fun z => vshift + ∑ i ∈ range 33, (fun i => tabV 0 a i * tabV 1 b i) i * tabV 2 z i) d then 0 else ∑ k ∈ range 12, (fun i => tabU 0 a i * tabU 1 b i) (12 * g + k) * tabU 2 d (12 * g + k)) ≤ ∑ k ∈ range 12, tabU 0 a (12 * g + k) * tabU 1 b (12 * g + k) * tabU 2 d (12 * g + k)
    dsimp only; split_ifs; /-> h✝ : (500 * ∑ k ∈ range 12, tabU 0 a (12 * g + k) * tabU 1 b (12 * g + k)) * grpU d g < vshift + ∑ i ∈ range 33, tabV 0 a i * tabV 1 b i * tabV 2 d i  ⊢ 0 ≤ ∑ k ∈ range 12, tabU 0 a (12 * g + k) * tabU 1 b (12 * g + k) * tabU 2 d (12 * g + k) -/ exacts [sum_nonneg fun k hk => p3 _ (lt hg hk), le_rfl]
  have m3 {a b c a' b' c' w : ℝ} (hw : 0 ≤ w) (p : 0 ≤ a) (q : 0 ≤ b) (r : 0 ≤ c) (ha : a ≤ a') (hb : b ≤ b') (hc : c ≤ c') :
      w * (a * b * c) ≤ w * (a' * b' * c') := by
    have := p.trans ha; have := q.trans hb; /-> this✝ : 0 ≤ a';  this : 0 ≤ b' -/ gcongr
  constructor
  --> ⊢ ∑ i ∈ range nG, cvw i * par 1 (cvg i) x ≤ eta
  · have := (lin nG 0 tabW).symm.trans_le ((hX.mono _ _ fun a ha => hY.mono _ _ fun b hb => hZ.mono _ _ fun d hd => by
      --> a : ℕ;  ha : a < gm 0 + 1;  b : ℕ;  hb : b < gm 1 + 1;  d : ℕ;  hd : d < gm 2 + 1
      --> ⊢ 0 + ∑ i ∈ range nG, tabW 0 a i * tabW 1 b i * tabW 2 d i ≤ eta + ∑ i ∈ range 0, tabW 0 a i * tabW 1 b i * tabW 2 d i
      simpa using (ck a ha b hb d hd).1).trans_eq (lin 0 eta tabW))
    --> this : (0 + ∑ i ∈ range nG, ((X fun x => tabW 0 x i) * Y fun x => tabW 1 x i) * Z fun x => tabW 2 x i) ≤ eta + ∑ i ∈ range 0, ((X fun x => tabW 0 x i) * Y fun x => tabW 1 x i) * Z fun x => tabW 2 x i
    simp only [zero_add, sum_range_zero, add_zero] at this
    --> this : (∑ i ∈ range nG, ((X fun x => tabW 0 x i) * Y fun x => tabW 1 x i) * Z fun x => tabW 2 x i) ≤ eta
    refine le_trans (sum_le_sum fun i hi => ?_) this
    --> i : ℕ;  hi : i ∈ range nG
    --> ⊢ cvw i * par 1 (cvg i) x ≤ ((X fun x => tabW 0 x i) * Y fun x => tabW 1 x i) * Z fun x => tabW 2 x i
    obtain ⟨c0, c1, w0, hc⟩ := hg i (mem_range.1 hi)
    --> c0 : 0 < cvcap i;  c1 : cvcap i ≤ cva i;  w0 : 0 ≤ cvw i;  hc : ∀ k < 3, |cvx i k| ≤ 30
    have : par 1 (cvg i) x ≤ par 1 (gs (cvcap i) (pt (cvx i))) x := by simp only [par, fl, cvg, gs, neg_mul]; /-> ⊢ rexp (-(cva i * ‖x - pt (cvx i)‖ ^ 2)) + 1 * rexp (-(cva i * ‖mir x - pt (cvx i)‖ ^ 2)) ≤ rexp (-(cvcap i * ‖x - pt (cvx i)‖ ^ 2)) + 1 * rexp (-(cvcap i * ‖mir x - pt (cvx i)‖ ^ 2)) -/ gcongr
    refine (mul_le_mul_of_nonneg_left this w0).trans ?_
    --> ⊢ cvw i * par 1 (gs (cvcap i) (pt (cvx i))) x ≤ …
    simp only [gs_pair, tabW, Nat.reduceLT, ↓reduceIte, z2, mul_left_comm _ (cvw i)]
    --> ⊢ cvw i * (rexp (-cvcap i * (x.ofLp 0 - cvx i 0) ^ 2) * rexp (-cvcap i * (x.ofLp 1 - cvx i 1) ^ 2) * (rexp (-cvcap i * (x.ofLp 2 - cvx i 2) ^ 2) + rexp (-cvcap i * (x.ofLp 2 - -cvx i 2) ^ 2))) ≤ cvw i * (((X fun x => envU 0 x (cvcap i) (cvx i 0)) * Y fun x => envU 1 x (cvcap i) (cvx i 1)) * ((Z fun j => envU 2 j (cvcap i) (cvx i 2)) + Z fun j => envU 2 j (cvcap i) (-cvx i 2)))
    exact m3 w0 (by positivity) (by positivity) (by positivity) (hX.up _ _ c0.le (hc 0 (by omega))) (hY.up _ _ c0.le (hc 1 (by omega)))
      (add_le_add (hZ.up _ _ c0.le (hc 2 (by omega))) (hZ.up _ _ c0.le (by simpa using hc 2 (by omega))))
  --> ⊢ vshift + ∑ i ∈ range 33, (1 + dV) * vA (i / 11) (8 + i % 11) * gs (va (i / 11) (8 + i % 11)) (nR (i / 11)) x ≤ ∑ i ∈ range nL, lat i 4 * lat i 3 * par 1 (gs (lat i 3) (pt (lat i))) x
  · have := (lin 33 vshift tabV).symm.trans_le ((hX.mono _ _ fun a ha => hY.mono _ _ fun b hb => hZ.mono _ _ fun d hd => by
      --> a : ℕ;  ha : a < gm 0 + 1;  b : ℕ;  hb : b < gm 1 + 1;  d : ℕ;  hd : d < gm 2 + 1
      --> ⊢ vshift + ∑ i ∈ range 33, tabV 0 a i * tabV 1 b i * tabV 2 d i ≤ 0 + ∑ i ∈ range nL, tabU 0 a i * tabU 1 b i * tabU 2 d i
      simpa using (ck a ha b hb d hd).2).trans_eq (lin nL 0 tabU))
    --> this : (vshift + ∑ i ∈ range 33, ((X fun x => tabV 0 x i) * Y fun x => tabV 1 x i) * Z fun x => tabV 2 x i) ≤ 0 + ∑ i ∈ range nL, ((X fun x => tabU 0 x i) * Y fun x => tabU 1 x i) * Z fun x => tabU 2 x i
    rw [zero_add] at this
    --> this : (vshift + ∑ i ∈ range 33, ((X fun x => tabV 0 x i) * Y fun x => tabV 1 x i) * Z fun x => tabV 2 x i) ≤ ∑ i ∈ range nL, ((X fun x => tabU 0 x i) * Y fun x => tabU 1 x i) * Z fun x => tabU 2 x i
    refine le_trans (add_le_add le_rfl (sum_le_sum fun i hi => ?_)) (this.trans (sum_le_sum fun i hi => ?_))
    --> i : ℕ;  hi : i ∈ range 33
    --> ⊢ … ≤ ((X fun x => tabV 0 x i) * Y fun x => tabV 1 x i) * Z fun x => tabV 2 x i
    · have a0 := ((hv (i / 11) (by grind)).2.1 (8 + i % 11) (by omega)).le
      --> a0 : 0 ≤ va (i / 11) (8 + i % 11)
      have hc (k) : |nC (i / 11) k| ≤ 30 := by unfold nC nX nY; /-> ⊢ |if k = 0 then if i / 11 = 0 then -0.536 else if i / 11 = 1 then -0.794 else 2.274 else if k = 1 then if i / 11 = 0 then -0.272 else if i / 11 = 1 then 1.746 else 8e-2 else 0| ≤ 30 -/ split_ifs <;> norm_num [abs_le]
      rw [show nR (i / 11) = pt (nC (i / 11)) from rfl]
      --> ⊢ (1 + dV) * vA (i / 11) (8 + i % 11) * gs (va (i / 11) (8 + i % 11)) (pt (nC (i / 11))) x ≤ …
      simp only [gs_pt, tabV, Nat.reduceLT, ↓reduceIte, z1, mul_one, mul_left_comm _ ((1 + dV) * _)]
      exact m3 (mul_nonneg (by linarith) (hA _ (by grind) _ (by omega))) (by positivity) (by positivity) (by positivity)
        (hX.up _ _ a0 (hc 0)) (hY.up _ _ a0 (hc 1)) (hZ.up _ _ a0 (hc 2))
    --> i : ℕ;  hi : i ∈ range nL
    --> ⊢ (((X fun x => tabU 0 x i) * Y fun x => tabU 1 x i) * Z fun x => tabU 2 x i) ≤ …
    · obtain ⟨c0, c1, w0, -⟩ := hg (24 + i) (by simpa [nG] using hi)
      --> c0 : 0 < cvcap (24 + i);  c1 : cvcap (24 + i) ≤ cva (24 + i);  w0 : 0 ≤ cvw (24 + i)
      have a0 : 0 ≤ lat i 3 := by simpa [cva] using c0.le.trans c1
      simp only [gs_pair, tabU, Nat.reduceLT, ↓reduceIte, z2, mul_left_comm _ (lat i 4 * _)]
      --> ⊢ lat i 4 * lat i 3 * (((X fun x => envL 0 x (lat i 3) (lat i 0)) * Y fun x => envL 1 x (lat i 3) (lat i 1)) * ((Z fun j => envL 2 j (lat i 3) (lat i 2)) + Z fun j => envL 2 j (lat i 3) (-lat i 2))) ≤ lat i 4 * lat i 3 * (rexp (-lat i 3 * (x.ofLp 0 - lat i 0) ^ 2) * rexp (-lat i 3 * (x.ofLp 1 - lat i 1) ^ 2) * (rexp (-lat i 3 * (x.ofLp 2 - lat i 2) ^ 2) + rexp (-lat i 3 * (x.ofLp 2 - -lat i 2) ^ 2)))
      exact m3 (mul_nonneg (by simpa [cvw] using w0) a0) (hX.pos _ _) (hY.pos _ _) (add_nonneg (hZ.pos _ _) (hZ.pos _ _))
        (hX.lo _ _ a0) (hY.lo _ _ a0) (add_le_add (hZ.lo _ _ a0) (hZ.lo _ _ a0))

theorem vr_le (hp : Pot.Facts) (h : Cover.Facts) {c} (hc : c < 3) {r : ℝ} (hr : 0 < r) :
    vr c r ≤ veps c * (1 / r ^ 2) + vconst c + ∑ j ∈ range 19, vA c j * exp (-va c j * r ^ 2) := by
  obtain ⟨hm, g0, gm, hv⟩ := h.1
  --> hm : 0 < vcells;  g0 : vmesh 0 = 0;  gm : vmesh vcells = 0
  --> hv : ∀ c < 3, 0 < veps c ∧ (∀ j < 19, 0 < va c j) ∧ ∀ i < vcells, -vconst c ≤ vP c (vmesh i) (vmesh (i + 1)) 0 + ∑ k ∈ range 3, min 0 (vP c (vmesh i) (vmesh (i + 1)) (k + 1))
  obtain ⟨he, ha, ck⟩ := hv c hc
  --> he : 0 < veps c;  ha : ∀ j < 19, 0 < va c j
  --> ck : ∀ i < vcells, -vconst c ≤ vP c (vmesh i) (vmesh (i + 1)) 0 + ∑ k ∈ range 3, min 0 (vP c (vmesh i) (vmesh (i + 1)) (k + 1))
  have := (((minorant_poles (veps c) (-nZ c) (.inl he)).add (.sum fun j hj => minorant_gaussian (vA c j) (ha j hj).le)).add
    (.sum fun j hj => minorant_gaussian (uc c j) (hp.2.1 c (by omega) j hj).2.le)).le (g := vmesh) ck hm g0.ge hr (g0.le.trans hr.le) (.inl gm)
  --> this : -vconst c ≤ veps c / r ^ 2 + -nZ c / r + ∑ j ∈ range 19, vA c j * rexp (-va c j * r ^ 2) + ∑ j ∈ range 8, uc c j * rexp (-ub c j * r ^ 2)
  simp only [vr, mul_one_div, neg_div] at this ⊢; /-> this : -vconst c ≤ veps c / r ^ 2 + -(nZ c / r) + … + …  ⊢ nZ c / r + -1 * ∑ i ∈ range 8, uc c i * rexp (-ub c i * r ^ 2) ≤ veps c / r ^ 2 + vconst c + … -/ linarith

theorem cva_pos (h : Cover.Facts) {i} (hi : i < nG) : 0 < cva i := (h.2.2.1 i hi).1.trans_le (h.2.2.1 i hi).2.1

theorem vtot_le (hp : Pot.Facts) (h : Cover.Facts) : ∀ᵐ x, (1 + dV) * vtot x - kap ≤
    (1 + dV) * ∑ c ∈ range 3, veps c * (1 / ‖x - nR c‖ ^ 2) + ∑ i ∈ range nG, cvw i * cva i * par 1 (cvg i) x := by
  filter_upwards [ae_all_iff.2 fun c => volume.ae_ne (nR c)] with x hx
  --> x : Space;  hx : ∀ (i : ℕ), x ≠ nR i
  have h1 := mul_le_mul_of_nonneg_left (sum_le_sum fun c hc => vr_le hp h (mem_range.1 hc) (norm_pos_iff.2 (sub_ne_zero.2 (hx c))))
    (show 0 ≤ 1 + dV by linarith [h.2.1.1])
  --> h1 : (1 + dV) * ∑ i ∈ range 3, vr i ‖x - nR i‖ ≤ (1 + dV) * ∑ i ∈ range 3, (veps i * (1 / ‖x - nR i‖ ^ 2) + vconst i + ∑ j ∈ range 19, vA i j * rexp (-va i j * ‖x - nR i‖ ^ 2))
  have h2 := (cover_pointwise h x).2
  --> h2 : vshift + ∑ i ∈ range 33, (1 + dV) * vA (i / 11) (8 + i % 11) * gs (va (i / 11) (8 + i % 11)) (nR (i / 11)) x ≤ ∑ i ∈ range nL, lat i 4 * lat i 3 * par 1 (gs (lat i 3) (pt (lat i))) x
  rw [sum_range_div_mod 3 11 fun c j => (1 + dV) * vA c (8 + j) * gs (va c (8 + j)) (nR c) x] at h2
  --> h2 : vshift + ∑ i ∈ range 3, ∑ j ∈ range 11, (1 + dV) * vA i (8 + j) * gs (va i (8 + j)) (nR i) x ≤ …
  have h3 : ∑ i ∈ range 24, cvw i * cva i * par 1 (cvg i) x = ∑ c ∈ range 3, ∑ j ∈ range 8, (1 + dV) * vA c j * gs (va c j) (nR c) x := by
    rw [← sum_range_div_mod 3 8]; refine sum_congr rfl fun i hi => ?_
    --> i : ℕ;  hi : i ∈ range (3 * 8)
    --> ⊢ cvw i * cva i * par 1 (cvg i) x = (1 + dV) * vA (i / 8) (i % 8) * gs (va (i / 8) (i % 8)) (nR (i / 8)) x
    have hi := mem_range.1 hi
    --> hi : i < 3 * 8
    have := cva_pos h (show i < nG by unfold nG; /-> ⊢ i < 24 + nL -/ omega)
    --> this : 0 < cva i
    have e : pt (cvx i) = nR (i / 8) := by simp [pt, cvx, hi, nR, nC]
    simp only [cvw, cvg, cva, if_pos hi, e, par, fl_gs, mir_nR] at this ⊢; field_simp; /-> this : 0 < va (i / 8) (i % 8)  ⊢ … * (1 + 1) = (1 + dV) * vA (i / 8) (i % 8) * 2 * gs (va (i / 8) (i % 8)) (nR (i / 8)) x -/ ring
  have h4 (i) : cvw (24 + i) * cva (24 + i) * par 1 (cvg (24 + i)) x = lat i 4 * lat i 3 * par 1 (gs (lat i 3) (pt (lat i))) x := by
    simp [cvw, cva, cvg, pt, cvx]
  rw [nG, sum_range_add, h3]
  --> ⊢ (1 + dV) * vtot x - kap ≤ … + (∑ c ∈ range 3, ∑ j ∈ range 8, (1 + dV) * vA c j * gs (va c j) (nR c) x + ∑ x_1 ∈ range nL, cvw (24 + x_1) * cva (24 + x_1) * par 1 (cvg (24 + x_1)) x)
  simp only [h4]
  --> ⊢ (1 + dV) * vtot x - kap ≤ … + (… + ∑ x_1 ∈ range nL, lat x_1 4 * lat x_1 3 * par 1 (gs (lat x_1 3) (pt (lat x_1))) x)
  simp only [sum_range_add _ 8 11, sum_add_distrib] at h1
  --> h1 : … ≤ (1 + dV) * (∑ x_1 ∈ range 3, veps x_1 * (1 / ‖x - nR x_1‖ ^ 2) + ∑ x ∈ range 3, vconst x + (∑ x_1 ∈ range 3, ∑ j ∈ range 8, vA x_1 j * rexp (-va x_1 j * ‖x - nR x_1‖ ^ 2) + ∑ x_1 ∈ range 3, ∑ x_2 ∈ range 11, vA x_1 (8 + x_2) * rexp (-va x_1 (8 + x_2) * ‖x - nR x_1‖ ^ 2)))
  simp only [mul_assoc (1 + dV), ← mul_sum, vshift, gs, vtot] at h2 ⊢
  --> h2 : (1 + dV) * ∑ c ∈ range 3, vconst c - kap + (1 + dV) * ∑ i ∈ range 3, ∑ i_1 ∈ range 11, vA i (8 + i_1) * rexp (-va i (8 + i_1) * ‖x - nR i‖ ^ 2) ≤ …
  --> ⊢ (1 + dV) * ∑ c ∈ range 3, vr c ‖x - nR c‖ - kap ≤ … + ((1 + dV) * ∑ i ∈ range 3, ∑ i_1 ∈ range 8, vA i i_1 * rexp (-va i i_1 * ‖x - nR i‖ ^ 2) + …)
  linarith

theorem coarse (hp : Pot.Facts) (h : Cover.Facts) {u : Space → ℝ} (hu : Trial u) {σ : ℝ} (hσ : σ * σ = 1) (p : ∀ x, σ * u (mir x) = u x) :
    (1 + dV) * pot vtot u u - kap * ovl u u ≤ (1 - dT - theta) * kin u u + theta * ∑ i ∈ range nG, (cvm i * ovl (par σ (cvg i)) u) ^ 2 := by
  have tg (i) (hi : i ∈ range nG) : Trial (cvg i) := trial_gs (cva_pos h (mem_range.1 hi))
  have ig {f} (hf : Trial f) : Integrable fun x => f x * gradSq u x := (hf.rapid.mul_slow (Rapid.gradSq hu).slow).integrable
  have a : (1 + dV) * pot vtot u u - kap * ovl u u ≤ (1 + dV) * ∑ c ∈ range 3, veps c * pot (fun x => 1 / ‖x - nR c‖ ^ 2) u u +
      ∑ i ∈ range nG, cvw i * cva i * pot (par 1 (cvg i)) u u := by
    have i1 := (int_pot (weight_vtot hp) hu hu).const_mul (1 + dV)
    --> i1 : Integrable (fun x => (1 + dV) * (vtot x * (u x * u x))) volume
    have i2 := (int_ovl hu hu).const_mul kap
    --> i2 : Integrable (fun x => kap * (u x * u x)) volume
    have i3 (c) (_ : c ∈ range 3) := (int_pot (weight_sq (nR c)) hu hu).const_mul (veps c)
    --> i3 : ∀ c ∈ range 3, Integrable (fun x => veps c * (1 / ‖x - nR c‖ ^ 2 * (u x * u x))) volume
    have i4 (i hi) := (int_pot (trial_par 1 (tg i hi)).weight hu hu).const_mul (cvw i * cva i)
    --> i4 : ∀ i ∈ range nG, Integrable (fun x => cvw i * cva i * (par 1 (cvg i) x * (u x * u x))) volume
    have i5 := (integrable_finsetSum _ i3).const_mul (1 + dV)
    --> i5 : Integrable (fun x => (1 + dV) * ∑ i ∈ range 3, veps i * (1 / ‖x - nR i‖ ^ 2 * (u x * u x))) volume
    simp only [pot, ovl, ← integral_const_mul]
    --> ⊢ (∫ (a : Space), (1 + dV) * (vtot a * (u a * u a))) - ∫ (a : Space), kap * (u a * u a) ≤ ((1 + dV) * ∑ c ∈ range 3, ∫ (a : Space), veps c * (1 / ‖a - nR c‖ ^ 2 * (u a * u a))) + ∑ i ∈ range nG, ∫ (a : Space), cvw i * cva i * (par 1 (cvg i) a * (u a * u a))
    rw [← integral_finsetSum _ i3, ← integral_finsetSum _ i4, ← integral_const_mul, ← integral_sub i1 i2, ← integral_add i5 (integrable_finsetSum _ i4)]
    --> ⊢ ∫ (a : Space), (1 + dV) * (vtot a * (u a * u a)) - kap * (u a * u a) ≤ ∫ (a : Space), (1 + dV) * ∑ i ∈ range 3, veps i * (1 / ‖a - nR i‖ ^ 2 * (u a * u a)) + ∑ i ∈ range nG, …
    refine integral_mono_ae (i1.sub i2) (i5.add (integrable_finsetSum _ i4)) ((vtot_le hp h).mono fun x hx => ?_)
    --> x : Space
    --> hx : (1 + dV) * vtot x - kap ≤ (1 + dV) * ∑ c ∈ range 3, veps c * (1 / ‖x - nR c‖ ^ 2) + ∑ i ∈ range nG, cvw i * cva i * par 1 (cvg i) x
    --> ⊢ (fun a => …) x ≤ (fun a => …) x
    simp only [← mul_assoc _ _ (u x * u x), ← sum_mul, ← add_mul, ← sub_mul]
    --> ⊢ ((1 + dV) * vtot x - kap) * (u x * u x) ≤ ((1 + dV) * ∑ i ∈ range 3, veps i * (1 / ‖x - nR i‖ ^ 2) + ∑ i ∈ range nG, cvw i * cva i * par 1 (cvg i) x) * (u x * u x)
    exact mul_le_mul_of_nonneg_right hx (mul_self_nonneg _)
  have b := mul_le_mul_of_nonneg_left (sum_le_sum fun c hc => mul_le_mul_of_nonneg_left (hardy_trial hu (nR c)) (h.1.2.2.2 c (mem_range.1 hc)).1.le)
    (show 0 ≤ 1 + dV by linarith [h.2.1.1])
  --> b : (1 + dV) * ∑ i ∈ range 3, veps i * pot (fun x => 1 / ‖x - nR i‖ ^ 2) u u ≤ (1 + dV) * ∑ i ∈ range 3, veps i * (8 * kin u u)
  have c : ∑ i ∈ range nG, cvw i * ∫ x, par 1 (cvg i) x * gradSq u x ≤ eta * ∫ x, gradSq u x := by
    have i4 (i hi) := (ig (trial_par 1 (tg i hi))).const_mul (cvw i)
    --> i4 : ∀ i ∈ range nG, Integrable (fun x => cvw i * (par 1 (cvg i) x * gradSq u x)) volume
    simp only [← integral_const_mul]
    --> ⊢ ∑ x ∈ range nG, ∫ (a : Space), cvw x * (par 1 (cvg x) a * gradSq u a) ≤ ∫ (a : Space), eta * gradSq u a
    rw [← integral_finsetSum _ i4]
    --> ⊢ ∫ (a : Space), ∑ i ∈ range nG, cvw i * (par 1 (cvg i) a * gradSq u a) ≤ ∫ (a : Space), eta * gradSq u a
    refine integral_mono (integrable_finsetSum _ i4) ((Rapid.gradSq hu).integrable.const_mul _) fun x => ?_
    --> x : Space  ⊢ ∑ i ∈ range nG, cvw i * (par 1 (cvg i) x * gradSq u x) ≤ eta * gradSq u x
    simp only [← mul_assoc, ← sum_mul]
    --> ⊢ (∑ i ∈ range nG, cvw i * par 1 (cvg i) x) * gradSq u x ≤ eta * gradSq u x
    exact mul_le_mul_of_nonneg_right (cover_pointwise h x).1 (by unfold gradSq; /-> ⊢ 0 ≤ ∑ k, pd (unit k) u x ^ 2 -/ positivity)
  have th := h.2.2.2.2.2.1
  --> th : 0 < theta
  have d (i) (hi : i ∈ range nG) : cvw i * cva i * pot (par 1 (cvg i)) u u ≤
      (cvw i * ∫ x, par 1 (cvg i) x * gradSq u x) / 2 + theta * (cvm i * ovl (par σ (cvg i)) u) ^ 2 := by
    have a0 := cva_pos h (mem_range.1 hi)
    --> a0 : 0 < cva i
    have w0 := (h.2.2.1 i (mem_range.1 hi)).2.2.1
    --> w0 : 0 ≤ cvw i
    have t1 := tg i hi
    --> t1 : Trial (cvg i)
    have t2 := trial_fl t1
    --> t2 : Trial (fl (cvg i))
    have q := mul_le_mul_of_nonneg_left (add_le_add (poincare hu a0 (pt (cvx i))) (poincare hu a0 (mir (pt (cvx i))))) w0
    --> q : cvw i * (cva i * pot (gs (cva i) (pt (cvx i))) u u + cva i * pot (gs (cva i) (mir (pt (cvx i)))) u u) ≤ cvw i * ((∫ (x : Space), gs (cva i) (pt (cvx i)) x * gradSq u x) / 2 + cva i * √(cva i / π) ^ 3 * ovl (gs (cva i) (pt (cvx i))) u ^ 2 + ((∫ (x : Space), gs (cva i) (mir (pt (cvx i))) x * gradSq u x) / 2 + cva i * √(cva i / π) ^ 3 * ovl (gs (cva i) (mir (pt (cvx i)))) u ^ 2))
    rw [← fl_gs, ← cvg] at q
    --> q : cvw i * (cva i * pot (cvg i) u u + cva i * pot (fl (cvg i)) u u) ≤ cvw i * ((∫ (x : Space), cvg i x * gradSq u x) / 2 + cva i * √(cva i / π) ^ 3 * ovl (cvg i) u ^ 2 + ((∫ (x : Space), fl (cvg i) x * gradSq u x) / 2 + cva i * √(cva i / π) ^ 3 * ovl (fl (cvg i)) u ^ 2))
    have e : ovl (fl (cvg i)) u ^ 2 = ovl (cvg i) u ^ 2 := by
      have : ovl (fl (cvg i)) u = σ * ovl (cvg i) u := by
        rw [← even_ovl (cvg i), ← form_ovl.smul t2 (trial_fl hu)]; /-> ⊢ ovl (fl (cvg i)) u = ovl (fl (cvg i)) fun x => σ * fl u x -/ simp only [fl, p]
      rw [this, mul_pow, sq σ, hσ, one_mul]
    rw [form_ovl.par_left even_ovl t1 hu p, mul_pow, cvm, sq_sqrt (by positivity)]
    --> ⊢ … ≤ … + theta * (cvw i * (cva i * √(cva i / π) ^ 3) / (2 * theta) * (2 * ovl (cvg i) u) ^ 2)
    rw [e] at q
    --> q : … ≤ cvw i * (… + (… + cva i * √(cva i / π) ^ 3 * ovl (cvg i) u ^ 2))
    simp only [pot, par, one_mul, add_mul] at q ⊢
    --> q : cvw i * ((cva i * ∫ (x : Space), cvg i x * (u x * u x)) + cva i * ∫ (x : Space), fl (cvg i) x * (u x * u x)) ≤ …
    --> ⊢ cvw i * cva i * ∫ (x : Space), cvg i x * (u x * u x) + fl (cvg i) x * (u x * u x) ≤ (cvw i * ∫ (x : Space), cvg i x * gradSq u x + fl (cvg i) x * gradSq u x) / 2 + …
    rw [integral_add (int_pot t1.weight hu hu) (int_pot t2.weight hu hu), integral_add (ig t1) (ig t2)]
    --> ⊢ cvw i * cva i * ((∫ (a : Space), cvg i a * (u a * u a)) + ∫ (a : Space), fl (cvg i) a * (u a * u a)) ≤ cvw i * ((∫ (a : Space), cvg i a * gradSq u a) + ∫ (a : Space), fl (cvg i) a * gradSq u a) / 2 + …
    refine le_of_eq_of_le (by ring) (q.trans_eq ?_)
    --> ⊢ cvw i * ((∫ (x : Space), cvg i x * gradSq u x) / 2 + cva i * √(cva i / π) ^ 3 * ovl (cvg i) u ^ 2 + ((∫ (x : Space), fl (cvg i) x * gradSq u x) / 2 + cva i * √(cva i / π) ^ 3 * ovl (cvg i) u ^ 2)) = …
    field_simp; /-> ⊢ cvw i * (… + 2 * cva i * √(cva i / π) ^ 3 * ovl (cvg i) u ^ 2 + (… + 2 * cva i * √(cva i / π) ^ 3 * ovl (cvg i) u ^ 2)) = cvw i * (((∫ (x : Space), cvg i x * gradSq u x) + ∫ (x : Space), fl (cvg i) x * gradSq u x) + 2 ^ 2 * cva i * √(cva i / π) ^ 3 * ovl (cvg i) u ^ 2) -/ ring
  have d := sum_le_sum d
  --> d : ∑ i ∈ range nG, … ≤ ∑ i ∈ range nG, (… + …)
  rw [sum_add_distrib, ← sum_div, ← mul_sum] at d
  --> d : … ≤ (∑ i ∈ range nG, cvw i * …) / 2 + theta * ∑ i ∈ range nG, (cvm i * ovl (par σ (cvg i)) u) ^ 2
  rw [← sum_mul] at b
  --> b : … ≤ (1 + dV) * ((∑ i ∈ range 3, veps i) * (8 * kin u u))
  rw [show 1 - dT - theta = eta + 8 * (1 + dV) * ∑ c ∈ range 3, veps c by unfold theta; /-> ⊢ 1 - dT - (1 - dT - eta - 8 * (1 + dV) * ∑ c ∈ range 3, veps c) = eta + 8 * (1 + dV) * ∑ c ∈ range 3, veps c -/ ring]
  --> ⊢ … ≤ (eta + 8 * (1 + dV) * ∑ c ∈ range 3, veps c) * kin u u + …
  rw [kin_self hu] at b ⊢
  --> b : … ≤ (1 + dV) * ((∑ i ∈ range 3, veps i) * (8 * ((∫ (x : Space), gradSq u x) / 2)))
  --> ⊢ … ≤ … * ((∫ (x : Space), gradSq u x) / 2) + …
  linarith

end Ry
end
end

-- Module One
def One.Facts : Prop :=
  (∀ «i» : ℕ, «i» < (Numerics.«gdn») → (((0 : ℝ) < (Numerics.«gd» «i» (3 : ℕ))) ∧ (((Numerics.«gd» (Numerics.«gmi» «i») (0 : ℕ)) = (Numerics.«gd» «i» (0 : ℕ))) ∧ (((Numerics.«gd» (Numerics.«gmi» «i») (1 : ℕ)) = (Numerics.«gd» «i» (1 : ℕ))) ∧ (((Numerics.«gd» (Numerics.«gmi» «i») (2 : ℕ)) = (-(Numerics.«gd» «i» (2 : ℕ)))) ∧ ((Numerics.«gd» (Numerics.«gmi» «i») (3 : ℕ)) = (Numerics.«gd» «i» (3 : ℕ)))))))) ∧
  ((0 : ℝ) < (Numerics.«kap»)) ∧
  True
section
/-! A lower bound of finite rank on the screened one-electron Hamiltonian. -/
set_option maxHeartbeats 400000
set_option autoImplicit false
noncomputable section
namespace Ry
open QM Numerics Real Finset

abbrev Mat := ℕ → ℕ → ℝ
def lowT (A : Mat) (i j : ℕ) : ℝ := if j ≤ i then A i j else 0
def sy (A : Mat) (i j : ℕ) : ℝ := A (max i j) (min i j)
def tm (X A : Mat) (i j : ℕ) : ℝ := ∑ k ∈ range (i + 1), X i k * A j k
def symT (X A : Mat) : Mat := sy (lowT fun i j => tm X (lowT (tm X A)) j i)
def gram (n : ℕ) (B : Mat) : Mat := sy (lowT fun i j => ∑ k ∈ range n, B i k * B j k)
def idm (i j : ℕ) : ℝ := if i = j then 1 else 0

theorem sy_comm (A i j) : sy A i j = sy A j i := by simp [sy, max_comm, min_comm]

theorem sy_low {n} {A B : Mat} (s : ∀ i < n, ∀ j < n, B i j = B j i) (h : ∀ i < n, ∀ j ≤ i, A i j = B i j) :
    ∀ i < n, ∀ j < n, sy (lowT A) i j = B i j := fun i hi j hj => by
  --> ⊢ sy (lowT A) i j = B i j
  rcases le_total j i with l | l
  --> l : j ≤ i
  · simp [sy, lowT, l, h i hi j l]
  --> l : i ≤ j
  · simp [sy, lowT, l, h j hj i l, s i hi j hj]

theorem gram_eq (n B i j) : gram n B i j = ∑ k ∈ range n, B i k * B j k :=
  sy_low (n := i + j + 1) (fun _ _ _ _ => by simp only [mul_comm]) (fun _ _ _ _ => rfl) i (by omega) j (by omega)

theorem quad_gram (n m B x) : quad n (gram m B) x = ∑ k ∈ range m, (∑ i ∈ range n, x i * B i k) ^ 2 := by
  rw [funext₂ (gram_eq m B), quad_sum]; refine sum_congr rfl fun k _ => ?_
  --> k : ℕ;  x✝ : k ∈ range m  ⊢ quad n (fun a b => B a k * B b k) x = (∑ i ∈ range n, x i * B i k) ^ 2
  rw [sq, sum_mul_sum]; /-> ⊢ quad n (fun a b => B a k * B b k) x = ∑ i ∈ range n, ∑ j ∈ range n, x i * B i k * (x j * B j k) -/ exact sum_congr rfl fun _ _ => sum_congr rfl fun _ _ => by ring

theorem quad_vec {n A} {x y : ℕ → ℝ} (h : ∀ i < n, x i = y i) : quad n A x = quad n A y := …  -- left out, as it's much like another proof

def cj (n : ℕ) (A X : Mat) (i j : ℕ) : ℝ := ∑ a ∈ range n, X i a * ∑ b ∈ range n, A a b * X j b

theorem cj_comm {n} {A : Mat} (h : ∀ a b, A a b = A b a) (X i j) : cj n A X i j = cj n A X j i := by
  simp only [cj, mul_sum]; rw [sum_comm]; /-> ⊢ ∑ y ∈ range n, ∑ x ∈ range n, X i x * (A x y * X j y) = ∑ x ∈ range n, ∑ i_1 ∈ range n, X j x * (A x i_1 * X i i_1) -/ exact sum_congr rfl fun a _ => sum_congr rfl fun b _ => by rw [h a b]; /-> a : ℕ;  x✝¹ : a ∈ range n;  b : ℕ;  x✝ : b ∈ range n  ⊢ X i b * (A b a * X j a) = X j a * (A b a * X i b) -/ ring

theorem quad_cj (n m A) (X : Mat) (x : ℕ → ℝ) : quad n A (fun a => ∑ i ∈ range m, x i * X i a) = quad m (cj n A X) x := by
  rw [quad_conj]; /-> ⊢ ∑ a ∈ range m, ∑ b ∈ range m, (x a * ∑ i ∈ range n, ∑ j ∈ range n, X a i * A i j * X b j) * x b = quad m (cj n A X) x -/ simp only [quad, cj, mul_sum, mul_assoc]

theorem sum_two (n : ℕ) (x : Mat) (M : ℕ → ℕ → Mat) :
    ∑ i ∈ range (2 * n), ∑ j ∈ range (2 * n), x (i / n) (i % n) * M (i / n) (j / n) (i % n) (j % n) * x (j / n) (j % n) =
    ∑ i ∈ range n, ∑ j ∈ range n, (x 0 i * M 0 0 i j * x 0 j + x 0 i * M 0 1 i j * x 1 j + x 1 i * M 1 0 i j * x 0 j + x 1 i * M 1 1 i j * x 1 j) := by
  rw [sum_range_div_mod 2 n fun a i => ∑ j ∈ range (2 * n), x a i * M a (j / n) i (j % n) * x (j / n) (j % n)]
  --> ⊢ ∑ i ∈ range 2, ∑ j ∈ range n, ∑ j_1 ∈ range (2 * n), x i j * M i (j_1 / n) j (j_1 % n) * x (j_1 / n) (j_1 % n) = …
  simp only [fun a i => sum_range_div_mod 2 n fun b j => x a i * M a b i j * x b j, sum_range_succ, sum_range_zero, zero_add, sum_add_distrib]; ring

def rows (X : Mat) (s : ℕ → Space → ℝ) (i : ℕ) : Space → ℝ := comb (i + 1) (X i) s

variable {n : ℕ} {s : ℕ → Space → ℝ} {Q : (Space → ℝ) → (Space → ℝ) → ℝ}

theorem trial_rows (hs : ∀ i < n, Trial (s i)) (X) : ∀ i < n, Trial (rows X s i) :=
  fun _ hi => trial_comb (fun k hk => hs k (by omega)) _

theorem Form.tm (h : Form Q) (hs : ∀ i < n, Trial (s i)) {u} (hu : Trial u) (X : Mat) {A : Mat} {i j} (hi : i < n)
    (e : ∀ k ≤ i, A j k = Q u (s k)) : tm X A i j = Q (rows X s i) u := by
  rw [h.symm (trial_rows hs X i hi) hu, rows, h.right (fun k hk => hs k (by omega)) hu]
  --> ⊢ Ry.tm X A i j = ∑ i_1 ∈ range (i + 1), X i i_1 * Q u (s i_1)
  exact sum_congr rfl fun k hk => by rw [e k (by grind)]

theorem Form.sy (h : Form Q) (hs : ∀ i < n, Trial (s i)) {A : Mat} (e : ∀ i < n, ∀ j ≤ i, A i j = Q (s j) (s i)) :
    ∀ i < n, ∀ j < n, sy (lowT A) i j = Q (s i) (s j) :=
  sy_low (fun i hi j hj => h.symm (hs i hi) (hs j hj)) fun i hi j hj => (e i hi j hj).trans (h.symm (hs j (by omega)) (hs i hi))

theorem Form.symT (h : Form Q) (hs : ∀ i < n, Trial (s i)) (X : Mat) {A : Mat} (e : ∀ i < n, ∀ j < n, A i j = Q (s i) (s j)) :
    ∀ i < n, ∀ j < n, symT X A i j = Q (rows X s i) (rows X s j) :=
  h.sy (trial_rows hs X) fun i hi j hj => h.tm hs (trial_rows hs X i hi) X (by omega) fun k hk =>
    (if_pos (by omega)).trans (h.tm hs (hs k (by omega)) X hi fun l hl => e k (by omega) l (by omega))

def QQ (m : ℕ) : (Space → ℝ) → (Space → ℝ) → ℝ :=
  if m < 3 then pot fun x => kr m ‖x - nR m‖ else if m = 3 then ovl else if m = 4 then kin else if m = 5 then tinv else pot vtot

theorem Avg.damp {k F} (h : Avg k F) {b : ℝ} (hb : 0 ≤ b) :
    Avg (fun r => k r * exp (-b * r ^ 2)) fun t d => m_gauss b t d * F (t / (1 + b * t)) (d / (1 + b * t) ^ 2) := by
  refine ⟨h.weight.mul_slow (Tempered.gaussian (A := fun x : Space => x) (by fun_prop) hb).slow, fun t ht P => ?_⟩
  --> t : ℝ;  ht : t > 0;  P : Space
  --> ⊢ ∫ (x : Space), k ‖x‖ * rexp (-b * ‖x‖ ^ 2) * cl t P x = m_gauss b t (‖P‖ ^ 2) * F (t / (1 + b * t)) (‖P‖ ^ 2 / (1 + b * t) ^ 2)
  have e : ‖P‖ ^ 2 / (1 + b * t) ^ 2 = ‖(1 + b * t)⁻¹ • P‖ ^ 2 := by rw [norm_smul, mul_pow, norm_eq_abs, sq_abs, inv_pow]; /-> ⊢ ‖P‖ ^ 2 / (1 + b * t) ^ 2 = ((1 + b * t) ^ 2)⁻¹ * ‖P‖ ^ 2 -/ ring
  rw [e, ← h.eq _ (by positivity), ← integral_const_mul]
  --> ⊢ … = ∫ (a : Space), m_gauss b t (‖P‖ ^ 2) * (k ‖a‖ * cl (t / (1 + b * t)) ((1 + b * t)⁻¹ • P) a)
  congr 1; ext x
  --> x : Space  ⊢ … = m_gauss b t (‖P‖ ^ 2) * (k ‖x‖ * cl (t / (1 + b * t)) ((1 + b * t)⁻¹ • P) x)
  have : exp (-b * ‖x‖ ^ 2) * gs (1 / t) P x = exp (-(b * ‖P‖ ^ 2 / (1 + b * t))) * gs (1 / (t / (1 + b * t))) ((1 + b * t)⁻¹ • P) x := by
    simp only [gs, ← exp_add, nsq, PiLp.sub_apply, PiLp.smul_apply, smul_eq_mul]; congr 1; field_simp; /-> ⊢ (-(b * (x.ofLp 0 ^ 2 + x.ofLp 1 ^ 2 + x.ofLp 2 ^ 2) * t) + -((x.ofLp 0 - P.ofLp 0) ^ 2 + (x.ofLp 1 - P.ofLp 1) ^ 2 + (x.ofLp 2 - P.ofLp 2) ^ 2)) * (1 + b * t) = -(b * t * (P.ofLp 0 ^ 2 + P.ofLp 1 ^ 2 + P.ofLp 2 ^ 2)) + -((x.ofLp 0 * (1 + b * t) - P.ofLp 0) ^ 2 + (x.ofLp 1 * (1 + b * t) - P.ofLp 1) ^ 2 + (x.ofLp 2 * (1 + b * t) - P.ofLp 2) ^ 2) -/ ring
  rw [cl, mul_assoc, mul_left_comm (exp _), this, m_gauss, cl, ← mul_div_assoc π, sqrt_div (by positivity), div_pow]
  --> ⊢ k ‖x‖ * ((√(π * t) ^ 3)⁻¹ * (rexp (-(b * ‖P‖ ^ 2 / (1 + b * t))) * gs (1 / (t / (1 + b * t))) ((1 + b * t)⁻¹ • P) x)) = rexp (-(b * ‖P‖ ^ 2 / (1 + b * t))) / √(1 + b * t) ^ 3 * (k ‖x‖ * ((√(π * t) ^ 3 / √(1 + b * t) ^ 3)⁻¹ * gs (1 / (t / (1 + b * t))) ((1 + b * t)⁻¹ • P) x))
  have : 0 < √(1 + b * t) := by positivity
  generalize √(1 + b * t) = q at *; generalize gs _ _ x = y; generalize exp _ = z
  --> q : ℝ;  this : 0 < q;  y z : ℝ
  --> ⊢ k ‖x‖ * ((√(π * t) ^ 3)⁻¹ * (z * y)) = z / q ^ 3 * (k ‖x‖ * ((√(π * t) ^ 3 / q ^ 3)⁻¹ * y))
  field_simp

theorem avg_kr (h : Pot.Facts) {c} (hc : c < 3) : Avg (kr c) (radR c) :=
  (((show Avg (fun r => r) (fun t d => m_one t d (m_coul t d)) from ⟨by fun_prop, fun _ ht P => (low_moments ht P).1⟩).mul (kal c)).add
    ((avg_poly8 (kc c)).damp (h.2.2.1.2 c (by omega)).1)).congr (fun r => by simp only [kr, kdeg, if_pos hc, sum_range_succ, sum_range_zero]; ring) fun _ _ => rfl

theorem even_vtot : Even' (pot vtot) := even_pot fun x => by simp only [vtot, mir_nR_dist]

theorem form_QQ (h : Pot.Facts) (m) : Form (QQ m) ∧ Even' (QQ m) := by
  unfold QQ; split_ifs with c
  --> c : m < 3  ⊢ Form (pot fun x => kr m ‖x - nR m‖) ∧ Even' (pot fun x => kr m ‖x - nR m‖)
  exacts [⟨form_pot ((avg_kr h c).weight' _), even_pot fun x => by rw [mir_nR_dist]⟩, ⟨form_ovl, even_ovl⟩, ⟨form_kin, even_kin⟩,
    ⟨form_tinv, even_tinv⟩, ⟨form_pot (weight_vtot h), even_vtot⟩]

theorem pot_vtot (h : Pot.Facts) {f g} (hf : Trial f) (hg : Trial g) : pot vtot f g = ∑ c ∈ range 3, pot (fun x => vr c ‖x - nR c‖) f g := by
  simp only [pot, vtot, sum_mul]
  --> ⊢ ∫ (x : Space), ∑ i ∈ range 3, vr i ‖x - nR i‖ * (f x * g x) = ∑ c ∈ range 3, ∫ (x : Space), vr c ‖x - nR c‖ * (f x * g x)
  exact integral_finsetSum _ fun c hc => int_pot ((avg_vr h (by grind)).weight' _) hf hg

theorem elem_eq (h : Pot.Facts) (m) {a b : ℝ} (ha : 0 < a) (hb : 0 < b) (A B : Space) :
    elem m a (A 0) (A 1) (A 2) b (B 0) (B 1) (B 2) = QQ m (gs a A) (gs b B) := by
  have e (c) : dist2 (g_mid a (A 0) b (B 0)) (g_mid a (A 1) b (B 1)) (g_mid a (A 2) b (B 2)) (nX c) (nY c) 0 = ‖mid a A b B - nR c‖ ^ 2 := by
    rw [nsq_sub]; /-> ⊢ … = dist2 ((mid a A b B).ofLp 0) ((mid a A b B).ofLp 1) ((mid a A b B).ofLp 2) ((nR c).ofLp 0) ((nR c).ofLp 1) ((nR c).ofLp 2) -/ rfl
  simp only [elem, e, ← nsq_sub, QQ]; split_ifs with c
  --> c : m < 3
  --> ⊢ g_ovl a b (‖A - B‖ ^ 2) * radR m (1 / (a + b)) (‖mid a A b B - nR m‖ ^ 2) = pot (fun x => kr m ‖x - nR m‖) (gs a A) (gs b B)
  exacts [((avg_kr h c).one ha hb).symm, (gs_ovl ha hb).symm, (gs_kin ha hb).symm, (gs_inv ha hb).symm, by
    --> c : ¬m < 3;  h✝² : ¬m = 3;  h✝¹ : ¬m = 4;  h✝ : ¬m = 5
    --> ⊢ g_ovl a b (‖A - B‖ ^ 2) * ∑ x ∈ range 3, radV x (1 / (a + b)) (‖mid a A b B - nR x‖ ^ 2) = pot vtot (gs a A) (gs b B)
    rw [pot_vtot h (trial_gs ha) (trial_gs hb), mul_sum]
    --> ⊢ ∑ i ∈ range 3, g_ovl a b (‖A - B‖ ^ 2) * radV i (1 / (a + b)) (‖mid a A b B - nR i‖ ^ 2) = ∑ c ∈ range 3, pot (fun x => vr c ‖x - nR c‖) (gs a A) (gs b B)
    exact sum_congr rfl fun c hc => ((avg_vr h (by grind)).one ha hb).symm]

def pel (m : ℕ) (σ a : ℝ) (A : ℕ → ℝ) (b : ℝ) (B : ℕ → ℝ) : ℝ := pelem m σ a (A 0) (A 1) (A 2) b (B 0) (B 1) (B 2)

theorem pel_eq (h : Pot.Facts) (m) {σ a b : ℝ} (hσ : σ * σ = 1) (ha : 0 < a) (hb : 0 < b) (A B) :
    pel m σ a A b B = QQ m (par σ (gs a (pt A))) (par σ (gs b (pt B))) := by
  rw [(form_QQ h m).1.par_gs (form_QQ h m).2 hσ ha hb, ← elem_eq h m ha hb, ← elem_eq h m ha hb]; /-> ⊢ pel m σ a A b B = 2 * (elem m a ((pt A).ofLp 0) ((pt A).ofLp 1) ((pt A).ofLp 2) b ((pt B).ofLp 0) ((pt B).ofLp 1) ((pt B).ofLp 2) + σ * elem m a ((pt A).ofLp 0) ((pt A).ofLp 1) ((pt A).ofLp 2) b ((mir (pt B)).ofLp 0) ((mir (pt B)).ofLp 1) ((mir (pt B)).ofLp 2)) -/ rfl

def ovk (f g : Space → ℝ) : ℝ := ovl f g + kap * tinv f g
def kres (n : ℕ) (t : ℕ → Space → ℝ) (f g : Space → ℝ) : ℝ := tinv f g - ∑ k ∈ range n, ovk (t k) f * ovk (t k) g

theorem Form.add {R} (h : Form Q) (g : Form R) (c : ℝ) : Form fun u v => Q u v + c * R u v :=
  ⟨fun a b => by rw [h.symm a b, g.symm a b], fun a b c t => by rw [h.lin a b c, g.lin a b c]; /-> ⊢ Q u✝ f✝ + t * Q u✝ g✝ + c✝ * (R u✝ f✝ + t * R u✝ g✝) = Q u✝ f✝ + c✝ * R u✝ f✝ + t * (Q u✝ g✝ + c✝ * R u✝ g✝) -/ ring⟩
theorem form_ovk : Form ovk := form_ovl.add form_tinv kap

theorem form_kres (ht : ∀ i < n, Trial (s i)) : Form (kres n s) := by
  refine ⟨fun hf hg => by simp only [kres, form_tinv.symm hf hg, mul_comm], fun {f g u} hf hg hu c => ?_⟩
  --> f g u : Space → ℝ;  hf : Trial f;  hg : Trial g;  hu : Trial u;  c : ℝ
  --> ⊢ (kres n s u fun x => f x + c * g x) = kres n s u f + c * kres n s u g
  simp only [kres]
  --> ⊢ ((tinv u fun x => f x + c * g x) - ∑ k ∈ range n, ovk (s k) u * ovk (s k) fun x => f x + c * g x) = tinv u f - ∑ k ∈ range n, ovk (s k) u * ovk (s k) f + c * (tinv u g - ∑ k ∈ range n, ovk (s k) u * ovk (s k) g)
  rw [form_tinv.lin hf hg hu, sum_congr rfl fun k hk => by rw [form_ovk.lin hf hg (ht k (mem_range.1 hk)), mul_add, mul_left_comm],
    sum_add_distrib, ← mul_sum]; /-> ⊢ tinv u f + c * tinv u g - (∑ x ∈ range n, ovk (s x) u * ovk (s x) f + c * ∑ i ∈ range n, ovk (s i) u * ovk (s i) g) = … -/ ring

theorem kres_le {u} (ht : ∀ i < n, Trial (s i))
    (hT : psd n fun i j => (if i = j then 1 else 0) - (kin (s i) (s j) + 2 * kap * ovl (s i) (s j) + kap * kap * tinv (s i) (s j)))
    (hu : Trial u) (h0 : ∀ i < n, kin (s i) u + kap * ovl (s i) u = 0) (f) (hf : Trial f) : 2 * ovl f u ≤ kin u u + kres n s f f := by
  have tc := trial_comb ht fun k => ovk (s k) f
  --> tc : Trial (comb n (fun k => ovk (s k) f) s)
  have tf := hf.add (tc.const_mul (-kap))
  --> tf : Trial fun x => f x + -kap * comb n (fun k => ovk (s k) f) s x
  have h := tinv_le tf (hu.add (tc.const_mul 1))
  --> h : (2 * ovl (fun x => f x + -kap * comb n (fun k => ovk (s k) f) s x) fun x => u x + 1 * comb n (fun k => ovk (s k) f) s x) ≤ (kin (fun x => u x + 1 * comb n (fun k => ovk (s k) f) s x) fun x => u x + 1 * comb n (fun k => ovk (s k) f) s x) + tinv (fun x => f x + -kap * comb n (fun k => ovk (s k) f) s x) fun x => f x + -kap * comb n (fun k => ovk (s k) f) s x
  have q := quad_le hT fun k => ovk (s k) f
  --> q : (quad n (fun i j => kin (s i) (s j) + 2 * kap * ovl (s i) (s j) + kap * kap * tinv (s i) (s j)) fun k => ovk (s k) f) ≤ quad n (fun i j => if i = j then 1 else 0) fun k => ovk (s k) f
  have z := ((form_kin.add form_ovl kap).left ht hu fun k => ovk (s k) f).trans (sum_eq_zero fun i hi => by simp [h0 i (mem_range.1 hi)])
  --> z : kin (comb n (fun k => ovk (s k) f) s) u + kap * ovl (comb n (fun k => ovk (s k) f) s) u = 0
  have e := form_ovk.left ht hf fun k => ovk (s k) f
  --> e : ovk (comb n (fun k => ovk (s k) f) s) f = ∑ i ∈ range n, ovk (s i) f * ovk (s i) f
  rw [ovk] at e
  --> e : ovl (comb n (fun k => ovk (s k) f) s) f + kap * tinv (comb n (fun k => ovk (s k) f) s) f = …
  simp only [quad_diagonal, one_mul, sq, quad_add, quad_mul, ← form_kin.quad ht, ← form_ovl.quad ht, ← form_tinv.quad ht] at q
  --> q : kin (comb n (fun k => ovk (s k) f) s) (comb n (fun k => ovk (s k) f) s) + 2 * kap * ovl (comb n (fun k => ovk (s k) f) s) (comb n (fun k => ovk (s k) f) s) + kap * kap * tinv (comb n (fun k => ovk (s k) f) s) (comb n (fun k => ovk (s k) f) s) ≤ ∑ x ∈ range n, ovk (s x) f * ovk (s x) f
  rw [form_kin.sq hu tc, form_ovl.lin hu tc tf, form_ovl.symm tf hu, form_ovl.symm tf tc, form_ovl.lin hf tc hu, form_ovl.lin hf tc tc,
    form_tinv.sq hf tc, form_kin.symm hu tc, form_ovl.symm hu tc, form_ovl.symm hu hf, form_tinv.symm hf tc] at h
  unfold kres; /-> ⊢ 2 * ovl f u ≤ kin u u + (tinv f f - ∑ k ∈ range n, ovk (s k) f * ovk (s k) f) -/ linarith

def prim (a : ℕ) : Space → ℝ := gs (gd a 3) (pt (gd a))

structure OneData where
  (n f : ℕ)
  σ : ℝ
  ix : ℕ → ℕ
  (X Wa Wb Wc U Y : Mat)

namespace OneData
variable (d : OneData)
def A (m : ℕ) : Mat := sy (lowT fun i j => pel m d.σ (gd (d.ix i) 3) (gd (d.ix i)) (gd (d.ix j) 3) (gd (d.ix j)))
def SX : Mat := tm d.X (d.A 3)
def S : Mat := sy (lowT fun i j => tm d.X d.SX j i)
def L (W : Mat) : Mat := gram d.n fun i k => tm W d.SX k i
def Gr (i j : ℕ) : ℝ := symT d.X (d.A 5) i j - gram d.n (fun a b => d.S a b + kap * symT d.X (d.A 5) a b) i j
def E : Mat := gram d.n fun i k => tm d.U d.S k i
def Og (c a : ℕ) : ℝ := cvm c * (pel 3 d.σ (cva c) (cvx c) (gd (d.ix a) 3) (gd (d.ix a)) + kap * pel 5 d.σ (cva c) (cvx c) (gd (d.ix a) 3) (gd (d.ix a)))
def Gg : Mat := sy (lowT fun i j => cvm i * cvm j * pel 5 d.σ (cva i) (cvx i) (cva j) (cvx j))
def YY : Mat := sy (lowT fun i j => ∑ a ∈ range d.f, d.SX i a * ∑ b ∈ range d.f, sy d.Y a b * d.SX j b)
def M (a b i j : ℕ) : ℝ :=
  (if a + b = 0 then symT d.X (d.A 4) i j - (1 + 1 / dV) * symT d.X (d.A 6) i j + kap * d.S i j else 0) +
  (if a + b = 2 then dT * d.E i j else 0) +
  (-dV) ^ (a + b) / dV * (d.L d.Wa i j + d.L d.Wb i j + d.L d.Wc i j) - d.YY i j
def OK : Prop := (d.f ≤ d.n ∧ (∀ i < d.n, d.ix i < gdn) ∧ ∀ i < d.n, 0 < d.X i i) ∧
  (psd d.n fun i j => idm i j - (symT d.X (d.A 4) i j + 2 * kap * d.S i j + kap * kap * symT d.X (d.A 5) i j)) ∧ (psd d.n fun i j => idm i j - symT d.Wa (d.A 0) i j) ∧
  (psd d.n fun i j => idm i j - symT d.Wb (d.A 1) i j) ∧ (psd d.n fun i j => idm i j - symT d.Wc (d.A 2) i j) ∧
  (psd d.n fun i j => idm i j - symT d.U d.Gr i j) ∧
  (psd nG fun i j => idm i j - (d.Gg i j - gram d.n (fun c k => tm d.X d.Og k c) i j)) ∧
  (psd (2 * d.n) fun i j => d.M (i / d.n) (j / d.n) (i % d.n) (j % d.n)) ∧ True

theorem bound (hp : Pot.Facts) (hc : Cover.Facts) (hg : One.Facts) (h : d.OK) (hσ : d.σ * d.σ = 1) {u} (hu : Trial u)
    (pu : ∀ x, d.σ * u (mir x) = u x) :
    quad d.f (sy d.Y) (fun a => ovl (par d.σ (prim (d.ix a))) u) ≤ kin u u - pot vtot u u + kap * ovl u u := by
  obtain ⟨⟨hf, hix, hX⟩, cT, cA, cB, cC, cU, cG, cM, -⟩ := h
  --> hf : d.f ≤ d.n;  hix : ∀ i < d.n, d.ix i < gdn;  hX : ∀ i < d.n, 0 < d.X i i
  --> cT : psd d.n fun i j => idm i j - (symT d.X (d.A 4) i j + 2 * kap * d.S i j + kap * kap * symT d.X (d.A 5) i j)
  --> cA : psd d.n fun i j => idm i j - symT d.Wa (d.A 0) i j
  --> cB : psd d.n fun i j => idm i j - symT d.Wb (d.A 1) i j
  --> cC : psd d.n fun i j => idm i j - symT d.Wc (d.A 2) i j
  --> cU : psd d.n fun i j => idm i j - symT d.U d.Gr i j
  --> cG : psd nG fun i j => idm i j - (d.Gg i j - gram d.n (fun c k => tm d.X d.Og k c) i j)
  --> cM : psd (2 * d.n) fun i j => d.M (i / d.n) (j / d.n) (i % d.n) (j % d.n)
  have pa (i hi) := (hg.1 _ (hix i hi)).1
  --> pa : ∀ i < d.n, 0 < gd (d.ix i) 3
  set s := fun a => par d.σ (prim (d.ix a)) with es
  have hs : ∀ i < d.n, Trial (s i) := fun i hi => trial_par _ (trial_gs (pa i hi))
  have hA (m) : ∀ i < d.n, ∀ j < d.n, d.A m i j = QQ m (s i) (s j) :=
    sy_low (fun i hi j hj => (form_QQ hp m).1.symm (hs i hi) (hs j hj)) fun i hi j hj => pel_eq hp m hσ (pa i hi) (pa j (by omega)) _ _
  have ht := trial_rows hs d.X
  --> ht : ∀ i < d.n, Trial (rows d.X s i)
  have fV := form_pot (weight_vtot hp)
  --> fV : Form (pot vtot)
  have eT := form_kin.symT hs d.X (hA 4)
  --> eT : ∀ i < d.n, ∀ j < d.n, symT d.X (d.A 4) i j = kin (rows d.X s i) (rows d.X s j)
  have eV := fV.symT hs d.X (hA 6)
  --> eV : ∀ i < d.n, ∀ j < d.n, symT d.X (d.A 6) i j = pot vtot (rows d.X s i) (rows d.X s j)
  have eG := form_tinv.symT hs d.X (hA 5)
  --> eG : ∀ i < d.n, ∀ j < d.n, symT d.X (d.A 5) i j = tinv (rows d.X s i) (rows d.X s j)
  set t := rows d.X s with et
  have eSX (i) (hi : i < d.n) (a) (ha : a < d.n) : d.SX i a = ovl (t i) (s a) :=
    form_ovl.tm hs (hs a ha) d.X hi fun k hk => hA 3 a ha k (by omega)
  have eB (W i) (hi : i < d.n) (k) (hk : k < d.n) : tm W d.SX k i = ovl (rows W s k) (t i) :=
    form_ovl.tm hs (ht i hi) W hk fun a ha => eSX i hi a (by omega)
  have eS : ∀ i < d.n, ∀ j < d.n, d.S i j = ovl (t i) (t j) := form_ovl.sy ht fun i hi j hj => eB _ i hi j (by omega)
  obtain ⟨ξ, hξ⟩ := (form_kin.add form_ovl kap).proj (fun f hf => add_nonneg (kin_nonneg f hf) (mul_nonneg hg.2.1.le (ovl_nonneg f hf))) ht hu
  --> ξ : ℕ → ℝ
  --> hξ : ∀ i < d.n, kin (t i) u + kap * ovl (t i) u = kin (t i) (comb d.n ξ t) + kap * ovl (t i) (comb d.n ξ t)
  have tφ := trial_comb ht ξ
  --> tφ : Trial (comb d.n ξ t)
  set φ := comb d.n ξ t with eφ
  obtain ⟨r, er⟩ : ∃ r, r = fun x => u x + -1 * φ x := ⟨_, rfl⟩
  have tr : Trial r := er ▸ hu.add (tφ.const_mul _)
  have r0 (i) (hi : i < d.n) : kin (t i) r + kap * ovl (t i) r = 0 := by
    rw [er, form_kin.lin hu tφ (ht i hi), form_ovl.lin hu tφ (ht i hi)]; /-> ⊢ kin (t i) u + -1 * kin (t i) φ + kap * (ovl (t i) u + -1 * ovl (t i) φ) = 0 -/ linarith [hξ i hi]
  have pr (x) : d.σ * r (mir x) = r x := by
    simp only [er, eφ, et, rows, comb, es, mul_add, mul_sum, mul_left_comm d.σ, pu, par_par hσ]
  obtain ⟨η, hη⟩ := form_ovl.proj ovl_nonneg ht tr
  --> η : ℕ → ℝ;  hη : ∀ i < d.n, ovl (t i) r = ovl (t i) (comb d.n η t)
  have tη := trial_comb ht η
  --> tη : Trial (comb d.n η t)
  have eu : u = fun x => φ x + 1 * r x := by simp [er]
  have sη (a) (ha : a < d.n) : ovl (s a) r = ovl (s a) (comb d.n η t) := by
    induction a using Nat.strong_induction_on with | _ a ih =>
    --> ih : ∀ m < a, m < d.n → ovl (s m) r = ovl (s m) (comb d.n η t)
    have := hη a ha
    --> this : ovl (t a) r = ovl (t a) (comb d.n η t)
    have hs' : ∀ k < a + 1, Trial (s k) := fun k hk => hs k (by omega)
    rw [show t a = comb (a + 1) (d.X a) s from rfl, form_ovl.left hs' tr, form_ovl.left hs' tη, sum_range_succ, sum_range_succ,
      sum_congr rfl fun k hk => by rw [ih k (mem_range.1 hk) (by grind)]] at this
    --> this : ∑ k ∈ range a, d.X a k * ovl (s k) (comb d.n η t) + d.X a a * ovl (s a) r = ∑ x ∈ range a, d.X a x * ovl (s x) (comb d.n η t) + d.X a a * ovl (s a) (comb d.n η t)
    exact mul_left_cancel₀ (hX a ha).ne' (add_left_cancel this)
  have mix (c : ℝ) (a) (ha : a < d.n) : ovl (s a) (fun x => φ x + c * r x) = ∑ i ∈ range d.n, (ξ i + c * η i) * d.SX i a := by
    rw [form_ovl.lin tφ tr (hs a ha), sη a ha, form_ovl.right ht (hs a ha), form_ovl.right ht (hs a ha), mul_sum, ← sum_add_distrib]
    --> ⊢ ∑ x ∈ range d.n, (ξ x * ovl (s a) (t x) + c * (η x * ovl (s a) (t x))) = …
    exact sum_congr rfl fun i hi => by rw [eSX i (mem_range.1 hi) a ha, form_ovl.symm (hs a ha) (ht i (mem_range.1 hi))]; /-> i : ℕ;  hi : i ∈ range d.n  ⊢ ξ i * ovl (t i) (s a) + c * (η i * ovl (t i) (s a)) = (ξ i + c * η i) * ovl (t i) (s a) -/ ring
  have tw : Trial fun x => φ x + -dV * r x := tφ.add (tr.const_mul _)
  have low (c W) (h3 : c < 3) (ck : psd d.n fun i j => idm i j - symT W (d.A c) i j) :
      quad d.n (d.L W) (fun i => ξ i + -dV * η i) ≤ pot (fun x => vr c ‖x - nR c‖) (fun x => φ x + -dV * r x) fun x => φ x + -dV * r x := by
    refine le_of_eq_of_le ?_ (dual_bessel (form_QQ hp c).1 (trial_rows hs W) tw (fun f hf => ?_) ((form_QQ hp c).1.symT hs W (hA c)) ck)
    --> ⊢ (quad d.n (d.L W) fun i => ξ i + -dV * η i) = ∑ i ∈ range d.n, (ovl (rows W s i) fun x => φ x + -dV * r x) ^ 2
    · rw [L, quad_gram]; refine sum_congr rfl fun k hk => ?_
      --> k : ℕ;  hk : k ∈ range d.n
      --> ⊢ (∑ i ∈ range d.n, (ξ i + -dV * η i) * tm W d.SX k i) ^ 2 = (ovl (rows W s k) fun x => φ x + -dV * r x) ^ 2
      have hk := mem_range.1 hk
      --> hk : k < d.n
      rw [rows, form_ovl.left (fun a ha => hs a (by omega)) tw, sum_congr rfl (g := fun a => ∑ i ∈ range d.n, (ξ i + -dV * η i) * (W k a * d.SX i a))
        (f := fun a => W k a * ovl _ _) fun a ha => by rw [mix _ a (by grind), mul_sum]; simp only [mul_left_comm (W k a)], sum_comm]
      --> ⊢ … = (∑ y ∈ range d.n, ∑ x ∈ range (k + 1), (ξ y + -dV * η y) * (W k x * d.SX y x)) ^ 2
      simp only [tm, mul_sum]
    --> f : Space → ℝ;  hf : Trial f
    --> ⊢ (2 * ovl f fun x => φ x + -dV * r x) ≤ (pot (fun x => vr c ‖x - nR c‖) (fun x => φ x + -dV * r x) fun x => φ x + -dV * r x) + QQ c f f
    · rw [QQ, if_pos h3]
      --> ⊢ … ≤ … + pot (fun x => kr c ‖x - nR c‖) f f
      exact pot_dual ((avg_vr hp (by omega)).weight' _) ((avg_kr hp h3).weight' _)
        ((volume.ae_ne (nR c)).mono fun x hx => kr_vr hp (by omega) (norm_pos_iff.2 (sub_ne_zero.2 hx))) hf tw
  have lV := add_le_add (add_le_add (low 0 _ (by omega) cA) (low 1 _ (by omega) cB)) (low 2 _ (by omega) cC)
  --> lV : (((quad d.n (d.L d.Wa) fun i => ξ i + -dV * η i) + quad d.n (d.L d.Wb) fun i => ξ i + -dV * η i) + quad d.n (d.L d.Wc) fun i => ξ i + -dV * η i) ≤ ((pot (fun x => vr 0 ‖x - nR 0‖) (fun x => φ x + -dV * r x) fun x => φ x + -dV * r x) + pot (fun x => vr 1 ‖x - nR 1‖) (fun x => φ x + -dV * r x) fun x => φ x + -dV * r x) + pot (fun x => vr 2 ‖x - nR 2‖) (fun x => φ x + -dV * r x) fun x => φ x + -dV * r x
  have sV := pot_vtot hp tw tw
  --> sV : (pot vtot (fun x => φ x + -dV * r x) fun x => φ x + -dV * r x) = ∑ c ∈ range 3, pot (fun x => vr c ‖x - nR c‖) (fun x => φ x + -dV * r x) fun x => φ x + -dV * r x
  simp only [sum_range_succ, sum_range_zero, zero_add] at sV
  --> sV : … = ((pot (fun x => vr 0 ‖x - nR 0‖) (fun x => φ x + -dV * r x) fun x => φ x + -dV * r x) + pot (fun x => vr 1 ‖x - nR 1‖) (fun x => φ x + -dV * r x) fun x => φ x + -dV * r x) + pot (fun x => vr 2 ‖x - nR 2‖) (fun x => φ x + -dV * r x) fun x => φ x + -dV * r x
  rw [← sV, fV.sq tφ tr] at lV
  --> lV : … ≤ pot vtot φ φ + 2 * -dV * pot vtot φ r + (-dV) ^ 2 * pot vtot r r
  have lE : quad d.n d.E η ≤ kin r r := by
    refine le_of_eq_of_le ?_ (dual_bessel (form_kres ht) (trial_rows ht d.U) tr (kres_le ht (psd_congr cT fun i hi j hj => by rw [eT i hi j hj, eS i hi j hj, eG i hi j hj]; rfl) tr r0)
      ((form_kres ht).symT ht d.U fun i hi j hj => ?_) cU)
    --> ⊢ quad d.n d.E η = ∑ i ∈ range d.n, ovl (rows d.U t i) r ^ 2
    · rw [E, quad_gram]; refine sum_congr rfl fun k hk => ?_
      --> k : ℕ;  hk : k ∈ range d.n  ⊢ (∑ i ∈ range d.n, η i * tm d.U d.S k i) ^ 2 = ovl (rows d.U t k) r ^ 2
      have hk := mem_range.1 hk
      --> hk : k < d.n
      rw [rows, form_ovl.left (fun a ha => ht a (by omega)) tr]
      --> ⊢ (∑ i ∈ range d.n, η i * tm d.U d.S k i) ^ 2 = (∑ i ∈ range (k + 1), d.U k i * ovl (t i) r) ^ 2
      simp only [tm, mul_sum]; rw [sum_comm]; congr 1
      --> ⊢ ∑ y ∈ range (k + 1), ∑ x ∈ range d.n, η x * (d.U k y * d.S x y) = ∑ i ∈ range (k + 1), d.U k i * ovl (t i) r
      refine sum_congr rfl fun a ha => ?_
      --> a : ℕ;  ha : a ∈ range (k + 1)  ⊢ ∑ x ∈ range d.n, η x * (d.U k a * d.S x a) = d.U k a * ovl (t a) r
      have ha : a < d.n := by grind
      rw [hη a ha, form_ovl.symm (ht a ha) tη, form_ovl.left ht (ht a ha), mul_sum]
      --> ⊢ ∑ x ∈ range d.n, η x * (d.U k a * d.S x a) = ∑ i ∈ range d.n, d.U k a * (η i * ovl (t i) (t a))
      exact sum_congr rfl fun i hi => by rw [eS i (mem_range.1 hi) a ha]; /-> i : ℕ;  hi : i ∈ range d.n  ⊢ η i * (d.U k a * ovl (t i) (t a)) = d.U k a * (η i * ovl (t i) (t a)) -/ ring
    --> i : ℕ;  hi : i < d.n;  j : ℕ;  hj : j < d.n  ⊢ d.Gr i j = kres d.n t (t i) (t j)
    · rw [Gr, eG i hi j hj, gram_eq, kres]; congr 1
      --> ⊢ ∑ k ∈ range d.n, (d.S i k + kap * symT d.X (d.A 5) i k) * (d.S j k + kap * symT d.X (d.A 5) j k) = ∑ k ∈ range d.n, ovk (t k) (t i) * ovk (t k) (t j)
      exact sum_congr rfl fun k hk => by
        --> k : ℕ;  hk : k ∈ range d.n  ⊢ … = ovk (t k) (t i) * ovk (t k) (t j)
        have hk := mem_range.1 hk
        --> hk : k < d.n
        rw [form_ovk.symm (ht k hk) (ht i hi), form_ovk.symm (ht k hk) (ht j hj), eS i hi k hk, eS j hj k hk, eG i hi k hk, eG j hj k hk]; /-> ⊢ (ovl (t i) (t k) + kap * tinv (t i) (t k)) * (ovl (t j) (t k) + kap * tinv (t j) (t k)) = ovk (t i) (t k) * ovk (t j) (t k) -/ rfl
  have lG : ∑ i ∈ range nG, (cvm i * ovl (par d.σ (cvg i)) r) ^ 2 ≤ kin r r := by
    have tg (i hi) : Trial (par d.σ (cvg i)) := trial_par _ (trial_gs (cva_pos hc hi))
    have tg' (i hi) := (tg i hi).const_mul (cvm i)
    --> tg' : ∀ i < nG, Trial fun x => cvm i * par d.σ (cvg i) x
    have eO (i) (hi : i < nG) (k) (hk : k < d.n) : tm d.X d.Og k i = ovk (t k) fun x => cvm i * par d.σ (cvg i) x :=
      form_ovk.tm hs (tg' i hi) _ hk fun a ha => by
        --> i : ℕ;  hi : i < nG;  k : ℕ;  hk : k < d.n;  a : ℕ;  ha : a ≤ k
        --> ⊢ d.Og i a = ovk (fun x => cvm i * par d.σ (cvg i) x) (s a)
        rw [Og, pel_eq hp 3 hσ (cva_pos hc hi) (pa a (by omega)), pel_eq hp 5 hσ (cva_pos hc hi) (pa a (by omega)),
          form_ovk.symm (tg' i hi) (hs a (by omega)), form_ovk.smul (hs a (by omega)) (tg i hi), form_ovk.symm (hs a (by omega)) (tg i hi)]; /-> ⊢ cvm i * (QQ 3 (par d.σ (gs (cva i) (pt (cvx i)))) (par d.σ (gs (gd (d.ix a) 3) (pt (gd (d.ix a))))) + kap * QQ 5 (par d.σ (gs (cva i) (pt (cvx i)))) (par d.σ (gs (gd (d.ix a) 3) (pt (gd (d.ix a)))))) = cvm i * ovk (par d.σ (cvg i)) (s a) -/ rfl
    refine le_of_eq_of_le ?_ (dual_bessel (form_kres ht) tg' tr (kres_le ht (psd_congr cT fun i hi j hj => by rw [eT i hi j hj, eS i hi j hj, eG i hi j hj]; rfl) tr r0)
      (fun i hi j hj => ?_) cG)
    --> ⊢ … = ∑ i ∈ range nG, ovl (fun x => cvm i * par d.σ (cvg i) x) r ^ 2
    · simp only [ovl, mul_assoc, integral_const_mul]
    --> i : ℕ;  hi : i < nG;  j : ℕ;  hj : j < nG
    --> ⊢ d.Gg i j - gram d.n (fun c k => tm d.X d.Og k c) i j = kres d.n t (fun x => cvm i * par d.σ (cvg i) x) fun x => cvm j * par d.σ (cvg j) x
    · rw [gram_eq, kres]; congr 1
      --> ⊢ d.Gg i j = tinv (fun x => cvm i * par d.σ (cvg i) x) fun x => cvm j * par d.σ (cvg j) x
      · refine form_tinv.sy tg' (fun i hi j hj => ?_) i hi j hj
        --> hi✝ : i✝ < nG;  hj✝ : j✝ < nG;  hj : j ≤ i
        --> ⊢ cvm i * cvm j * pel 5 d.σ (cva i) (cvx i) (cva j) (cvx j) = tinv (fun x => cvm j * par d.σ (cvg j) x) fun x => cvm i * par d.σ (cvg i) x
        have hj : j < nG := by omega
        rw [form_tinv.smul (tg' j hj) (tg i hi), form_tinv.symm (tg' j hj) (tg i hi), form_tinv.smul (tg i hi) (tg j hj),
          pel_eq hp 5 hσ (cva_pos hc hi) (cva_pos hc hj), mul_assoc]; /-> ⊢ cvm i * (cvm j * QQ 5 (par d.σ (gs (cva i) (pt (cvx i)))) (par d.σ (gs (cva j) (pt (cvx j))))) = cvm i * (cvm j * tinv (par d.σ (cvg i)) (par d.σ (cvg j))) -/ rfl
      --> ⊢ ∑ k ∈ range d.n, tm d.X d.Og k i * tm d.X d.Og k j = ∑ k ∈ range d.n, (ovk (t k) fun x => cvm i * par d.σ (cvg i) x) * ovk (t k) fun x => cvm j * par d.σ (cvg j) x
      · exact sum_congr rfl fun k hk => by rw [eO i hi k (mem_range.1 hk), eO j hj k (mem_range.1 hk)]
  have co := coarse hp hc tr hσ pr
  --> co : (1 + dV) * pot vtot r r - kap * ovl r r ≤ (1 - dT - theta) * kin r r + theta * ∑ i ∈ range nG, (cvm i * ovl (par d.σ (cvg i)) r) ^ 2
  have eY : quad d.f (sy d.Y) (fun a => ovl (s a) u) = quad d.n d.YY fun i => ξ i + 1 * η i := by
    rw [quad_vec fun a ha => (congrArg (ovl (s a)) eu).trans (mix 1 a (by omega)), quad_cj]
    --> ⊢ (quad d.n (cj d.f (sy d.Y) d.SX) fun i => ξ i + 1 * η i) = quad d.n d.YY fun i => ξ i + 1 * η i
    exact (quad_congr (sy_low (fun i _ j _ => cj_comm (sy_comm _) _ i j) fun _ _ _ _ => rfl) _).symm
  have fin := cM fun i => if i / d.n = 0 then ξ (i % d.n) else η (i % d.n)
  --> fin : 0 ≤ ∑ i ∈ range (2 * d.n), ∑ j ∈ range (2 * d.n), (if i / d.n = 0 then ξ (i % d.n) else η (i % d.n)) * (fun i j => d.M (i / d.n) (j / d.n) (i % d.n) (j % d.n)) i j * if j / d.n = 0 then ξ (j % d.n) else η (j % d.n)
  rw [sum_two d.n (fun a i => if a = 0 then ξ i else η i) d.M] at fin
  --> fin : 0 ≤ ∑ i ∈ range d.n, ∑ j ∈ range d.n, (((((if 0 = 0 then ξ i else η i) * d.M 0 0 i j * if 0 = 0 then ξ j else η j) + (if 0 = 0 then ξ i else η i) * d.M 0 1 i j * if 1 = 0 then ξ j else η j) + (if 1 = 0 then ξ i else η i) * d.M 1 0 i j * if 0 = 0 then ξ j else η j) + (if 1 = 0 then ξ i else η i) * d.M 1 1 i j * if 1 = 0 then ξ j else η j)
  have d0 := hc.2.1.1
  --> d0 : 0 < dV
  have fin' : 0 ≤ kin φ φ - (1 + 1 / dV) * pot vtot φ φ + kap * ovl φ φ + dT * quad d.n d.E η +
      1 / dV * (quad d.n (d.L d.Wa) (fun i => ξ i + -dV * η i) + quad d.n (d.L d.Wb) (fun i => ξ i + -dV * η i) +
        quad d.n (d.L d.Wc) (fun i => ξ i + -dV * η i)) - quad d.n d.YY fun i => ξ i + 1 * η i := by
    rw [form_kin.quad ht, fV.quad ht, form_ovl.quad ht, ← quad_congr eS, ← quad_congr eT, ← quad_congr eV]
    --> ⊢ 0 ≤ quad d.n (symT d.X (d.A 4)) ξ - (1 + 1 / dV) * quad d.n (symT d.X (d.A 6)) ξ + kap * quad d.n d.S ξ + dT * quad d.n d.E η + … - …
    refine fin.trans_eq ?_
    --> ⊢ ∑ i ∈ range d.n, ∑ j ∈ range d.n, (((((if 0 = 0 then ξ i else η i) * d.M 0 0 i j * if 0 = 0 then ξ j else η j) + (if 0 = 0 then ξ i else η i) * d.M 0 1 i j * if 1 = 0 then ξ j else η j) + (if 1 = 0 then ξ i else η i) * d.M 1 0 i j * if 0 = 0 then ξ j else η j) + (if 1 = 0 then ξ i else η i) * d.M 1 1 i j * if 1 = 0 then ξ j else η j) = …
    simp only [quad, mul_sum, sum_div, ← sum_add_distrib, ← sum_sub_distrib]
    refine sum_congr rfl fun i _ => sum_congr rfl fun j _ => ?_
    --> i : ℕ;  x✝¹ : i ∈ range d.n;  j : ℕ;  x✝ : j ∈ range d.n  ⊢ (long)
    simp only [M, Nat.reduceAdd, Nat.reduceEqDiff, ↓reduceIte, one_ne_zero]; field_simp; ring
  refine eY.trans_le ?_
  --> ⊢ (quad d.n d.YY fun i => ξ i + 1 * η i) ≤ kin u u - pot vtot u u + kap * ovl u u
  rw [eu, form_kin.sq tφ tr, fV.sq tφ tr, form_ovl.sq tφ tr]
  --> ⊢ … ≤ kin φ φ + 2 * 1 * kin φ r + 1 ^ 2 * kin r r - (pot vtot φ φ + 2 * 1 * pot vtot φ r + 1 ^ 2 * pot vtot r r) + kap * (ovl φ φ + 2 * 1 * ovl φ r + 1 ^ 2 * ovl r r)
  have z : kin φ r + kap * ovl φ r = 0 := ((form_kin.add form_ovl kap).left ht tr ξ).trans (sum_eq_zero fun i hi => by simp [r0 i (mem_range.1 hi)])
  have lV := mul_le_mul_of_nonneg_left lV (one_div_pos.2 d0).le
  --> lV : 1 / dV * … ≤ 1 / dV * (… + (-dV) ^ 2 * pot vtot r r)
  rw [show 1 / dV * (pot vtot φ φ + 2 * -dV * pot vtot φ r + (-dV) ^ 2 * pot vtot r r) =
    1 / dV * pot vtot φ φ - 2 * pot vtot φ r + dV * pot vtot r r by field_simp; ring] at lV
  --> lV : … ≤ 1 / dV * pot vtot φ φ - 2 * pot vtot φ r + dV * pot vtot r r
  linarith only [z, lV, fin', co, mul_le_mul_of_nonneg_left lE hc.2.1.2.1.le, mul_le_mul_of_nonneg_left lG hc.2.2.2.2.2.1.le]

end OneData
end Ry
end
end

-- Module Car
section
/-! Modes, and the decomposition of a state by the occupations of the first twelve. -/
set_option maxHeartbeats 300000
set_option autoImplicit false
noncomputable section
namespace Ry
open QM Numerics Finset Function
open scoped RealInnerProductSpace

def dl (p q : ℕ) : ℝ := if p = q then 1 else 0

structure CAR where
  (a c total : ℕ → Module.End ℝ Fock)
  real : ∀ p, ∃ F, FockSpace.Tame F ∧ a p = FockSpace.remove F ∧ c p = FockSpace.add F
  adj : ∀ p u w, ⟪c p u, w⟫ = ⟪u, a p w⟫
  aa : ∀ p q u, a p (a q u) = -a q (a p u)
  cc : ∀ p q u, c p (c q u) = -c q (c p u)
  ac : ∀ p q u, a p (c q u) = dl p q • u - c q (a p u)
  total_a : ∀ s p u, total s (a p u) = a p (total s u) - dl (p % 2) s • a p u
  total_c : ∀ s p u, total s (c p u) = c p (total s u) + dl (p % 2) s • c p u
  le_total : ∀ s (I : Finset ℕ) u, (∀ p ∈ I, p % 2 = s) → ∑ p ∈ I, ⟪a p u, a p u⟫ ≤ ⟪u, total s u⟫

open FockSpace Fock in
theorem exists_car {n : ℕ} {f : ℕ → Space → ℝ} (hf : ∀ p < n, Rapid (f p))
    (h : psd (2 * n) fun p q => dl p q - dl (p % 2) (q % 2) * ∫ y, f (p / 2) y * f (q / 2) y) :
    ∃ m : CAR, (∀ s, m.total s = number s fun _ => 1) ∧ (∀ p s g u, m.a p (destroy s g u) = -destroy s g (m.a p u)) ∧
      ∀ N up (ψ : Config N → ℝ), Rapid ψ → ∀ p < 2 * n, m.a p (embed up ψ) = destroy (p % 2) (f (p / 2)) (embed up ψ) := by
  have hf' (p) (hp : p < 2 * n) := hf (p / 2) (by omega)
  --> hf' : ∀ p < 2 * n, Rapid (f (p / 2))
  obtain ⟨F, hF, orthonormal, pure, agrees⟩ := exists_dilation (σ := (· % 2)) hf' h
  --> F : ℕ → Label × Space → ℝ;  hF : ∀ (p : ℕ), Tame (F p)
  --> orthonormal : ∀ (p q : ℕ), ∫ (z : Label × Space), F p z * F q z = SpinOrbitals.δ p q
  --> pure : ∀ (p : ℕ) (z : Label × Space), z.1.spin ≠ p % 2 → F p z = 0
  --> agrees : ∀ p < 2 * n, ∀ (z : Label × Space), z.1.copy = 0 → F p z = tag { spin := p % 2, copy := 0 } (f (p / 2)) z
  have bounded (s) := (Bounded.const (X := Space) 1).onSpin s
  --> bounded : ∀ (s : ℕ), Bounded (onSpin s fun x => 1)
  have project (s p) : (fun z => onSpin s (fun _ => 1) z * F p z) = if p % 2 = s then F p else 0 := by
    ext z
    --> z : Label × Space  ⊢ onSpin s (fun x => 1) z * F p z = (if p % 2 = s then F p else 0) z
    by_cases hz : z.1.spin = p % 2
    --> hz : z.1.spin = p % 2
    · split <;> simp [onSpin, *]
    --> hz : ¬z.1.spin = p % 2
    · split <;> simp [pure p z hz]
  --> project : ∀ (s p : ℕ), (fun z => onSpin s (fun x => 1) z * F p z) = if p % 2 = s then F p else 0
  exact ⟨{
    a p := remove (F p), c p := FockSpace.add (F p), total s := number s fun _ => 1
    real p := ⟨F p, hF p, rfl, rfl⟩
    adj _ _ _ := inner_add ..
    aa _ _ _ := remove_remove ..
    cc _ _ _ := add_add ..
    ac p q u := by rw [remove_add u (hF q) (hF p), orthonormal]; /-> p q : ℕ;  u : Fock  ⊢ SpinOrbitals.δ p q • u - (add (F q)) ((remove (F p)) u) = dl p q • u - (add (F q)) ((remove (F p)) u) -/ rfl
    total_a s p u := by
      --> s p : ℕ;  u : Fock
      --> ⊢ (number s fun x => 1) ((remove (F p)) u) = (remove (F p)) ((number s fun x => 1) u) - dl (p % 2) s • (remove (F p)) u
      rw [number, total_remove u (bounded s) (hF p), project, dl]
      --> ⊢ (remove (F p)) ((total (onSpin s fun x => 1)) u) - (remove (if p % 2 = s then F p else 0)) u = (remove (F p)) ((total (onSpin s fun x => 1)) u) - (if p % 2 = s then 1 else 0) • (remove (F p)) u
      split <;> simp [remove_zero]
    total_c s p u := by
      --> s p : ℕ;  u : Fock
      --> ⊢ (number s fun x => 1) ((add (F p)) u) = (add (F p)) ((number s fun x => 1) u) + dl (p % 2) s • (add (F p)) u
      rw [number, total_add u (bounded s) (hF p), project, dl]
      --> ⊢ (add (F p)) ((total (onSpin s fun x => 1)) u) + (add (if p % 2 = s then F p else 0)) u = (add (F p)) ((total (onSpin s fun x => 1)) u) + (if p % 2 = s then 1 else 0) • (add (F p)) u
      split <;> simp [add_zero']
    le_total s I u hI := sum_remove_le u (fun p _ => hF p) (bounded s) fun w hw => by
      --> s : ℕ;  I : Finset ℕ;  u : Fock;  hI : ∀ p ∈ I, p % 2 = s;  w : Label × Space → ℝ;  hw : Tame w
      --> ⊢ ∑ i ∈ I, (∫ (y : Label × Space), F i y * w y) ^ 2 ≤ ∫ (y : Label × Space), onSpin s (fun x => 1) y * w y * w y
      refine le_of_eq_of_le (sum_congr rfl fun p hp => ?_) ((bessel I (fun p _ => (hF p).memLp)
        (fun p _ q _ => orthonormal p q) ((bounded s).mul_tame hw).memLp).trans_eq ?_)
      --> p : ℕ;  hp : p ∈ I
      --> ⊢ (∫ (y : Label × Space), F p y * w y) ^ 2 = (∫ (x : Label × Space), F p x * (onSpin s (fun x => 1) x * w x)) ^ 2
      · congr 2; ext z
        --> z : Label × Space  ⊢ F p z * w z = F p z * (onSpin s (fun x => 1) z * w z)
        rw [← mul_assoc, mul_comm _ (onSpin ..), congrFun (project s p) z, if_pos (hI p hp)]
      --> ⊢ ∫ (x : Label × Space), (onSpin s (fun x => 1) x * w x) ^ 2 = …
      · simp +contextual [onSpin, sq] }, fun _ => rfl, fun _ _ _ _ => remove_remove ..,
    fun N up ψ hψ p hp => remove_embed hψ (hF p) (tame_orbital _ (hf' p hp)) (agrees p hp)⟩

theorem self_neg {u : Fock} (h : u = -u) : u = 0 := by
  have : u = (1 / 2 : ℝ) • (u - -u) := by module
  rw [this, ← h]; simp

theorem inner_null {u : Fock} (h : ⟪u, u⟫ ≤ 0) (v : Fock) : ⟪u, v⟫ = 0 :=
  mul_self_eq_zero.1 (le_antisymm ((real_inner_mul_inner_self_le u v).trans (mul_nonpos_of_nonpos_of_nonneg h real_inner_self_nonneg)) (mul_self_nonneg _))

theorem gram_pos {ι : Type*} {Z : ι → ι → ℝ} (h : PosKernel Z) (I : Finset ι) (v : ι → Fock) : 0 ≤ ∑ i ∈ I, ∑ j ∈ I, Z i j * ⟪v i, v j⟫ := by
  have g : PosKernel fun i j => ⟪v i, v j⟫ := ⟨fun _ _ => real_inner_comm _ _, fun n c x =>
    (real_inner_self_nonneg (x := ∑ i, c i • v (x i))).trans_eq (by
      --> n : ℕ;  c : Fin n → ℝ;  x : Fin n → ι
      --> ⊢ ⟪∑ i, c i • v (x i), ∑ i, c i • v (x i)⟫ = ∑ i, ∑ j, c i * ⟪v (x i), v (x j)⟫ * c j
      rw [sum_inner]; refine sum_congr rfl fun i _ => ?_
      --> i : Fin n;  x✝ : i ∈ univ
      --> ⊢ ⟪c i • v (x i), ∑ i, c i • v (x i)⟫ = ∑ j, c i * ⟪v (x i), v (x j)⟫ * c j
      rw [inner_sum]; refine sum_congr rfl fun j _ => ?_
      --> j : Fin n;  x✝ : j ∈ univ  ⊢ ⟪c i • v (x i), c j • v (x j)⟫ = c i * ⟪v (x i), v (x j)⟫ * c j
      rw [real_inner_smul_left, real_inner_smul_right]; /-> ⊢ c i * (c j * ⟪v (x i), v (x j)⟫) = c i * ⟪v (x i), v (x j)⟫ * c j -/ ring)⟩
  simpa using (h.mul g).sum_nonneg I (fun _ => 1) id

def sgn (n : ℕ) (A : ℕ → Bool) : ℝ := ∏ m ∈ range n, if A m then -1 else 1
def cnt (w : ℕ → ℕ) (n : ℕ) (A : ℕ → Bool) : ℕ := ∑ m ∈ range n, if A m then w (m % 2) else 0
def pc (A : ℕ) : ℕ := cnt (fun _ => 1) 12 A.testBit
def flp (p A : ℕ) : ℕ := A ^^^ 2 ^ p

theorem sgn_eq (n A) : sgn n A = (-1) ^ cnt (fun _ => 1) n A := by
  rw [cnt, ← prod_pow_eq_pow_sum]; /-> ⊢ sgn n A = ∏ i ∈ range n, (-1) ^ if A i = true then 1 else 0 -/ exact prod_congr rfl fun _ _ => by split <;> simp
theorem sgn_sq (n A) : sgn n A * sgn n A = 1 := by rw [sgn_eq, ← mul_pow]; simp
theorem sgn_update (n A b) : sgn n (update A n b) = sgn n A :=
  prod_congr rfl fun i hi => by rw [update_of_ne (mem_range.1 hi).ne]
theorem bit_flp (p A) : (flp p A).testBit = update A.testBit p (!A.testBit p) := by
  ext i; /-> i : ℕ  ⊢ (flp p A).testBit i = update A.testBit p (!A.testBit p) i -/ by_cases h : i = p <;> simp [flp, h, Nat.testBit_two_pow, Ne.symm]
theorem flp_flp (p A) : flp p (flp p A) = A := by simp [flp]
theorem flp_lt {p A} (hp : p < 12) (h : A < 4096) : flp p A < 4096 := Nat.xor_lt_two_pow (n := 12) h (Nat.pow_lt_pow_right one_lt_two hp)
theorem sum_flp {V : Type*} [AddCommMonoid V] {p} (hp : p < 12) (f : ℕ → V) : ∑ A ∈ range 4096, f (flp p A) = ∑ A ∈ range 4096, f A :=
  sum_nbij' (flp p) (flp p) (fun _ h => mem_range.2 (flp_lt hp (mem_range.1 h))) (fun _ h => mem_range.2 (flp_lt hp (mem_range.1 h)))
    (fun _ _ => flp_flp _ _) (fun _ _ => flp_flp _ _) fun _ _ => rfl
theorem pc_flp {p A : ℕ} (hp : p < 12) (h : A.testBit p) : pc A = pc (flp p A) + 1 := by
  simp only [pc, cnt, bit_flp, ← sum_erase_add _ _ (mem_range.2 hp), h, update_self, Bool.not_true, Bool.false_eq_true, if_true, if_false, add_zero]
  --> ⊢ (∑ x ∈ (range 12).erase p, if A.testBit x = true then 1 else 0) + 1 = (∑ x ∈ (range 12).erase p, if update A.testBit p false x = true then 1 else 0) + 1
  congr 1; /-> ⊢ … = ∑ x ∈ (range 12).erase p, … -/ exact sum_congr rfl fun i hi => by rw [update_of_ne (ne_of_mem_erase hi)]

namespace CAR
variable (m : CAR) {u v : Fock} {w : ℕ → ℕ} {x : ℝ}

theorem adj' (p u v) : ⟪m.a p u, v⟫ = ⟪u, m.c p v⟫ := by rw [real_inner_comm, ← m.adj, real_inner_comm]
@[simp] theorem a2 (p u) : m.a p (m.a p u) = 0 := self_neg (m.aa ..)
@[simp] theorem c2 (p u) : m.c p (m.c p u) = 0 := self_neg (m.cc ..)
theorem ac_ne {p q} (h : p ≠ q) (u) : m.a p (m.c q u) = -m.c q (m.a p u) := by simp [m.ac, dl, h]
theorem ac_eq (p u) : m.a p (m.c p u) = u - m.c p (m.a p u) := by simp [m.ac, dl]

def Cnt (w : ℕ → ℕ) (u : Fock) (x : ℝ) : Prop := (w 0 : ℝ) • m.total 0 u + (w 1 : ℝ) • m.total 1 u = x • u

variable {m}
theorem Cnt.a (h : m.Cnt w u x) (p) : m.Cnt w (m.a p u) (x - w (p % 2)) := by
  have := congrArg (m.a p) h
  --> this : (m.a p) (↑(w 0) • (m.total 0) u + ↑(w 1) • (m.total 1) u) = (m.a p) (x • u)
  simp only [map_add, map_smul] at this
  --> this : ↑(w 0) • (m.a p) ((m.total 0) u) + ↑(w 1) • (m.a p) ((m.total 1) u) = x • (m.a p) u
  rw [Cnt, sub_smul, ← this, m.total_a, m.total_a]
  --> ⊢ ↑(w 0) • ((m.a p) ((m.total 0) u) - dl (p % 2) 0 • (m.a p) u) + ↑(w 1) • ((m.a p) ((m.total 1) u) - dl (p % 2) 1 • (m.a p) u) = ↑(w 0) • (m.a p) ((m.total 0) u) + ↑(w 1) • (m.a p) ((m.total 1) u) - ↑(w (p % 2)) • (m.a p) u
  rcases Nat.mod_two_eq_zero_or_one p with e | e <;> simp only [e, dl, if_true, one_ne_zero, zero_ne_one, if_false] <;> module
theorem Cnt.c (h : m.Cnt w u x) (p) : m.Cnt w (m.c p u) (x + w (p % 2)) := by
  have := congrArg (m.c p) h
  --> this : (m.c p) (↑(w 0) • (m.total 0) u + ↑(w 1) • (m.total 1) u) = (m.c p) (x • u)
  simp only [map_add, map_smul] at this
  --> this : ↑(w 0) • (m.c p) ((m.total 0) u) + ↑(w 1) • (m.c p) ((m.total 1) u) = x • (m.c p) u
  rw [Cnt, add_smul, ← this, m.total_c, m.total_c]
  --> ⊢ ↑(w 0) • ((m.c p) ((m.total 0) u) + dl (p % 2) 0 • (m.c p) u) + ↑(w 1) • ((m.c p) ((m.total 1) u) + dl (p % 2) 1 • (m.c p) u) = ↑(w 0) • (m.c p) ((m.total 0) u) + ↑(w 1) • (m.c p) ((m.total 1) u) + ↑(w (p % 2)) • (m.c p) u
  rcases Nat.mod_two_eq_zero_or_one p with e | e <;> simp only [e, dl, if_true, one_ne_zero, zero_ne_one, if_false] <;> module
theorem Cnt.sum {ι : Type*} {v : ι → Fock} (I : Finset ι) (c : ι → ℝ) (h : ∀ i, m.Cnt w (v i) x) : m.Cnt w (∑ i ∈ I, c i • v i) x := by
  simp only [Cnt, map_sum, smul_sum, ← sum_add_distrib, map_smul] at h ⊢
  --> h : ∀ (i : ι), ↑(w 0) • (m.total 0) (v i) + ↑(w 1) • (m.total 1) (v i) = x • v i
  --> ⊢ ∑ x ∈ I, (↑(w 0) • c x • (m.total 0) (v x) + ↑(w 1) • c x • (m.total 1) (v x)) = ∑ x_1 ∈ I, x • c x_1 • v x_1
  exact sum_congr rfl fun i _ => by rw [smul_comm x, ← h i]; /-> i : ι;  x✝ : i ∈ I  ⊢ ↑(w 0) • c i • (m.total 0) (v i) + ↑(w 1) • c i • (m.total 1) (v i) = c i • (↑(w 0) • (m.total 0) (v i) + ↑(w 1) • (m.total 1) (v i)) -/ module
theorem Cnt.le (h : m.Cnt w u x) (I : Finset ℕ) : ∑ p ∈ I, w (p % 2) * ⟪m.a p u, m.a p u⟫ ≤ x * ⟪u, u⟫ := by
  rw [← real_inner_smul_right, ← h, inner_add_right, real_inner_smul_right, real_inner_smul_right]
  --> ⊢ ∑ p ∈ I, ↑(w (p % 2)) * ⟪(m.a p) u, (m.a p) u⟫ ≤ ↑(w 0) * ⟪u, (m.total 0) u⟫ + ↑(w 1) * ⟪u, (m.total 1) u⟫
  have l (s) := mul_le_mul_of_nonneg_left (m.le_total s {p ∈ I | p % 2 = s} u fun _ h => (mem_filter.1 h).2) (Nat.cast_nonneg (w s))
  --> l : ∀ (s : ℕ), ↑(w s) * ∑ p ∈ I with p % 2 = s, ⟪(m.a p) u, (m.a p) u⟫ ≤ ↑(w s) * ⟪u, (m.total s) u⟫
  refine le_of_eq_of_le ?_ (add_le_add (l 0) (l 1))
  --> ⊢ … = ↑(w 0) * ∑ p ∈ I with p % 2 = 0, ⟪(m.a p) u, (m.a p) u⟫ + ↑(w 1) * ∑ p ∈ I with p % 2 = 1, ⟪(m.a p) u, (m.a p) u⟫
  simp only [sum_filter, mul_sum, ← sum_add_distrib]
  --> ⊢ … = ∑ x ∈ I, ((↑(w 0) * if x % 2 = 0 then ⟪(m.a x) u, (m.a x) u⟫ else 0) + ↑(w 1) * if x % 2 = 1 then ⟪(m.a x) u, (m.a x) u⟫ else 0)
  exact sum_congr rfl fun p _ => by rcases Nat.mod_two_eq_zero_or_one p with e | e <;> simp [e]
theorem Cnt.null (h : m.Cnt w u x) (hx : x < 0) (v) : ⟪u, v⟫ = 0 :=
  inner_null (nonpos_of_mul_nonneg_right (by simpa only [sum_empty] using h.le ∅) hx) v

variable (m)
def ph (A : ℕ → Bool) : ℕ → Module.End ℝ Fock
  | 0 => 1
  | n + 1 => (if A n then m.a n else m.a n * m.c n) * ph A n

theorem ph_succ (A n u) : m.ph A (n + 1) u = if A n then m.a n (m.ph A n u) else m.a n (m.c n (m.ph A n u)) := by
  rw [ph]; /-> ⊢ ((if A n = true then m.a n else m.a n * m.c n) * m.ph A n) u = … -/ split <;> rfl

theorem ph_pass (A n) (X : Module.End ℝ Fock) (h : ∀ p < n, ∀ u, m.a p (X u) = -X (m.a p u) ∧ m.c p (X u) = -X (m.c p u)) (u) :
    m.ph A n (X u) = sgn n A • X (m.ph A n u) := by
  induction n with
  --> h : ∀ p < 0, ∀ (u : Fock), (m.a p) (X u) = -X ((m.a p) u) ∧ (m.c p) (X u) = -X ((m.c p) u)
  --> ⊢ (m.ph A 0) (X u) = sgn 0 A • X ((m.ph A 0) u)
  | zero => simp [ph, sgn]
  | succ n ih =>
    --> ih : (∀ p < n, ∀ (u : Fock), (m.a p) (X u) = -X ((m.a p) u) ∧ (m.c p) (X u) = -X ((m.c p) u)) → (m.ph A n) (X u) = sgn n A • X ((m.ph A n) u)
    --> h : ∀ p < n + 1, ∀ (u : Fock), (m.a p) (X u) = -X ((m.a p) u) ∧ (m.c p) (X u) = -X ((m.c p) u)
    --> ⊢ (m.ph A (n + 1)) (X u) = sgn (n + 1) A • X ((m.ph A (n + 1)) u)
    rw [ph_succ, ph_succ, ih fun p hp => h p (by omega), sgn, sgn, prod_range_succ]
    --> ⊢ (if A n = true then (m.a n) ((∏ m ∈ range n, if A m = true then -1 else 1) • X ((m.ph A n) u)) else (m.a n) ((m.c n) ((∏ m ∈ range n, if A m = true then -1 else 1) • X ((m.ph A n) u)))) = ((∏ x ∈ range n, if A x = true then -1 else 1) * if A n = true then -1 else 1) • X (if A n = true then (m.a n) ((m.ph A n) u) else (m.a n) ((m.c n) ((m.ph A n) u)))
    split <;> simp [h n (by omega)]

theorem ph_pass_a (A) {n p} (h : n ≤ p) (u) : m.ph A n (m.a p u) = sgn n A • m.a p (m.ph A n u) :=
  m.ph_pass A n _ (fun q hq u => ⟨m.aa .., by rw [m.ac_ne (by omega), neg_neg]⟩) u
theorem ph_pass_c (A) {n p} (h : n ≤ p) (u) : m.ph A n (m.c p u) = sgn n A • m.c p (m.ph A n u) :=
  m.ph_pass A n _ (fun q hq u => ⟨m.ac_ne (by omega) u, m.cc ..⟩) u
theorem ph_update (A b) {n p} (h : n ≤ p) : m.ph (update A p b) n = m.ph A n := by
  induction n with
  --> h : 0 ≤ p  ⊢ m.ph (update A p b) 0 = m.ph A 0
  | zero => rfl
  --> ih : n ≤ p → m.ph (update A p b) n = m.ph A n;  h : n + 1 ≤ p
  --> ⊢ m.ph (update A p b) (n + 1) = m.ph A (n + 1)
  | succ n ih => rw [ph, ph, ih (by omega), update_of_ne (by omega)]

theorem ph_a (A) {n p} (h : p < n) (u) : m.ph A n (m.a p u) = (if A p then 0 else sgn p A) • m.ph (update A p (!A p)) n u := by
  induction n, h using Nat.le_induction with
  --> ⊢ (m.ph A p.succ) ((m.a p) u) = (if A p = true then 0 else sgn p A) • (m.ph (update A p !A p) p.succ) u
  | base => cases h : A p <;> simp [ph_succ, m.ph_pass_a A le_rfl, m.ph_update A _ le_rfl, h, m.ac_eq]
  --> hn : p.succ ≤ n
  --> ih : (m.ph A n) ((m.a p) u) = (if A p = true then 0 else sgn p A) • (m.ph (update A p !A p) n) u
  --> ⊢ (m.ph A (n + 1)) ((m.a p) u) = (if A p = true then 0 else sgn p A) • (m.ph (update A p !A p) (n + 1)) u
  | succ n hn ih => rw [ph_succ, ph_succ, ih, update_of_ne (show n ≠ p by omega)]; /-> ⊢ (if A n = true then (m.a n) ((if A p = true then 0 else sgn p A) • (m.ph (update A p !A p) n) u) else (m.a n) ((m.c n) ((if A p = true then 0 else sgn p A) • (m.ph (update A p !A p) n) u))) = (if A p = true then 0 else sgn p A) • if A n = true then (m.a n) ((m.ph (update A p !A p) n) u) else (m.a n) ((m.c n) ((m.ph (update A p !A p) n) u)) -/ simp only [map_smul, smul_ite]
theorem ph_c (A) {n p} (h : p < n) (u) : m.ph A n (m.c p u) = (if A p then sgn p A else 0) • m.ph (update A p (!A p)) n u := by
  induction n, h using Nat.le_induction with
  --> ⊢ (m.ph A p.succ) ((m.c p) u) = (if A p = true then sgn p A else 0) • (m.ph (update A p !A p) p.succ) u
  | base => cases h : A p <;> simp [ph_succ, m.ph_pass_c A le_rfl, m.ph_update A _ le_rfl, h]
  --> hn : p.succ ≤ n
  --> ih : (m.ph A n) ((m.c p) u) = (if A p = true then sgn p A else 0) • (m.ph (update A p !A p) n) u
  --> ⊢ (m.ph A (n + 1)) ((m.c p) u) = (if A p = true then sgn p A else 0) • (m.ph (update A p !A p) (n + 1)) u
  | succ n hn ih => rw [ph_succ, ph_succ, ih, update_of_ne (show n ≠ p by omega)]; /-> ⊢ (if A n = true then (m.a n) ((if A p = true then sgn p A else 0) • (m.ph (update A p !A p) n) u) else (m.a n) ((m.c n) ((if A p = true then sgn p A else 0) • (m.ph (update A p !A p) n) u))) = (if A p = true then sgn p A else 0) • if A n = true then (m.a n) ((m.ph (update A p !A p) n) u) else (m.a n) ((m.c n) ((m.ph (update A p !A p) n) u)) -/ simp only [map_smul, smul_ite]

theorem ph_cnt (h : m.Cnt w u x) (A n) : m.Cnt w (m.ph A n u) (x - cnt w n A) := by
  induction n with
  --> ⊢ m.Cnt w ((m.ph A 0) u) (x - ↑(cnt w 0 A))
  | zero => simpa [ph, cnt] using h
  | succ n ih =>
    --> ih : m.Cnt w ((m.ph A n) u) (x - ↑(cnt w n A))
    --> ⊢ m.Cnt w ((m.ph A (n + 1)) u) (x - ↑(cnt w (n + 1) A))
    rw [ph_succ, cnt, sum_range_succ, ← cnt]; split
    --> h✝ : A n = true  ⊢ m.Cnt w ((m.a n) ((m.ph A n) u)) (x - ↑(cnt w n A + w (n % 2)))
    · simpa [sub_sub] using ih.a n
    --> h✝ : ¬A n = true  ⊢ m.Cnt w ((m.a n) ((m.c n) ((m.ph A n) u))) (x - ↑(cnt w n A + 0))
    · simpa using (ih.c n).a n

theorem ph_complete (n u v) : ∑ A ∈ range (2 ^ n), ⟪m.ph A.testBit n u, m.ph A.testBit n v⟫ = ⟪u, v⟫ := by
  induction n with
  --> ⊢ ∑ A ∈ range (2 ^ 0), ⟪(m.ph A.testBit 0) u, (m.ph A.testBit 0) v⟫ = ⟪u, v⟫
  | zero => simp [ph]
  | succ n ih =>
    --> ih : ∑ A ∈ range (2 ^ n), ⟪(m.ph A.testBit n) u, (m.ph A.testBit n) v⟫ = ⟪u, v⟫
    --> ⊢ ∑ A ∈ range (2 ^ (n + 1)), ⟪(m.ph A.testBit (n + 1)) u, (m.ph A.testBit (n + 1)) v⟫ = ⟪u, v⟫
    rw [← ih, pow_succ, mul_two, sum_range_add, ← sum_add_distrib]
    --> ⊢ ∑ x ∈ range (2 ^ n), (⟪(m.ph x.testBit (n + 1)) u, (m.ph x.testBit (n + 1)) v⟫ + ⟪(m.ph (2 ^ n + x).testBit (n + 1)) u, (m.ph (2 ^ n + x).testBit (n + 1)) v⟫) = ∑ A ∈ range (2 ^ n), ⟪(m.ph A.testBit n) u, (m.ph A.testBit n) v⟫
    refine sum_congr rfl fun A hA => ?_
    --> A : ℕ;  hA : A ∈ range (2 ^ n)
    --> ⊢ ⟪(m.ph A.testBit (n + 1)) u, (m.ph A.testBit (n + 1)) v⟫ + ⟪(m.ph (2 ^ n + A).testBit (n + 1)) u, (m.ph (2 ^ n + A).testBit (n + 1)) v⟫ = …
    have b := Nat.testBit_lt_two_pow (mem_range.1 hA)
    --> b : A.testBit n = false
    have e (k) (hk : k ≤ n) : m.ph (2 ^ n + A).testBit k = m.ph A.testBit k := by
      induction k with
      --> hk : 0 ≤ n  ⊢ m.ph (2 ^ n + A).testBit 0 = m.ph A.testBit 0
      | zero => rfl
      --> ih : k ≤ n → m.ph (2 ^ n + A).testBit k = m.ph A.testBit k;  hk : k + 1 ≤ n
      --> ⊢ m.ph (2 ^ n + A).testBit (k + 1) = m.ph A.testBit (k + 1)
      | succ k ih => rw [ph, ph, ih (by omega), Nat.testBit_two_pow_add_gt hk]
    simp only [ph_succ, e n le_rfl, Nat.testBit_two_pow_add_eq, b, Bool.not_false, if_true, Bool.false_eq_true, if_false]
    --> ⊢ ⟪(m.a n) ((m.c n) ((m.ph A.testBit n) u)), (m.a n) ((m.c n) ((m.ph A.testBit n) v))⟫ + ⟪(m.a n) ((m.ph A.testBit n) u), (m.a n) ((m.ph A.testBit n) v)⟫ = …
    rw [m.adj' n (m.c n _), m.adj, m.adj']
    --> ⊢ ⟪(m.ph A.testBit n) u, (m.a n) ((m.c n) ((m.a n) ((m.c n) ((m.ph A.testBit n) v))))⟫ + ⟪(m.ph A.testBit n) u, (m.c n) ((m.a n) ((m.ph A.testBit n) v))⟫ = …
    simp [m.ac_eq, inner_sub_right]

irreducible_def φ (A : ℕ) : Module.End ℝ Fock := m.ph A.testBit 12

theorem φ_a {p} (hp : p < 12) (A u) : m.φ (flp p A) (m.a p u) = (if A.testBit p then sgn p A.testBit else 0) • m.φ A u := by
  rw [φ_def, φ_def, m.ph_a _ hp, ← bit_flp, flp_flp, bit_flp, sgn_update, update_self]; /-> ⊢ (if (!A.testBit p) = true then 0 else sgn p A.testBit) • (m.ph A.testBit 12) u = … • (m.ph A.testBit 12) u -/ cases A.testBit p <;> rfl
theorem φ_c {p} (hp : p < 12) (A u) : m.φ A (m.c p u) = (if A.testBit p then sgn p A.testBit else 0) • m.φ (flp p A) u := by
  rw [φ_def, φ_def, m.ph_c _ hp, ← bit_flp]
theorem φ_out {p} (hp : 12 ≤ p) (A u) : m.φ A (m.a p u) = sgn 12 A.testBit • m.a p (m.φ A u) := by simp only [φ_def]; /-> ⊢ (m.ph A.testBit 12) ((m.a p) u) = sgn 12 A.testBit • (m.a p) ((m.ph A.testBit 12) u) -/ exact m.ph_pass_a _ hp u
theorem φ_out_c {p} (hp : 12 ≤ p) (A u) : m.φ A (m.c p u) = sgn 12 A.testBit • m.c p (m.φ A u) := by simp only [φ_def]; /-> ⊢ (m.ph A.testBit 12) ((m.c p) u) = sgn 12 A.testBit • (m.c p) ((m.ph A.testBit 12) u) -/ exact m.ph_pass_c _ hp u
theorem φ_cnt (h : m.Cnt w u x) (A) : m.Cnt w (m.φ A u) (x - cnt w 12 A.testBit) := by simp only [φ_def]; /-> ⊢ m.Cnt w ((m.ph A.testBit 12) u) (x - ↑(cnt w 12 A.testBit)) -/ exact m.ph_cnt h _ _
theorem φ_complete (u v) : ∑ A ∈ range 4096, ⟪m.φ A u, m.φ A v⟫ = ⟪u, v⟫ := by simp only [φ_def]; /-> ⊢ ∑ x ∈ range 4096, ⟪(m.ph x.testBit 12) u, (m.ph x.testBit 12) v⟫ = ⟪u, v⟫ -/ exact m.ph_complete 12 u v

/-- The inner product, weighted by `χ` of `n` minus the number of electrons in the first modes. -/
irreducible_def B (χ : ℤ → ℝ) (n : ℤ) : LinearMap.BilinForm ℝ Fock :=
  ∑ A ∈ range 4096, χ (n - pc A) • LinearMap.BilinForm.comp (innerₗ Fock) (m.φ A) (m.φ A)

variable {χ : ℤ → ℝ} {n : ℤ}
theorem B_apply (χ n u v) : m.B χ n u v = ∑ A ∈ range 4096, χ (n - pc A) * ⟪m.φ A u, m.φ A v⟫ := by
  simp only [B_def, LinearMap.sum_apply, LinearMap.smul_apply, LinearMap.BilinForm.comp_apply, innerₗ_apply_apply, smul_eq_mul]

theorem B_comm (χ n u v) : m.B χ n u v = m.B χ n v u := by simp only [B_apply, real_inner_comm]

theorem B_pos (h : ∀ k, 0 ≤ χ k) {ι : Type*} {Z : ι → ι → ℝ} (hZ : PosKernel Z) (n) (I : Finset ι) (v : ι → Fock) :
    0 ≤ ∑ i ∈ I, ∑ j ∈ I, Z i j * m.B χ n (v i) (v j) := by
  refine (sum_nonneg (s := range 4096) fun A _ => mul_nonneg (h (n - pc A)) (gram_pos hZ I fun i => m.φ A (v i))).trans_eq ?_
  --> ⊢ ∑ i ∈ range 4096, χ (n - ↑(pc i)) * ∑ i_1 ∈ I, ∑ j ∈ I, Z i_1 j * ⟪(m.φ i) (v i_1), (m.φ i) (v j)⟫ = …
  simp only [B_apply, mul_sum]
  --> ⊢ ∑ x ∈ range 4096, ∑ x_1 ∈ I, ∑ i ∈ I, χ (n - ↑(pc x)) * (Z x_1 i * ⟪(m.φ x) (v x_1), (m.φ x) (v i)⟫) = ∑ x ∈ I, ∑ x_1 ∈ I, ∑ i ∈ range 4096, Z x x_1 * (χ (n - ↑(pc i)) * ⟪(m.φ i) (v x), (m.φ i) (v x_1)⟫)
  rw [sum_comm]; refine sum_congr rfl fun i _ => ?_
  --> i : ι;  x✝ : i ∈ I
  --> ⊢ ∑ x ∈ range 4096, ∑ i_1 ∈ I, χ (n - ↑(pc x)) * (Z i i_1 * ⟪(m.φ x) (v i), (m.φ x) (v i_1)⟫) = ∑ x ∈ I, ∑ i_1 ∈ range 4096, Z i x * (χ (n - ↑(pc i_1)) * ⟪(m.φ i_1) (v i), (m.φ i_1) (v x)⟫)
  rw [sum_comm]; /-> ⊢ ∑ y ∈ I, ∑ x ∈ range 4096, χ (n - ↑(pc x)) * (Z i y * ⟪(m.φ x) (v i), (m.φ x) (v y)⟫) = … -/ simp only [mul_left_comm]

def out (p : ℕ) : ℕ := if p < 6 then 0 else 1

theorem B_adj (χ n p u v) : m.B χ n (m.c p u) v = m.B χ (n + out (p / 2) - 1) u (m.a p v) := by
  simp only [B_apply, out]
  --> ⊢ ∑ A ∈ range 4096, χ (n - ↑(pc A)) * ⟪(m.φ A) ((m.c p) u), (m.φ A) v⟫ = ∑ A ∈ range 4096, χ (n + ↑(if p / 2 < 6 then 0 else 1) - 1 - ↑(pc A)) * ⟪(m.φ A) u, (m.φ A) ((m.a p) v)⟫
  by_cases hp : p < 12
  --> hp : p < 12
  · conv_rhs => rw [← sum_flp hp]
    --> ⊢ … = ∑ A ∈ range 4096, χ (… - ↑(pc (flp p A))) * ⟪(m.φ (flp p A)) u, (m.φ (flp p A)) ((m.a p) v)⟫
    refine sum_congr rfl fun A _ => ?_
    --> A : ℕ;  x✝ : A ∈ range 4096
    --> ⊢ χ (n - ↑(pc A)) * ⟪(m.φ A) ((m.c p) u), (m.φ A) v⟫ = χ (n + ↑(if p / 2 < 6 then 0 else 1) - 1 - ↑(pc (flp p A))) * ⟪(m.φ (flp p A)) u, (m.φ (flp p A)) ((m.a p) v)⟫
    rw [m.φ_a hp, m.φ_c hp, real_inner_smul_left, real_inner_smul_right, if_pos (show p / 2 < 6 by omega)]
    --> ⊢ χ (n - ↑(pc A)) * ((if A.testBit p = true then sgn p A.testBit else 0) * ⟪(m.φ (flp p A)) u, (m.φ A) v⟫) = χ (n + ↑0 - 1 - ↑(pc (flp p A))) * ((if A.testBit p = true then sgn p A.testBit else 0) * ⟪(m.φ (flp p A)) u, (m.φ A) v⟫)
    split_ifs with b
    --> b : A.testBit p = true
    --> ⊢ χ (n - ↑(pc A)) * (sgn p A.testBit * ⟪(m.φ (flp p A)) u, (m.φ A) v⟫) = χ (n + ↑0 - 1 - ↑(pc (flp p A))) * (sgn p A.testBit * ⟪(m.φ (flp p A)) u, (m.φ A) v⟫)
    · rw [pc_flp hp b]; congr 2; push_cast; /-> ⊢ n - (↑(pc (flp p A)) + 1) = n + 0 - 1 - ↑(pc (flp p A)) -/ ring
    --> b : ¬A.testBit p = true
    --> ⊢ χ (n - ↑(pc A)) * (0 * ⟪(m.φ (flp p A)) u, (m.φ A) v⟫) = χ (n + ↑0 - 1 - ↑(pc (flp p A))) * (0 * ⟪(m.φ (flp p A)) u, (m.φ A) v⟫)
    · simp
  --> hp : ¬p < 12
  · refine sum_congr rfl fun A _ => ?_
    --> A : ℕ;  x✝ : A ∈ range 4096
    --> ⊢ χ (n - ↑(pc A)) * ⟪(m.φ A) ((m.c p) u), (m.φ A) v⟫ = χ (n + ↑(if p / 2 < 6 then 0 else 1) - 1 - ↑(pc A)) * ⟪(m.φ A) u, (m.φ A) ((m.a p) v)⟫
    rw [m.φ_out (by omega), m.φ_out_c (by omega), real_inner_smul_left, real_inner_smul_right, m.adj, if_neg (by omega)]; /-> ⊢ χ (n - ↑(pc A)) * (sgn 12 A.testBit * ⟪(m.φ A) u, (m.a p) ((m.φ A) v)⟫) = χ (n + ↑1 - 1 - ↑(pc A)) * (sgn 12 A.testBit * ⟪(m.φ A) u, (m.a p) ((m.φ A) v)⟫) -/ simp

theorem B_cc (χ n p q u v) : m.B χ n (m.c p u) (m.c q v) =
    dl p q * m.B χ (n + out (p / 2) - 1) u v - m.B χ (n + out (p / 2) + out (q / 2) - 2) (m.a q u) (m.a p v) := by
  rw [B_adj, m.ac, map_sub, map_smul, m.B_comm _ _ u (m.c _ _), B_adj, m.B_comm _ _ (m.a p v), smul_eq_mul]
  --> ⊢ … - ((m.B χ (n + ↑(out (p / 2)) - 1 + ↑(out (q / 2)) - 1)) ((m.a q) u)) ((m.a p) v) = dl p q * ((m.B χ (n + ↑(out (p / 2)) - 1)) u) v - …
  rw [show n + out (p / 2) - 1 + out (q / 2) - 1 = n + out (p / 2) + out (q / 2) - 2 by ring]

theorem B_count (χ n u v) : ∑ p ∈ range 12, m.B χ (n - 1) (m.a p u) (m.a p v) = m.B (fun k => χ k * (n - k)) n u v := by
  simp only [B_apply]
  --> ⊢ ∑ x ∈ range 12, ∑ A ∈ range 4096, χ (n - 1 - ↑(pc A)) * ⟪(m.φ A) ((m.a x) u), (m.φ A) ((m.a x) v)⟫ = ∑ A ∈ range 4096, χ (n - ↑(pc A)) * (↑n - ↑(n - ↑(pc A))) * ⟪(m.φ A) u, (m.φ A) v⟫
  rw [sum_congr rfl (g := fun p => ∑ A ∈ range 4096, χ (n - pc A) * (if A.testBit p then 1 else 0) * ⟪m.φ A u, m.φ A v⟫), sum_comm]
  --> ⊢ ∑ y ∈ range 4096, ∑ x ∈ range 12, (χ (n - ↑(pc y)) * if y.testBit x = true then 1 else 0) * ⟪(m.φ y) u, (m.φ y) v⟫ = …
  · refine sum_congr rfl fun A _ => ?_
    --> A : ℕ;  x✝ : A ∈ range 4096
    --> ⊢ ∑ x ∈ range 12, (χ (n - ↑(pc A)) * if A.testBit x = true then 1 else 0) * ⟪(m.φ A) u, (m.φ A) v⟫ = …
    rw [← sum_mul, ← mul_sum]; congr 2
    --> ⊢ (∑ i ∈ range 12, if A.testBit i = true then 1 else 0) = ↑n - ↑(n - ↑(pc A))
    simp only [pc, cnt]; push_cast; /-> ⊢ … = ↑n - (↑n - ∑ x ∈ range 12, if A.testBit x = true then 1 else 0) -/ ring
  --> ⊢ ∀ x ∈ range 12, … = ∑ A ∈ range 4096, (χ (n - ↑(pc A)) * if A.testBit x = true then 1 else 0) * ⟪(m.φ A) u, (m.φ A) v⟫
  · intro p hp
    --> p : ℕ;  hp : p ∈ range 12
    --> ⊢ ∑ A ∈ range 4096, χ (n - 1 - ↑(pc A)) * ⟪(m.φ A) ((m.a p) u), (m.φ A) ((m.a p) v)⟫ = ∑ A ∈ range 4096, (χ (n - ↑(pc A)) * if A.testBit p = true then 1 else 0) * ⟪(m.φ A) u, (m.φ A) v⟫
    have hp := mem_range.1 hp
    --> hp : p < 12
    rw [← sum_flp hp]; refine sum_congr rfl fun A _ => ?_
    --> A : ℕ;  x✝ : A ∈ range 4096
    --> ⊢ χ (n - 1 - ↑(pc (flp p A))) * ⟪(m.φ (flp p A)) ((m.a p) u), (m.φ (flp p A)) ((m.a p) v)⟫ = …
    rw [m.φ_a hp, m.φ_a hp, real_inner_smul_left, real_inner_smul_right]
    --> ⊢ χ (n - 1 - ↑(pc (flp p A))) * ((if A.testBit p = true then sgn p A.testBit else 0) * ((if A.testBit p = true then sgn p A.testBit else 0) * ⟪(m.φ A) u, (m.φ A) v⟫)) = …
    split_ifs with b
    --> b : A.testBit p = true
    --> ⊢ χ (n - 1 - ↑(pc (flp p A))) * (sgn p A.testBit * (sgn p A.testBit * ⟪(m.φ A) u, (m.φ A) v⟫)) = χ (n - ↑(pc A)) * 1 * ⟪(m.φ A) u, (m.φ A) v⟫
    · rw [pc_flp hp b, ← mul_assoc (sgn _ _), sgn_sq, one_mul, mul_one]; congr 2; push_cast; /-> ⊢ n - 1 - ↑(pc (flp p A)) = n - (↑(pc (flp p A)) + 1) -/ ring
    --> b : ¬A.testBit p = true
    --> ⊢ χ (n - 1 - ↑(pc (flp p A))) * (0 * (0 * ⟪(m.φ A) u, (m.φ A) v⟫)) = χ (n - ↑(pc A)) * 0 * ⟪(m.φ A) u, (m.φ A) v⟫
    · simp

theorem B_out (hχ : ∀ k, 0 ≤ χ k) (h : m.Cnt (fun _ => 1) u n) (I : Finset ℕ) (hI : ∀ p ∈ I, 12 ≤ p) :
    ∑ p ∈ I, m.B χ n (m.a p u) (m.a p u) ≤ m.B (fun k => χ k * k) n u u := by
  simp only [B_apply]; rw [sum_comm]; refine sum_le_sum fun A _ => ?_
  --> A : ℕ;  x✝ : A ∈ range 4096
  --> ⊢ ∑ x ∈ I, χ (n - ↑(pc A)) * ⟪(m.φ A) ((m.a x) u), (m.φ A) ((m.a x) u)⟫ ≤ χ (n - ↑(pc A)) * ↑(n - ↑(pc A)) * ⟪(m.φ A) u, (m.φ A) u⟫
  rw [← mul_sum, mul_assoc]; refine mul_le_mul_of_nonneg_left ?_ (hχ _)
  --> ⊢ ∑ i ∈ I, ⟪(m.φ A) ((m.a i) u), (m.φ A) ((m.a i) u)⟫ ≤ ↑(n - ↑(pc A)) * ⟪(m.φ A) u, (m.φ A) u⟫
  refine le_of_eq_of_le (sum_congr rfl fun p hp => ?_) (((m.φ_cnt h A).le I).trans_eq (by push_cast; /-> ⊢ (↑n - ↑(cnt (fun x => 1) 12 A.testBit)) * ⟪(m.φ A) u, (m.φ A) u⟫ = (↑n - ↑(pc A)) * ⟪(m.φ A) u, (m.φ A) u⟫ -/ rfl))
  --> p : ℕ;  hp : p ∈ I
  --> ⊢ ⟪(m.φ A) ((m.a p) u), (m.φ A) ((m.a p) u)⟫ = ↑1 * ⟪(m.a p) ((m.φ A) u), (m.a p) ((m.φ A) u)⟫
  rw [m.φ_out (hI p hp), real_inner_smul_left, real_inner_smul_right, ← mul_assoc, sgn_sq, Nat.cast_one]

/-- The indicator of `lo ≤ k ≤ hi`, where 3 stands for 3 or more. -/
def chi (lo hi : ℕ) (k : ℤ) : ℝ := if lo ≤ min k 3 ∧ min k 3 ≤ hi then 1 else 0
def wt (lo hi k : ℕ) : ℝ := if lo ≤ min k 3 ∧ min k 3 ≤ hi then 1 else 0
theorem chi_nonneg (lo hi k) : 0 ≤ chi lo hi k := by unfold chi; /-> ⊢ 0 ≤ if ↑lo ≤ min k 3 ∧ min k 3 ≤ ↑hi then 1 else 0 -/ split <;> norm_num

theorem B_split (h : m.Cnt (fun _ => 1) u n) (lo hi d : ℕ) (v) :
    m.B (chi lo hi) (n + d) u v = ∑ s ∈ range 4, wt lo hi (s + d) * m.B (chi s s) n u v := by
  simp only [B_apply, mul_sum]; rw [sum_comm]; refine sum_congr rfl fun A _ => ?_
  --> A : ℕ;  x✝ : A ∈ range 4096
  --> ⊢ chi lo hi (n + ↑d - ↑(pc A)) * ⟪(m.φ A) u, (m.φ A) v⟫ = ∑ x ∈ range 4, wt lo hi (x + d) * (chi x x (n - ↑(pc A)) * ⟪(m.φ A) u, (m.φ A) v⟫)
  by_cases! l : n < pc A
  --> l : n < ↑(pc A)
  · simp only [(m.φ_cnt h A).null (sub_neg.2 (by exact_mod_cast l)), mul_zero, sum_const_zero]
  --> l : ↑(pc A) ≤ n
  · obtain ⟨k, rfl⟩ := Int.le.dest l
    --> k : ℕ;  h : m.Cnt (fun x => 1) u ↑(↑(pc A) + ↑k);  l : ↑(pc A) ≤ ↑(pc A) + ↑k
    --> ⊢ chi lo hi (↑(pc A) + ↑k + ↑d - ↑(pc A)) * ⟪(m.φ A) u, (m.φ A) v⟫ = ∑ x ∈ range 4, wt lo hi (x + d) * (chi x x (↑(pc A) + ↑k - ↑(pc A)) * ⟪(m.φ A) u, (m.φ A) v⟫)
    rw [sum_eq_single_of_mem (min k 3) (by grind), chi, chi, if_pos (c := ((min k 3 : ℕ) : ℤ) ≤ _ ∧ _) (by omega), one_mul, wt]
    --> ⊢ (if ↑lo ≤ min (↑(pc A) + ↑k + ↑d - ↑(pc A)) 3 ∧ min (↑(pc A) + ↑k + ↑d - ↑(pc A)) 3 ≤ ↑hi then 1 else 0) * ⟪(m.φ A) u, (m.φ A) v⟫ = (if lo ≤ min (min k 3 + d) 3 ∧ min (min k 3 + d) 3 ≤ hi then 1 else 0) * ⟪(m.φ A) u, (m.φ A) v⟫
    · congr 1; /-> ⊢ … = if … then 1 else 0 -/ exact if_congr (by omega) rfl rfl
    --> ⊢ ∀ b ∈ range 4, b ≠ min k 3 → wt lo hi (b + d) * (chi b b (↑(pc A) + ↑k - ↑(pc A)) * ⟪(m.φ A) u, (m.φ A) v⟫) = 0
    · intro s _ ne; rw [chi, if_neg (by omega)]; /-> s : ℕ;  a✝ : s ∈ range 4;  ne : s ≠ min k 3  ⊢ wt lo hi (s + d) * (0 * ⟪(m.φ A) u, (m.φ A) v⟫) = 0 -/ simp

theorem B_total (h : m.Cnt (fun _ => 1) u n) (v) : ∑ s ∈ range 4, m.B (chi s s) n u v = ⟪u, v⟫ := by
  have := m.B_split h 0 3 0 v
  --> this : ((m.B (chi 0 3) (n + ↑0)) u) v = ∑ s ∈ range 4, wt 0 3 (s + 0) * ((m.B (chi s s) n) u) v
  simp only [wt, zero_le, min_le_right, and_self, if_true, one_mul] at this
  --> this : ((m.B (chi 0 3) (n + ↑0)) u) v = ∑ x ∈ range 4, ((m.B (chi x x) n) u) v
  rw [← this, ← m.φ_complete, B_apply]; refine sum_congr rfl fun A _ => ?_
  --> A : ℕ;  x✝ : A ∈ range 4096
  --> ⊢ chi 0 3 (n + ↑0 - ↑(pc A)) * ⟪(m.φ A) u, (m.φ A) v⟫ = ⟪(m.φ A) u, (m.φ A) v⟫
  by_cases! l : n < pc A
  --> l : n < ↑(pc A)
  · simp only [(m.φ_cnt h A).null (sub_neg.2 (by exact_mod_cast l)), mul_zero]
  --> l : ↑(pc A) ≤ n
  · rw [chi, if_pos (by omega), one_mul]

end CAR
end Ry
end
end

-- Module Sos
section
/-! Sums of squares, in the sectors with 0, 1, 2 and more electrons outside the first six orbitals. -/
set_option maxHeartbeats 60000
set_option autoImplicit false
noncomputable section
namespace Ry
open QM Numerics Finset Function CAR
open scoped RealInnerProductSpace

abbrev Ten := ℕ → ℕ → ℕ → ℕ → ℝ
def S2 (M : ℕ) (F : ℕ → ℕ → ℝ) : ℝ := ∑ p ∈ range M, ∑ q ∈ range M, F p q
def S4 (M : ℕ) (F : Ten) : ℝ := ∑ p ∈ range M, ∑ q ∈ range M, ∑ r ∈ range M, ∑ t ∈ range M, F p q r t

variable {M : ℕ} {F G : Ten}
theorem S2_congr {F G : ℕ → ℕ → ℝ} (h : ∀ p < M, ∀ q < M, F p q = G p q) : S2 M F = S2 M G :=
  sum_congr rfl fun p hp => sum_congr rfl fun q hq => h p (mem_range.1 hp) q (mem_range.1 hq)
theorem S4_congr (h : ∀ p q r t, p < M → q < M → r < M → t < M → F p q r t = G p q r t) : S4 M F = S4 M G :=
  S2_congr fun p hp q hq => S2_congr fun r hr t ht => h p q r t hp hq hr ht
theorem S4_ext (h : ∀ p q r t, F p q r t = G p q r t) : S4 M F = S4 M G := S4_congr fun p q r t _ _ _ _ => h p q r t
theorem S2_swap (F : ℕ → ℕ → ℝ) : S2 M F = S2 M fun p q => F q p := sum_comm
theorem S4_12 (F : Ten) : S4 M F = S4 M fun p q r t => F q p r t := sum_comm
theorem S4_23 (F : Ten) : S4 M F = S4 M fun p q r t => F p r q t := sum_congr rfl fun _ _ => sum_comm
theorem S4_34 (F : Ten) : S4 M F = S4 M fun p q r t => F p q t r := S2_congr fun _ _ _ _ => sum_comm
theorem S4_prtq (F : Ten) : S4 M F = S4 M fun p q r t => F p r t q := (S4_34 _).trans (S4_23 _)
theorem S4_ptrq (F : Ten) : S4 M F = S4 M fun p q r t => F p t r q := (S4_prtq _).trans (S4_34 _)
theorem S4_rtpq (F : Ten) : S4 M F = S4 M fun p q r t => F r t p q := (S4_23 _).trans ((S4_12 _).trans (S4_prtq _))
theorem S4_qptr (F : Ten) : S4 M F = S4 M fun p q r t => F q p t r := (S4_12 _).trans (S4_34 _)
theorem S4_add : S4 M (fun p q r t => F p q r t + G p q r t) = S4 M F + S4 M G := by simp only [S4, sum_add_distrib]
theorem S4_mul (c : ℝ) : S4 M (fun p q r t => c * F p q r t) = c * S4 M F := by simp only [S4, mul_sum]
theorem S2_add {F G : ℕ → ℕ → ℝ} : S2 M (fun p q => F p q + G p q) = S2 M F + S2 M G := by simp only [S2, sum_add_distrib]
theorem S2_mul {F : ℕ → ℕ → ℝ} (c : ℝ) : S2 M (fun p q => c * F p q) = c * S2 M F := by simp only [S2, mul_sum]

theorem sum_dl {q} (hq : q < M) (f : ℕ → ℝ) : ∑ t ∈ range M, dl q t * f t = f q := by simp [dl, hq]
theorem sum_cut {V : Type*} [AddCommMonoid V] {R} (h : R ≤ M) (f : ℕ → V) : ∑ t ∈ range M, (if t < R then f t else 0) = ∑ t ∈ range R, f t := by
  rw [← sum_filter]; congr 1; ext; simp only [mem_filter, mem_range]; omega
theorem sum_two' {V : Type*} [AddCommMonoid V] (f : ℕ → V) : ∑ i ∈ range 2, f i = f 0 + f 1 := by simp [sum_range_succ]

/-- The mode of orbital `p` and spin `σ`. -/
def md (p σ : ℕ) : ℕ := 2 * p + σ
theorem sum_md {V : Type*} [AddCommMonoid V] (n) (f : ℕ → V) : ∑ i ∈ range (2 * n), f i = ∑ p ∈ range n, (f (md p 0) + f (md p 1)) := by
  induction n with
  --> ⊢ ∑ i ∈ range (2 * 0), f i = ∑ p ∈ range 0, (f (md p 0) + f (md p 1))
  | zero => rfl
  --> ih : ∑ i ∈ range (2 * n), f i = ∑ p ∈ range n, (f (md p 0) + f (md p 1))
  --> ⊢ ∑ i ∈ range (2 * (n + 1)), f i = ∑ p ∈ range (n + 1), (f (md p 0) + f (md p 1))
  | succ n ih => rw [Nat.mul_succ, sum_range_succ, sum_range_succ, sum_range_succ, ih, add_assoc]; /-> ⊢ ∑ p ∈ range n, (f (md p 0) + f (md p 1)) + (f (2 * n) + f (2 * n + 1)) = ∑ x ∈ range n, (f (md x 0) + f (md x 1)) + (f (md n 0) + f (md n 1)) -/ rfl
@[simp] theorem md0 (p) : md p 0 / 2 = p := by unfold md; /-> ⊢ (2 * p + 0) / 2 = p -/ omega
@[simp] theorem md1 (p) : md p 1 / 2 = p := by unfold md; omega
@[simp] theorem md0' (p) : md p 0 % 2 = 0 := by unfold md; omega
@[simp] theorem md1' (p) : md p 1 % 2 = 1 := by unfold md; omega
theorem dl_md (p q σ) : dl (md p σ) (md q σ) = dl p q := by simp [dl, md]
theorem dl_01 (p q) : dl (md p 0) (md q 1) = 0 := if_neg (by unfold md; omega)
theorem dl_10 (p q) : dl (md p 1) (md q 0) = 0 := if_neg (by unfold md; omega)

structure St extends CAR where
  N : ℕ
  ψ : Fock
  num : toCAR.Cnt (fun _ => 1) ψ (N : ℤ)
  unit : ⟪ψ, ψ⟫ = 1

structure Co where
  c : ℕ → ℝ
  h : ℕ → ℕ → ℕ → ℝ
  Y : ℕ → Ten

namespace St
variable (m : St) (χ : ℤ → ℝ)

def w (d : ℕ) : ℝ := m.B χ (m.N + d) m.ψ m.ψ
def g1 (d p q : ℕ) : ℝ := m.B χ (m.N - 1 + d) (m.a p m.ψ) (m.a q m.ψ)
def g2 (d p q r t : ℕ) : ℝ := m.B χ (m.N - 2 + d) (m.a q (m.a p m.ψ)) (m.a t (m.a r m.ψ))
def γ (d p q : ℕ) : ℝ := m.g1 χ d (md p 0) (md q 0) + m.g1 χ d (md p 1) (md q 1)
def Γ (d p q r t : ℕ) : ℝ := m.g2 χ d (md p 0) (md q 0) (md r 0) (md t 0) + m.g2 χ d (md p 0) (md q 1) (md r 0) (md t 1) +
  m.g2 χ d (md p 1) (md q 0) (md r 1) (md t 0) + m.g2 χ d (md p 1) (md q 1) (md r 1) (md t 1)

def v0 (c : ℕ → ℝ) : ℝ := ∑ s ∈ range 4, c s * m.w (chi s s) 0
def v1 (M : ℕ) (h : ℕ → ℕ → ℕ → ℝ) : ℝ := S2 M fun p q => ∑ s ∈ range 4, h s p q * m.γ (chi s s) 0 p q
def v2 (M : ℕ) (Y : ℕ → Ten) : ℝ := S4 M fun p q r t => ∑ s ∈ range 4, Y s p q r t * m.Γ (chi s s) 0 p q r t
def val (M : ℕ) (x : Co) : ℝ := m.v0 x.c + m.v1 M x.h + m.v2 M x.Y

theorem g2_swap (d p q r t) : m.g2 χ d p q t r = -m.g2 χ d p q r t := by rw [g2, m.aa r t, map_neg]; /-> ⊢ -((m.B χ (↑m.N - 2 + ↑d)) ((m.a q) ((m.a p) m.ψ))) ((m.a t) ((m.a r) m.ψ)) = -m.g2 χ d p q r t -/ rfl
theorem g2_comm (d p q r t) : m.g2 χ d p q r t = m.g2 χ d r t p q := m.B_comm ..
theorem g2_both (d p q r t) : m.g2 χ d q p t r = m.g2 χ d p q r t := by rw [g2_swap, g2_comm, g2_swap, g2_comm, neg_neg]
theorem γ_comm (d p q) : m.γ χ d p q = m.γ χ d q p := congrArg₂ (· + ·) (m.B_comm ..) (m.B_comm ..)
theorem Γ_comm (d p q r t) : m.Γ χ d p q r t = m.Γ χ d r t p q := by simp only [Γ, m.g2_comm χ d (md p _)]
theorem Γ_both (d p q r t) : m.Γ χ d q p t r = m.Γ χ d p q r t := by simp only [Γ, m.g2_both χ d (md p _) (md q _)]; /-> ⊢ m.g2 χ d (md p 0) (md q 0) (md r 0) (md t 0) + m.g2 χ d (md p 1) (md q 0) (md r 1) (md t 0) + m.g2 χ d (md p 0) (md q 1) (md r 0) (md t 1) + m.g2 χ d (md p 1) (md q 1) (md r 1) (md t 1) = m.g2 χ d (md p 0) (md q 0) (md r 0) (md t 0) + m.g2 χ d (md p 0) (md q 1) (md r 0) (md t 1) + m.g2 χ d (md p 1) (md q 0) (md r 1) (md t 0) + m.g2 χ d (md p 1) (md q 1) (md r 1) (md t 1) -/ ring

theorem num1 (p) : m.Cnt (fun _ => 1) (m.a p m.ψ) (m.N - 1 : ℤ) := by simpa using m.num.a p
theorem num2 (p q) : m.Cnt (fun _ => 1) (m.a q (m.a p m.ψ)) (m.N - 2 : ℤ) := by convert (m.num1 p).a q using 1; push_cast; /-> ⊢ ↑m.N - 2 = ↑m.N - 1 - 1 -/ ring

theorem w_split (lo hi d) : m.w (chi lo hi) d = ∑ s ∈ range 4, wt lo hi (s + d) * m.w (chi s s) 0 := by
  rw [w, m.B_split m.num]; /-> ⊢ ∑ s ∈ range 4, wt lo hi (s + d) * ((m.B (chi s s) ↑m.N) m.ψ) m.ψ = … -/ simp only [w, Nat.cast_zero, add_zero]
theorem γ_split (lo hi d p q) : m.γ (chi lo hi) d p q = ∑ s ∈ range 4, wt lo hi (s + d) * m.γ (chi s s) 0 p q := by
  simp only [γ, g1, m.B_split (m.num1 _) lo hi d, Nat.cast_zero, add_zero, mul_add, sum_add_distrib]
theorem Γ_split (lo hi d p q r t) : m.Γ (chi lo hi) d p q r t = ∑ s ∈ range 4, wt lo hi (s + d) * m.Γ (chi s s) 0 p q r t := by
  simp only [Γ, g2, m.B_split (m.num2 _ _) lo hi d, Nat.cast_zero, add_zero, mul_add, sum_add_distrib]

theorem v0_add (a b) : m.v0 (fun s => a s + b s) = m.v0 a + m.v0 b := by simp only [v0, add_mul, sum_add_distrib]
theorem v1_add (a b) : m.v1 M (fun s p q => a s p q + b s p q) = m.v1 M a + m.v1 M b := by simp only [v1, S2, add_mul, sum_add_distrib]
theorem v2_add (a b) : m.v2 M (fun s p q r t => a s p q r t + b s p q r t) = m.v2 M a + m.v2 M b := by simp only [v2, S4, add_mul, sum_add_distrib]
theorem v2_mul (c : ℝ) (a) : m.v2 M (fun s p q r t => c * a s p q r t) = c * m.v2 M a := by simp only [v2, S4, mul_sum, mul_assoc]
theorem v1_mul (c : ℝ) (a) : m.v1 M (fun s p q => c * a s p q) = c * m.v1 M a := by simp only [v1, S2, mul_sum, mul_assoc]
theorem v1_sum (n) (a : ℕ → ℕ → ℕ → ℕ → ℝ) : m.v1 M (fun s p q => ∑ k ∈ range n, a k s p q) = ∑ k ∈ range n, m.v1 M (a k) := by
  induction n with
  --> ⊢ (m.v1 M fun s p q => ∑ k ∈ range 0, a k s p q) = ∑ k ∈ range 0, m.v1 M (a k)
  | zero => simp [v1, S2]
  --> ih : (m.v1 M fun s p q => ∑ k ∈ range n, a k s p q) = ∑ k ∈ range n, m.v1 M (a k)
  --> ⊢ (m.v1 M fun s p q => ∑ k ∈ range (n + 1), a k s p q) = ∑ k ∈ range (n + 1), m.v1 M (a k)
  | succ n ih => simp only [sum_range_succ, v1_add, ih]
theorem v0_sum (n) (a : ℕ → ℕ → ℝ) : m.v0 (fun s => ∑ k ∈ range n, a k s) = ∑ k ∈ range n, m.v0 (a k) := by
  simp only [v0, sum_mul]; /-> ⊢ ∑ x ∈ range 4, ∑ i ∈ range n, a i x * m.w (chi x x) 0 = ∑ k ∈ range n, ∑ s ∈ range 4, a k s * m.w (chi s s) 0 -/ exact sum_comm

end St

/-- `x` in the sectors from `lo` to `hi`. -/
def sel (lo hi k : ℕ) (x : ℝ) : ℝ := if lo ≤ min k 3 ∧ min k 3 ≤ hi then x else 0
theorem sel_eq (lo hi k x) : sel lo hi k x = x * wt lo hi k := by simp [sel, wt]

namespace St
variable (m : St) (χ : ℤ → ℝ)
theorem v0_sel (lo hi d) (x : ℝ) : m.v0 (fun s => sel lo hi (s + d) x) = x * m.w (chi lo hi) d := by
  rw [w_split]; /-> ⊢ (m.v0 fun s => sel lo hi (s + d) x) = x * ∑ s ∈ range 4, wt lo hi (s + d) * m.w (chi s s) 0 -/ simp only [v0, sel_eq, mul_sum, mul_assoc]
theorem v1_sel (lo hi) (d : ℕ → ℕ → ℕ) (F : ℕ → ℕ → ℝ) :
    m.v1 M (fun s p q => sel lo hi (s + d p q) (F p q)) = S2 M fun p q => F p q * m.γ (chi lo hi) (d p q) p q :=
  S2_congr fun _ _ _ _ => by rw [γ_split]; /-> ⊢ ∑ s ∈ range 4, (fun s p q => sel lo hi (s + d p q) (F p q)) s x✝³ x✝¹ * m.γ (chi s s) 0 x✝³ x✝¹ = F x✝³ x✝¹ * ∑ s ∈ range 4, wt lo hi (s + d x✝³ x✝¹) * m.γ (chi s s) 0 x✝³ x✝¹ -/ simp only [sel_eq, mul_sum, mul_assoc]
theorem v2_sel (lo hi) (d : ℕ → ℕ → ℕ → ℕ → ℕ) (F : Ten) :
    m.v2 M (fun s p q r t => sel lo hi (s + d p q r t) (F p q r t)) = S4 M fun p q r t => F p q r t * m.Γ (chi lo hi) (d p q r t) p q r t :=
  S4_ext fun _ _ _ _ => by rw [Γ_split]; /-> ⊢ ∑ s ∈ range 4, (fun s p q r t => sel lo hi (s + d p q r t) (F p q r t)) s x✝³ x✝² x✝¹ x✝ * m.Γ (chi s s) 0 x✝³ x✝² x✝¹ x✝ = F x✝³ x✝² x✝¹ x✝ * ∑ s ∈ range 4, wt lo hi (s + d x✝³ x✝² x✝¹ x✝) * m.Γ (chi s s) 0 x✝³ x✝² x✝¹ x✝ -/ simp only [sel_eq, mul_sum, mul_assoc]

theorem pair_pos (lo hi n) {Z : Ten} (h : PosKernel fun x y : ℕ × ℕ => Z x.1 x.2 y.1 y.2) (v : ℕ → ℕ → Fock) :
    0 ≤ S4 M fun p q r t => Z p q r t * m.B (chi lo hi) n (v p q) (v r t) := by
  simpa only [sum_product, S4] using m.B_pos (chi_nonneg lo hi) h n (range M ×ˢ range M) fun x => v x.1 x.2

theorem D_pos (lo hi) {Z : Ten} (h : PosKernel fun x y : ℕ × ℕ => Z x.1 x.2 y.1 y.2) :
    0 ≤ m.v2 M fun s p q r t => sel lo hi (s + 0) (Z p q r t) := by
  have H (σ τ) := m.pair_pos (M := M) lo hi (m.N - 2 + (0 : ℕ)) h fun p q => m.a (md q τ) (m.a (md p σ) m.ψ)
  --> H : ∀ (σ τ : ℕ), 0 ≤ S4 M fun p q r t => Z p q r t * ((m.B (chi lo hi) (↑m.N - 2 + ↑0)) ((m.a (md q τ)) ((m.a (md p σ)) m.ψ))) ((m.a (md t τ)) ((m.a (md r σ)) m.ψ))
  rw [m.v2_sel lo hi fun _ _ _ _ => 0]; simp only [Γ, mul_add, S4_add]
  --> ⊢ 0 ≤ (((S4 M fun p q r t => Z p q r t * m.g2 (chi lo hi) 0 (md p 0) (md q 0) (md r 0) (md t 0)) + S4 M fun p q r t => Z p q r t * m.g2 (chi lo hi) 0 (md p 0) (md q 1) (md r 0) (md t 1)) + S4 M fun p q r t => Z p q r t * m.g2 (chi lo hi) 0 (md p 1) (md q 0) (md r 1) (md t 0)) + S4 M fun p q r t => Z p q r t * m.g2 (chi lo hi) 0 (md p 1) (md q 1) (md r 1) (md t 1)
  exact add_nonneg (add_nonneg (add_nonneg (H 0 0) (H 0 1)) (H 1 0)) (H 1 1)

theorem G_entry (p q r t) : m.B χ m.N (m.c q (m.a p m.ψ)) (m.c t (m.a r m.ψ)) =
    dl q t * m.g1 χ (out (q / 2)) p r - m.g2 χ (out (q / 2) + out (t / 2)) p t r q := by
  rw [B_cc, g1, g2]; push_cast; /-> ⊢ dl q t * ((m.B χ (↑m.N + ↑(out (q / 2)) - 1)) ((m.a p) m.ψ)) ((m.a r) m.ψ) - ((m.B χ (↑m.N + ↑(out (q / 2)) + ↑(out (t / 2)) - 2)) ((m.a t) ((m.a p) m.ψ))) ((m.a q) ((m.a r) m.ψ)) = dl q t * ((m.B χ (↑m.N - 1 + ↑(out (q / 2)))) ((m.a p) m.ψ)) ((m.a r) m.ψ) - ((m.B χ (↑m.N - 2 + (↑(out (q / 2)) + ↑(out (t / 2))))) ((m.a t) ((m.a p) m.ψ))) ((m.a q) ((m.a r) m.ψ)) -/ ring_nf

theorem G_const (p q) : m.B χ m.N (m.c q (m.a p m.ψ)) m.ψ = m.g1 χ (out (q / 2)) p q := by rw [B_adj, g1]; /-> ⊢ ((m.B χ (↑m.N + ↑(out (q / 2)) - 1)) ((m.a p) m.ψ)) ((m.a q) m.ψ) = ((m.B χ (↑m.N - 1 + ↑(out (q / 2)))) ((m.a p) m.ψ)) ((m.a q) m.ψ) -/ ring_nf

end St

def Gco (M lo hi : ℕ) (e : ℕ → ℕ → ℕ) (A B : ℕ → ℕ → ℝ) : Co where
  c s := sel lo hi (s + 0) (A 0 0)
  h s p r := sel lo hi (s + out r) (2 * A (e p r) 0) + ∑ q ∈ range M, sel lo hi (s + out q) (A (e p q) (e r q) + 3 * B (e p q) (e r q))
  Y s p q r t := sel lo hi (s + (out r + out q)) (A (e p r) (e t q) - B (e p r) (e t q)) + sel lo hi (s + (out t + out q)) (-2 * B (e p t) (e r q))

def Kco (N lo hi R : ℕ) (Z : ℕ → ℕ → ℝ) : Co where
  c _ := 0
  h s p q := sel lo hi (s + 0) (((N : ℝ) - 1) * Z p q)
  Y s p q r t := sel lo hi (s + out q) (if q = t ∧ q < R then -Z p r else 0)

def Hco (N lo hi R : ℕ) (Z : ℕ → ℕ → ℝ) : Co where
  c s := ∑ k ∈ range R, sel lo hi (s + out k) (2 * N * Z k k)
  h s p q := sel lo hi (s + (out p + out q)) ((1 - (N : ℝ)) * Z p q) + ∑ k ∈ range R, sel lo hi (s + (out k + out p)) (if p = q ∧ p < R then -2 * Z k k else 0)
  Y s p q r t := sel lo hi (s + (out p + out r + out q)) (if q = t ∧ q < R then Z p r else 0)

theorem S4_diag {R} (hR : R ≤ M) (Z : ℕ → ℕ → ℝ) (F : Ten) :
    S4 M (fun p q r t => (if q = t ∧ q < R then Z p r else 0) * F p q r t) = S2 M fun p r => Z p r * ∑ q ∈ range R, F p q r q := by
  rw [S4_23]; refine S2_congr fun p _ r _ => ?_
  --> p : ℕ;  x✝¹ : p < M;  r : ℕ;  x✝ : r < M
  --> ⊢ ∑ r_1 ∈ range M, ∑ t ∈ range M, (fun p q r t => (if r = t ∧ r < R then Z p q else 0) * F p r q t) p r r_1 t = Z p r * ∑ q ∈ range R, F p q r q
  rw [← sum_cut hR, mul_sum]; refine sum_congr rfl fun q hq => ?_
  --> q : ℕ;  hq : q ∈ range M  ⊢ ∑ t ∈ range M, … p r q t = Z p r * if q < R then F p q r q else 0
  simp [ite_and, mem_range.1 hq]

namespace St
variable (m : St) (χ : ℤ → ℝ)

theorem G_pos (lo hi e) {A B : ℕ → ℕ → ℝ} (hA : PosKernel A) (hB : PosKernel B) : 0 ≤ m.val M (Gco M lo hi e A B) := by
  let x (σ τ p q) := m.c (md q τ) (m.a (md p σ) m.ψ)
  have T := m.pair_pos (M := M) lo hi m.N (Z := fun p q r t => B (e p q) (e r t)) (hB.comp fun x : ℕ × ℕ => e x.1 x.2)
  --> T : ∀ (v : ℕ → ℕ → Fock), 0 ≤ S4 M fun p q r t => B (e p q) (e r t) * ((m.B (chi lo hi) ↑m.N) (v p q)) (v r t)
  have T := add_nonneg (mul_nonneg two_pos.le (add_nonneg (T (x 0 1)) (T (x 1 0)))) (T fun p q => x 0 0 p q - x 1 1 p q)
  --> T : 0 ≤ 2 * ((S4 M fun p q r t => B (e p q) (e r t) * ((m.B (chi lo hi) ↑m.N) (x 0 1 p q)) (x 0 1 r t)) + S4 M fun p q r t => B (e p q) (e r t) * ((m.B (chi lo hi) ↑m.N) (x 1 0 p q)) (x 1 0 r t)) + S4 M fun p q r t => B (e p q) (e r t) * ((m.B (chi lo hi) ↑m.N) (x 0 0 p q - x 1 1 p q)) (x 0 0 r t - x 1 1 r t)
  have S := m.B_pos (chi_nonneg lo hi) (hA.comp fun o : Option (ℕ × ℕ) => o.elim 0 fun x => e x.1 x.2) m.N (insertNone (range M ×ˢ range M))
    fun o => o.elim m.ψ fun y => x 0 0 y.1 y.2 + x 1 1 y.1 y.2
  --> S : 0 ≤ ∑ i ∈ insertNone (range M ×ˢ range M), ∑ j ∈ insertNone (range M ×ˢ range M), A (i.elim 0 fun x => e x.1 x.2) (j.elim 0 fun x => e x.1 x.2) * ((m.B (chi lo hi) ↑m.N) (i.elim m.ψ fun y => x 0 0 y.1 y.2 + x 1 1 y.1 y.2)) (j.elim m.ψ fun y => x 0 0 y.1 y.2 + x 1 1 y.1 y.2)
  simp only [sum_insertNone, Option.elim, sum_product, sum_add_distrib] at S
  have c1 : S2 M (fun p q => A (e p q) 0 * m.B (chi lo hi) m.N (x 0 0 p q + x 1 1 p q) m.ψ) +
      S2 M (fun p q => A 0 (e p q) * m.B (chi lo hi) m.N m.ψ (x 0 0 p q + x 1 1 p q)) = m.v1 M fun s p r => sel lo hi (s + out r) (2 * A (e p r) 0) := by
    rw [v1_sel, ← S2_add]; refine S2_congr fun p _ q _ => ?_
    --> p : ℕ;  x✝¹ : p < M;  q : ℕ;  x✝ : q < M  ⊢ … + … = 2 * A (e p q) 0 * m.γ (chi lo hi) (out q) p q
    rw [hA.symm 0, m.B_comm _ _ m.ψ]; simp only [map_add, LinearMap.add_apply, x, G_const, md0, md1, γ]; /-> ⊢ A (e p q) 0 * (m.g1 (chi lo hi) (out q) (md p 0) (md q 0) + m.g1 (chi lo hi) (out q) (md p 1) (md q 1)) + A (e p q) 0 * (m.g1 (chi lo hi) (out q) (md p 0) (md q 0) + m.g1 (chi lo hi) (out q) (md p 1) (md q 1)) = 2 * A (e p q) 0 * (m.g1 (chi lo hi) (out q) (md p 0) (md q 0) + m.g1 (chi lo hi) (out q) (md p 1) (md q 1)) -/ ring
  have c2 : m.v1 M (fun s p r => ∑ q ∈ range M, sel lo hi (s + out q) (A (e p q) (e r q) + 3 * B (e p q) (e r q))) =
      S4 M fun p q r t => dl q t * ((A (e p q) (e r t) + 3 * B (e p q) (e r t)) * m.γ (chi lo hi) (out q) p r) := by
    rw [v1_sum, S4_12]; refine sum_congr rfl fun q hq => ?_
    --> q : ℕ;  hq : q ∈ range M
    --> ⊢ (m.v1 M fun s p r => …) = ∑ q_1 ∈ range M, ∑ r ∈ range M, ∑ t ∈ range M, (fun p q r t => dl p t * ((A (e q p) (e r t) + 3 * B (e q p) (e r t)) * m.γ (chi lo hi) (out p) q r)) q q_1 r t
    rw [m.v1_sel lo hi fun _ _ => out q]; /-> ⊢ (S2 M fun p q_1 => (A (e p q) (e q_1 q) + 3 * B (e p q) (e q_1 q)) * m.γ (chi lo hi) (out q) p q_1) = … -/ exact S2_congr fun p _ r _ => by rw [sum_dl (mem_range.1 hq)]
  have c3 := (m.v2_sel (M := M) lo hi (fun _ q r _ => out r + out q) fun p q r t => A (e p r) (e t q) - B (e p r) (e t q)).trans
    (S4_prtq fun p q r t => (A (e p q) (e r t) - B (e p q) (e r t)) * m.Γ (chi lo hi) (out q + out t) p t q r).symm
  --> c3 : (m.v2 M fun s p q r t => sel lo hi (s + (out r + out q)) (A (e p r) (e t q) - B (e p r) (e t q))) = S4 M fun p q r t => (A (e p q) (e r t) - B (e p q) (e r t)) * m.Γ (chi lo hi) (out q + out t) p t q r
  have c4 := (m.v2_sel (M := M) lo hi (fun _ q _ t => out t + out q) fun p q r t => -2 * B (e p t) (e r q)).trans
    (S4_ptrq fun p q r t => -2 * B (e p q) (e r t) * m.Γ (chi lo hi) (out q + out t) p t r q).symm
  --> c4 : (m.v2 M fun s p q r t => sel lo hi (s + (out t + out q)) (-2 * B (e p t) (e r q))) = S4 M fun p q r t => -2 * B (e p q) (e r t) * m.Γ (chi lo hi) (out q + out t) p t r q
  have main : m.v1 M (fun s p r => ∑ q ∈ range M, sel lo hi (s + out q) (A (e p q) (e r q) + 3 * B (e p q) (e r q))) + m.v2 M (Gco M lo hi e A B).Y ≥
      S4 M fun p q r t => A (e p q) (e r t) * m.B (chi lo hi) m.N (x 0 0 p q + x 1 1 p q) (x 0 0 r t + x 1 1 r t) := by
    refine (le_add_of_nonneg_right T).trans_eq ?_
    simp only [Gco, v2_add]; rw [c2, c3, c4]; simp only [← S4_add, ← S4_mul]
    refine S4_ext fun p q r t => ?_
    --> p q r t : ℕ  ⊢ (long)
    simp only [x, map_add, map_sub, LinearMap.add_apply, LinearMap.sub_apply, G_entry, md0, md1, dl_md, dl_01, dl_10, γ, Γ,
      m.g2_swap _ _ _ _ (md r _) (md q _)]; ring
  simp only [val, Gco, v1_add, v0_sel, w, Nat.cast_zero, add_zero (m.N : ℤ)] at main ⊢
  --> main : (… + m.v2 M fun s p q r t => sel lo hi (s + (out r + out q)) (A (e p r) (e t q) - B (e p r) (e t q)) + sel lo hi (s + (out t + out q)) (-2 * B (e p t) (e r q))) ≥ …
  --> ⊢ 0 ≤ A 0 0 * ((m.B (chi lo hi) ↑m.N) m.ψ) m.ψ + ((m.v1 M fun s p q => sel lo hi (s + out q) (2 * A (e p q) 0)) + m.v1 M fun s p q => ∑ q_1 ∈ range M, sel lo hi (s + out q_1) (A (e p q_1) (e q q_1) + 3 * B (e p q_1) (e q q_1))) + m.v2 M fun s p q r t => sel lo hi (s + (out r + out q)) (A (e p r) (e t q) - B (e p r) (e t q)) + sel lo hi (s + (out t + out q)) (-2 * B (e p t) (e r q))
  simp only [S2, S4] at c1 main
  --> c1 : ∑ x_1 ∈ range M, ∑ x_2 ∈ range M, A (e x_1 x_2) 0 * ((m.B (chi lo hi) ↑m.N) (x 0 0 x_1 x_2 + x 1 1 x_1 x_2)) m.ψ + ∑ x_1 ∈ range M, ∑ x_2 ∈ range M, A 0 (e x_1 x_2) * ((m.B (chi lo hi) ↑m.N) m.ψ) (x 0 0 x_1 x_2 + x 1 1 x_1 x_2) = …
  --> main : … ≥ ∑ x_1 ∈ range M, ∑ x_2 ∈ range M, ∑ x_3 ∈ range M, ∑ x_4 ∈ range M, A (e x_1 x_2) (e x_3 x_4) * ((m.B (chi lo hi) ↑m.N) (x 0 0 x_1 x_2 + x 1 1 x_1 x_2)) (x 0 0 x_3 x_4 + x 1 1 x_3 x_4)
  linarith

def L (R : ℕ) (x : ℝ) (n : ℤ) : LinearMap.BilinForm ℝ Fock :=
  x • m.B χ n - ∑ r ∈ range (2 * R), (m.B χ (n + out (r / 2) - 1)).comp (m.a r) (m.a r)

theorem L_apply (R x n u v) : m.L χ R x n u v = x * m.B χ n u v - ∑ r ∈ range (2 * R), m.B χ (n + out (r / 2) - 1) (m.a r u) (m.a r v) := by
  simp only [L, LinearMap.sub_apply, LinearMap.sum_apply, LinearMap.smul_apply, LinearMap.BilinForm.comp_apply, smul_eq_mul]
theorem L_comm (R x n u v) : m.L χ R x n u v = m.L χ R x n v u := by
  simp only [L_apply, m.B_comm χ _ u, m.B_comm χ _ (m.a _ u)]

theorem L_six (t : ℝ) (n : ℤ) (u v) : m.L χ 6 (n - t) n u v = m.B (fun k => χ k * (k - t)) n u v := by
  rw [L_apply, sum_congr rfl (g := fun r => m.B χ (n - 1) (m.a r u) (m.a r v)) fun r hr => by rw [out, if_pos (by grind)]; simp, B_count]
  --> ⊢ (↑n - t) * ((m.B χ n) u) v - ((m.B (fun k => χ k * (↑n - ↑k)) n) u) v = …
  simp only [B_apply, mul_sum, ← sum_sub_distrib]; /-> ⊢ ∑ x ∈ range 4096, ((↑n - t) * (χ (n - ↑(pc x)) * ⟪(m.φ x) u, (m.φ x) v⟫) - χ (n - ↑(pc x)) * (↑n - ↑(n - ↑(pc x))) * ⟪(m.φ x) u, (m.φ x) v⟫) = ∑ A ∈ range 4096, χ (n - ↑(pc A)) * (↑(n - ↑(pc A)) - t) * ⟪(m.φ A) u, (m.φ A) v⟫ -/ exact sum_congr rfl fun _ _ => by ring

theorem L_pos {lo hi R t : ℕ} (h : R = 6 ∧ t ≤ lo ∨ 6 ≤ R ∧ t = 0) {n : ℤ} {v : ℕ → Fock} (hv : ∀ i, m.Cnt (fun _ => 1) (v i) n)
    {Z : ℕ → ℕ → ℝ} (hZ : PosKernel Z) : 0 ≤ S2 M fun p q => Z p q * m.L (chi lo hi) R (n - t) n (v p) (v q) := by
  have pos {u} (hu : m.Cnt (fun _ => 1) u n) : 0 ≤ m.L (chi lo hi) R (n - t) n u u := by
    rcases h with ⟨rfl, h⟩ | ⟨h, rfl⟩
    --> h : t ≤ lo  ⊢ 0 ≤ ((m.L (chi lo hi) 6 (↑n - ↑t) n) u) u
    · rw [L_six, B_apply]; refine sum_nonneg fun A _ => mul_nonneg ?_ real_inner_self_nonneg
      --> A : ℕ;  x✝ : A ∈ range 4096  ⊢ 0 ≤ chi lo hi (n - ↑(pc A)) * (↑(n - ↑(pc A)) - ↑t)
      generalize n - pc A = k
      --> k : ℤ  ⊢ 0 ≤ chi lo hi k * (↑k - ↑t)
      unfold chi; split_ifs with c
      --> c : ↑lo ≤ min k 3 ∧ min k 3 ≤ ↑hi  ⊢ 0 ≤ 1 * (↑k - ↑t)
      · rw [one_mul, sub_nonneg]; /-> ⊢ ↑t ≤ ↑k -/ exact_mod_cast (show (t : ℤ) ≤ k by omega)
      --> c : ¬(↑lo ≤ min k 3 ∧ min k 3 ≤ ↑hi)  ⊢ 0 ≤ 0 * (↑k - ↑t)
      · simp
    --> h : 6 ≤ R  ⊢ 0 ≤ ((m.L (chi lo hi) R (↑n - ↑0) n) u) u
    · have e := m.L_six (chi lo hi) 0 n u u
      --> e : ((m.L (chi lo hi) 6 (↑n - 0) n) u) u = ((m.B (fun k => chi lo hi k * (↑k - 0)) n) u) u
      have o := m.B_out (chi_nonneg lo hi) hu (Ico 12 (2 * R)) fun p hp => (mem_Ico.1 hp).1
      --> o : ∑ p ∈ Ico 12 (2 * R), ((m.B (chi lo hi) n) ((m.a p) u)) ((m.a p) u) ≤ ((m.B (fun k => chi lo hi k * ↑k) n) u) u
      simp only [L_apply, sub_zero, Nat.cast_zero] at e ⊢
      --> e : ↑n * ((m.B (chi lo hi) n) u) u - ∑ r ∈ range (2 * 6), ((m.B (chi lo hi) (n + ↑(out (r / 2)) - 1)) ((m.a r) u)) ((m.a r) u) = ((m.B (fun k => chi lo hi k * ↑k) n) u) u
      --> ⊢ 0 ≤ ↑n * ((m.B (chi lo hi) n) u) u - ∑ r ∈ range (2 * R), ((m.B (chi lo hi) (n + ↑(out (r / 2)) - 1)) ((m.a r) u)) ((m.a r) u)
      rw [← sum_range_add_sum_Ico _ (show 2 * 6 ≤ 2 * R by omega), sum_congr (s₁ := Ico _ _) rfl (g := fun r => m.B (chi lo hi) n (m.a r u) (m.a r u))
        fun r hr => by rw [out, if_neg (by grind)]; /-> r : ℕ;  hr : r ∈ Ico (2 * 6) (2 * R)  ⊢ ((m.B (chi lo hi) (n + ↑1 - 1)) ((m.a r) u)) ((m.a r) u) = ((m.B (chi lo hi) n) ((m.a r) u)) ((m.a r) u) -/ simp]
      --> ⊢ 0 ≤ ↑n * ((m.B (chi lo hi) n) u) u - (∑ k ∈ range (2 * 6), ((m.B (chi lo hi) (n + ↑(out (k / 2)) - 1)) ((m.a k) u)) ((m.a k) u) + ∑ r ∈ Ico (2 * 6) (2 * R), ((m.B (chi lo hi) n) ((m.a r) u)) ((m.a r) u))
      linarith
  have g : PosKernel fun i j => m.L (chi lo hi) R (n - t) n (v i) (v j) := ⟨fun _ _ => m.L_comm .., fun k c x =>
    (pos (Cnt.sum univ c fun i => hv (x i))).trans_eq (by
      --> k : ℕ;  c : Fin k → ℝ;  x : Fin k → ℕ
      --> ⊢ ((m.L (chi lo hi) R (↑n - ↑t) n) (∑ i, c i • v (x i))) (∑ i, c i • v (x i)) = ∑ i, ∑ j, c i * ((m.L (chi lo hi) R (↑n - ↑t) n) (v (x i))) (v (x j)) * c j
      rw [LinearMap.BilinForm.sum_left]; refine sum_congr rfl fun i _ => ?_
      --> i : Fin k;  x✝ : i ∈ univ
      --> ⊢ ((m.L (chi lo hi) R (↑n - ↑t) n) (c i • v (x i))) (∑ i, c i • v (x i)) = …
      rw [map_sum]; refine sum_congr rfl fun j _ => ?_
      --> j : Fin k;  x✝ : j ∈ univ  ⊢ … (c j • v (x j)) = …
      simp only [map_smul, LinearMap.smul_apply, smul_eq_mul]; /-> ⊢ c j * (c i * …) = c i * ((m.L (chi lo hi) R (↑n - ↑t) n) (v (x i))) (v (x j)) * c j -/ ring)⟩
  simpa only [one_mul, mul_one, id, S2] using (hZ.mul g).sum_nonneg (range M) (fun _ => 1) id

theorem L_a (R x) (d p q : ℕ) : m.L χ R x (m.N - 1 + d) (m.a (md p 0) m.ψ) (m.a (md q 0) m.ψ) + m.L χ R x (m.N - 1 + d) (m.a (md p 1) m.ψ) (m.a (md q 1) m.ψ) =
    x * m.γ χ d p q - ∑ r ∈ range R, m.Γ χ (d + out r) p r q r := by
  have e (o : ℕ) : (m.N : ℤ) - 1 + d + o - 1 = m.N - 2 + (d + o : ℕ) := by push_cast; /-> ⊢ ↑m.N - 1 + ↑d + ↑o - 1 = ↑m.N - 2 + (↑d + ↑o) -/ ring
  simp only [L_apply, sum_md, md0, md1, e, γ, Γ, g1, g2, sum_add_distrib]; ring

theorem L_ψ (R x) (d : ℕ) : m.L χ R x (m.N + d) m.ψ m.ψ = x * m.w χ d - ∑ r ∈ range R, m.γ χ (d + out r) r r := by
  have e (o : ℕ) : (m.N : ℤ) + d + o - 1 = m.N - 1 + (d + o : ℕ) := by push_cast; /-> ⊢ ↑m.N + ↑d + ↑o - 1 = ↑m.N - 1 + (↑d + ↑o) -/ ring
  simp only [L_apply, sum_md, md0, md1, e, γ, g1, w]

theorem K_val (lo hi) {n t R : ℕ} (hn : n + t = m.N) (hR : R ≤ M) (Z) : m.val M (Kco n lo hi R Z) =
    ∑ σ ∈ range 2, S2 M fun p q => Z p q * m.L (chi lo hi) R ((m.N - 1 : ℤ) - t) (m.N - 1) (m.a (md p σ) m.ψ) (m.a (md q σ) m.ψ) := by
  simp only [val, Kco]
  --> ⊢ (((m.v0 fun x => 0) + m.v1 M fun s p q => sel lo hi (s + 0) ((↑n - 1) * Z p q)) + m.v2 M fun s p q r t => sel lo hi (s + out q) (if q = t ∧ q < R then -Z p r else 0)) = …
  rw [v2_sel, m.v1_sel lo hi fun _ _ => 0, S4_diag hR fun p r => -Z p r, sum_two', show m.v0 (fun _ => 0) = 0 by simp [v0], zero_add, ← S2_add, ← S2_add]
  --> ⊢ (S2 M fun p q => (↑n - 1) * Z p q * m.γ (chi lo hi) 0 p q + -Z p q * ∑ q_1 ∈ range R, m.Γ (chi lo hi) (out q_1) p q_1 q q_1) = S2 M fun p q => Z p q * (… ((m.a (md p 0)) m.ψ)) ((m.a (md q 0)) m.ψ) + Z p q * ((m.L (chi lo hi) R (↑(↑m.N - 1) - ↑t) (↑m.N - 1)) ((m.a (md p 1)) m.ψ)) ((m.a (md q 1)) m.ψ)
  refine S2_congr fun p _ q _ => ?_
  --> p : ℕ;  x✝¹ : p < M;  q : ℕ;  x✝ : q < M
  --> ⊢ (↑n - 1) * Z p q * m.γ (chi lo hi) 0 p q + -Z p q * ∑ q_1 ∈ range R, m.Γ (chi lo hi) (out q_1) p q_1 q q_1 = Z p q * ((m.L (chi lo hi) R (↑(↑m.N - 1) - ↑t) (↑m.N - 1)) ((m.a (md p 0)) m.ψ)) ((m.a (md q 0)) m.ψ) + Z p q * ((m.L (chi lo hi) R (↑(↑m.N - 1) - ↑t) (↑m.N - 1)) ((m.a (md p 1)) m.ψ)) ((m.a (md q 1)) m.ψ)
  have := m.L_a (chi lo hi) R ((m.N - 1 : ℤ) - t) 0 p q
  --> this : ((m.L (chi lo hi) R (↑(↑m.N - 1) - ↑t) (↑m.N - 1 + ↑0)) ((m.a (md p 0)) m.ψ)) ((m.a (md q 0)) m.ψ) + ((m.L (chi lo hi) R (↑(↑m.N - 1) - ↑t) (↑m.N - 1 + ↑0)) ((m.a (md p 1)) m.ψ)) ((m.a (md q 1)) m.ψ) = (↑(↑m.N - 1) - ↑t) * m.γ (chi lo hi) 0 p q - ∑ r ∈ range R, m.Γ (chi lo hi) (0 + out r) p r q r
  simp only [Nat.cast_zero, add_zero, zero_add] at this
  --> this : ((m.L (chi lo hi) R (↑(↑m.N - 1) - ↑t) (↑m.N - 1)) ((m.a (md p 0)) m.ψ)) ((m.a (md q 0)) m.ψ) + ((m.L (chi lo hi) R (↑(↑m.N - 1) - ↑t) (↑m.N - 1)) ((m.a (md p 1)) m.ψ)) ((m.a (md q 1)) m.ψ) = … - ∑ x ∈ range R, m.Γ (chi lo hi) (out x) p x q x
  rw [← mul_add, this, ← hn]; push_cast; /-> ⊢ … = Z p q * ((↑n + ↑t - 1 - ↑t) * m.γ (chi lo hi) 0 p q - ∑ q_1 ∈ range R, m.Γ (chi lo hi) (out q_1) p q_1 q q_1) -/ ring

theorem K_pos {lo hi R t n : ℕ} (hn : n + t = m.N) (hR : R ≤ M) (h : R = 6 ∧ t ≤ lo ∨ 6 ≤ R ∧ t = 0) {Z : ℕ → ℕ → ℝ} (hZ : PosKernel Z) :
    0 ≤ m.val M (Kco n lo hi R Z) := by
  rw [m.K_val lo hi hn hR]; /-> ⊢ 0 ≤ ∑ σ ∈ range 2, S2 M fun p q => Z p q * ((m.L (chi lo hi) R (↑(↑m.N - 1) - ↑t) (↑m.N - 1)) ((m.a (md p σ)) m.ψ)) ((m.a (md q σ)) m.ψ) -/ exact sum_nonneg fun σ _ => m.L_pos h (fun _ => m.num1 _) hZ

theorem L_zero {s : ℕ} (hs : s < 3) (n : ℤ) (u v) : m.L (chi s s) 6 (n - s) n u v = 0 := by
  rw [L_six, B_apply]; refine sum_eq_zero fun A _ => ?_
  --> A : ℕ;  x✝ : A ∈ range 4096
  --> ⊢ chi s s (n - ↑(pc A)) * (↑(n - ↑(pc A)) - ↑s) * ⟪(m.φ A) u, (m.φ A) v⟫ = 0
  generalize n - pc A = k
  --> k : ℤ  ⊢ chi s s k * (↑k - ↑s) * ⟪(m.φ A) u, (m.φ A) v⟫ = 0
  unfold chi; split_ifs with c
  --> c : ↑s ≤ min k 3 ∧ min k 3 ≤ ↑s  ⊢ 1 * (↑k - ↑s) * ⟪(m.φ A) u, (m.φ A) v⟫ = 0
  · simp [show k = s by omega]
  --> c : ¬(↑s ≤ min k 3 ∧ min k 3 ≤ ↑s)  ⊢ 0 * (↑k - ↑s) * ⟪(m.φ A) u, (m.φ A) v⟫ = 0
  · simp

theorem K_zero {s n : ℕ} (hn : n + s = m.N) (hs : s < 3) (hR : 6 ≤ M) (Z) : m.val M (Kco n s s 6 Z) = 0 := by
  rw [m.K_val s s hn hR]; /-> ⊢ (∑ σ ∈ range 2, S2 M fun p q => Z p q * ((m.L (chi s s) 6 (↑(↑m.N - 1) - ↑s) (↑m.N - 1)) ((m.a (md p σ)) m.ψ)) ((m.a (md q σ)) m.ψ)) = 0 -/ simp only [m.L_zero hs, mul_zero, S2, sum_const_zero]

theorem L_adj {R p} (hp : p < 2 * R) (x n u v) : m.L χ R x n (m.c p u) v = m.L χ R (x - 1) (n + out (p / 2) - 1) u (m.a p v) := by
  have e (r : ℕ) : m.B χ (n + out (r / 2) - 1) (m.a r (m.c p u)) (m.a r v) = dl p r * m.B χ (n + out (r / 2) - 1) u (m.a r v) +
      m.B χ (n + out (p / 2) - 1 + out (r / 2) - 1) (m.a r u) (m.a r (m.a p v)) := by
    rw [m.ac, map_sub, map_smul, LinearMap.sub_apply, LinearMap.smul_apply, B_adj, m.aa p r, map_neg, smul_eq_mul, show dl r p = dl p r by simp [dl, eq_comm]]
    --> ⊢ … - -((m.B χ (n + ↑(out (r / 2)) - 1 + ↑(out (p / 2)) - 1)) ((m.a r) u)) ((m.a r) ((m.a p) v)) = dl p r * ((m.B χ (n + ↑(out (r / 2)) - 1)) u) ((m.a r) v) + …
    ring_nf
  simp only [L_apply, e, sum_add_distrib, sum_dl hp, B_adj]; /-> ⊢ x * ((m.B χ (n + ↑(out (p / 2)) - 1)) u) ((m.a p) v) - (((m.B χ (n + ↑(out (p / 2)) - 1)) u) ((m.a p) v) + ∑ x ∈ range (2 * R), ((m.B χ (n + ↑(out (p / 2)) - 1 + ↑(out (x / 2)) - 1)) ((m.a x) u)) ((m.a x) ((m.a p) v))) = (x - 1) * ((m.B χ (n + ↑(out (p / 2)) - 1)) u) ((m.a p) v) - ∑ x ∈ range (2 * R), ((m.B χ (n + ↑(out (p / 2)) - 1 + ↑(out (x / 2)) - 1)) ((m.a x) u)) ((m.a x) ((m.a p) v)) -/ ring

theorem H_val (lo hi) {n t R : ℕ} (hn : n + t = m.N) (hR : R ≤ M) {Z : ℕ → ℕ → ℝ} (hZ : ∀ p q, ¬(p < R ∧ q < R) → Z p q = 0) : m.val M (Hco n lo hi R Z) =
    ∑ σ ∈ range 2, S2 M fun p q => Z p q * m.L (chi lo hi) R ((m.N + 1 : ℤ) - t) (m.N + 1) (m.c (md p σ) m.ψ) (m.c (md q σ) m.ψ) := by
  have e {p q : ℕ} (hp : p < 2 * R) (hq : q < 2 * R) : m.L (chi lo hi) R ((m.N + 1 : ℤ) - t) (m.N + 1) (m.c p m.ψ) (m.c q m.ψ) =
      dl p q * m.L (chi lo hi) R n (m.N + out (p / 2)) m.ψ m.ψ - m.L (chi lo hi) R (n - 1) (m.N - 1 + (out (p / 2) + out (q / 2) : ℕ)) (m.a p m.ψ) (m.a q m.ψ) := by
    rw [m.L_adj _ hp, m.ac, map_sub, map_smul, m.L_comm _ _ _ _ m.ψ (m.c _ _), m.L_adj _ hq, smul_eq_mul, ← hn]; push_cast; /-> ⊢ dl p q * ((m.L (chi lo hi) R (↑n + ↑t + 1 - ↑t - 1) (↑n + ↑t + 1 + ↑(out (p / 2)) - 1)) m.ψ) m.ψ - ((m.L (chi lo hi) R (↑n + ↑t + 1 - ↑t - 1 - 1) (↑n + ↑t + 1 + ↑(out (p / 2)) - 1 + ↑(out (q / 2)) - 1)) ((m.a p) m.ψ)) ((m.a q) m.ψ) = dl p q * ((m.L (chi lo hi) R (↑n) (↑n + ↑t + ↑(out (p / 2)))) m.ψ) m.ψ - ((m.L (chi lo hi) R (↑n - 1) (↑n + ↑t - 1 + (↑(out (p / 2)) + ↑(out (q / 2))))) ((m.a p) m.ψ)) ((m.a q) m.ψ) -/ ring_nf
  rw [sum_two', ← S2_add, S2_congr (G := fun p q => dl p q * (if p < R then 2 * Z p q * m.L (chi lo hi) R n (m.N + out p) m.ψ m.ψ else 0) +
    ((1 - n) * Z p q * m.γ (chi lo hi) (out p + out q) p q + Z p q * ∑ r ∈ range R, m.Γ (chi lo hi) (out p + out q + out r) p r q r))]
  --> ⊢ m.val M (Hco n lo hi R Z) = S2 M fun p q => (dl p q * if p < R then 2 * Z p q * ((m.L (chi lo hi) R (↑n) (↑m.N + ↑(out p))) m.ψ) m.ψ else 0) + ((1 - ↑n) * Z p q * m.γ (chi lo hi) (out p + out q) p q + Z p q * ∑ r ∈ range R, m.Γ (chi lo hi) (out p + out q + out r) p r q r)
  · simp only [val, Hco, S2_add, v1_add, v1_sum, v0_sum, v0_sel, v1_sel, v2_sel]
    rw [S4_diag hR Z]
    suffices S2 M (fun p q => dl p q * (if p < R then 2 * Z p q * m.L (chi lo hi) R n (m.N + out p) m.ψ m.ψ else 0)) =
      ∑ k ∈ range R, 2 * n * Z k k * m.w (chi lo hi) (out k) +
      ∑ k ∈ range R, S2 M fun p q => (if p = q ∧ p < R then -2 * Z k k else 0) * m.γ (chi lo hi) (out k + out p) p q by linarith
    rw [S2, sum_congr rfl fun p hp => sum_dl (mem_range.1 hp) _, sum_cut hR, ← sum_add_distrib]
    --> ⊢ ∑ t ∈ range R, 2 * Z t t * ((m.L (chi lo hi) R (↑n) (↑m.N + ↑(out t))) m.ψ) m.ψ = ∑ x ∈ range R, (2 * ↑n * Z x x * m.w (chi lo hi) (out x) + S2 M fun p q => (if p = q ∧ p < R then -2 * Z x x else 0) * m.γ (chi lo hi) (out x + out p) p q)
    refine sum_congr rfl fun k _ => ?_
    --> k : ℕ;  x✝ : k ∈ range R
    --> ⊢ 2 * Z k k * ((m.L (chi lo hi) R (↑n) (↑m.N + ↑(out k))) m.ψ) m.ψ = 2 * ↑n * Z k k * m.w (chi lo hi) (out k) + S2 M fun p q => (if p = q ∧ p < R then -2 * Z k k else 0) * m.γ (chi lo hi) (out k + out p) p q
    rw [L_ψ, S2, sum_congr (s₁ := range M) rfl (g := fun p => if p < R then -2 * Z k k * m.γ (chi lo hi) (out k + out p) p p else 0)
      fun p hp => by simp [ite_and, mem_range.1 hp], sum_cut hR, ← mul_sum]; /-> ⊢ 2 * Z k k * (↑n * m.w (chi lo hi) (out k) - ∑ r ∈ range R, m.γ (chi lo hi) (out k + out r) r r) = … + -2 * Z k k * ∑ i ∈ range R, m.γ (chi lo hi) (out k + out i) i i -/ ring
  --> ⊢ ∀ p < M, ∀ q < M, Z p q * (… ((m.c (md p 0)) m.ψ)) ((m.c (md q 0)) m.ψ) + Z p q * ((m.L (chi lo hi) R (↑(↑m.N + 1) - ↑t) (↑m.N + 1)) ((m.c (md p 1)) m.ψ)) ((m.c (md q 1)) m.ψ) = (dl p q * if p < R then 2 * Z p q * ((m.L (chi lo hi) R (↑n) (↑m.N + ↑(out p))) m.ψ) m.ψ else 0) + ((1 - ↑n) * Z p q * m.γ (chi lo hi) (out p + out q) p q + Z p q * ∑ r ∈ range R, m.Γ (chi lo hi) (out p + out q + out r) p r q r)
  · intro p _ q _
    --> p : ℕ;  a✝¹ : p < M;  q : ℕ;  a✝ : q < M
    by_cases c : p < R ∧ q < R
    --> c : p < R ∧ q < R
    · rw [e (by unfold md; omega) (by unfold md; omega), e (by unfold md; omega) (by unfold md; omega), if_pos c.1]
      simp only [md0, md1, dl_md]
      --> ⊢ Z p q * (dl p q * … - ((m.L (chi lo hi) R (↑n - 1) (↑m.N - 1 + ↑(out p + out q))) ((m.a (md p 0)) m.ψ)) ((m.a (md q 0)) m.ψ)) + Z p q * (dl p q * ((m.L (chi lo hi) R (↑n) (↑m.N + ↑(out p))) m.ψ) m.ψ - ((m.L (chi lo hi) R (↑n - 1) (↑m.N - 1 + ↑(out p + out q))) ((m.a (md p 1)) m.ψ)) ((m.a (md q 1)) m.ψ)) = dl p q * (2 * Z p q * ((m.L (chi lo hi) R (↑n) (↑m.N + ↑(out p))) m.ψ) m.ψ) + …
      linear_combination -Z p q * m.L_a (chi lo hi) R (n - 1) (out p + out q) p q
    --> c : ¬(p < R ∧ q < R)
    · simp [hZ p q c]

theorem H_pos {lo hi R t n : ℕ} (hn : n + t = m.N) (hR : R ≤ M) (h : R = 6 ∧ t ≤ lo ∨ 6 ≤ R ∧ t = 0) {Z : ℕ → ℕ → ℝ} (hZ : PosKernel Z)
    (h0 : ∀ p q, ¬(p < R ∧ q < R) → Z p q = 0) : 0 ≤ m.val M (Hco n lo hi R Z) := by
  rw [m.H_val lo hi hn hR h0]; /-> ⊢ 0 ≤ ∑ σ ∈ range 2, S2 M fun p q => Z p q * ((m.L (chi lo hi) R (↑(↑m.N + 1) - ↑t) (↑m.N + 1)) ((m.c (md p σ)) m.ψ)) ((m.c (md q σ)) m.ψ) -/ exact sum_nonneg fun σ _ => m.L_pos h (fun i => by simpa using m.num.c (md i σ)) hZ

theorem H_zero {s n : ℕ} (hn : n + s = m.N) (hs : s < 3) (hR : 6 ≤ M) {Z : ℕ → ℕ → ℝ} (h0 : ∀ p q, ¬(p < 6 ∧ q < 6) → Z p q = 0) :
    m.val M (Hco n s s 6 Z) = 0 := by
  rw [m.H_val s s hn hR h0]; /-> ⊢ (∑ σ ∈ range 2, S2 M fun p q => Z p q * ((m.L (chi s s) 6 (↑(↑m.N + 1) - ↑s) (↑m.N + 1)) ((m.c (md p σ)) m.ψ)) ((m.c (md q σ)) m.ψ)) = 0 -/ simp only [m.L_zero hs, mul_zero, S2, sum_const_zero]

/-! ## Small residuals -/

theorem B_abs (lo hi n u v) : |m.B (chi lo hi) n u v| ≤ (m.B (chi lo hi) n u u + m.B (chi lo hi) n v v) / 2 := by
  have pos (u) : 0 ≤ m.B (chi lo hi) n u u := by
    rw [B_apply]; /-> ⊢ 0 ≤ ∑ A ∈ range 4096, chi lo hi (n - ↑(pc A)) * ⟪(m.φ A) u, (m.φ A) u⟫ -/ exact sum_nonneg fun _ _ => mul_nonneg (chi_nonneg ..) real_inner_self_nonneg
  have a := pos (u + v); have b := pos (u - v)
  --> a : 0 ≤ ((m.B (chi lo hi) n) (u + v)) (u + v);  b : 0 ≤ ((m.B (chi lo hi) n) (u - v)) (u - v)
  simp only [map_add, map_sub, LinearMap.add_apply, LinearMap.sub_apply, m.B_comm _ _ v u] at a b
  --> a : 0 ≤ ((m.B (chi lo hi) n) u) u + ((m.B (chi lo hi) n) u) v + (((m.B (chi lo hi) n) u) v + ((m.B (chi lo hi) n) v) v)
  --> b : 0 ≤ ((m.B (chi lo hi) n) u) u - ((m.B (chi lo hi) n) u) v - (((m.B (chi lo hi) n) u) v - ((m.B (chi lo hi) n) v) v)
  rw [abs_le]; /-> ⊢ -(… / 2) ≤ ((m.B (chi lo hi) n) u) v ∧ ((m.B (chi lo hi) n) u) v ≤ (((m.B (chi lo hi) n) u) u + ((m.B (chi lo hi) n) v) v) / 2 -/ constructor <;> linarith

theorem γ_total (p q) : ∑ s ∈ range 4, m.γ (chi s s) 0 p q = ∑ σ ∈ range 2, ⟪m.a (md p σ) m.ψ, m.a (md q σ) m.ψ⟫ := by
  simp only [γ, g1, sum_add_distrib, Nat.cast_zero, add_zero, m.B_total (m.num1 _), sum_two']
theorem Γ_total (p q r t) : ∑ s ∈ range 4, m.Γ (chi s s) 0 p q r t =
    ∑ σ ∈ range 2, ∑ τ ∈ range 2, ⟪m.a (md q τ) (m.a (md p σ) m.ψ), m.a (md t τ) (m.a (md r σ) m.ψ)⟫ := by
  simp only [Γ, g2, sum_add_distrib, Nat.cast_zero, add_zero, m.B_total (m.num2 _ _), sum_two']; ring

theorem small_neg {τ a b c : ℝ} (ha : |a| ≤ τ) (hb : |b| ≤ c) : -τ * c ≤ a * b := by
  have := mul_le_mul ha hb (abs_nonneg _) ((abs_nonneg _).trans ha)
  --> this : |a| * |b| ≤ τ * c
  rw [← abs_mul] at this; /-> this : |a * b| ≤ τ * c -/ linarith [neg_abs_le (a * b)]

theorem abs_two {a b c d e f : ℝ} (h : |a| ≤ (b + c) / 2) (g : |d| ≤ (e + f) / 2) : |a + d| ≤ ((b + e) + (c + f)) / 2 := by
  linarith [abs_add_le a d]
theorem γ_abs (s p q) : |m.γ (chi s s) 0 p q| ≤ (m.γ (chi s s) 0 p p + m.γ (chi s s) 0 q q) / 2 := by
  simp only [γ, g1]; exact abs_two (m.B_abs _ _ _ _ _) (m.B_abs _ _ _ _ _)
theorem Γ_abs (s p q r t) : |m.Γ (chi s s) 0 p q r t| ≤ (m.Γ (chi s s) 0 p q p q + m.Γ (chi s s) 0 r t r t) / 2 := by
  simp only [Γ, g2]; exact abs_two (abs_two (abs_two (m.B_abs _ _ _ _ _) (m.B_abs _ _ _ _ _)) (m.B_abs _ _ _ _ _)) (m.B_abs _ _ _ _ _)

theorem trace1 : ∑ p ∈ range M, ∑ s ∈ range 4, m.γ (chi s s) 0 p p ≤ m.N := by
  have := m.num.le (range (2 * M))
  --> this : ∑ p ∈ range (2 * M), ↑1 * ⟪(m.a p) m.ψ, (m.a p) m.ψ⟫ ≤ ↑↑m.N * ⟪m.ψ, m.ψ⟫
  rw [sum_md, m.unit] at this
  --> this : ∑ p ∈ range M, (↑1 * ⟪(m.a (md p 0)) m.ψ, (m.a (md p 0)) m.ψ⟫ + ↑1 * ⟪(m.a (md p 1)) m.ψ, (m.a (md p 1)) m.ψ⟫) ≤ ↑↑m.N * 1
  simp only [Nat.cast_one, one_mul, mul_one, Int.cast_natCast] at this
  --> this : ∑ x ∈ range M, (⟪(m.a (md x 0)) m.ψ, (m.a (md x 0)) m.ψ⟫ + ⟪(m.a (md x 1)) m.ψ, (m.a (md x 1)) m.ψ⟫) ≤ ↑m.N
  simp only [γ_total, sum_two']; /-> ⊢ ∑ x ∈ range M, (⟪(m.a (md x 0)) m.ψ, (m.a (md x 0)) m.ψ⟫ + ⟪(m.a (md x 1)) m.ψ, (m.a (md x 1)) m.ψ⟫) ≤ ↑m.N -/ exact this

theorem trace2 (hN : 1 ≤ m.N) : S2 M (fun p q => ∑ s ∈ range 4, m.Γ (chi s s) 0 p q p q) ≤ m.N * m.N := by
  have N1 : (1 : ℝ) ≤ m.N := by exact_mod_cast hN
  refine le_trans ?_ ((mul_le_mul_of_nonneg_left (m.trace1 (M := M)) (sub_nonneg.2 N1)).trans (by linarith))
  --> ⊢ … ≤ (↑m.N - 1) * ∑ p ∈ range M, ∑ s ∈ range 4, m.γ (chi s s) 0 p p
  rw [mul_sum]; refine sum_le_sum fun p _ => ?_
  --> p : ℕ;  x✝ : p ∈ range M
  --> ⊢ ∑ q ∈ range M, (fun p q => …) p q ≤ (↑m.N - 1) * ∑ s ∈ range 4, m.γ (chi s s) 0 p p
  have := add_le_add ((m.num1 (md p 0)).le (range (2 * M))) ((m.num1 (md p 1)).le (range (2 * M)))
  --> this : ∑ p_1 ∈ range (2 * M), ↑1 * ⟪(m.a p_1) ((m.a (md p 0)) m.ψ), (m.a p_1) ((m.a (md p 0)) m.ψ)⟫ + ∑ p_1 ∈ range (2 * M), ↑1 * ⟪(m.a p_1) ((m.a (md p 1)) m.ψ), (m.a p_1) ((m.a (md p 1)) m.ψ)⟫ ≤ ↑(↑m.N - 1) * ⟪(m.a (md p 0)) m.ψ, (m.a (md p 0)) m.ψ⟫ + ↑(↑m.N - 1) * ⟪(m.a (md p 1)) m.ψ, (m.a (md p 1)) m.ψ⟫
  rw [sum_md, sum_md, ← sum_add_distrib, ← mul_add] at this
  --> this : ∑ x ∈ range M, (↑1 * ⟪(m.a (md x 0)) ((m.a (md p 0)) m.ψ), (m.a (md x 0)) ((m.a (md p 0)) m.ψ)⟫ + ↑1 * ⟪(m.a (md x 1)) ((m.a (md p 0)) m.ψ), (m.a (md x 1)) ((m.a (md p 0)) m.ψ)⟫ + (↑1 * ⟪(m.a (md x 0)) ((m.a (md p 1)) m.ψ), (m.a (md x 0)) ((m.a (md p 1)) m.ψ)⟫ + ↑1 * ⟪(m.a (md x 1)) ((m.a (md p 1)) m.ψ), (m.a (md x 1)) ((m.a (md p 1)) m.ψ)⟫)) ≤ ↑(↑m.N - 1) * (… + …)
  simp only [Nat.cast_one, one_mul, Int.cast_natCast, Int.cast_sub, Int.cast_one] at this
  --> this : ∑ x ∈ range M, (… + … + (… + …)) ≤ (↑m.N - 1) * …
  simp only [γ_total, Γ_total, sum_two']; exact this

theorem small1 {h : ℕ → ℕ → ℕ → ℝ} {τ : ℝ} (hτ : 0 ≤ τ) (h1 : ∀ s < 4, ∀ p < M, ∀ q < M, |h s p q + h s q p| ≤ τ) : -(τ * M * m.N) ≤ 2 * m.v1 M h := by
  have b1 : S2 M (fun p q => -τ / 2 * (∑ s ∈ range 4, m.γ (chi s s) 0 p p + ∑ s ∈ range 4, m.γ (chi s s) 0 q q)) ≤ m.v1 M h + m.v1 M h := by
    conv_rhs => rhs; rw [v1, S2_swap]
    --> ⊢ … ≤ m.v1 M h + S2 M fun p q => ∑ s ∈ range 4, h s q p * m.γ (chi s s) 0 q p
    rw [v1, ← S2_add]; refine sum_le_sum fun p hp => sum_le_sum fun q hq => ?_
    --> p : ℕ;  hp : p ∈ range M;  q : ℕ;  hq : q ∈ range M
    --> ⊢ (fun p q => …) p q ≤ (fun p q => ∑ s ∈ range 4, h s p q * m.γ (chi s s) 0 p q + …) p q
    simp only [← sum_add_distrib, mul_sum]; refine sum_le_sum fun s hs => ?_
    --> s : ℕ;  hs : s ∈ range 4
    --> ⊢ -τ / 2 * (m.γ (chi s s) 0 p p + m.γ (chi s s) 0 q q) ≤ h s p q * m.γ (chi s s) 0 p q + h s q p * m.γ (chi s s) 0 q p
    have := small_neg (h1 s (mem_range.1 hs) p (mem_range.1 hp) q (mem_range.1 hq)) (m.γ_abs s p q)
    --> this : -τ * ((m.γ (chi s s) 0 p p + m.γ (chi s s) 0 q q) / 2) ≤ (h s p q + h s q p) * m.γ (chi s s) 0 p q
    rw [m.γ_comm _ 0 q p]; /-> ⊢ … ≤ h s p q * m.γ (chi s s) 0 p q + h s q p * m.γ (chi s s) 0 p q -/ linarith only [this]
  have t := mul_le_mul_of_nonneg_left (m.trace1 (M := M)) (show 0 ≤ τ * M by positivity)
  --> t : τ * ↑M * ∑ p ∈ range M, ∑ s ∈ range 4, m.γ (chi s s) 0 p p ≤ τ * ↑M * ↑m.N
  have e (f : ℕ → ℝ) : S2 M (fun p q => f p + f q) = 2 * M * ∑ p ∈ range M, f p := by
    simp only [S2, sum_add_distrib, sum_const, card_range, nsmul_eq_mul, ← mul_sum]; /-> ⊢ ↑M * ∑ x ∈ range M, f x + ↑M * ∑ x ∈ range M, f x = 2 * ↑M * ∑ x ∈ range M, f x -/ ring
  rw [S2_mul, e fun p => ∑ s ∈ range 4, m.γ (chi s s) 0 p p] at b1
  --> b1 : -τ / 2 * (2 * ↑M * ∑ p ∈ range M, ∑ s ∈ range 4, m.γ (chi s s) 0 p p) ≤ m.v1 M h + m.v1 M h
  linarith only [b1, t]

theorem small2 (hN : 1 ≤ m.N) {Y : ℕ → Ten} {τ : ℝ} (hτ : 0 ≤ τ)
    (h2 : ∀ s < 4, ∀ p < M, ∀ q ≤ p, ∀ r ≤ p, ∀ t ≤ p, |Y s p q r t + Y s q p t r + Y s r t p q + Y s t r q p| ≤ τ) : -(τ * (M * m.N) ^ 2) ≤ 4 * m.v2 M Y := by
  have four (F : Ten) : 4 * S4 M F = S4 M fun p q r t => F p q r t + F q p t r + F r t p q + F t r q p := by
    rw [S4_add, S4_add, S4_add, ← S4_qptr F, ← S4_rtpq F, ← (S4_qptr F).trans (S4_rtpq fun p q r t => F q p t r)]; /-> ⊢ 4 * S4 M F = S4 M F + S4 M F + S4 M F + S4 M F -/ ring
  have b2 : S4 M (fun p q r t => -τ / 2 * (∑ s ∈ range 4, m.Γ (chi s s) 0 p q p q + ∑ s ∈ range 4, m.Γ (chi s s) 0 r t r t)) ≤ 4 * m.v2 M Y := by
    rw [v2, four]
    --> ⊢ … ≤ S4 M fun p q r t => ∑ s ∈ range 4, Y s p q r t * m.Γ (chi s s) 0 p q r t + ∑ s ∈ range 4, Y s q p t r * m.Γ (chi s s) 0 q p t r + ∑ s ∈ range 4, Y s r t p q * m.Γ (chi s s) 0 r t p q + ∑ s ∈ range 4, Y s t r q p * m.Γ (chi s s) 0 t r q p
    refine sum_le_sum fun p hp => sum_le_sum fun q hq => sum_le_sum fun r hr => sum_le_sum fun t ht => ?_
    --> p : ℕ;  hp : p ∈ range M;  q : ℕ;  hq : q ∈ range M;  r : ℕ;  hr : r ∈ range M;  t : ℕ
    --> ht : t ∈ range M  ⊢ (fun p q r t => …) p q r t ≤ (fun p q r t => …) p q r t
    simp only [← sum_add_distrib, mul_sum]; refine sum_le_sum fun s hs => ?_
    --> s : ℕ;  hs : s ∈ range 4
    --> ⊢ -τ / 2 * (m.Γ (chi s s) 0 p q p q + m.Γ (chi s s) 0 r t r t) ≤ … + … + … + …
    rw [mem_range] at hp hq hr ht hs
    --> hp : p < M;  hq : q < M;  hr : r < M;  ht : t < M;  hs : s < 4
    have a : |Y s p q r t + Y s q p t r + Y s r t p q + Y s t r q p| ≤ τ := by
      have tr {x y : ℝ} (h : |x| ≤ τ) (e : y = x) : |y| ≤ τ := e ▸ h
      obtain ⟨a, b, c⟩ | ⟨a, b, c⟩ | ⟨a, b, c⟩ | ⟨a, b, c⟩ : (q ≤ p ∧ r ≤ p ∧ t ≤ p) ∨ (p ≤ q ∧ t ≤ q ∧ r ≤ q) ∨ (t ≤ r ∧ p ≤ r ∧ q ≤ r) ∨ (r ≤ t ∧ q ≤ t ∧ p ≤ t) := by omega
      exacts [h2 s hs _ hp _ a _ b _ c, tr (h2 s hs _ hq _ a _ b _ c) (by ring), tr (h2 s hs _ hr _ a _ b _ c) (by ring), tr (h2 s hs _ ht _ a _ b _ c) (by ring)]
    have := small_neg a (m.Γ_abs s p q r t)
    --> this : -τ * ((m.Γ (chi s s) 0 p q p q + m.Γ (chi s s) 0 r t r t) / 2) ≤ (Y s p q r t + Y s q p t r + Y s r t p q + Y s t r q p) * m.Γ (chi s s) 0 p q r t
    rw [m.Γ_both _ 0 p q r t, m.Γ_both _ 0 r t p q, m.Γ_comm _ 0 r t p q]
    --> ⊢ … ≤ … + Y s q p t r * m.Γ (chi s s) 0 p q r t + Y s r t p q * m.Γ (chi s s) 0 p q r t + Y s t r q p * m.Γ (chi s s) 0 p q r t
    linarith only [this]
  have t := mul_le_mul_of_nonneg_left (m.trace2 (M := M) hN) (show 0 ≤ τ * M * M by positivity)
  --> t : (τ * ↑M * ↑M * S2 M fun p q => ∑ s ∈ range 4, m.Γ (chi s s) 0 p q p q) ≤ τ * ↑M * ↑M * (↑m.N * ↑m.N)
  have e (f : ℕ → ℕ → ℝ) : S4 M (fun p q r t => f p q + f r t) = 2 * M * M * S2 M f := by
    simp only [S2, S4, sum_add_distrib, sum_const, card_range, nsmul_eq_mul, ← mul_sum]; /-> ⊢ ↑M * (↑M * ∑ i ∈ range M, ∑ i_1 ∈ range M, f i i_1) + ↑M * (↑M * ∑ x ∈ range M, ∑ x_1 ∈ range M, f x x_1) = 2 * ↑M * ↑M * ∑ x ∈ range M, ∑ x_1 ∈ range M, f x x_1 -/ ring
  rw [S4_mul, e fun p q => ∑ s ∈ range 4, m.Γ (chi s s) 0 p q p q] at b2
  --> b2 : -τ / 2 * (2 * ↑M * ↑M * S2 M fun p q => ∑ s ∈ range 4, m.Γ (chi s s) 0 p q p q) ≤ 4 * m.v2 M Y
  linarith only [b2, t]

theorem small (hN : 1 ≤ m.N) {x : Co} {E τ : ℝ} (hτ : 0 ≤ τ) (h0 : ∀ s < 4, E + τ * (M * m.N + (M * m.N) ^ 2) ≤ x.c s)
    (h1 : ∀ s < 4, ∀ p < M, ∀ q < M, |x.h s p q + x.h s q p| ≤ τ)
    (h2 : ∀ s < 4, ∀ p < M, ∀ q ≤ p, ∀ r ≤ p, ∀ t ≤ p, |x.Y s p q r t + x.Y s q p t r + x.Y s r t p q + x.Y s t r q p| ≤ τ) : E ≤ m.val M x := by
  have b0 : E + τ * (M * m.N + (M * m.N) ^ 2) ≤ m.v0 x.c := by
    refine le_of_eq_of_le ?_ (sum_le_sum fun s hs => mul_le_mul_of_nonneg_right (h0 s (mem_range.1 hs)) ?_)
    --> ⊢ … = ∑ i ∈ range 4, (E + τ * (↑M * ↑m.N + (↑M * ↑m.N) ^ 2)) * m.w (chi i i) 0
    · simp only [← mul_sum, w, Nat.cast_zero, add_zero, m.B_total m.num, m.unit, mul_one]
    --> s : ℕ;  hs : s ∈ range 4  ⊢ 0 ≤ m.w (chi s s) 0
    · exact (abs_nonneg _).trans ((m.B_abs s s _ m.ψ m.ψ).trans_eq (add_self_div_two _))
  have p1 : 0 ≤ τ * M * m.N := by positivity
  have p2 : 0 ≤ τ * (M * m.N) ^ 2 := by positivity
  unfold val; /-> ⊢ E ≤ m.v0 x.c + m.v1 M x.h + m.v2 M x.Y -/ linarith only [b0, m.small1 hτ h1, m.small2 hN hτ h2, p1, p2]

end St
end Ry
end
end

-- Module Two
section
/-! Bazley's bound on the short-range repulsion, for pair functions made of the Gaussians. -/
set_option maxHeartbeats 300000
set_option autoImplicit false
noncomputable section
namespace Ry
open QM Numerics Finset Function Fock
open scoped RealInnerProductSpace

abbrev Vc := ℕ → ℝ
def tens : Vc →ₗ[ℝ] Vc →ₗ[ℝ] Mat := LinearMap.mk₂ ℝ (fun f g a b => f a * g b)
  (fun _ _ _ => by ext; simp [add_mul]) (fun _ _ _ => by ext; simp [mul_assoc]) (fun _ _ _ => by ext; simp [mul_add]) fun _ _ _ => by ext; /-> x✝¹ x✝ : ℕ  ⊢ x✝³ x✝¹ * (x✝⁴ • x✝²) x✝ = (x✝⁴ • fun a b => x✝³ a * x✝² b) x✝¹ x✝ -/ simp [mul_left_comm]
def trp : Mat →ₗ[ℝ] Mat := ⟨⟨fun X a b => X b a, fun _ _ => rfl⟩, fun _ _ => rfl⟩
def ev (a : ℕ) : Vc := dl a
@[simp] theorem trp_tens (f g) : trp (tens f g) = tens g f := by ext; /-> x✝¹ x✝ : ℕ  ⊢ trp ((tens f) g) x✝¹ x✝ = (tens g) f x✝¹ x✝ -/ exact mul_comm _ _
@[simp] theorem trp_trp (X) : trp (trp X) = X := rfl
def lin1 {V : Type*} [AddCommGroup V] [Module ℝ V] (n : ℕ) (v : ℕ → V) : Vc →ₗ[ℝ] V :=
  ⟨⟨fun f => ∑ a ∈ range n, f a • v a, fun _ _ => by simp [add_smul, sum_add_distrib]⟩, fun _ _ => by simp [mul_smul, smul_sum]⟩
def lin2 {V : Type*} [AddCommGroup V] [Module ℝ V] (n : ℕ) (v : ℕ → ℕ → V) : Mat →ₗ[ℝ] V :=
  ⟨⟨fun X => ∑ a ∈ range n, ∑ b ∈ range n, X a b • v a b, fun _ _ => by simp [add_smul, sum_add_distrib]⟩, fun _ _ => by simp [mul_smul, smul_sum]⟩
theorem lin1_apply {V : Type*} [AddCommGroup V] [Module ℝ V] (n) (v : ℕ → V) (f) : lin1 n v f = ∑ a ∈ range n, f a • v a := rfl
theorem lin2_apply {V : Type*} [AddCommGroup V] [Module ℝ V] (n) (v : ℕ → ℕ → V) (X) : lin2 n v X = ∑ a ∈ range n, ∑ b ∈ range n, X a b • v a b := rfl
def BF (n : ℕ) (T : Ten) : Mat →ₗ[ℝ] Mat →ₗ[ℝ] ℝ := lin2 n fun a b => lin2 n (T a b)
theorem BF_apply (n T X Y) : BF n T X Y = S4 n fun a b c d => X a b * (Y c d * T a b c d) := by
  simp only [BF, lin2_apply, LinearMap.sum_apply, LinearMap.smul_apply, smul_eq_mul, mul_sum, S4]
theorem BF_ev {n a b c d} (T) (ha : a < n) (hb : b < n) (hc : c < n) (hd : d < n) : BF n T (tens (ev a) (ev b)) (tens (ev c) (ev d)) = T a b c d := by
  simp only [BF_apply, S4, tens, LinearMap.mk₂_apply, ev, mul_assoc, ← mul_sum, sum_dl ha, sum_dl hb, sum_dl hc, sum_dl hd]

def pK (g : Mat) (a b : ℕ) : ℝ := g_ovl (g a 3) (g b 3) (dist2 (g a 0) (g a 1) (g a 2) (g b 0) (g b 1) (g b 2))
def pP (g : Mat) (a b k : ℕ) : ℝ := if k < 3 then g_mid (g a 3) (g a k) (g b 3) (g b k) else 1 / (g a 3 + g b 3)
def eri (F : ℝ → ℝ → ℝ) (g : Mat) (a b c d : ℕ) : ℝ := pK g a b * pK g c d *
  F (pP g a b 3 + pP g c d 3) (dist2 (pP g a b 0) (pP g a b 1) (pP g a b 2) (pP g c d 0) (pP g c d 1) (pP g c d 2))
def gsOf (g : Mat) (a : ℕ) : Space → ℝ := gs (g a 3) (pt (g a))

theorem eri_comm (F g a b c d) : eri F g a b c d = eri F g c d a b := by
  unfold eri; rw [mul_comm (pK g a b), add_comm]; congr 2; simp only [dist2]; /-> ⊢ (pP g a b 0 - pP g c d 0) * (pP g a b 0 - pP g c d 0) + (pP g a b 1 - pP g c d 1) * (pP g a b 1 - pP g c d 1) + (pP g a b 2 - pP g c d 2) * (pP g a b 2 - pP g c d 2) = (pP g c d 0 - pP g a b 0) * (pP g c d 0 - pP g a b 0) + (pP g c d 1 - pP g a b 1) * (pP g c d 1 - pP g a b 1) + (pP g c d 2 - pP g a b 2) * (pP g c d 2 - pP g a b 2) -/ ring
theorem pK_comm (g a b) : pK g a b = pK g b a := by simp only [pK, g_ovl, dist2]; /-> ⊢ Real.exp (-(g a 3 * g b 3 / (g a 3 + g b 3) * ((g a 0 - g b 0) * (g a 0 - g b 0) + (g a 1 - g b 1) * (g a 1 - g b 1) + (g a 2 - g b 2) * (g a 2 - g b 2)))) * √(Real.pi * (1 / (g a 3 + g b 3))) ^ 3 = Real.exp (-(g b 3 * g a 3 / (g b 3 + g a 3) * ((g b 0 - g a 0) * (g b 0 - g a 0) + (g b 1 - g a 1) * (g b 1 - g a 1) + (g b 2 - g a 2) * (g b 2 - g a 2)))) * √(Real.pi * (1 / (g b 3 + g a 3))) ^ 3 -/ ring_nf
theorem eri_swap (F g a b c d) : eri F g a b c d = eri F g b a c d := by
  have this (k) : pP g a b k = pP g b a k := by simp only [pP, g_mid, add_comm]
  simp only [eri, this, pK_comm g a b]
theorem eri_swap' (F g a b c d) : eri F g a b c d = eri F g a b d c := by rw [eri_comm, eri_swap, eri_comm]
theorem pK_eq {g : Mat} {a b} (ha : 0 < g a 3) (hb : 0 < g b 3) : pK g a b = ovl (gsOf g a) (gsOf g b) := by
  rw [ovl, gsOf, gsOf, gs_ovl ha hb, nsq_sub]; /-> ⊢ pK g a b = g_ovl (g a 3) (g b 3) (dist2 ((pt (g a)).ofLp 0) ((pt (g a)).ofLp 1) ((pt (g a)).ofLp 2) ((pt (g b)).ofLp 0) ((pt (g b)).ofLp 1) ((pt (g b)).ofLp 2)) -/ rfl
theorem eri_eq {k F} (h : Avg k F) {g : Mat} {a b c d} (ha : 0 < g a 3) (hb : 0 < g b 3) (hc : 0 < g c 3) (hd : 0 < g d 3) :
    eri F g a b c d = ∫ x, ∫ y, gsOf g a x * gsOf g b x * (gsOf g c y * gsOf g d y) * k ‖x - y‖ := by
  simp only [gsOf, h.four ha hb hc hd, nsq_sub]; rfl

def kF : ℝ → ℝ → ℝ := m_poly (kc 3 0) (kc 3 1) (kc 3 2) (kc 3 3) (kc 3 4) (kc 3 5)
def KF (n : ℕ) := BF n fun a b c d => eri kF gd a c b d
theorem KF_comm (n X Y) : KF n X Y = KF n Y X := by
  rw [KF, BF_apply, BF_apply, S4_rtpq]; /-> ⊢ (S4 n fun p q r t => X r t * (Y p q * eri kF gd r p t q)) = S4 n fun a b c d => Y a b * (X c d * eri kF gd a c b d) -/ exact S4_ext fun a b c d => by rw [eri_swap, eri_swap', mul_left_comm]
theorem KF_trp (n X Y) : KF n (trp X) Y = KF n X (trp Y) := by
  rw [KF, BF_apply, BF_apply, S4_qptr]; /-> ⊢ (S4 n fun p q r t => trp X q p * (Y t r * eri kF gd q t p r)) = S4 n fun a b c d => X a b * (trp Y c d * eri kF gd a c b d) -/ exact S4_ext fun a b c d => by rw [eri_comm]; /-> a b c d : ℕ  ⊢ trp X b a * (Y d c * eri kF gd a c b d) = X a b * (trp Y c d * eri kF gd a c b d) -/ rfl

def dv (n σ : ℕ) : Vc →ₗ[ℝ] Module.End ℝ Fock := lin1 n fun a => destroy σ (prim a)
def crv (n σ : ℕ) : Vc →ₗ[ℝ] Module.End ℝ Fock := lin1 n fun a => create σ (prim a)
def PV (n : ℕ) (u : Fock) (σ τ : ℕ) : Mat →ₗ[ℝ] Fock := lin2 n fun a b => destroy τ (prim b) (destroy σ (prim a) u)
def GF (n : ℕ) (u : Fock) : LinearMap.BilinForm ℝ Mat := ∑ σ ∈ range 2, ∑ τ ∈ range 2, LinearMap.BilinForm.comp (innerₗ Fock) (PV n u σ τ) (PV n u σ τ)
def gF (n : ℕ) (u : Fock) (f g : Vc) : ℝ := ∑ σ ∈ range 2, ⟪dv n σ f u, dv n σ g u⟫
def gP (u : Fock) (a b : ℕ) : ℝ := ∑ σ ∈ range 2, ⟪destroy σ (prim a) u, destroy σ (prim b) u⟫
def oF (n : ℕ) (f g : Vc) : ℝ := ∑ a ∈ range n, f a * ∑ b ∈ range n, pK gd a b * g b

variable {n : ℕ}
theorem dv_apply (σ f u) : dv n σ f u = ∑ a ∈ range n, f a • destroy σ (prim a) u := by simp [dv, lin1_apply]
theorem GF_apply (u X Y) : GF n u X Y = ∑ σ ∈ range 2, ∑ τ ∈ range 2, ⟪PV n u σ τ X, PV n u σ τ Y⟫ := by
  simp only [GF, LinearMap.sum_apply, LinearMap.BilinForm.comp_apply, innerₗ_apply_apply]
theorem PV_tens (u σ τ f g) : PV n u σ τ (tens f g) = dv n τ g (dv n σ f u) := by
  rw [dv_apply σ, map_sum]; simp only [map_smul, dv_apply, smul_sum, smul_smul]; /-> ⊢ (PV n u σ τ) ((tens f) g) = ∑ x ∈ range n, ∑ x_1 ∈ range n, (f x * g x_1) • (destroy τ (prim x_1)) ((destroy σ (prim x)) u) -/ rfl
theorem PV_trp (u σ τ X) : PV n u σ τ (trp X) = -PV n u τ σ X := by
  simp only [PV, lin2_apply, ← sum_neg_distrib]; rw [sum_comm]
  --> ⊢ ∑ y ∈ range n, ∑ x ∈ range n, trp X x y • (destroy τ (prim y)) ((destroy σ (prim x)) u) = ∑ x ∈ range n, ∑ x_1 ∈ range n, -(X x x_1 • (destroy σ (prim x_1)) ((destroy τ (prim x)) u))
  exact sum_congr rfl fun _ _ => sum_congr rfl fun _ _ => by rw [destroy_destroy, smul_neg]; /-> x✝² : x✝³ ∈ range n;  x✝ : x✝¹ ∈ range n  ⊢ -(trp X x✝¹ x✝³ • (destroy σ (prim x✝¹)) ((destroy τ (prim x✝³)) u)) = -(X x✝³ x✝¹ • (destroy σ (prim x✝¹)) ((destroy τ (prim x✝³)) u)) -/ rfl
theorem GF_comm (u X Y) : GF n u X Y = GF n u Y X := by simp only [GF_apply, real_inner_comm]
theorem GF_trp (u X Y) : GF n u (trp X) Y = GF n u X (trp Y) := by
  simp only [GF_apply, PV_trp, inner_neg_left, inner_neg_right]; /-> ⊢ ∑ x ∈ range 2, ∑ x_1 ∈ range 2, -⟪(PV n u x_1 x) X, (PV n u x x_1) Y⟫ = ∑ x ∈ range 2, ∑ x_1 ∈ range 2, -⟪(PV n u x x_1) X, (PV n u x_1 x) Y⟫ -/ exact sum_comm
theorem dv_dv (σ τ f g u) : dv n σ f (dv n τ g u) = -dv n τ g (dv n σ f u) := by rw [← PV_tens, ← PV_tens, ← PV_trp, trp_tens]
theorem gF_eq (u f g) : gF n u f g = S2 n fun a b => f a * g b * gP u a b := by
  simp only [gF, gP, S2, dv_apply, sum_inner]
  --> ⊢ ∑ x ∈ range 2, ∑ i ∈ range n, ⟪f i • (destroy x (prim i)) u, ∑ a ∈ range n, g a • (destroy x (prim a)) u⟫ = ∑ p ∈ range n, ∑ q ∈ range n, f p * g q * ∑ σ ∈ range 2, ⟪(destroy σ (prim p)) u, (destroy σ (prim q)) u⟫
  simp only [inner_sum, real_inner_smul_left, real_inner_smul_right, mul_sum, sum_comm (s := range 2) (t := range n)]
  --> ⊢ ∑ x ∈ range n, ∑ y ∈ range n, ∑ x_1 ∈ range 2, g y * (f x * ⟪(destroy x_1 (prim x)) u, (destroy x_1 (prim y)) u⟫) = ∑ x ∈ range n, ∑ x_1 ∈ range n, ∑ i ∈ range 2, f x * g x_1 * ⟪(destroy i (prim x)) u, (destroy i (prim x_1)) u⟫
  exact S2_congr fun _ _ _ _ => sum_congr rfl fun _ _ => by ring

theorem trial_prim (h : One.Facts) {a} (ha : a < gdn) : Trial (prim a) := trial_gs (h.1 a ha).1
theorem dv_eq (h : One.Facts) (hn : n ≤ gdn) (σ f u) : dv n σ f u = destroy σ (comb n f prim) u :=
  (dv_apply ..).trans (destroy_sum σ u (fun _ ha => (trial_prim h ((mem_range.1 ha).trans_le hn)).rapid) f).symm
theorem oF_eq (h : One.Facts) (hn : n ≤ gdn) (f g) : oF n f g = ∫ y, comb n f prim y * comb n g prim y := by
  have t : ∀ a < n, Trial (prim a) := fun a ha => trial_prim h (by omega)
  rw [← ovl, form_ovl.left t (trial_comb t g)]; refine sum_congr rfl fun a ha => ?_
  --> a : ℕ;  ha : a ∈ range n  ⊢ f a * ∑ b ∈ range n, pK gd a b * g b = f a * ovl (prim a) (comb n g prim)
  rw [form_ovl.right t (t a (mem_range.1 ha))]; congr 1
  --> ⊢ ∑ b ∈ range n, pK gd a b * g b = ∑ i ∈ range n, g i * ovl (prim a) (prim i)
  exact sum_congr rfl fun b hb => by rw [pK_eq (h.1 a (by grind)).1 (h.1 b (by grind)).1, mul_comm]; /-> b : ℕ;  hb : b ∈ range n  ⊢ g b * ovl (gsOf gd a) (gsOf gd b) = g b * ovl (prim a) (prim b) -/ rfl

theorem weight_pair {k F} (h : Avg k F) {N} (i j : Fin N) : Weight fun x : Config N => k ‖x i - x j‖ :=
  Weight.comp (f := fun x : Space => k ‖x‖) h.weight (A := fun x : Config N => x i - x j) (by fun_prop)

theorem bazley_pairs (hp : Pot.Facts) (h : One.Facts) (hn : n ≤ gdn) {N up} {ψ : Config N → ℝ} (hP : Pauli up ψ) (hψ : Test ψ)
    {ι : Type} (I : Finset ι) (L X : ι → Mat) (hX : ∀ x : ι → ℝ, KF n (∑ k ∈ I, x k • X k) (∑ k ∈ I, x k • X k) ≤ ∑ k ∈ I, x k ^ 2) :
    ∑ k ∈ I, GF n (embed up ψ) (L k) ((2 : ℝ) • X k - L k) ≤ 2 * ∑ i, ∑ j ∈ Iio i, ∫ x, vr 3 ‖x i - x j‖ * ψ x ^ 2 := by
  set J := range n ×ˢ range n with eJ
  have pos (a) (ha : a ∈ J) : 0 < gd a.1 3 ∧ 0 < gd a.2 3 := ⟨(h.1 _ (by grind)).1, (h.1 _ (by grind)).1⟩
  have rp (a) (ha : a ∈ J) : Rapid (prim a.1) ∧ Rapid (prim a.2) := ⟨rapid_gs (pos a ha).1, rapid_gs (pos a ha).2⟩
  have wv := weight_pair (avg_vr hp (c := 3) (by omega)) (0 : Fin 2) 1
  --> wv : Weight fun x => vr 3 ‖x 0 - x 1‖
  have ak : Avg (kr 3) kF := (avg_poly (kc 3)).congr (fun r => by
    --> r : ℝ  ⊢ ∑ i ∈ range 6, kc 3 i * r ^ (i + 1) = kr 3 r
    simp [kr, kdeg, hp.2.2.2.1.1, hp.2.2.2.1.2, sum_mul, pow_succ _ _, mul_assoc]) fun _ _ => rfl
  have re (T : ℕ × ℕ → ℕ × ℕ → ℝ) : ∑ a ∈ J, ∑ b ∈ J, (∑ k ∈ I, L k a.1 a.2 * ((2 : ℝ) • X k - L k) b.1 b.2) * T a b =
      ∑ k ∈ I, ∑ a ∈ J, ∑ b ∈ J, L k a.1 a.2 * ((2 : ℝ) • X k - L k) b.1 b.2 * T a b := by simp only [sum_mul, sum_comm (s := J) (t := I)]
  have one (σ τ) := lift_pairs (I := J) (M := fun a b => ∑ k ∈ I, L k a.1 a.2 * ((2 : ℝ) • X k - L k) b.1 b.2) σ τ hP hψ wv rp fun u hu _ => by
    --> σ τ : ℕ;  u : (Fin 2 → Space) → ℝ;  hu : Test u;  x✝ : σ = τ → Pauli 2 u
    --> ⊢ ∑ a ∈ J, ∑ b ∈ J, (∑ k ∈ I, L k a.1 a.2 * (2 • X k - L k) b.1 b.2) * ((∫ (y : Fin 2 → Space), prim a.1 (y 0) * prim a.2 (y 1) * u y) * ∫ (y : Fin 2 → Space), prim b.1 (y 0) * prim b.2 (y 1) * u y) ≤ ∫ (y : Config 2), vr 3 ‖y 0 - y 1‖ * u y ^ 2
    let c (a : ℕ × ℕ) := ∫ y, prim a.1 (y 0) * prim a.2 (y 1) * u y
    let ℓ : Mat →ₗ[ℝ] ℝ := lin2 n fun a b => c (a, b)
    have eℓ (Y) : ℓ Y = ∑ a ∈ J, Y a.1 a.2 * c a := by rw [sum_product]; /-> ⊢ ℓ Y = ∑ x ∈ range n, ∑ y ∈ range n, Y (x, y).1 (x, y).2 * c (x, y) -/ rfl
    have key (Y : Mat) : 2 * ℓ Y ≤ (∫ y : Config 2, vr 3 ‖y 0 - y 1‖ * u y ^ 2) + KF n Y Y := by
      let F (y : Config 2) := ∑ a ∈ J, Y a.1 a.2 * (prim a.1 (y 0) * prim a.2 (y 1))
      have r2 (a : ℕ × ℕ) (ha : a ∈ J) : Rapid fun y : Config 2 => prim a.1 (y 0) * prim a.2 (y 1) := (rp a ha).1.pair (rp a ha).2
      have rF : Rapid F := Rapid.sum _ fun a ha => (r2 a ha).const_mul _
      have wk := weight_pair ak (0 : Fin 2) 1
      --> wk : Weight fun x => kr 3 ‖x 0 - x 1‖
      have e1 : ℓ Y = ∫ y, F y * u y := by
        simp only [F, sum_mul, mul_assoc (Y _ _)]
        --> ⊢ ℓ Y = ∫ (y : Config 2), ∑ x ∈ J, Y x.1 x.2 * (prim x.1 (y 0) * prim x.2 (y 1) * u y)
        rw [integral_finsetSum _ fun a ha => ((r2 a ha).mul_slow hu.slow).integrable.const_mul _, eℓ]; /-> ⊢ ∑ a ∈ J, Y a.1 a.2 * c a = ∑ i ∈ J, ∫ (a : Config 2), Y i.1 i.2 * (prim i.1 (a 0) * prim i.2 (a 1) * u a) -/ simp only [integral_const_mul, c]
      have e2 : KF n Y Y = ∫ y : Config 2, kr 3 ‖y 0 - y 1‖ * (F y * F y) := by
        have i (a ha b hb) := (wk.mul_rapid ((r2 a ha).mul_slow (r2 b hb).slow)).integrable
        --> i : ∀ a ∈ J, ∀ b ∈ J, Integrable (fun x => kr 3 ‖x 0 - x 1‖ * (prim a.1 (x 0) * prim a.2 (x 1) * (prim b.1 (x 0) * prim b.2 (x 1)))) volume
        have := integral_sum_mul_sum (μ := volume) (u := fun (a : ℕ × ℕ) (y : Config 2) => kr 3 ‖y 0 - y 1‖ * (prim a.1 (y 0) * prim a.2 (y 1)))
          (w := fun (a : ℕ × ℕ) (y : Config 2) => prim a.1 (y 0) * prim a.2 (y 1)) J J (fun a => Y a.1 a.2) (fun a => Y a.1 a.2)
          fun a ha b hb => by simpa only [mul_assoc (kr _ _)] using i a ha b hb
        --> this : ∫ (x : Config 2), (∑ i ∈ J, Y i.1 i.2 * (kr 3 ‖x 0 - x 1‖ * (prim i.1 (x 0) * prim i.2 (x 1)))) * ∑ j ∈ J, Y j.1 j.2 * (prim j.1 (x 0) * prim j.2 (x 1)) = ∑ i ∈ J, ∑ j ∈ J, (Y i.1 i.2 * ∫ (x : Config 2), kr 3 ‖x 0 - x 1‖ * (prim i.1 (x 0) * prim i.2 (x 1)) * (prim j.1 (x 0) * prim j.2 (x 1))) * Y j.1 j.2
        simp only [mul_left_comm (Y _ _) (kr _ _), ← mul_sum _ _ (kr _ _), mul_assoc (kr _ _)] at this
        --> this : ∫ (x : Config 2), kr 3 ‖x 0 - x 1‖ * ((∑ i ∈ J, Y i.1 i.2 * (prim i.1 (x 0) * prim i.2 (x 1))) * …) = ∑ x ∈ J, ∑ x_1 ∈ J, (Y x.1 x.2 * ∫ (x_2 : Config 2), kr 3 ‖x_2 0 - x_2 1‖ * (prim x.1 (x_2 0) * prim x.2 (x_2 1) * (prim x_1.1 (x_2 0) * prim x_1.2 (x_2 1)))) * Y x_1.1 x_1.2
        rw [this, sum_congr rfl fun a ha => sum_congr rfl fun b hb => by rw [(integral_two_particles (i a ha b hb)).1], KF, BF_apply]
        --> ⊢ (S4 n fun a b c d => Y a b * (Y c d * eri kF gd a c b d)) = ∑ a ∈ J, ∑ b ∈ J, (Y a.1 a.2 * ∫ (y : Space) (z : Space), kr 3 ‖![y, z] 0 - ![y, z] 1‖ * (prim a.1 (![y, z] 0) * prim a.2 (![y, z] 1) * (prim b.1 (![y, z] 0) * prim b.2 (![y, z] 1)))) * Y b.1 b.2
        simp only [eJ, sum_product]; refine S4_congr fun a b c d ha hb hc hd => ?_
        --> eℓ : ∀ (Y : Mat), ℓ Y = ∑ a ∈ J, Y a.1 a.2 * c✝ a;  a b c d : ℕ;  ha : a < n;  hb : b < n;  hc : c < n
        --> hd : d < n
        --> ⊢ Y a b * (Y c d * eri kF gd a c b d) = (Y a b * ∫ (y : Space) (z : Space), kr 3 ‖![y, z] 0 - ![y, z] 1‖ * (prim a (![y, z] 0) * prim b (![y, z] 1) * (prim c (![y, z] 0) * prim d (![y, z] 1)))) * Y c d
        rw [eri_eq ak (h.1 a (by omega)).1 (h.1 c (by omega)).1 (h.1 b (by omega)).1 (h.1 d (by omega)).1, mul_comm (Y c d), ← mul_assoc]
        --> ⊢ (Y a b * ∫ (x : Space) (y : Space), gsOf gd a x * gsOf gd c x * (gsOf gd b y * gsOf gd d y) * kr 3 ‖x - y‖) * Y c d = …
        refine congrArg (_ * · * _) (integral_congr_ae (.of_forall fun x => integral_congr_ae (.of_forall fun y => ?_)))
        --> x y : Space
        --> ⊢ (fun y => …) y = (fun z => kr 3 ‖![x, z] 0 - ![x, z] 1‖ * (prim a (![x, z] 0) * prim b (![x, z] 1) * (prim c (![x, z] 0) * prim d (![x, z] 1)))) y
        simp only [Matrix.cons_val_zero, Matrix.cons_val_one, gsOf, prim]; /-> ⊢ gs (gd a 3) (pt (gd a)) x * gs (gd c 3) (pt (gd c)) x * (gs (gd b 3) (pt (gd b)) y * gs (gd d 3) (pt (gd d)) y) * kr 3 ‖x - y‖ = kr 3 ‖x - y‖ * (gs (gd a 3) (pt (gd a)) x * gs (gd b 3) (pt (gd b)) y * (gs (gd c 3) (pt (gd c)) x * gs (gd d 3) (pt (gd d)) y)) -/ ring
      have i1 := (wv.mul_rapid (hu.rapid.mul_slow hu.slow)).integrable
      --> i1 : Integrable (fun x => vr 3 ‖x 0 - x 1‖ * (u x * u x)) volume
      have i2 := (wk.mul_rapid (rF.mul_slow rF.slow)).integrable
      --> i2 : Integrable (fun x => kr 3 ‖x 0 - x 1‖ * (F x * F x)) volume
      simp only [sq]
      --> ⊢ 2 * ℓ Y ≤ (∫ (y : Config 2), vr 3 ‖y 0 - y 1‖ * (u y * u y)) + ((KF n) Y) Y
      rw [e1, e2, ← integral_add i1 i2, ← integral_const_mul]
      --> ⊢ ∫ (a : Config 2), 2 * (F a * u a) ≤ ∫ (a : Config 2), vr 3 ‖a 0 - a 1‖ * (u a * u a) + kr 3 ‖a 0 - a 1‖ * (F a * F a)
      refine integral_mono_ae ((rF.mul_slow hu.slow).integrable.const_mul _) (i1.add i2) (ae_distinct.mono fun y hy => ?_)
      --> y : Config 2;  hy : ∀ (i j : Fin 2), i ≠ j → y i ≠ y j
      --> ⊢ (fun a => 2 * (F a * u a)) y ≤ (fun a => vr 3 ‖a 0 - a 1‖ * (u a * u a) + kr 3 ‖a 0 - a 1‖ * (F a * F a)) y
      have := kr_vr hp (c := 3) (by omega) (norm_pos_iff.2 (sub_ne_zero.2 (hy 0 1 (by decide))))
      --> this : 0 < kr 3 ‖y 0 - y 1‖ ∧ 1 ≤ kr 3 ‖y 0 - y 1‖ * vr 3 ‖y 0 - y 1‖
      exact young this.1 this.2
    have a := (key (∑ k ∈ I, ℓ (L k) • X k)).trans (add_le_add le_rfl (hX _))
    --> a : 2 * ℓ (∑ k ∈ I, ℓ (L k) • X k) ≤ (∫ (y : Config 2), vr 3 ‖y 0 - y 1‖ * u y ^ 2) + ∑ k ∈ I, ℓ (L k) ^ 2
    rw [re, sum_congr rfl (g := fun k => ℓ (L k) * ℓ ((2 : ℝ) • X k - L k)) fun k _ => by
      --> k : ι;  x✝ : k ∈ I  ⊢ ∑ a ∈ J, ∑ b ∈ J, … * … = ℓ (L k) * ℓ (2 • X k - L k)
      rw [eℓ, eℓ, sum_mul_sum]; /-> ⊢ … = ∑ i ∈ J, ∑ j ∈ J, L k i.1 i.2 * c i * ((2 • X k - L k) j.1 j.2 * c j) -/ exact sum_congr rfl fun _ _ => sum_congr rfl fun _ _ => mul_mul_mul_comm ..]
    --> ⊢ ∑ k ∈ I, ℓ (L k) * ℓ (2 • X k - L k) ≤ ∫ (y : Config 2), vr 3 ‖y 0 - y 1‖ * u y ^ 2
    simp only [map_sum, map_smul, map_sub, smul_eq_mul, mul_sub, sum_sub_distrib, mul_left_comm _ (2 : ℝ), ← mul_sum, sq (ℓ _)] at a ⊢
    --> a : 2 * ∑ x ∈ I, ℓ (L x) * ℓ (X x) ≤ (∫ (y : Config 2), vr 3 ‖y 0 - y 1‖ * u y ^ 2) + ∑ x ∈ I, ℓ (L x) * ℓ (L x)
    --> ⊢ 2 * ∑ i ∈ I, ℓ (L i) * ℓ (X i) - ∑ x ∈ I, ℓ (L x) * ℓ (L x) ≤ ∫ (y : Config 2), vr 3 ‖y 0 - y 1‖ * u y ^ 2
    linarith
  --> one : ∀ (σ τ : ℕ), ∑ a ∈ J, ∑ b ∈ J, (∑ k ∈ I, L k a.1 a.2 * (2 • X k - L k) b.1 b.2) * spinRdm₂ up ψ σ τ (prim a.1) (prim a.2) (prim b.1) (prim b.2) ≤ ∑ i with spin up i = σ, ∑ j with spin up j = τ ∧ j ≠ i, ∫ (x : Config N), vr 3 ‖![x i, x j] 0 - ![x i, x j] 1‖ * ψ x ^ 2
  have s := sum_pairs_by_spin up fun i j => ∫ x, vr 3 ‖x i - x j‖ * ψ x ^ 2
  --> s : ∑ i, ∑ j < i, ((∫ (x : Config N), vr 3 ‖x i - x j‖ * ψ x ^ 2) + ∫ (x : Config N), vr 3 ‖x j - x i‖ * ψ x ^ 2) = ∑ s ∈ range 2, ∑ t ∈ range 2, ∑ i with spin up i = s, ∑ j with spin up j = t ∧ j ≠ i, ∫ (x : Config N), vr 3 ‖x i - x j‖ * ψ x ^ 2
  refine le_of_eq_of_le ?_ ((sum_le_sum (s := range 2) fun σ _ => sum_le_sum (s := range 2) fun τ _ => one σ τ).trans_eq (s.symm.trans ?_))
  --> ⊢ … = ∑ i ∈ range 2, ∑ i_1 ∈ range 2, ∑ a ∈ J, ∑ b ∈ J, (∑ k ∈ I, L k a.1 a.2 * (2 • X k - L k) b.1 b.2) * spinRdm₂ up ψ i i_1 (prim a.1) (prim a.2) (prim b.1) (prim b.2)
  · simp only [re, GF_apply, sum_comm (s := I) (t := range 2)]
    --> ⊢ ∑ x ∈ range 2, ∑ y ∈ range 2, ∑ x_1 ∈ I, ⟪(PV n (embed up ψ) x y) (L x_1), (PV n (embed up ψ) x y) (2 • X x_1 - L x_1)⟫ = ∑ x ∈ range 2, ∑ x_1 ∈ range 2, ∑ k ∈ I, ∑ a ∈ J, ∑ b ∈ J, … * spinRdm₂ up ψ x x_1 (prim a.1) (prim a.2) (prim b.1) (prim b.2)
    refine sum_congr rfl fun σ _ => sum_congr rfl fun τ _ => sum_congr rfl fun k _ => ?_
    --> σ : ℕ;  x✝² : σ ∈ range 2;  τ : ℕ;  x✝¹ : τ ∈ range 2;  k : ι;  x✝ : k ∈ I
    --> ⊢ ⟪(PV n (embed up ψ) σ τ) (L k), (PV n (embed up ψ) σ τ) (2 • X k - L k)⟫ = ∑ a ∈ J, ∑ b ∈ J, … * spinRdm₂ up ψ σ τ (prim a.1) (prim a.2) (prim b.1) (prim b.2)
    simp only [PV, lin2_apply]; rw [← sum_product', ← sum_product', sum_inner]; refine sum_congr rfl fun a ha => ?_
    --> a : ℕ × ℕ;  ha : a ∈ J
    --> ⊢ ⟪L k a.1 a.2 • (destroy τ (prim a.2)) ((destroy σ (prim a.1)) (embed up ψ)), ∑ x ∈ range n ×ˢ range n, (2 • X k - L k) x.1 x.2 • (destroy τ (prim x.2)) ((destroy σ (prim x.1)) (embed up ψ))⟫ = …
    rw [inner_sum]; refine sum_congr rfl fun b hb => ?_
    --> b : ℕ × ℕ;  hb : b ∈ J
    --> ⊢ ⟪…, (2 • X k - L k) b.1 b.2 • (destroy τ (prim b.2)) ((destroy σ (prim b.1)) (embed up ψ))⟫ = …
    rw [real_inner_smul_left, real_inner_smul_right, inner_destroy₂ σ τ hP hψ.rapid (rp a ha).1 (rp a ha).2 (rp b hb).1 (rp b hb).2, mul_assoc]
  --> ⊢ ∑ i, ∑ j < i, ((∫ (x : Config N), vr 3 ‖x i - x j‖ * ψ x ^ 2) + ∫ (x : Config N), vr 3 ‖x j - x i‖ * ψ x ^ 2) = …
  · simp only [mul_sum]; /-> ⊢ … = ∑ x, ∑ i < x, 2 * ∫ (x_1 : Config N), vr 3 ‖x_1 x - x_1 i‖ * ψ x_1 ^ 2 -/ simp only [two_mul, norm_sub_rev]

def wK (t d : ℝ) : ℝ := ∑ k ∈ range 4, wc k * m_gauss (wb k) t d
/-- The constant, if a charge `|e 0|` of spread `|e 1|` is taken from the mean field. -/
def base (N : ℕ) (e : ℕ → ℝ) : ℝ := enuc - eself - N * wzero / 2 +
  |e 0| * (∑ a ∈ range 6, sgq a * wK (sgt a + |e 1|) (dist2 (nX (a / 2)) (nY (a / 2)) 0 (e 2) (e 3) 0) - N * wK |e 1| 0 - |e 0| * wK (|e 1| + |e 1|) 0 / 2)

theorem potential_ge' (h : Pot.Facts) {N : ℕ} (up : ℕ) (e : ℕ → ℝ) (x : Config N) :
    base N e + ∑ i, -vtot (x i) + ∑ i, ∑ j ∈ Iio i, vr 3 ‖x i - x j‖ ≤ (molecule N up nuclei).potential x := by
  obtain ⟨⟨hw, hs⟩, -⟩ := h
  --> hw : ∀ t < 4, 0 < wc t ∧ 0 < wb t;  hs : ∀ j < 6, 0 ≤ sgt j
  let K (p q : Space × ℝ) := ∑ t ∈ range 4, wc t * m_gauss (wb t) (|p.2| + |q.2|) (‖p.1 - q.1‖ ^ 2)
  have hK : PosKernel K := by
    refine PosKernel.sum fun t ht => ?_
    --> t : ℕ;  ht : t ∈ range 4
    --> ⊢ PosKernel fun p q => wc t * m_gauss (wb t) (|p.2| + |q.2|) (‖p.1 - q.1‖ ^ 2)
    obtain ⟨h1, h2⟩ := hw t (mem_range.1 ht)
    --> h1 : 0 < wc t;  h2 : 0 < wb t
    convert (posKernel_cloud_overlap (X := Space × ℝ) (·.1) (s := fun p => 1 / (2 * wb t) + |p.2|)
      fun _ => by positivity).const_mul (show 0 ≤ wc t / √(wb t) ^ 3 by positivity) using 3 with p q
    --> p q : Space × ℝ
    --> ⊢ … = wc t / √(wb t) ^ 3 * (Real.exp (-‖p.1 - q.1‖ ^ 2 / (1 / (2 * wb t) + |p.2| + (1 / (2 * wb t) + |q.2|))) / √(1 / (2 * wb t) + |p.2| + (1 / (2 * wb t) + |q.2|)) ^ 3)
    have e : 1 + wb t * (|p.2| + |q.2|) = wb t * (1 / (2 * wb t) + |p.2| + (1 / (2 * wb t) + |q.2|)) := by field_simp; ring
    rw [m_gauss, e, Real.sqrt_mul h2.le, mul_div_mul_left _ _ h2.ne', neg_div]; /-> ⊢ wc t * (Real.exp (-(‖p.1 - q.1‖ ^ 2 / …)) / (√(wb t) * …) ^ 3) = wc t / √(wb t) ^ 3 * (Real.exp (-(‖p.1 - q.1‖ ^ 2 / (1 / (2 * wb t) + |p.2| + (1 / (2 * wb t) + |q.2|)))) / √(1 / (2 * wb t) + |p.2| + (1 / (2 * wb t) + |q.2|)) ^ 3) -/ ring
  let c : Space × ℝ := (!₂[e 2, e 3, 0], e 1)
  have o := hK.onsager (fun i => (x i, 0)) (insertNone (range 6)) (·.elim (-|e 0|) sgq) (·.elim c fun a => (nR (a / 2), sgt a))
  --> o : ∑ i, (∑ a ∈ insertNone (range 6), a.elim (-|e 0|) sgq * K (x i, 0) (a.elim c fun a => (nR (a / 2), sgt a)) - K (x i, 0) (x i, 0) / 2) - (∑ a ∈ insertNone (range 6), ∑ b ∈ insertNone (range 6), a.elim (-|e 0|) sgq * K (a.elim c fun a => (nR (a / 2), sgt a)) (b.elim c fun a => (nR (a / 2), sgt a)) * b.elim (-|e 0|) sgq) / 2 ≤ ∑ i, ∑ j < i, K (x i, 0) (x j, 0)
  have c1 : ∑ a ∈ range 6, sgq a * K (nR (a / 2), sgt a) c = ∑ a ∈ range 6, sgq a * wK (sgt a + |e 1|) (dist2 (nX (a / 2)) (nY (a / 2)) 0 (e 2) (e 3) 0) :=
    sum_congr rfl fun a ha => by simp only [K, nsq_sub, abs_of_nonneg (hs a (mem_range.1 ha))]; /-> a : ℕ;  ha : a ∈ range 6  ⊢ sgq a * ∑ x ∈ range 4, wc x * m_gauss (wb x) (sgt a + |c.2|) (dist2 ((nR (a / 2)).ofLp 0) ((nR (a / 2)).ofLp 1) ((nR (a / 2)).ofLp 2) (c.1.ofLp 0) (c.1.ofLp 1) (c.1.ofLp 2)) = sgq a * wK (sgt a + |e 1|) (dist2 (nX (a / 2)) (nY (a / 2)) 0 (e 2) (e 3) 0) -/ rfl
  have c2 : K c c = wK (|e 1| + |e 1|) 0 := by simp [K, wK, c]
  have c3 : ∑ i, K (x i, 0) c ≤ N * wK |e 1| 0 := by
    refine (sum_le_card_nsmul _ _ (wK |e 1| 0) fun i _ => sum_le_sum fun k hk => ?_).trans (by simp)
    --> i : Fin N;  x✝ : i ∈ univ;  k : ℕ;  hk : k ∈ range 4
    --> ⊢ wc k * m_gauss (wb k) (|(x i, 0).2| + |c.2|) (‖(x i, 0).1 - c.1‖ ^ 2) ≤ wc k * m_gauss (wb k) |e 1| 0
    obtain ⟨h1, h2⟩ := hw k (mem_range.1 hk)
    --> h1 : 0 < wc k;  h2 : 0 < wb k
    simp only [m_gauss, abs_zero, zero_add, c]; gcongr; /-> ⊢ 0 ≤ ‖x i - !₂[e 2, e 3, 0]‖ ^ 2 -/ positivity
  have c3 := mul_le_mul_of_nonneg_left c3 (abs_nonneg (e 0))
  --> c3 : |e 0| * ∑ i, K (x i, 0) c ≤ |e 0| * (↑N * wK |e 1| 0)
  have c4 : ∑ a ∈ range 6, -|e 0| * K c (nR (a / 2), sgt a) * sgq a = -|e 0| * ∑ a ∈ range 6, sgq a * K (nR (a / 2), sgt a) c := by
    rw [mul_sum]; /-> ⊢ … = ∑ i ∈ range 6, -|e 0| * (sgq i * K (nR (i / 2), sgt i) c) -/ exact sum_congr rfl fun a _ => by rw [hK.symm]; /-> a : ℕ;  x✝ : a ∈ range 6  ⊢ -|e 0| * K (nR (a / 2), sgt a) c * sgq a = -|e 0| * (sgq a * K (nR (a / 2), sgt a) c) -/ ring
  simp only [sum_insertNone, Option.elim, sum_add_distrib, ← sum_mul, c4, c1, c2] at o
  have e1 : (∑ a ∈ range 6, ∑ b ∈ range 6, sgq a * K (nR (a / 2), sgt a) (nR (b / 2), sgt b) * sgq b) / 2 = eself := by
    unfold eself; congr 1
    --> ⊢ ∑ a ∈ range 6, … = ∑ a ∈ range 6, ∑ b ∈ range 6, (sgq a * ∑ t ∈ range 4, wc t * m_gauss (wb t) (sgt a + sgt b) (nD (a / 2) (b / 2))) * sgq b
    refine sum_congr rfl fun a ha => sum_congr rfl fun b hb => ?_
    --> a : ℕ;  ha : a ∈ range 6;  b : ℕ;  hb : b ∈ range 6
    --> ⊢ sgq a * K (nR (a / 2), sgt a) (nR (b / 2), sgt b) * sgq b = (sgq a * ∑ t ∈ range 4, wc t * m_gauss (wb t) (sgt a + sgt b) (nD (a / 2) (b / 2))) * sgq b
    simp only [K, nD_eq, abs_of_nonneg (hs a (mem_range.1 ha)), abs_of_nonneg (hs b (mem_range.1 hb))]
  have e2 (y z : Space) : K (y, 0) (z, 0) = wr ‖y - z‖ := by simp [K, wr, m_gauss]
  have e3 (y : Space) : ∑ a ∈ range 6, sgq a * K (y, 0) (nR (a / 2), sgt a) = (nuclei.map fun n => n.1 / ‖y - n.2‖).sum - vtot y := by
    rw [show nuclei = [(nZ 0, nR 0), (nZ 1, nR 1), (nZ 2, nR 2)] from rfl]
    --> ⊢ … = (List.map (fun n => n.1 / ‖y - n.2‖) [(nZ 0, nR 0), (nZ 1, nR 1), (nZ 2, nR 2)]).sum - vtot y
    have m (b t d) : m_gauss b t d = Real.exp (-(b / (1 + b * t)) * d) / √(1 + b * t) ^ 3 := by rw [m_gauss]; congr 2; ring
    have hs' (a) (ha : a < 6) := abs_of_nonneg (hs a ha)
    --> hs' : ∀ a < 6, |sgt a| = sgt a
    simp [K, vtot, vr, sum_range_succ, uc, ub, hs', m]; ring
  simp only [e1, e2, e3, sub_self, norm_zero, show wr 0 = wzero by simp [wr, wzero], sum_sub_distrib, sum_const, card_univ,
    Fintype.card_fin, nsmul_eq_mul] at o
  simp only [molecule, coulomb, enuc_eq, vr_three, sum_sub_distrib, sum_add_distrib, sum_neg_distrib]
  --> ⊢ base N e + -∑ x_1, vtot (x x_1) + ∑ i, ∑ j < i, vr 3 ‖x i - x j‖ ≤ ∑ x_1, ∑ x_2 < x_1, wr ‖x x_1 - x x_2‖ + ∑ i, ∑ j < i, vr 3 ‖x i - x j‖ - ∑ x_1, (List.map (fun n => n.1 / ‖x x_1 - n.2‖) nuclei).sum + enuc
  simp only [sum_add_distrib, sum_sub_distrib, ← mul_sum] at o
  unfold base; /-> ⊢ enuc - eself - ↑N * wzero / 2 + |e 0| * (∑ a ∈ range 6, sgq a * wK (sgt a + |e 1|) (dist2 (nX (a / 2)) (nY (a / 2)) 0 (e 2) (e 3) 0) - ↑N * wK |e 1| 0 - |e 0| * wK (|e 1| + |e 1|) 0 / 2) + -∑ x_1, vtot (x x_1) + ∑ i, ∑ j < i, vr 3 ‖x i - x j‖ ≤ … -/ linarith

theorem energy_split (e : ℕ → ℝ) (hp : Pot.Facts) (h : One.Facts) (hn : n ≤ gdn) {N up} (hup : up ≤ N) {ψ : Config N → ℝ} (hP : Pauli up ψ) (hψ : Test ψ) (h1 : ∫ x, ψ x ^ 2 = 1)
    {Y : Mat} (hY : ∀ u, Trial u → quad n Y (fun a => ovl (prim a) u) ≤ kin u u - pot vtot u u + kap * ovl u u) :
    base N e - N * kap + S2 n (fun a b => Y a b * gP (embed up ψ) a b) +
      ∑ i, ∑ j ∈ Iio i, ∫ x, vr 3 ‖x i - x j‖ * ψ x ^ 2 ≤ (molecule N up nuclei).energy ψ := by
  have rp (a) (ha : a ∈ range n) : Rapid (prim a) := (trial_prim h ((mem_range.1 ha).trans_le hn)).rapid
  have wv := (weight_vtot hp).neg
  --> wv : Weight fun x => -vtot x
  have one (σ) := lift_spin (e := -kap) (M := fun a b => -Y a b) σ hup hψ wv rp fun u hu => by
    --> σ : ℕ;  u : Space → ℝ;  hu : Test u
    --> ⊢ -kap * ∫ (y : Space), u y ^ 2 ≤ form₁ (fun x => -vtot x) u u + ∑ a ∈ range n, ∑ b ∈ range n, -Y a b * ((∫ (y : Space), prim a y * u y) * ∫ (y : Space), prim b y * u y)
    have := hY u hu.trial
    --> this : (quad n Y fun a => ovl (prim a) u) ≤ kin u u - pot vtot u u + kap * ovl u u
    simp only [form₁_self wv hu.trial, kin_self hu.trial, pot, quad, ovl, ← sq, neg_mul, integral_neg, sum_neg_distrib, mul_comm _ (Y _ _), mul_assoc (Y _ _)] at this ⊢
    --> this : ∑ x ∈ range n, ∑ j ∈ range n, Y x j * ((∫ (x_1 : Space), prim x x_1 * u x_1) * ∫ (x : Space), prim j x * u x) ≤ ((∫ (x : Space), gradSq u x) / 2 - ∫ (x : Space), vtot x * u x ^ 2) + kap * ∫ (x : Space), u x ^ 2
    --> ⊢ -(kap * ∫ (y : Space), u y ^ 2) ≤ ((∫ (x : Space), gradSq u x) / 2 + -∫ (a : Space), vtot a * u a ^ 2) + -∑ x ∈ range n, ∑ x_1 ∈ range n, Y x x_1 * ((∫ (y : Space), prim x y * u y) * ∫ (y : Space), prim x_1 y * u y)
    linarith
  --> one : ∀ (σ : ℕ), (↑(spinCount N up σ) * -kap * ∫ (x : Config N), ψ x ^ 2) - ∑ a ∈ range n, ∑ b ∈ range n, -Y a b * spinRdm₁ up ψ σ (prim a) (prim b) ≤ ∑ i with spin up i = σ, ((∫ (x : Config N), gradSqOf i ψ x) / 2 + ∫ (x : Config N), -vtot (x i) * ψ x ^ 2)
  have a := add_spins (one 0) (one 1)
  --> a : (↑(spinCount N up 0) * -kap * ∫ (x : Config N), ψ x ^ 2) - ∑ a ∈ range n, ∑ b ∈ range n, -Y a b * spinRdm₁ up ψ 0 (prim a) (prim b) + ((↑(spinCount N up 1) * -kap * ∫ (x : Config N), ψ x ^ 2) - ∑ a ∈ range n, ∑ b ∈ range n, -Y a b * spinRdm₁ up ψ 1 (prim a) (prim b)) ≤ ∑ i, ((∫ (x : Config N), gradSqOf i ψ x) / 2 + ∫ (x : Config N), -vtot (x i) * ψ x ^ 2)
  have r2 : Rapid fun x => ψ x ^ 2 := hψ.rapid.pow 2
  have i1 (i : Fin N) : Integrable fun x => -vtot (x i) * ψ x ^ 2 :=
    ((Weight.comp wv (A := fun x : Config N => x i) (by fun_prop)).mul_rapid r2).integrable
  have i2 (i j : Fin N) := ((weight_pair (avg_vr hp (c := 3) (by omega)) i j).mul_rapid r2).integrable
  --> i2 : ∀ (i j : Fin N), Integrable (fun x => vr 3 ‖x i - x j‖ * ψ x ^ 2) volume
  have i3 := integrable_finsetSum univ fun i _ => i1 i
  --> i3 : Integrable (fun a => ∑ i, -vtot (a i) * ψ a ^ 2) volume
  have i4 (i) := integrable_finsetSum (Iio i) fun j _ => i2 i j
  --> i4 : ∀ (i : Fin N), Integrable (fun a => ∑ i_1 < i, vr 3 ‖a i - a i_1‖ * ψ a ^ 2) volume
  have i5 := integrable_finsetSum univ fun i _ => i4 i
  --> i5 : Integrable (fun a => ∑ i, ∑ i_1 < i, vr 3 ‖a i - a i_1‖ * ψ a ^ 2) volume
  have i0 := r2.integrable.const_mul (base N e)
  --> i0 : Integrable (fun x => base N e * ψ x ^ 2) volume
  have W := (regular_molecule N up nuclei).weight
  --> W : Weight (molecule N up nuclei).potential
  have b := integral_mono ((i0.fun_add i3).fun_add i5) (W.mul_rapid r2).integrable fun x => by
    --> x : Config N
    --> ⊢ base N e * ψ x ^ 2 + ∑ i, -vtot (x i) * ψ x ^ 2 + ∑ i, ∑ i_1 < i, vr 3 ‖x i - x i_1‖ * ψ x ^ 2 ≤ (molecule N up nuclei).potential x * ψ x ^ 2
    simpa only [add_mul, sum_mul] using mul_le_mul_of_nonneg_right (potential_ge' hp up e x) (sq_nonneg (ψ x))
  --> b : ∫ (x : Config N), base N e * ψ x ^ 2 + ∑ i, -vtot (x i) * ψ x ^ 2 + ∑ i, ∑ i_1 < i, vr 3 ‖x i - x i_1‖ * ψ x ^ 2 ≤ ∫ (x : Config N), (molecule N up nuclei).potential x * ψ x ^ 2
  rw [integral_add (i0.fun_add i3) i5, integral_add i0 i3, integral_finsetSum _ fun i _ => i1 i, integral_finsetSum _ fun i _ => i4 i, integral_const_mul, h1] at b
  --> b : (base N e * 1 + ∑ i, ∫ (a : Config N), -vtot (a i) * ψ a ^ 2) + ∑ i, ∫ (a : Config N), ∑ i_1 < i, vr 3 ‖a i - a i_1‖ * ψ a ^ 2 ≤ …
  simp only [fun i => integral_finsetSum (Iio i) fun j _ => i2 i j] at b
  --> b : … + ∑ x, ∑ i < x, ∫ (a : Config N), vr 3 ‖a x - a i‖ * ψ a ^ 2 ≤ …
  rw [energy_eq W hψ.trial, S2_congr (G := fun a b => Y a b * spinRdm₁ up ψ 0 (prim a) (prim b) + Y a b * spinRdm₁ up ψ 1 (prim a) (prim b)) fun a ha b hb => by
    --> a : ℕ;  ha : a < n;  b : ℕ;  hb : b < n
    --> ⊢ Y a b * gP (embed up ψ) a b = Y a b * spinRdm₁ up ψ 0 (prim a) (prim b) + Y a b * spinRdm₁ up ψ 1 (prim a) (prim b)
    simp only [gP, sum_two', inner_destroy₁ _ hP hψ.rapid (rp a (mem_range.2 ha)) (rp b (mem_range.2 hb)), mul_add]]
  --> ⊢ (base N e - ↑N * kap + S2 n fun a b => Y a b * spinRdm₁ up ψ 0 (prim a) (prim b) + Y a b * spinRdm₁ up ψ 1 (prim a) (prim b)) + … ≤ ∑ i, (∫ (x : Config N), gradSqOf i ψ x) / (2 * (molecule N up nuclei).mass i) + ∫ (x : Fin N → Space), (molecule N up nuclei).potential x * ψ x ^ 2
  simp only [spinCount, if_true, one_ne_zero, if_false, Nat.cast_sub hup, sum_add_distrib, neg_mul (Y _ _), sum_neg_distrib, h1] at a
  --> a : ↑up * -kap * 1 - -∑ x ∈ range n, ∑ x_1 ∈ range n, Y x x_1 * spinRdm₁ up ψ 0 (prim x) (prim x_1) + ((↑N - ↑up) * -kap * 1 - -∑ x ∈ range n, ∑ x_1 ∈ range n, Y x x_1 * spinRdm₁ up ψ 1 (prim x) (prim x_1)) ≤ ∑ x, (∫ (x_1 : Config N), gradSqOf x ψ x_1) / 2 + ∑ x, ∫ (x_1 : Config N), -vtot (x_1 x) * ψ x_1 ^ 2
  simp only [S2, sum_add_distrib, show ∀ i, (molecule N up nuclei).mass i = 1 from fun _ => rfl, mul_one]
  --> ⊢ base N e - ↑N * kap + (∑ x ∈ range n, ∑ x_1 ∈ range n, Y x x_1 * spinRdm₁ up ψ 0 (prim x) (prim x_1) + ∑ x ∈ range n, ∑ x_1 ∈ range n, Y x x_1 * spinRdm₁ up ψ 1 (prim x) (prim x_1)) + … ≤ ∑ x, (∫ (x_1 : Config N), gradSqOf x ψ x_1) / 2 + …
  linarith

/-- Pair functions outside the orbitals cost one-electron energy. -/
theorem ext_ge (h : One.Facts) (hn : n ≤ gdn) (u : Fock) {ne} (l b φ : ℕ → Vc) (c : ℕ → Mat) (hc : ∀ e i j, c e i j = c e j i) {A K : Mat}
    (hK : ∀ a b, K a b = K b a)
    (hA : psd (2 * ne) fun i j => if i / ne + j / ne = 0 then A (i % ne) (j % ne) else if i / ne + j / ne = 1 then dl (i % ne) (j % ne) else K (i % ne) (j % ne))
    (hK' : psd ne K)
    (hv : ∀ σ < 2, ∀ f, S2 6 (fun i j => ⟪dv n 1 (φ j) (dv n 0 (φ i) (dv n σ f u)), dv n 1 (φ j) (dv n 0 (φ i) (dv n σ f u))⟫) ≤ 16 * ⟪dv n σ f u, dv n σ f u⟫) :
    0 ≤ 2 * ∑ e ∈ range ne, GF n u (tens (l e) (b e)) (lin2 6 (fun i j => tens (φ i) (φ j)) (c e)) + S2 ne (fun e f => A e f * gF n u (l e) (l f)) +
      S2 ne (fun e f => K e f * oF n (b e) (b f) * GF n u (lin2 6 (fun i j => tens (φ i) (φ j)) (c e)) (lin2 6 (fun i j => tens (φ i) (φ j)) (c f))) +
      S2 ne fun e f => 16 * K e f * S2 6 (fun i j => c e i j * c f i j) * gF n u (b e) (b f) := by
  set C := fun e => lin2 6 (fun i j => tens (φ i) (φ j)) (c e) with eC
  change 0 ≤ 2 * ∑ e ∈ range ne, GF n u _ (C e) + _ + S2 ne (fun e f => _ * GF n u (C e) (C f)) + _
  --> ⊢ 0 ≤ ((2 * ∑ e ∈ range ne, ((GF n u) ((tens (l e)) (b e))) (C e) + …) + S2 ne fun e f => K e f * oF n (b e) (b f) * ((GF n u) (C e)) (C f)) + …
  have sC (e) : trp (C e) = C e := by
    simp only [eC, lin2_apply, map_sum, map_smul, trp_tens]; rw [sum_comm]; /-> ⊢ ∑ y ∈ range 6, ∑ x ∈ range 6, c e x y • (tens (φ y)) (φ x) = ∑ a ∈ range 6, ∑ b ∈ range 6, c e a b • (tens (φ a)) (φ b) -/ simp only [hc e]
  let v (e) := PV n u 0 1 (C e)
  have gC (X e) : GF n u X (C e) = ⟪PV n u 0 1 X, v e⟫ - ⟪PV n u 1 0 X, v e⟫ := by
    have z (σ) : PV n u σ σ (C e) = 0 := self_neg (by rw [← PV_trp, sC])
    rw [GF_apply]; simp only [sum_two', z, show PV n u 1 0 (C e) = -v e by rw [← PV_trp, sC], inner_zero_right, inner_neg_right, v]; /-> ⊢ 0 + ⟪(PV n u 0 1) X, (PV n u 0 1) (C e)⟫ + (-⟪(PV n u 1 0) X, (PV n u 0 1) (C e)⟫ + 0) = ⟪(PV n u 0 1) X, (PV n u 0 1) (C e)⟫ - ⟪(PV n u 1 0) X, (PV n u 0 1) (C e)⟫ -/ ring
  have gCC (e f) : GF n u (C e) (C f) = 2 * ⟪v e, v f⟫ := by rw [gC, show PV n u 1 0 (C e) = -v e by rw [← PV_trp, sC], inner_neg_left]; /-> ⊢ ⟪(PV n u 0 1) (C e), v f⟫ - -⟪v e, v f⟫ = 2 * ⟪v e, v f⟫ -/ ring
  have rb (e) := (trial_comb (s := prim) (fun a (ha : a < n) => trial_prim h (by omega)) (b e)).rapid
  --> rb : ∀ (e : ℕ), Rapid (comb n (b e) prim)
  have sos (σ τ) (s : ℝ) (hs : s * s = 1) : 0 ≤ 2 * ∑ e ∈ range ne, s * ⟪PV n u σ τ (tens (l e) (b e)), v e⟫ +
      S2 ne (fun e f => A e f * ⟪dv n σ (l e) u, dv n σ (l f) u⟫) + S2 ne (fun e f => K e f * oF n (b e) (b f) * ⟪v e, v f⟫) -
      S2 ne fun e f => K e f * ⟪dv n τ (b e) (v f), dv n τ (b f) (v e)⟫ := by
    let x (a e : ℕ) : Fock := if a = 0 then s • dv n σ (l e) u else create τ (comb n (b e) prim) (v e)
    have := sum_inner_nonneg hA fun i => x (i / ne) (i % ne)
    --> this : 0 ≤ ∑ i ∈ range (2 * ne), ∑ j ∈ range (2 * ne), (if i / ne + j / ne = 0 then A (i % ne) (j % ne) else if i / ne + j / ne = 1 then dl (i % ne) (j % ne) else K (i % ne) (j % ne)) * ⟪x (i / ne) (i % ne), x (j / ne) (j % ne)⟫
    let G (a i b j : ℕ) := (if a + b = 0 then A i j else if a + b = 1 then dl i j else K i j) * ⟪x a i, x b j⟫
    refine this.trans_eq ((sum_range_div_mod 2 ne fun a i => ∑ j ∈ range (2 * ne), G a i (j / ne) (j % ne)).trans ?_)
    --> ⊢ ∑ i ∈ range 2, ∑ j ∈ range ne, ∑ j_1 ∈ range (2 * ne), G i j (j_1 / ne) (j_1 % ne) = …
    simp only [fun a i => sum_range_div_mod 2 ne (G a i), sum_two', S2, mul_sum, ← sum_add_distrib, ← sum_sub_distrib]
    --> ⊢ ∑ x ∈ range ne, ∑ x_1 ∈ range ne, (G 0 x 0 x_1 + G 0 x 1 x_1 + (G 1 x 0 x_1 + G 1 x 1 x_1)) = ∑ x ∈ range ne, (2 * (s * ⟪(PV n u σ τ) ((tens (l x)) (b x)), v x⟫) + ∑ x_1 ∈ range ne, A x x_1 * ⟪((dv n σ) (l x)) u, ((dv n σ) (l x_1)) u⟫ + ∑ x_1 ∈ range ne, K x x_1 * oF n (b x) (b x_1) * ⟪v x, v x_1⟫ - ∑ x_1 ∈ range ne, K x x_1 * ⟪((dv n τ) (b x)) (v x_1), ((dv n τ) (b x_1)) (v x)⟫)
    refine sum_congr rfl fun e he => ?_
    --> e : ℕ;  he : e ∈ range ne
    --> ⊢ ∑ x ∈ range ne, (G 0 e 0 x + G 0 e 1 x + (G 1 e 0 x + G 1 e 1 x)) = 2 * (s * ⟪(PV n u σ τ) ((tens (l e)) (b e)), v e⟫) + ∑ x ∈ range ne, A e x * ⟪((dv n σ) (l e)) u, ((dv n σ) (l x)) u⟫ + ∑ x ∈ range ne, K e x * oF n (b e) (b x) * ⟪v e, v x⟫ - ∑ x ∈ range ne, K e x * ⟪((dv n τ) (b e)) (v x), ((dv n τ) (b x)) (v e)⟫
    have cr (f) : ⟪x 1 e, x 1 f⟫ = oF n (b e) (b f) * ⟪v e, v f⟫ - ⟪dv n τ (b e) (v f), dv n τ (b f) (v e)⟫ := by
      simp only [x, one_ne_zero, if_false]
      --> ⊢ ⟪(create τ (comb n (b e) prim)) (v e), (create τ (comb n (b f) prim)) (v f)⟫ = …
      rw [inner_create, destroy_create _ _ _ (rb e) (rb f), if_pos rfl, inner_sub_right, real_inner_smul_right, ← inner_destroy, oF_eq h hn, dv_eq h hn, dv_eq h hn,
        real_inner_comm (destroy _ _ (v e))]
    have c0 : ⟪x 0 e, x 1 e⟫ = s * ⟪PV n u σ τ (tens (l e) (b e)), v e⟫ := by
      simp only [x, one_ne_zero, if_false, if_true]; /-> ⊢ ⟪s • ((dv n σ) (l e)) u, (create τ (comb n (b e) prim)) (v e)⟫ = s * ⟪(PV n u σ τ) ((tens (l e)) (b e)), v e⟫ -/ rw [real_inner_smul_left, ← inner_destroy, PV_tens, dv_eq h hn τ]
    have c1 (f) : ⟪x 0 e, x 0 f⟫ = ⟪dv n σ (l e) u, dv n σ (l f) u⟫ := by
      simp only [x, if_true]; /-> ⊢ ⟪s • ((dv n σ) (l e)) u, s • ((dv n σ) (l f)) u⟫ = ⟪((dv n σ) (l e)) u, ((dv n σ) (l f)) u⟫ -/ rw [real_inner_smul_left, real_inner_smul_right, ← mul_assoc, hs, one_mul]
    simp only [G, Nat.reduceAdd, Nat.reduceEqDiff, ↓reduceIte, sum_add_distrib, sum_dl (mem_range.1 he), real_inner_comm (x 0 e) (x 1 e), c0, c1, cr,
      mul_sub, sum_sub_distrib, mul_assoc]; /-> ⊢ … + s * ⟪(PV n u σ τ) ((tens (l e)) (b e)), v e⟫ + (s * ⟪(PV n u σ τ) ((tens (l e)) (b e)), v e⟫ + (∑ x ∈ range ne, K e x * (oF n (b e) (b x) * ⟪v e, v x⟫) - …)) = 2 * (s * ⟪(PV n u σ τ) ((tens (l e)) (b e)), v e⟫) + ∑ x ∈ range ne, A e x * ⟪((dv n σ) (l e)) u, ((dv n σ) (l x)) u⟫ + ∑ x ∈ range ne, K e x * (oF n (b e) (b x) * ⟪v e, v x⟫) - ∑ x ∈ range ne, K e x * ⟪((dv n τ) (b e)) (v x), ((dv n τ) (b x)) (v e)⟫ -/ ring
  have third (τ) (hτ : τ < 2) : 0 ≤ S2 ne (fun e f => K e f * ⟪dv n τ (b e) (v f), dv n τ (b f) (v e)⟫) +
      S2 ne fun e f => 16 * K e f * S2 6 (fun i j => c e i j * c f i j) * ⟪dv n τ (b e) u, dv n τ (b f) u⟫ := by
    let V (β : ℕ × ℕ) : Module.End ℝ Fock := dv n 1 (φ β.2) * dv n 0 (φ β.1)
    let y (e) := dv n τ (b e) u
    have e1 (e f) : dv n τ (b e) (v f) = ∑ β ∈ range 6 ×ˢ range 6, c f β.1 β.2 • V β (y e) := by
      simp only [v, eC, lin2_apply, map_sum, map_smul, PV_tens, sum_product, V, y, Module.End.mul_apply, dv_dv τ _ (b e), map_neg, neg_neg]
    have e2 (e f) : S2 6 (fun i j => c e i j * c f i j) = ∑ β ∈ range 6 ×ˢ range 6, c e β.1 β.2 * c f β.1 β.2 := by rw [sum_product]; /-> ⊢ (S2 6 fun i j => c e i j * c f i j) = ∑ x ∈ range 6, ∑ y ∈ range 6, c e (x, y).1 (x, y).2 * c f (x, y).1 (x, y).2 -/ rfl
    have hv' (f) : ∑ β ∈ range 6 ×ˢ range 6, ⟪V β (dv n τ f u), V β (dv n τ f u)⟫ ≤ 16 * ⟪dv n τ f u, dv n τ f u⟫ := by rw [sum_product]; /-> ⊢ ∑ x ∈ range 6, ∑ y ∈ range 6, ⟪(V (x, y)) (((dv n τ) f) u), (V (x, y)) (((dv n τ) f) u)⟫ ≤ … -/ exact hv τ hτ f
    simp only [e1, e2]
    --> ⊢ 0 ≤ (S2 ne fun e f => K e f * ⟪∑ β ∈ range 6 ×ˢ range 6, c f β.1 β.2 • (V β) (y e), ∑ β ∈ range 6 ×ˢ range 6, c e β.1 β.2 • (V β) (y f)⟫) + S2 ne fun e f => (16 * K e f * ∑ β ∈ range 6 ×ˢ range 6, c e β.1 β.2 * c f β.1 β.2) * …
    generalize range 6 ×ˢ range 6 = J at hv' ⊢
    --> J : Finset (ℕ × ℕ)
    --> hv' : ∀ (f : Vc), ∑ β ∈ J, ⟪(V β) (((dv n τ) f) u), (V β) (((dv n τ) f) u)⟫ ≤ 16 * ⟪((dv n τ) f) u, ((dv n τ) f) u⟫
    --> ⊢ 0 ≤ (S2 ne fun e f => K e f * ⟪∑ β ∈ J, c f β.1 β.2 • (V β) (y e), ∑ β ∈ J, c e β.1 β.2 • (V β) (y f)⟫) + S2 ne fun e f => (16 * K e f * ∑ β ∈ J, c e β.1 β.2 * c f β.1 β.2) * …
    have G : psd ne fun e f => 16 * ⟪y e, y f⟫ - ∑ β ∈ J, ⟪V β (y e), V β (y f)⟫ := by
      intro z
      have q (w : ℕ → Fock) : quad ne (fun i j => ⟪w i, w j⟫) z = ⟪∑ i ∈ range ne, z i • w i, ∑ i ∈ range ne, z i • w i⟫ := by
        rw [sum_inner]; refine sum_congr rfl fun i _ => ?_
        --> i : ℕ;  x✝ : i ∈ range ne
        --> ⊢ ∑ j ∈ range ne, z i * (fun i j => ⟪w i, w j⟫) i j * z j = ⟪z i • w i, ∑ i ∈ range ne, z i • w i⟫
        rw [inner_sum]; refine sum_congr rfl fun j _ => ?_
        --> j : ℕ;  x✝ : j ∈ range ne  ⊢ z i * (fun i j => ⟪w i, w j⟫) i j * z j = ⟪z i • w i, z j • w j⟫
        rw [real_inner_smul_left, real_inner_smul_right]; /-> ⊢ z i * (fun i j => ⟪w i, w j⟫) i j * z j = z i * (z j * ⟪w i, w j⟫) -/ ring
      change 0 ≤ quad ne _ z
      --> ⊢ 0 ≤ quad ne (fun e f => 16 * ⟪y e, y f⟫ - ∑ β ∈ J, ⟪(V β) (y e), (V β) (y f)⟫) z
      rw [quad_sub, quad_sum, quad_mul, sub_nonneg]
      --> ⊢ ∑ a ∈ J, quad ne (fun e f => ⟪(V a) (y e), (V a) (y f)⟫) z ≤ 16 * quad ne (fun e f => ⟪y e, y f⟫) z
      simpa only [q, map_sum, map_smul, LinearMap.sum_apply, LinearMap.smul_apply, y] using hv' (∑ i ∈ range ne, z i • b i)
    have p1 := psd_trace (psd_entrywise hK' (psd_gram ne J fun e β => c e β.1 β.2) fun _ _ _ _ => by simp only [mul_comm]) G fun _ _ _ _ => by simp only [real_inner_comm]
    --> p1 : 0 ≤ ∑ i ∈ range ne, ∑ j ∈ range ne, (K i j * ∑ a ∈ J, c i a.1 a.2 * c j a.1 a.2) * (16 * ⟪y i, y j⟫ - ∑ β ∈ J, ⟪(V β) (y i), (V β) (y j)⟫)
    have p2 := sum_nonneg (s := J) fun α _ => sum_nonneg (s := J) fun β _ => sum_inner_nonneg hK' fun e => c e α.1 α.2 • V β (y e) + c e β.1 β.2 • V α (y e)
    --> p2 : 0 ≤ ∑ i ∈ J, ∑ i_1 ∈ J, ∑ i_2 ∈ range ne, ∑ j ∈ range ne, K i_2 j * ⟪c i_2 i.1 i.2 • (V i_1) (y i_2) + c i_2 i_1.1 i_1.2 • (V i) (y i_2), c j i.1 i.2 • (V i_1) (y j) + c j i_1.1 i_1.2 • (V i) (y j)⟫
    simp only [sum_comm (s := J) (t := range ne)] at p2
    --> p2 : 0 ≤ ∑ x ∈ range ne, ∑ y_1 ∈ range ne, ∑ x_1 ∈ J, ∑ x_2 ∈ J, K x y_1 * ⟪c x x_1.1 x_1.2 • (V x_2) (y x) + c x x_2.1 x_2.2 • (V x_1) (y x), c y_1 x_1.1 x_1.2 • (V x_2) (y y_1) + c y_1 x_2.1 x_2.2 • (V x_1) (y y_1)⟫
    refine (add_nonneg p1 (mul_nonneg one_half_pos.le p2)).trans_eq ?_
    --> ⊢ ∑ i ∈ range ne, ∑ j ∈ range ne, (K i j * ∑ a ∈ J, c i a.1 a.2 * c j a.1 a.2) * (16 * ⟪y i, y j⟫ - ∑ β ∈ J, ⟪(V β) (y i), (V β) (y j)⟫) + 1 / 2 * ∑ x ∈ range ne, ∑ y_1 ∈ range ne, ∑ x_1 ∈ J, ∑ x_2 ∈ J, K x y_1 * ⟪c x x_1.1 x_1.2 • (V x_2) (y x) + c x x_2.1 x_2.2 • (V x_1) (y x), c y_1 x_1.1 x_1.2 • (V x_2) (y y_1) + c y_1 x_2.1 x_2.2 • (V x_1) (y y_1)⟫ = …
    change S2 ne _ + 1 / 2 * S2 ne _ = _
    --> ⊢ ((S2 ne fun p q => (K p q * ∑ a ∈ J, c p a.1 a.2 * c q a.1 a.2) * (16 * ⟪y p, y q⟫ - ∑ β ∈ J, ⟪(V β) (y p), (V β) (y q)⟫)) + 1 / 2 * S2 ne fun p q => ∑ x ∈ J, ∑ x_1 ∈ J, K p q * ⟪c p x.1 x.2 • (V x_1) (y p) + c p x_1.1 x_1.2 • (V x) (y p), c q x.1 x.2 • (V x_1) (y q) + c q x_1.1 x_1.2 • (V x) (y q)⟫) = …
    rw [← S2_mul, ← S2_add, ← S2_add]
    --> ⊢ (S2 ne fun p q => … + 1 / 2 * …) = S2 ne fun p q => K p q * ⟪∑ β ∈ J, c q β.1 β.2 • (V β) (y p), ∑ β ∈ J, c p β.1 β.2 • (V β) (y q)⟫ + (16 * K p q * ∑ β ∈ J, c p β.1 β.2 * c q β.1 β.2) * ⟪((dv n τ) (b p)) u, ((dv n τ) (b q)) u⟫
    refine S2_congr fun e _ f _ => ?_
    --> e : ℕ;  x✝¹ : e < ne;  f : ℕ;  x✝ : f < ne  ⊢ (long)
    have a : ⟪∑ β ∈ J, c f β.1 β.2 • V β (y e), ∑ β ∈ J, c e β.1 β.2 • V β (y f)⟫ = ∑ α ∈ J, ∑ β ∈ J, ⟪c e β.1 β.2 • V α (y e), c f α.1 α.2 • V β (y f)⟫ := by
      rw [sum_inner]; refine sum_congr rfl fun _ _ => ?_
      --> x✝¹ : ℕ × ℕ;  x✝ : x✝¹ ∈ J
      --> ⊢ ⟪c f x✝¹.1 x✝¹.2 • (V x✝¹) (y e), ∑ β ∈ J, c e β.1 β.2 • (V β) (y f)⟫ = ∑ β ∈ J, ⟪c e β.1 β.2 • (V x✝¹) (y e), c f x✝¹.1 x✝¹.2 • (V β) (y f)⟫
      rw [inner_sum]; refine sum_congr rfl fun _ _ => ?_
      --> x✝² : x✝³ ∈ J
      --> ⊢ ⟪c f x✝³.1 x✝³.2 • (V x✝³) (y e), c e x✝¹.1 x✝¹.2 • (V x✝¹) (y f)⟫ = ⟪c e x✝¹.1 x✝¹.2 • (V x✝³) (y e), c f x✝³.1 x✝³.2 • (V x✝¹) (y f)⟫
      rw [real_inner_smul_left, real_inner_smul_right, real_inner_smul_left, real_inner_smul_right]; /-> ⊢ c f x✝³.1 x✝³.2 * (c e x✝¹.1 x✝¹.2 * ⟪(V x✝³) (y e), (V x✝¹) (y f)⟫) = c e x✝¹.1 x✝¹.2 * (c f x✝³.1 x✝³.2 * ⟪(V x✝³) (y e), (V x✝¹) (y f)⟫) -/ ring
    have a' : (∑ β ∈ J, c e β.1 β.2 * c f β.1 β.2) * ∑ β ∈ J, ⟪V β (y e), V β (y f)⟫ = ∑ α ∈ J, ∑ β ∈ J, ⟪c e α.1 α.2 • V β (y e), c f α.1 α.2 • V β (y f)⟫ := by
      rw [sum_mul_sum]; /-> ⊢ ∑ i ∈ J, ∑ j ∈ J, c e i.1 i.2 * c f i.1 i.2 * ⟪(V j) (y e), (V j) (y f)⟫ = … -/ exact sum_congr rfl fun _ _ => sum_congr rfl fun _ _ => by rw [real_inner_smul_left, real_inner_smul_right, mul_assoc]
    simp only [← mul_sum J _ (K e f), inner_add_left, inner_add_right, sum_add_distrib]
    linear_combination (-K e f / 2) * (a + a.trans sum_comm + a' + a'.trans sum_comm)
  have s0 := sos 0 1 1 (by norm_num); have s1 := sos 1 0 (-1) (by norm_num)
  --> s0 : 0 ≤ ((2 * ∑ e ∈ range ne, 1 * ⟪(PV n u 0 1) ((tens (l e)) (b e)), v e⟫ + S2 ne fun e f => A e f * ⟪((dv n 0) (l e)) u, ((dv n 0) (l f)) u⟫) + S2 ne fun e f => K e f * oF n (b e) (b f) * ⟪v e, v f⟫) - S2 ne fun e f => K e f * ⟪((dv n 1) (b e)) (v f), ((dv n 1) (b f)) (v e)⟫
  --> s1 : 0 ≤ ((2 * ∑ e ∈ range ne, -1 * ⟪(PV n u 1 0) ((tens (l e)) (b e)), v e⟫ + S2 ne fun e f => A e f * ⟪((dv n 1) (l e)) u, ((dv n 1) (l f)) u⟫) + S2 ne fun e f => K e f * oF n (b e) (b f) * ⟪v e, v f⟫) - S2 ne fun e f => K e f * ⟪((dv n 0) (b e)) (v f), ((dv n 0) (b f)) (v e)⟫
  have t0 := third 0 two_pos; have t1 := third 1 one_lt_two
  --> t0 : 0 ≤ (S2 ne fun e f => K e f * ⟪((dv n 0) (b e)) (v f), ((dv n 0) (b f)) (v e)⟫) + S2 ne fun e f => (16 * K e f * S2 6 fun i j => c e i j * c f i j) * ⟪((dv n 0) (b e)) u, ((dv n 0) (b f)) u⟫
  --> t1 : 0 ≤ (S2 ne fun e f => K e f * ⟪((dv n 1) (b e)) (v f), ((dv n 1) (b f)) (v e)⟫) + S2 ne fun e f => (16 * K e f * S2 6 fun i j => c e i j * c f i j) * ⟪((dv n 1) (b e)) u, ((dv n 1) (b f)) u⟫
  simp only [gCC]
  --> ⊢ 0 ≤ (… + S2 ne fun e f => K e f * oF n (b e) (b f) * (2 * ⟪v e, v f⟫)) + …
  simp only [gC, gF, sum_two', mul_add, S2_add, sum_sub_distrib, ← mul_sum, mul_left_comm _ (2 : ℝ), S2_mul] at s0 s1 ⊢
  --> s0 : 0 ≤ ((2 * (1 * ∑ i ∈ range ne, ⟪(PV n u 0 1) ((tens (l i)) (b i)), v i⟫) + …) + …) - …
  --> s1 : 0 ≤ ((2 * (-1 * ∑ i ∈ range ne, ⟪(PV n u 1 0) ((tens (l i)) (b i)), v i⟫) + …) + …) - …
  --> ⊢ (long)
  linarith

end Ry
end
end

-- Module Gram
section
/-! The Gram matrix of the pair functions. -/
set_option maxHeartbeats 100000
set_option autoImplicit false
noncomputable section
namespace Ry
open QM Numerics Finset Function

/-- A store of two-electron integrals. Whatever it lacks is computed afresh. -/
structure Cache where
  (pid : ℕ → ℕ → ℕ) (pa pb st off row mi : ℕ → ℕ) (g : Mat) (F : ℝ → ℝ → ℝ) (n : ℕ)

namespace Cache
variable (d : Cache)
def raw (i j : ℕ) : ℝ := eri d.F d.g (d.pa i) (d.pb i) (d.pa j) (d.pb j)
def tab (c k : ℕ) : ℝ := d.raw (d.row c) (d.st (d.row c) + (c - d.off (d.row c)) * 16 + k)
def look (i j u v : ℕ) : ℝ :=
  if d.st i ≤ j ∧ d.off i + (j - d.st i) / 16 < d.off (i + 1) ∧ d.row (d.off i + (j - d.st i) / 16) = i then d.tab (d.off i + (j - d.st i) / 16) ((j - d.st i) % 16) else
  if d.st u ≤ v ∧ d.off u + (v - d.st u) / 16 < d.off (u + 1) ∧ d.row (d.off u + (v - d.st u) / 16) = u then d.tab (d.off u + (v - d.st u) / 16) ((v - d.st u) % 16) else d.raw i j
def sort (i j u v : ℕ) : ℝ := d.look (max i j) (min i j) (max u v) (min u v)
def get (a b c e : ℕ) : ℝ := d.sort (d.pid a c) (d.pid b e) (d.pid (d.mi a) (d.mi c)) (d.pid (d.mi b) (d.mi e))
def OK : Prop := ∀ a < d.n, (0 < d.g a 3 ∧ d.mi a < d.n ∧ d.g (d.mi a) 0 = d.g a 0 ∧ d.g (d.mi a) 1 = d.g a 1 ∧ d.g (d.mi a) 2 = -d.g a 2 ∧ d.g (d.mi a) 3 = d.g a 3) ∧
  ∀ b < d.n, (d.pa (d.pid a b) = a ∧ d.pb (d.pid a b) = b) ∨ (d.pa (d.pid a b) = b ∧ d.pb (d.pid a b) = a)

theorem get_eq (h : d.OK) {a b c e} (ha : a < d.n) (hb : b < d.n) (hc : c < d.n) (he : e < d.n) : d.get a b c e = eri d.F d.g a c b e := by
  have t {i j} (h : d.st i ≤ j ∧ d.off i + (j - d.st i) / 16 < d.off (i + 1) ∧ d.row (d.off i + (j - d.st i) / 16) = i) :
      d.tab (d.off i + (j - d.st i) / 16) ((j - d.st i) % 16) = d.raw i j := by rw [tab, h.2.2]; congr 1; /-> ⊢ d.st i + (d.off i + (j - d.st i) / 16 - d.off i) * 16 + (j - d.st i) % 16 = j -/ omega
  have r {a b c e} (ha : a < d.n) (hb : b < d.n) (hc : c < d.n) (he : e < d.n) :
      d.raw (max (d.pid a c) (d.pid b e)) (min (d.pid a c) (d.pid b e)) = eri d.F d.g a c b e := by
    trans d.raw (d.pid a c) (d.pid b e)
    --> ⊢ d.raw (max (d.pid a c) (d.pid b e)) (min (d.pid a c) (d.pid b e)) = d.raw (d.pid a c) (d.pid b e)
    · rcases le_total (d.pid a c) (d.pid b e) with l | l
      --> l : d.pid a c ≤ d.pid b e
      · rw [max_eq_right l, min_eq_left l]; /-> ⊢ d.raw (d.pid b e) (d.pid a c) = d.raw (d.pid a c) (d.pid b e) -/ exact eri_comm ..
      --> l : d.pid b e ≤ d.pid a c
      · rw [max_eq_left l, min_eq_right l]
    --> ⊢ d.raw (d.pid a c) (d.pid b e) = eri d.F d.g a c b e
    rcases (h a ha).2 c hc with ⟨x, y⟩ | ⟨x, y⟩ <;> rcases (h b hb).2 e he with ⟨z, w⟩ | ⟨z, w⟩ <;> rw [raw, x, y, z, w]
    --> x : d.pa (d.pid a c) = a;  y : d.pb (d.pid a c) = c;  z : d.pa (d.pid b e) = e
    --> w : d.pb (d.pid b e) = b  ⊢ eri d.F d.g a c e b = eri d.F d.g a c b e
    exacts [eri_swap' .., eri_swap .., (eri_swap ..).trans (eri_swap' ..)]
  unfold get sort look; split_ifs with x y
  --> x : d.st (max (d.pid a c) (d.pid b e)) ≤ min (d.pid a c) (d.pid b e) ∧ d.off (max (d.pid a c) (d.pid b e)) + (min (d.pid a c) (d.pid b e) - d.st (max (d.pid a c) (d.pid b e))) / 16 < d.off (max (d.pid a c) (d.pid b e) + 1) ∧ d.row (d.off (max (d.pid a c) (d.pid b e)) + (min (d.pid a c) (d.pid b e) - d.st (max (d.pid a c) (d.pid b e))) / 16) = max (d.pid a c) (d.pid b e)
  --> ⊢ d.tab (d.off (max (d.pid a c) (d.pid b e)) + (min (d.pid a c) (d.pid b e) - d.st (max (d.pid a c) (d.pid b e))) / 16) ((min (d.pid a c) (d.pid b e) - d.st (max (d.pid a c) (d.pid b e))) % 16) = eri d.F d.g a c b e
  · rw [t x, r ha hb hc he]
  --> x : ¬(d.st (max (d.pid a c) (d.pid b e)) ≤ min (d.pid a c) (d.pid b e) ∧ d.off (max (d.pid a c) (d.pid b e)) + (min (d.pid a c) (d.pid b e) - d.st (max (d.pid a c) (d.pid b e))) / 16 < d.off (max (d.pid a c) (d.pid b e) + 1) ∧ d.row (d.off (max (d.pid a c) (d.pid b e)) + (min (d.pid a c) (d.pid b e) - d.st (max (d.pid a c) (d.pid b e))) / 16) = max (d.pid a c) (d.pid b e))
  --> ⊢ d.tab (d.off (max (d.pid (d.mi a) (d.mi c)) (d.pid (d.mi b) (d.mi e))) + (min (d.pid (d.mi a) (d.mi c)) (d.pid (d.mi b) (d.mi e)) - d.st (max (d.pid (d.mi a) (d.mi c)) (d.pid (d.mi b) (d.mi e)))) / 16) ((min (d.pid (d.mi a) (d.mi c)) (d.pid (d.mi b) (d.mi e)) - d.st (max (d.pid (d.mi a) (d.mi c)) (d.pid (d.mi b) (d.mi e)))) % 16) = eri d.F d.g a c b e
  · obtain ⟨-, ma, A⟩ := (h a ha).1; obtain ⟨-, mb, B⟩ := (h b hb).1; obtain ⟨-, mc, C⟩ := (h c hc).1; obtain ⟨-, me, E⟩ := (h e he).1
    --> ma : d.mi a < d.n
    --> A : d.g (d.mi a) 0 = d.g a 0 ∧ d.g (d.mi a) 1 = d.g a 1 ∧ d.g (d.mi a) 2 = -d.g a 2 ∧ d.g (d.mi a) 3 = d.g a 3
    --> mb : d.mi b < d.n
    --> B : d.g (d.mi b) 0 = d.g b 0 ∧ d.g (d.mi b) 1 = d.g b 1 ∧ d.g (d.mi b) 2 = -d.g b 2 ∧ d.g (d.mi b) 3 = d.g b 3
    --> mc : d.mi c < d.n
    --> C : d.g (d.mi c) 0 = d.g c 0 ∧ d.g (d.mi c) 1 = d.g c 1 ∧ d.g (d.mi c) 2 = -d.g c 2 ∧ d.g (d.mi c) 3 = d.g c 3
    --> me : d.mi e < d.n
    --> E : d.g (d.mi e) 0 = d.g e 0 ∧ d.g (d.mi e) 1 = d.g e 1 ∧ d.g (d.mi e) 2 = -d.g e 2 ∧ d.g (d.mi e) 3 = d.g e 3
    have e1 (x y z u v w) : dist2 x y (-z) u v (-w) = dist2 x y z u v w := by simp only [dist2]; /-> ⊢ (x - u) * (x - u) + (y - v) * (y - v) + (-z - -w) * (-z - -w) = (x - u) * (x - u) + (y - v) * (y - v) + (z - w) * (z - w) -/ ring
    have e2 (a x b y) : g_mid a (-x) b (-y) = -g_mid a x b y := by simp only [g_mid]; /-> ⊢ (a * -x + b * -y) / (a + b) = -((a * x + b * y) / (a + b)) -/ ring
    rw [t y, r ma mb mc me]; /-> ⊢ eri d.F d.g (d.mi a) (d.mi c) (d.mi b) (d.mi e) = eri d.F d.g a c b e -/ simp only [eri, pK, pP, A, B, C, E, Nat.reduceLT, ↓reduceIte, e1, e2]
  --> x : ¬(d.st (max (d.pid a c) (d.pid b e)) ≤ min (d.pid a c) (d.pid b e) ∧ d.off (max (d.pid a c) (d.pid b e)) + (min (d.pid a c) (d.pid b e) - d.st (max (d.pid a c) (d.pid b e))) / 16 < d.off (max (d.pid a c) (d.pid b e) + 1) ∧ d.row (d.off (max (d.pid a c) (d.pid b e)) + (min (d.pid a c) (d.pid b e) - d.st (max (d.pid a c) (d.pid b e))) / 16) = max (d.pid a c) (d.pid b e))
  --> ⊢ d.raw (max (d.pid a c) (d.pid b e)) (min (d.pid a c) (d.pid b e)) = eri d.F d.g a c b e
  · exact r ha hb hc he
end Cache

def sgb (s : ℕ) : ℝ := if s = 0 then 1 else -1
theorem sgb_sq (s) : sgb s * sgb s = 1 := by unfold sgb; split <;> simp
def symm (s : ℕ) : Mat →ₗ[ℝ] Mat := LinearMap.id + sgb s • trp
theorem symm_apply (s X) : symm s X = X + sgb s • trp X := rfl
theorem trp_symm (s X) : trp (symm s X) = sgb s • symm s X := by
  simp only [symm_apply, map_add, map_smul, trp_trp, smul_add, smul_smul, sgb_sq, one_smul, add_comm]
theorem symm_trp (s X) : symm s (trp X) = sgb s • symm s X := by rw [← trp_symm]; /-> ⊢ (symm s) (trp X) = trp ((symm s) X) -/ rfl

theorem symm_left {Q : Mat →ₗ[ℝ] Mat →ₗ[ℝ] ℝ} (h : ∀ X Y, Q (trp X) Y = Q X (trp Y)) (s t X Y) : Q (symm s X) (symm t Y) = (1 + sgb s * sgb t) * Q X (symm t Y) := by
  rw [symm_apply s, map_add, map_smul, LinearMap.add_apply, LinearMap.smul_apply, h, trp_symm, map_smul]; simp only [smul_eq_mul]; /-> ⊢ (Q X) ((symm t) Y) + sgb s * (sgb t * (Q X) ((symm t) Y)) = (1 + sgb s * sgb t) * (Q X) ((symm t) Y) -/ ring

def vsum (n : ℕ) (c : ℕ → ℝ) : Vc := ∑ a ∈ range n, c a • ev a
def Q4 (Q : Mat →ₗ[ℝ] Mat →ₗ[ℝ] ℝ) (f g u v : Vc) : ℝ := Q (tens f g) (tens u v)
theorem slot (ℓ : Vc →ₗ[ℝ] ℝ) {n} {c x : ℕ → ℝ} (h : ∀ a < n, x a = ℓ (ev a)) : ∑ a ∈ range n, c a * x a = ℓ (vsum n c) := by
  simp only [vsum, map_sum, map_smul]; /-> ⊢ ∑ a ∈ range n, c a * x a = ∑ x ∈ range n, c x • ℓ (ev x) -/ exact sum_congr rfl fun a ha => by rw [h a (mem_range.1 ha)]; /-> a : ℕ;  ha : a ∈ range n  ⊢ c a * ℓ (ev a) = c a • ℓ (ev a) -/ rfl
section
variable {Q : Mat →ₗ[ℝ] Mat →ₗ[ℝ] ℝ} {f g u v : Vc} {n : ℕ} {c x : ℕ → ℝ} {Y : Mat}
theorem slot1 (h : ∀ a < n, x a = Q (tens (ev a) g) Y) : ∑ a ∈ range n, c a * x a = Q (tens (vsum n c) g) Y := slot (Q.flip Y ∘ₗ tens.flip g) h
theorem slot2 (h : ∀ a < n, x a = Q (tens f (ev a)) Y) : ∑ a ∈ range n, c a * x a = Q (tens f (vsum n c)) Y := slot (Q.flip Y ∘ₗ tens f) h
theorem slot3 (h : ∀ a < n, x a = Q Y (tens (ev a) v)) : ∑ a ∈ range n, c a * x a = Q Y (tens (vsum n c) v) := slot (Q Y ∘ₗ tens.flip v) h
theorem slot4 (h : ∀ a < n, x a = Q Y (tens u (ev a))) : ∑ a ∈ range n, c a * x a = Q Y (tens u (vsum n c)) := slot (Q Y ∘ₗ tens u) h
end

theorem sum_tri {V : Type*} [AddCommGroup V] (n) (f : ℕ → ℕ → V) :
    ∑ a ∈ range n, ∑ b ∈ range n, f a b = ∑ a ∈ range n, ∑ b ∈ range (a + 1), if a = b then f a b else f a b + f b a := by
  induction n with
  --> ⊢ ∑ a ∈ range 0, ∑ b ∈ range 0, f a b = ∑ a ∈ range 0, …
  | zero => rfl
  | succ n ih =>
    --> ih : ∑ a ∈ range n, ∑ b ∈ range n, f a b = ∑ a ∈ range n, ∑ b ∈ range (a + 1), if a = b then f a b else f a b + f b a
    --> ⊢ ∑ a ∈ range (n + 1), ∑ b ∈ range (n + 1), f a b = ∑ a ∈ range (n + 1), …
    conv_rhs => rw [sum_range_succ, ← ih, sum_range_succ, if_pos rfl, sum_congr (s₁ := range n) rfl fun b hb => if_neg (c := n = b) (mem_range.1 hb).ne']
    --> ⊢ … = ∑ a ∈ range n, ∑ b ∈ range n, f a b + (∑ x ∈ range n, (f n x + f x n) + f n n)
    simp only [sum_range_succ, sum_add_distrib]; /-> ⊢ ∑ x ∈ range n, ∑ b ∈ range n, f x b + ∑ b ∈ range n, f n b + (∑ x ∈ range n, f x n + f n n) = ∑ x ∈ range n, ∑ b ∈ range n, f x b + (∑ b ∈ range n, f n b + ∑ x ∈ range n, f x n + f n n) -/ abel

structure GramData where
  ch : Cache
  (M C nP n1 ne : ℕ)
  (U ce : Mat)
  (Do : ℕ → Mat)
  (bs la lb np bo : ℕ → ℕ)
  (pl dp dq : ℕ → ℕ → ℕ)

namespace GramData
variable (d : GramData)
def len (p : ℕ) : ℕ := if p < 6 then d.nP else if p < d.n1 then d.n1 else d.M
def T1 (a b c i : ℕ) : ℝ := if min a b < d.nP ∨ max a b < d.n1 then ∑ e ∈ range (d.len i), d.U i e * d.ch.get a b c e else 0
def A1 (j i c a : ℕ) : ℝ := ∑ b ∈ range (d.len j), d.U j b * d.T1 a b c i
def A2 (j i p c : ℕ) : ℝ := ∑ a ∈ range (d.len p), d.U p a * d.A1 j i c a
def A3 (j i p r : ℕ) : ℝ := ∑ c ∈ range (d.len r), d.U r c * d.A2 j i p c
def X1 (j i c b : ℕ) : ℝ := if j < 6 ∨ b < d.n1 then ∑ a ∈ range (d.len j), d.U j a * d.T1 a b c i else 0
def X2 (j i q c : ℕ) : ℝ := if j < 6 ∨ q < d.C then ∑ b ∈ range (d.len q), d.U q b * d.X1 j i c b else 0
def X3 (j i q r : ℕ) : ℝ := ∑ c ∈ range (d.len r), d.U r c * d.X2 j i q c
def D1 (a c t b : ℕ) : ℝ := if c ≤ a ∧ 6 ≤ t then ∑ e ∈ range (d.len t), d.U t e * d.ch.get a b c e else 0
def D2 (q t a c : ℕ) : ℝ := if c ≤ a ∧ 6 ≤ min q t then ∑ b ∈ range (d.len q), d.U q b * d.D1 a c t b else 0
def D3 (q t p c : ℕ) : ℝ := if 6 ≤ min q t then ∑ a ∈ range (d.len p), d.U p a * d.D2 q t (max a c) (min a c) else 0
def D4 (q t p r : ℕ) : ℝ := ∑ c ∈ range (d.len r), d.U r c * d.D3 q t p c
def G4 (p q r t : ℕ) : ℝ := if t < 6 then (if q < 6 then d.A3 q t p r else d.X3 p t q r) else
  if q < 6 then d.X3 r q t p else if p < 6 then d.X3 t p r q else d.D4 q t p r
def Um (a p : ℕ) : ℝ := if a < d.len p then d.U p a else 0
def Dh (j b p : ℕ) : ℝ := ∑ q ∈ range d.n1, d.Do j p q * d.Um b q
def Dp (j a b : ℕ) : ℝ := ∑ p ∈ range d.n1, d.Um a p * d.Dh j b p
def Dt (j a b : ℕ) : ℝ := if a = b then d.Dp j a b else d.Dp j a b + sgb (d.bs j) * d.Dp j b a
def KS (s l k : ℕ) : ℝ := d.ch.get (d.la l) (d.lb l) (d.la k) (d.lb k) + sgb s * d.ch.get (d.la l) (d.lb l) (d.lb k) (d.la k)
def KB (l j : ℕ) : ℝ := ∑ a ∈ range d.n1, ∑ b ∈ range (a + 1), d.Dt j a b * d.KS (d.bs j) l (d.pl a b) +
  ∑ e ∈ range d.ne, d.ce j e * d.KS (d.bs j) l (d.pl (d.M + e) (d.M + e))
def B1 (j a b : ℕ) : ℝ := if b ≤ a then d.KB (d.pl a b) j else sgb (d.bs j) * d.KB (d.pl b a) j
def B2 (j q a : ℕ) : ℝ := if q < 6 ∨ a < d.n1 then ∑ b ∈ range (d.len q), d.U q b * d.B1 j a b else 0
def B3 (j p q : ℕ) : ℝ := ∑ a ∈ range (d.len p), d.U p a * d.B2 j q a
def BB (i j : ℕ) : ℝ := ∑ a ∈ range d.n1, ∑ b ∈ range (a + 1), d.Dt i a b * d.B1 j a b + ∑ e ∈ range d.ne, d.ce i e * d.B1 j (d.M + e) (d.M + e)
def G (b i c j : ℕ) : ℝ := 2 * if i < d.np b then
    (if j < d.np c then d.G4 (d.dp b i) (d.dq b i) (d.dp c j) (d.dq c j) + sgb (b / 2) * d.G4 (d.dq b i) (d.dp b i) (d.dp c j) (d.dq c j)
    else d.B3 (d.bo c + (j - d.np c)) (d.dp b i) (d.dq b i))
  else if j < d.np c then d.B3 (d.bo b + (i - d.np b)) (d.dp c j) (d.dq c j) else d.BB (d.bo b + (i - d.np b)) (d.bo c + (j - d.np c))
def nb (b : ℕ) : ℕ := d.bo (b + 1) - d.bo b
def nn (b : ℕ) : ℕ := d.np b + d.nb b
def OK : Prop := d.ch.OK ∧ (6 ≤ d.C ∧ d.C ≤ d.n1 ∧ d.nP ≤ d.n1 ∧ d.n1 ≤ d.M ∧ d.ch.n = d.M + d.ne ∧ d.ch.n ≤ gdn) ∧
  (∀ a < d.ch.n, ∀ b < a + 1, ¬(a < d.n1 ∨ (b < d.nP ∧ a < d.M) ∨ (d.M ≤ a ∧ a = b)) ∨ (d.la (d.pl a b) = a ∧ d.lb (d.pl a b) = b)) ∧
  (∀ b < 4, (∀ i < d.np b, d.dq b i ≤ d.dp b i ∧ d.dp b i < d.M ∧ (d.dq b i < 6 ∨ d.dp b i < d.C)) ∧ ∀ j < d.nb b, d.bs (d.bo b + j) = b / 2) ∧ True

def uv (p : ℕ) : Vc := vsum (d.len p) (d.U p)
def be (j : ℕ) : Mat := lin2 d.n1 (fun p q => tens (d.uv p) (d.uv q)) (d.Do j) + ∑ e ∈ range d.ne, d.ce j e • tens (ev (d.M + e)) (ev (d.M + e))
def vec (b i : ℕ) : Mat := symm (b / 2) (if i < d.np b then tens (d.uv (d.dp b i)) (d.uv (d.dq b i)) else d.be (d.bo b + (i - d.np b)))

theorem uv_apply (p a) : d.uv p a = d.Um a p := by simp [uv, vsum, ev, dl, Um]

theorem be_eq (h : d.nP ≤ d.n1) (j) : symm (d.bs j) (d.be j) = ∑ a ∈ range d.n1, ∑ b ∈ range (a + 1), d.Dt j a b • symm (d.bs j) (tens (ev a) (ev b)) +
    ∑ e ∈ range d.ne, d.ce j e • symm (d.bs j) (tens (ev (d.M + e)) (ev (d.M + e))) := by
  have : lin2 d.n1 (fun p q => tens (d.uv p) (d.uv q)) (d.Do j) = ∑ a ∈ range d.n1, ∑ b ∈ range d.n1, d.Dp j a b • tens (ev a) (ev b) := by
    ext a b
    --> a b : ℕ  ⊢ … (d.Do j) a b = (∑ a ∈ range d.n1, …) a b
    have z {a p} (ha : ¬a < d.n1) (hp : p ∈ range d.n1) : d.Um a p = 0 := if_neg (by unfold len; /-> p : ℕ;  ha : ¬a < d.n1;  hp : p ∈ range d.n1  ⊢ ¬a < if p < 6 then d.nP else if p < d.n1 then d.n1 else d.M -/ grind)
    simp only [lin2_apply, Finset.sum_apply, Pi.smul_apply, smul_eq_mul, tens, LinearMap.mk₂_apply, uv_apply, ev, dl, mul_ite, mul_one, mul_zero,
      sum_ite_eq', sum_ite_irrel, sum_const_zero, mem_range]
    --> ⊢ ∑ x ∈ range d.n1, ∑ x_1 ∈ range d.n1, d.Do j x x_1 * (d.Um a x * d.Um b x_1) = if b < d.n1 then if a < d.n1 then d.Dp j a b else 0 else 0
    split_ifs with x y
    --> x : b < d.n1;  y : a < d.n1
    --> ⊢ ∑ x ∈ range d.n1, ∑ x_1 ∈ range d.n1, d.Do j x x_1 * (d.Um a x * d.Um b x_1) = d.Dp j a b
    · simp only [Dp, Dh, mul_sum, mul_left_comm]
    --> x : b < d.n1;  y : ¬a < d.n1
    --> ⊢ ∑ x ∈ range d.n1, ∑ x_1 ∈ range d.n1, d.Do j x x_1 * (d.Um a x * d.Um b x_1) = 0
    · exact sum_eq_zero fun p hp => by simp [z y hp]
    --> x : ¬b < d.n1  ⊢ ∑ x ∈ range d.n1, ∑ x_1 ∈ range d.n1, d.Do j x x_1 * (d.Um a x * d.Um b x_1) = 0
    · exact sum_eq_zero fun _ _ => sum_eq_zero fun p hp => by simp [z x hp]
  simp only [be, this, map_add, map_sum, map_smul]
  --> ⊢ ∑ x ∈ range d.n1, ∑ x_1 ∈ range d.n1, d.Dp j x x_1 • (symm (d.bs j)) ((tens (ev x)) (ev x_1)) + ∑ x ∈ range d.ne, d.ce j x • (symm (d.bs j)) ((tens (ev (d.M + x))) (ev (d.M + x))) = …
  rw [sum_tri]; congr 1; refine sum_congr rfl fun a _ => sum_congr rfl fun b _ => ?_
  --> a : ℕ;  x✝¹ : a ∈ range d.n1;  b : ℕ;  x✝ : b ∈ range (a + 1)
  --> ⊢ (if a = b then d.Dp j a b • … else d.Dp j a b • (symm (d.bs j)) ((tens (ev a)) (ev b)) + d.Dp j b a • (symm (d.bs j)) ((tens (ev b)) (ev a))) = d.Dt j a b • (symm (d.bs j)) ((tens (ev a)) (ev b))
  unfold Dt; split_ifs; /-> h✝ : a = b  ⊢ d.Dp j a b • (symm (d.bs j)) ((tens (ev a)) (ev b)) = d.Dp j a b • (symm (d.bs j)) ((tens (ev a)) (ev b)) -/ rfl
  --> h✝ : ¬a = b  ⊢ … = (d.Dp j a b + sgb (d.bs j) * d.Dp j b a) • …
  rw [← trp_tens (ev a), symm_trp]; /-> ⊢ … + d.Dp j b a • sgb (d.bs j) • … = (d.Dp j a b + sgb (d.bs j) * d.Dp j b a) • (symm (d.bs j)) ((tens (ev a)) (ev b)) -/ module

theorem G_eq (h : d.OK) (hg : d.ch.g = gd) (hF : d.ch.F = kF) {b c i j} (hb : b < 4) (hc : c < 4) (bc : b / 2 = c / 2) (hi : i < d.nn b) (hj : j < d.nn c) :
    d.G b i c j = KF d.ch.n (d.vec b i) (d.vec c j) := by
  obtain ⟨ch, ⟨h1, h2, h3, h4, h5, -⟩, hl, hd, -⟩ := h
  --> ch : d.ch.OK;  h1 : 6 ≤ d.C;  h2 : d.C ≤ d.n1;  h3 : d.nP ≤ d.n1;  h4 : d.n1 ≤ d.M
  --> h5 : d.ch.n = d.M + d.ne
  --> hl : ∀ a < d.ch.n, ∀ b < a + 1, ¬(a < d.n1 ∨ b < d.nP ∧ a < d.M ∨ d.M ≤ a ∧ a = b) ∨ d.la (d.pl a b) = a ∧ d.lb (d.pl a b) = b
  --> hd : ∀ b < 4, (∀ i < d.np b, d.dq b i ≤ d.dp b i ∧ d.dp b i < d.M ∧ (d.dq b i < 6 ∨ d.dp b i < d.C)) ∧ ∀ j < d.nb b, d.bs (d.bo b + j) = b / 2
  have g {a b c e} (H : a < d.ch.n ∧ b < d.ch.n ∧ c < d.ch.n ∧ e < d.ch.n) : d.ch.get a b c e = KF d.ch.n (tens (ev a) (ev b)) (tens (ev c) (ev e)) := by
    rw [d.ch.get_eq ch H.1 H.2.1 H.2.2.1 H.2.2.2, KF, BF_ev _ H.1 H.2.1 H.2.2.1 H.2.2.2, hg, hF]
  have sw (f g u v) : KF d.ch.n (tens f g) (tens u v) = KF d.ch.n (tens u g) (tens f v) := by
    rw [KF, BF_apply, BF_apply, S4_12, S4_23, S4_12]; /-> ⊢ (S4 d.ch.n fun p q r t => (tens f) g r q * ((tens u) v p t * eri kF gd r p q t)) = S4 d.ch.n fun a b c d => (tens u) g a b * ((tens f) v c d * eri kF gd a c b d) -/ exact S4_ext fun a b c e => by rw [eri_swap]; simp only [tens, LinearMap.mk₂_apply]; /-> hb : b✝ < 4;  hc : c✝ < 4;  bc : b✝ / 2 = c✝ / 2;  hi : i < d.nn b✝;  hj : j < d.nn c✝;  a e : ℕ  ⊢ f c * g b * (u a * v e * eri kF gd a c b e) = u a * g b * (f c * v e * eri kF gd a c b e) -/ ring
  have cm := KF_comm d.ch.n; have tp := KF_trp d.ch.n
  --> cm : ∀ (X Y : Mat), ((KF d.ch.n) X) Y = ((KF d.ch.n) Y) X
  --> tp : ∀ (X Y : Mat), ((KF d.ch.n) (trp X)) Y = ((KF d.ch.n) X) (trp Y)
  generalize KF d.ch.n = K at g sw cm tp ⊢
  --> K : Mat →ₗ[ℝ] Mat →ₗ[ℝ] ℝ
  --> g : ∀ {a b c e : ℕ}, … → d.ch.get a b c e = (K ((tens (ev a)) (ev b))) ((tens (ev c)) (ev e))
  --> sw : ∀ (f g u v : Vc), (K ((tens f) g)) ((tens u) v) = (K ((tens u) g)) ((tens f) v)
  --> cm : ∀ (X Y : Mat), (K X) Y = (K Y) X;  tp : ∀ (X Y : Mat), (K (trp X)) Y = (K X) (trp Y)
  --> ⊢ d.G b i c j = (K (d.vec b i)) (d.vec c j)
  have ln {a p} (h : a < d.len p) : a < d.M ∧ (p < d.n1 → a < d.n1) ∧ (p < 6 → a < d.nP) := by unfold len at h; /-> h : a < if p < 6 then d.nP else if p < d.n1 then d.n1 else d.M -/ split_ifs at h <;> omega
  have t1 {a b c i} (H : a < d.M ∧ b < d.M ∧ c < d.M ∧ (a < d.nP ∨ b < d.nP ∨ a < d.n1 ∧ b < d.n1)) : d.T1 a b c i = K (tens (ev a) (ev b)) (tens (ev c) (d.uv i)) :=
    (if_pos (by omega)).trans (slot4 fun e he => g (by have := ln he; /-> hb : b✝ < 4;  hc : c✝ < 4;  bc : b✝ / 2 = c✝ / 2;  hi : i✝ < d.nn b✝;  hj : j < d.nn c✝;  a : ℕ;  H : a < d.M ∧ b < d.M ∧ c < d.M ∧ (a < d.nP ∨ b < d.nP ∨ a < d.n1 ∧ b < d.n1);  e : ℕ;  he : e < d.len i;  this : e < d.M ∧ (i < d.n1 → e < d.n1) ∧ (i < 6 → e < d.nP)  ⊢ a < d.ch.n ∧ b < d.ch.n ∧ c < d.ch.n ∧ e < d.ch.n -/ omega))
  have a3 {j i p r} (H : j < 6) : d.A3 j i p r = K (tens (d.uv p) (d.uv j)) (tens (d.uv r) (d.uv i)) :=
    slot3 fun c hc => slot1 fun a ha => slot2 fun b hb => t1 ⟨(ln ha).1, (ln hb).1, (ln hc).1, .inr (.inl ((ln hb).2.2 H))⟩
  have x3 {j i q r} (H : j < 6 ∨ j < d.C ∧ q < d.C) : d.X3 j i q r = K (tens (d.uv j) (d.uv q)) (tens (d.uv r) (d.uv i)) :=
    slot3 fun c hc => (if_pos (by omega)).trans (slot2 fun b hb => (if_pos (by have := ln hb; omega)).trans
      (slot1 fun a ha => t1 ⟨(ln ha).1, (ln hb).1, (ln hc).1, by have := ln ha; have := ln hb; /-> hb✝ : b✝ < 4;  hc✝ : c✝ < 4;  bc : b✝ / 2 = c✝ / 2;  hi : i✝ < d.nn b✝;  hj : j✝ < d.nn c✝;  q r : ℕ;  H : j < 6 ∨ j < d.C ∧ q < d.C;  hc : c < d.len r;  hb : b < d.len q;  a : ℕ;  ha : a < d.len j;  this✝ : a < d.M ∧ (j < d.n1 → a < d.n1) ∧ (j < 6 → a < d.nP);  this : b < d.M ∧ (q < d.n1 → b < d.n1) ∧ (q < 6 → b < d.nP)  ⊢ a < d.nP ∨ b < d.nP ∨ a < d.n1 ∧ b < d.n1 -/ omega⟩))
  have d4 {q t p r} (H : 6 ≤ min q t) : d.D4 q t p r = K (tens (d.uv p) (d.uv q)) (tens (d.uv r) (d.uv t)) := by
    refine slot3 fun c hc => (if_pos H).trans (slot1 fun a ha => ?_)
    --> hc✝ : c✝ < 4;  bc : b / 2 = c✝ / 2;  hj : j < d.nn c✝;  hc : c < d.len r;  a : ℕ;  ha : a < d.len p
    --> ⊢ d.D2 q t (max a c) (min a c) = (K ((tens (ev a)) (d.uv q))) ((tens (ev c)) (d.uv t))
    have d2 {a c} (l : c ≤ a) (ha : a < d.M) : d.D2 q t a c = K (tens (ev a) (d.uv q)) (tens (ev c) (d.uv t)) :=
      (if_pos ⟨l, H⟩).trans (slot2 fun b hb => (if_pos ⟨l, by omega⟩).trans (slot4 fun e he => g (by have := (ln hb).1; have := (ln he).1; /-> hb✝ : b✝ < 4;  hc✝ : c✝¹ < 4;  bc : b✝ / 2 = c✝¹ / 2;  hi : i < d.nn b✝;  hj : j < d.nn c✝¹;  hc : c✝ < d.len r;  ha✝ : a✝ < d.len p;  l : c ≤ a;  ha : a < d.M;  hb : b < d.len q;  e : ℕ;  he : e < d.len t;  this✝ : b < d.M;  this : e < d.M  ⊢ a < d.ch.n ∧ b < d.ch.n ∧ c < d.ch.n ∧ e < d.ch.n -/ omega)))
    rcases le_total a c with l | l
    --> l : a ≤ c
    · rw [max_eq_right l, min_eq_left l, sw]; /-> ⊢ d.D2 q t c a = (K ((tens (ev c)) (d.uv q))) ((tens (ev a)) (d.uv t)) -/ exact d2 l (ln hc).1
    --> l : c ≤ a
    · rw [max_eq_left l, min_eq_right l]; /-> ⊢ d.D2 q t a c = (K ((tens (ev a)) (d.uv q))) ((tens (ev c)) (d.uv t)) -/ exact d2 l (ln ha).1
  have g4 {p q r t} (H : (p < 6 ∨ q < 6 ∨ p < d.C ∧ q < d.C) ∧ (t < 6 ∨ r < d.C ∧ t < d.C)) : d.G4 p q r t = K (tens (d.uv p) (d.uv q)) (tens (d.uv r) (d.uv t)) := by
    unfold G4; split_ifs with x y y z
    --> x : t < 6;  y : q < 6  ⊢ d.A3 q t p r = (K ((tens (d.uv p)) (d.uv q))) ((tens (d.uv r)) (d.uv t))
    exacts [a3 y, x3 (by omega), (x3 (by omega)).trans (cm _ _), (x3 (by omega)).trans (by rw [← trp_tens (d.uv r), tp, trp_tens, cm]), d4 (by omega)]
  have kb {a b} (j) (l : b ≤ a) (ha : a < d.ch.n) (H : a < d.n1 ∨ (b < d.nP ∧ a < d.M) ∨ (d.M ≤ a ∧ a = b)) :
      d.KB (d.pl a b) j = K (tens (ev a) (ev b)) (symm (d.bs j) (d.be j)) := by
    have ks {c e} (l' : e ≤ c) (hc : c < d.ch.n) (H' : c < d.n1 ∨ (e < d.nP ∧ c < d.M) ∨ (d.M ≤ c ∧ c = e)) :
        d.KS (d.bs j) (d.pl a b) (d.pl c e) = K (tens (ev a) (ev b)) (symm (d.bs j) (tens (ev c) (ev e))) := by
      obtain ⟨x, y⟩ := (hl a ha b (by omega)).resolve_left (not_not.2 H)
      --> x : d.la (d.pl a b) = a;  y : d.lb (d.pl a b) = b
      obtain ⟨z, w⟩ := (hl c hc e (by omega)).resolve_left (not_not.2 H')
      --> z : d.la (d.pl c e) = c;  w : d.lb (d.pl c e) = e
      rw [KS, x, y, z, w, g (by omega), g (by omega), symm_apply, map_add, map_smul, trp_tens]; /-> ⊢ (K ((tens (ev a)) (ev b))) ((tens (ev c)) (ev e)) + sgb (d.bs j) * (K ((tens (ev a)) (ev b))) ((tens (ev e)) (ev c)) = (K ((tens (ev a)) (ev b))) ((tens (ev c)) (ev e)) + sgb (d.bs j) • (K ((tens (ev a)) (ev b))) ((tens (ev e)) (ev c)) -/ rfl
    simp only [KB, d.be_eq h3, map_add, map_sum, map_smul, smul_eq_mul]; congr 1
    --> ⊢ ∑ a_1 ∈ range d.n1, ∑ b_1 ∈ range (a_1 + 1), d.Dt j a_1 b_1 * d.KS (d.bs j) (d.pl a b) (d.pl a_1 b_1) = ∑ x ∈ range d.n1, ∑ x_1 ∈ range (x + 1), d.Dt j x x_1 * (K ((tens (ev a)) (ev b))) ((symm (d.bs j)) ((tens (ev x)) (ev x_1)))
    · exact sum_congr rfl fun c hc => sum_congr rfl fun e he => by rw [mem_range] at hc he; /-> hc✝ : c✝ < 4;  bc : b✝ / 2 = c✝ / 2;  hj : j✝ < d.nn c✝;  hc : c < d.n1;  e : ℕ;  he : e < c + 1  ⊢ d.Dt j c e * d.KS (d.bs j) (d.pl a b) (d.pl c e) = d.Dt j c e * (K ((tens (ev a)) (ev b))) ((symm (d.bs j)) ((tens (ev c)) (ev e))) -/ rw [ks (by omega) (by omega) (.inl hc)]
    --> ⊢ ∑ e ∈ range d.ne, d.ce j e * d.KS (d.bs j) (d.pl a b) (d.pl (d.M + e) (d.M + e)) = ∑ x ∈ range d.ne, d.ce j x * (K ((tens (ev a)) (ev b))) ((symm (d.bs j)) ((tens (ev (d.M + x))) (ev (d.M + x))))
    · exact sum_congr rfl fun e he => by rw [mem_range] at he; /-> e : ℕ;  he : e < d.ne  ⊢ … = d.ce j e * (K ((tens (ev a)) (ev b))) ((symm (d.bs j)) ((tens (ev (d.M + e))) (ev (d.M + e)))) -/ rw [ks le_rfl (by omega) (by omega)]
  have b1 {a b} (j) (H : a < d.n1 ∧ b < d.n1 ∨ (b < d.nP ∧ a < d.M) ∨ (d.M ≤ a ∧ a = b ∧ a < d.ch.n)) : d.B1 j a b = K (tens (ev a) (ev b)) (symm (d.bs j) (d.be j)) := by
    unfold B1; split_ifs with l
    --> l : b ≤ a  ⊢ d.KB (d.pl a b) j = (K ((tens (ev a)) (ev b))) ((symm (d.bs j)) (d.be j))
    · exact kb j l (by omega) (by omega)
    --> l : ¬b ≤ a
    --> ⊢ sgb (d.bs j) * d.KB (d.pl b a) j = (K ((tens (ev a)) (ev b))) ((symm (d.bs j)) (d.be j))
    · rw [kb j (by omega) (by omega) (by omega), ← trp_tens (ev b), tp, trp_symm, map_smul]; /-> ⊢ sgb (d.bs j) * (K ((tens (ev b)) (ev a))) ((symm (d.bs j)) (d.be j)) = sgb (d.bs j) • (K ((tens (ev b)) (ev a))) ((symm (d.bs j)) (d.be j)) -/ rfl
  have b3 {p q} (j) (H : q < 6 ∨ p < d.C ∧ q < d.C) : d.B3 j p q = K (tens (d.uv p) (d.uv q)) (symm (d.bs j) (d.be j)) :=
    slot1 fun a ha => (if_pos (by have := ln ha; omega)).trans (slot2 fun b hb => b1 j (by have := ln ha; have := ln hb; /-> hb✝ : b✝ < 4;  bc : b✝ / 2 = c / 2;  hi : i < d.nn b✝;  hj : j✝ < d.nn c;  p q : ℕ;  H : q < 6 ∨ p < d.C ∧ q < d.C;  a : ℕ;  ha : a < d.len p;  hb : b < d.len q;  this✝ : a < d.M ∧ (p < d.n1 → a < d.n1) ∧ (p < 6 → a < d.nP);  this : b < d.M ∧ (q < d.n1 → b < d.n1) ∧ (q < 6 → b < d.nP)  ⊢ a < d.n1 ∧ b < d.n1 ∨ b < d.nP ∧ a < d.M ∨ d.M ≤ a ∧ a = b ∧ a < d.ch.n -/ omega))
  have two (s X Y) : K (symm s X) (symm s Y) = 2 * K X (symm s Y) := by rw [symm_left tp, sgb_sq, one_add_one_eq_two]
  unfold nn at hi hj
  --> hi : i < d.np b + d.nb b;  hj : j < d.np c + d.nb c
  unfold G vec; rw [← bc]; split_ifs with x y y
  --> x : i < d.np b;  y : j < d.np c
  --> ⊢ 2 * (d.G4 (d.dp b i) (d.dq b i) (d.dp c j) (d.dq c j) + sgb (b / 2) * d.G4 (d.dq b i) (d.dp b i) (d.dp c j) (d.dq c j)) = (K ((symm (b / 2)) ((tens (d.uv (d.dp b i))) (d.uv (d.dq b i))))) ((symm (b / 2)) ((tens (d.uv (d.dp c j))) (d.uv (d.dq c j))))
  · have := (hd b hb).1 i x; have := (hd c hc).1 j y
    --> this✝ : d.dq b i ≤ d.dp b i ∧ d.dp b i < d.M ∧ (d.dq b i < 6 ∨ d.dp b i < d.C)
    --> this : d.dq c j ≤ d.dp c j ∧ d.dp c j < d.M ∧ (d.dq c j < 6 ∨ d.dp c j < d.C)
    rw [g4 (by omega), g4 (by omega), cm (symm _ _), two, cm _ (symm _ _), symm_apply, map_add, map_smul, trp_tens]; /-> ⊢ 2 * ((K …) … + sgb (b / 2) * (K ((tens (d.uv (d.dq b i))) (d.uv (d.dp b i)))) ((tens (d.uv (d.dp c j))) (d.uv (d.dq c j)))) = 2 * (K ((tens (d.uv (d.dp b i))) (d.uv (d.dq b i))) + sgb (b / 2) • K ((tens (d.uv (d.dq b i))) (d.uv (d.dp b i)))) ((tens (d.uv (d.dp c j))) (d.uv (d.dq c j))) -/ rfl
  --> x : i < d.np b;  y : ¬j < d.np c
  --> ⊢ 2 * d.B3 (d.bo c + (j - d.np c)) (d.dp b i) (d.dq b i) = (K ((symm (b / 2)) ((tens (d.uv (d.dp b i))) (d.uv (d.dq b i))))) ((symm (b / 2)) (d.be (d.bo c + (j - d.np c))))
  · have := (hd b hb).1 i x
    --> this : d.dq b i ≤ d.dp b i ∧ d.dp b i < d.M ∧ (d.dq b i < 6 ∨ d.dp b i < d.C)
    rw [b3 _ (by omega), two, (hd c hc).2 _ (by omega), bc]
  --> x : ¬i < d.np b;  y : j < d.np c
  --> ⊢ 2 * d.B3 (d.bo b + (i - d.np b)) (d.dp c j) (d.dq c j) = (K ((symm (b / 2)) (d.be (d.bo b + (i - d.np b))))) ((symm (b / 2)) ((tens (d.uv (d.dp c j))) (d.uv (d.dq c j))))
  · have := (hd c hc).1 j y
    --> this : d.dq c j ≤ d.dp c j ∧ d.dp c j < d.M ∧ (d.dq c j < 6 ∨ d.dp c j < d.C)
    rw [b3 _ (by omega), cm (symm _ _), two, (hd b hb).2 _ (by omega)]
  --> x : ¬i < d.np b;  y : ¬j < d.np c
  --> ⊢ 2 * d.BB (d.bo b + (i - d.np b)) (d.bo c + (j - d.np c)) = (K ((symm (b / 2)) (d.be (d.bo b + (i - d.np b))))) ((symm (b / 2)) (d.be (d.bo c + (j - d.np c))))
  · have s1 := (hd b hb).2 (i - d.np b) (by omega); have s2 := ((hd c hc).2 (j - d.np c) (by omega)).trans bc.symm
    --> s1 : d.bs (d.bo b + (i - d.np b)) = b / 2;  s2 : d.bs (d.bo c + (j - d.np c)) = b / 2
    generalize d.bo b + _ = u at s1 ⊢; generalize d.bo c + _ = v at s2 ⊢
    --> u : ℕ;  s1 : d.bs u = b / 2;  v : ℕ;  s2 : d.bs v = b / 2
    --> ⊢ 2 * d.BB u v = (K ((symm (b / 2)) (d.be u))) ((symm (b / 2)) (d.be v))
    conv_rhs => enter [1, 2]; rw [← s1, d.be_eq h3, s1]
    --> ⊢ 2 * d.BB u v = (K (∑ a ∈ range d.n1, ∑ b_1 ∈ range (a + 1), d.Dt u a b_1 • (symm (b / 2)) ((tens (ev a)) (ev b_1)) + ∑ e ∈ range d.ne, d.ce u e • (symm (b / 2)) ((tens (ev (d.M + e))) (ev (d.M + e))))) ((symm (b / 2)) (d.be v))
    simp only [BB, map_add, map_sum, map_smul, LinearMap.add_apply, LinearMap.sum_apply, LinearMap.smul_apply, smul_eq_mul, two, mul_add, mul_sum]; congr 1
    --> ⊢ ∑ x ∈ range d.n1, ∑ i ∈ range (x + 1), 2 * (d.Dt u x i * d.B1 v x i) = ∑ x ∈ range d.n1, ∑ x_1 ∈ range (x + 1), d.Dt u x x_1 * (2 * (K ((tens (ev x)) (ev x_1))) ((symm (b / 2)) (d.be v)))
    · exact sum_congr rfl fun c hc => sum_congr rfl fun e he => by rw [mem_range] at hc he; /-> hc✝ : c✝ < 4;  bc : b / 2 = c✝ / 2;  hj : j < d.np c✝ + d.nb c✝;  y : ¬j < d.np c✝;  hc : c < d.n1;  e : ℕ;  he : e < c + 1  ⊢ 2 * (d.Dt u c e * d.B1 v c e) = d.Dt u c e * (2 * (K ((tens (ev c)) (ev e))) ((symm (b / 2)) (d.be v))) -/ rw [b1 _ (by omega), s2, mul_left_comm]
    --> ⊢ ∑ i ∈ range d.ne, 2 * (d.ce u i * d.B1 v (d.M + i) (d.M + i)) = ∑ x ∈ range d.ne, d.ce u x * (2 * (K ((tens (ev (d.M + x))) (ev (d.M + x)))) ((symm (b / 2)) (d.be v)))
    · exact sum_congr rfl fun e he => by rw [mem_range] at he; /-> e : ℕ;  he : e < d.ne  ⊢ 2 * (d.ce u e * d.B1 v (d.M + e) (d.M + e)) = d.ce u e * (2 * (K ((tens (ev (d.M + e))) (ev (d.M + e)))) ((symm (b / 2)) (d.be v))) -/ rw [b1 _ (by omega), s2, mul_left_comm]

end GramData

structure BazData where
  g : GramData
  (X L : ℕ → Mat)
  ep : Mat

namespace BazData
variable (d : BazData)
def G' (b : ℕ) : Mat := sy (lowT fun i j => d.g.G b i b j + if i = j then 1000 * d.ep b i ^ 2 else 0)
def Y (b i j : ℕ) : ℝ := ∑ k ∈ range (d.g.nn b - max i j), d.L b (max i j + k) i * (2 * d.X b (max i j + k) j - if j < d.g.np b then d.L b (max i j + k) j else 0)
def OK : Prop := (∀ b < 4, d.g.nn b ≤ 1000 ∧ psd (d.g.nn b) fun i j => idm i j - symT (d.X b) (d.G' b) i j) ∧
  (∀ s < 2, ∀ i < d.g.nn (2 * s), ∀ j < d.g.nn (2 * s + 1), |d.g.G (2 * s) i (2 * s + 1) j| ≤ d.ep (2 * s) i * d.ep (2 * s + 1) j)

theorem symT_eq {n} (X A : Mat) (h : ∀ a b, A a b = A b a) : ∀ i < n, ∀ j < n, symT X A i j = cj n A (lowT X) i j := by
  have cut {i} (hi : i < n) (f : ℕ → ℝ) : ∑ a ∈ range n, lowT X i a * f a = ∑ a ∈ range (i + 1), X i a * f a := by
    simp only [← sum_cut (Nat.succ_le_of_lt hi), lowT, Nat.lt_succ_iff, ite_mul, zero_mul]
  refine sy_low (fun i _ j _ => cj_comm h _ i j) fun i hi j hj => ?_
  --> i : ℕ;  hi : i < n;  j : ℕ;  hj : j ≤ i  ⊢ tm X (lowT (tm X A)) j i = cj n A (lowT X) i j
  rw [cj_comm h, cj, cut (by omega)]; refine sum_congr rfl fun a ha => ?_
  --> a : ℕ;  ha : a ∈ range (j + 1)
  --> ⊢ X j a * lowT (tm X A) i a = X j a * ∑ b ∈ range n, A a b * lowT X i b
  simp only [mul_comm (A a _)]; rw [cut hi, lowT, if_pos (by grind)]; /-> ⊢ X j a * tm X A i a = X j a * ∑ a_1 ∈ range (i + 1), X i a_1 * A a a_1 -/ rfl

theorem bound (hp : Pot.Facts) (ho : One.Facts) (hG : d.g.OK) (h : d.OK) (hg : d.g.ch.g = gd) (hF : d.g.ch.F = kF) {N up} {ψ : Config N → ℝ} (hP : Pauli up ψ) (hψ : Test ψ) :
    ∑ b ∈ range 4, ∑ i ∈ range (d.g.np b), ∑ j ∈ range (d.g.nn b), d.Y b i j * GF d.g.ch.n (Fock.embed up ψ) (d.g.vec b i) (d.g.vec b j) ≤
      2 * ∑ i, ∑ j ∈ Iio i, ∫ x, vr 3 ‖x i - x j‖ * ψ x ^ 2 := by
  refine le_of_eq_of_le ?_ (bazley_pairs hp ho hG.2.1.2.2.2.2.2 hP hψ ((range 4).sigma fun b => range (d.g.nn b))
    (fun k => ∑ i ∈ range (d.g.np k.1), lowT (d.L k.1) k.2 i • d.g.vec k.1 i) (fun k => ∑ i ∈ range (d.g.nn k.1), lowT (d.X k.1) k.2 i • d.g.vec k.1 i) fun x => ?_)
  --> ⊢ … = ∑ k ∈ (range 4).sigma fun b => range (d.g.nn b), ((GF d.g.ch.n (Fock.embed up ψ)) (∑ i ∈ range (d.g.np k.fst), lowT (d.L k.fst) k.snd i • d.g.vec k.fst i)) (2 • ∑ i ∈ range (d.g.nn k.fst), lowT (d.X k.fst) k.snd i • d.g.vec k.fst i - ∑ i ∈ range (d.g.np k.fst), lowT (d.L k.fst) k.snd i • d.g.vec k.fst i)
  · rw [sum_sigma]; refine sum_congr rfl fun b _ => ?_
    --> b : ℕ;  x✝ : b ∈ range 4
    --> ⊢ … = ∑ s ∈ range (d.g.nn b), ((GF d.g.ch.n (Fock.embed up ψ)) (∑ i ∈ range (d.g.np ⟨b, s⟩.fst), lowT (d.L ⟨b, s⟩.fst) ⟨b, s⟩.snd i • d.g.vec ⟨b, s⟩.fst i)) (2 • ∑ i ∈ range (d.g.nn ⟨b, s⟩.fst), lowT (d.X ⟨b, s⟩.fst) ⟨b, s⟩.snd i • d.g.vec ⟨b, s⟩.fst i - ∑ i ∈ range (d.g.np ⟨b, s⟩.fst), lowT (d.L ⟨b, s⟩.fst) ⟨b, s⟩.snd i • d.g.vec ⟨b, s⟩.fst i)
    simp only [LinearMap.BilinForm.sum_left, map_smul, LinearMap.smul_apply, smul_eq_mul]
    --> ⊢ … = ∑ x ∈ range (d.g.nn b), ∑ x_1 ∈ range (d.g.np b), lowT (d.L b) x x_1 * ((GF d.g.ch.n (Fock.embed up ψ)) (d.g.vec b x_1)) (2 • ∑ x_2 ∈ range (d.g.nn b), lowT (d.X b) x x_2 • d.g.vec b x_2 - ∑ x_2 ∈ range (d.g.np b), lowT (d.L b) x x_2 • d.g.vec b x_2)
    rw [sum_comm (s := range (d.g.nn b))]; refine sum_congr rfl fun i _ => ?_
    --> i : ℕ;  x✝ : i ∈ range (d.g.np b)
    --> ⊢ … = ∑ x ∈ range (d.g.nn b), lowT (d.L b) x i * ((GF d.g.ch.n (Fock.embed up ψ)) (d.g.vec b i)) (2 • ∑ x_1 ∈ range (d.g.nn b), lowT (d.X b) x x_1 • d.g.vec b x_1 - ∑ x_1 ∈ range (d.g.np b), lowT (d.L b) x x_1 • d.g.vec b x_1)
    simp only [map_sub, map_smul, map_sum, smul_eq_mul]
    --> ⊢ … = ∑ x ∈ range (d.g.nn b), lowT (d.L b) x i * (2 * ∑ x_1 ∈ range (d.g.nn b), lowT (d.X b) x x_1 * … (d.g.vec b x_1) - ∑ x_1 ∈ range (d.g.np b), lowT (d.L b) x x_1 * ((GF d.g.ch.n (Fock.embed up ψ)) (d.g.vec b i)) (d.g.vec b x_1))
    simp only [← sum_cut (M := d.g.nn b) (R := d.g.np b) (Nat.le_add_right _ _), mul_sum, ← sum_sub_distrib]
    --> ⊢ … = ∑ x ∈ range (d.g.nn b), ∑ i_1 ∈ range (d.g.nn b), lowT (d.L b) x i * (2 * (lowT (d.X b) x i_1 * … (d.g.vec b i_1)) - if i_1 < d.g.np b then lowT (d.L b) x i_1 * … (d.g.vec b i_1) else 0)
    rw [sum_comm]; refine sum_congr rfl fun j _ => ?_
    --> j : ℕ;  x✝ : j ∈ range (d.g.nn b)
    --> ⊢ … = ∑ x ∈ range (d.g.nn b), lowT (d.L b) x i * (2 * (lowT (d.X b) x j * … (d.g.vec b j)) - if j < d.g.np b then lowT (d.L b) x j * … (d.g.vec b j) else 0)
    rw [← sum_subset (s₁ := Ico (max i j) (d.g.nn b)) (fun k hk => by grind) fun k hk hk' => by
      --> k : ℕ;  hk : k ∈ range (d.g.nn b);  hk' : k ∉ Ico (max i j) (d.g.nn b)
      --> ⊢ lowT (d.L b) k i * (2 * (lowT (d.X b) k j * …) - if j < d.g.np b then lowT (d.L b) k j * … else 0) = 0
      simp only [mem_range, mem_Ico] at hk hk'
      --> hk : k < d.g.nn b;  hk' : ¬(max i j ≤ k ∧ k < d.g.nn b)
      rcases show ¬i ≤ k ∨ ¬j ≤ k by omega with c | c <;> simp [lowT, c], sum_Ico_eq_sum_range, Y, sum_mul]
    --> ⊢ ∑ i_1 ∈ range (d.g.nn b - max i j), d.L b (max i j + i_1) i * (2 * d.X b (max i j + i_1) j - if j < d.g.np b then d.L b (max i j + i_1) j else 0) * … = ∑ k ∈ range (d.g.nn b - max i j), lowT (d.L b) (max i j + k) i * (2 * (lowT (d.X b) (max i j + k) j * …) - if j < d.g.np b then lowT (d.L b) (max i j + k) j * … else 0)
    refine sum_congr rfl fun k _ => ?_
    --> k : ℕ;  x✝ : k ∈ range (d.g.nn b - max i j)
    --> ⊢ d.L b (max i j + k) i * (2 * d.X b (max i j + k) j - if j < d.g.np b then d.L b (max i j + k) j else 0) * … = …
    simp only [lowT, if_pos (show i ≤ max i j + k by omega), if_pos (show j ≤ max i j + k by omega)]; /-> ⊢ … = d.L b (max i j + k) i * (2 * (d.X b (max i j + k) j * …) - if j < d.g.np b then d.L b (max i j + k) j * … else 0) -/ split_ifs <;> ring
  --> x : (_ : ℕ) × ℕ → ℝ
  --> ⊢ ((KF d.g.ch.n) (∑ k ∈ (range 4).sigma fun b => range (d.g.nn b), x k • ∑ i ∈ range (d.g.nn k.fst), lowT (d.X k.fst) k.snd i • d.g.vec k.fst i)) (∑ k ∈ (range 4).sigma fun b => range (d.g.nn b), x k • ∑ i ∈ range (d.g.nn k.fst), lowT (d.X k.fst) k.snd i • d.g.vec k.fst i) ≤ ∑ k ∈ (range 4).sigma fun b => range (d.g.nn b), x k ^ 2
  let y (b i) := ∑ k ∈ range (d.g.nn b), x ⟨b, k⟩ * lowT (d.X b) k i
  let F (b) := ∑ i ∈ range (d.g.nn b), y b i • d.g.vec b i
  let e (b) := ∑ i ∈ range (d.g.nn b), d.ep b i ^ 2 * y b i ^ 2
  have e0 (b) : 0 ≤ e b := by positivity
  have ex (b c) : KF d.g.ch.n (F b) (F c) = ∑ i ∈ range (d.g.nn b), ∑ j ∈ range (d.g.nn c), y b i * KF d.g.ch.n (d.g.vec b i) (d.g.vec c j) * y c j := by
    rw [sum_comm]; simp only [F, map_sum, map_smul, LinearMap.sum_apply, LinearMap.smul_apply, smul_eq_mul, mul_sum]
    --> ⊢ ∑ x ∈ range (d.g.nn c), ∑ i ∈ range (d.g.nn b), y c x * (y b i * ((KF d.g.ch.n) (d.g.vec b i)) (d.g.vec c x)) = ∑ y_1 ∈ range (d.g.nn c), ∑ x ∈ range (d.g.nn b), y b x * ((KF d.g.ch.n) (d.g.vec b x)) (d.g.vec c y_1) * y c y_1
    exact sum_congr rfl fun _ _ => sum_congr rfl fun _ _ => by ring
  have dg (b) (hb : b < 4) : KF d.g.ch.n (F b) (F b) + 1000 * e b ≤ ∑ k ∈ range (d.g.nn b), x ⟨b, k⟩ ^ 2 := by
    have := quad_le (h.1 b hb).2 fun k => x ⟨b, k⟩
    --> this : (quad (d.g.nn b) (symT (d.X b) (d.G' b)) fun k => x ⟨b, k⟩) ≤ quad (d.g.nn b) idm fun k => x ⟨b, k⟩
    rw [quad_congr (symT_eq _ (d.G' b) (sy_comm _)), ← quad_cj, G', quad_congr (sy_low (B := fun i j => KF d.g.ch.n (d.g.vec b i) (d.g.vec b j) + if i = j then 1000 * d.ep b i ^ 2 else 0)
      (fun i _ j _ => by rw [KF_comm]; by_cases c : i = j <;> simp [c, Ne.symm]) fun i hi j hj => by rw [d.g.G_eq hG hg hF hb hb rfl hi (by omega)]), quad_add] at this
    --> this : ((quad (d.g.nn b) (fun i j => ((KF d.g.ch.n) (d.g.vec b i)) (d.g.vec b j)) fun a => ∑ i ∈ range (d.g.nn b), x ⟨b, i⟩ * lowT (d.X b) i a) + quad (d.g.nn b) (fun i j => if i = j then 1000 * d.ep b i ^ 2 else 0) fun a => ∑ i ∈ range (d.g.nn b), x ⟨b, i⟩ * lowT (d.X b) i a) ≤ …
    unfold idm at this
    --> this : … ≤ quad (d.g.nn b) (fun i j => if i = j then 1 else 0) fun k => x ⟨b, k⟩
    simp only [quad_diagonal, one_mul, mul_assoc (1000 : ℝ), ← mul_sum] at this
    --> this : … + 1000 * ∑ i ∈ range (d.g.nn b), d.ep b i ^ 2 * (∑ i_1 ∈ range (d.g.nn b), x ⟨b, i_1⟩ * lowT (d.X b) i_1 i) ^ 2 ≤ ∑ x_1 ∈ range (d.g.nn b), x ⟨b, x_1⟩ ^ 2
    rw [ex]; /-> ⊢ ∑ i ∈ range (d.g.nn b), ∑ j ∈ range (d.g.nn b), y b i * ((KF d.g.ch.n) (d.g.vec b i)) (d.g.vec b j) * y b j + 1000 * e b ≤ … -/ exact this
  have cr (s) (hs : s < 2) : 2 * KF d.g.ch.n (F (2 * s)) (F (2 * s + 1)) ≤ 1000 * e (2 * s) + 1000 * e (2 * s + 1) := by
    have n (b) (hb : b < 4) : (d.g.nn b : ℝ) ≤ 1000 := by exact_mod_cast (h.1 b hb).1
    refine le_trans ?_ (add_le_add (mul_le_mul_of_nonneg_right (n (2 * s + 1) (by omega)) (e0 _)) (mul_le_mul_of_nonneg_right (n (2 * s) (by omega)) (e0 _)))
    --> ⊢ … ≤ ↑(d.g.nn (2 * s + 1)) * e (2 * s) + ↑(d.g.nn (2 * s)) * e (2 * s + 1)
    trans ∑ i ∈ range (d.g.nn (2 * s)), ∑ j ∈ range (d.g.nn (2 * s + 1)), (d.ep (2 * s) i ^ 2 * y (2 * s) i ^ 2 + d.ep (2 * s + 1) j ^ 2 * y (2 * s + 1) j ^ 2)
    --> ⊢ … ≤ ∑ i ∈ range (d.g.nn (2 * s)), ∑ j ∈ range (d.g.nn (2 * s + 1)), (d.ep (2 * s) i ^ 2 * y (2 * s) i ^ 2 + d.ep (2 * s + 1) j ^ 2 * y (2 * s + 1) j ^ 2)
    · rw [ex, mul_sum]; refine sum_le_sum fun i hi => ?_
      --> i : ℕ;  hi : i ∈ range (d.g.nn (2 * s))
      --> ⊢ 2 * ∑ j ∈ range (d.g.nn (2 * s + 1)), y (2 * s) i * ((KF d.g.ch.n) (d.g.vec (2 * s) i)) (d.g.vec (2 * s + 1) j) * y (2 * s + 1) j ≤ …
      rw [mul_sum]; refine sum_le_sum fun j hj => ?_
      --> j : ℕ;  hj : j ∈ range (d.g.nn (2 * s + 1))  ⊢ 2 * (… * y (2 * s + 1) j) ≤ … + …
      rw [← d.g.G_eq hG hg hF (by omega) (by omega) (by omega) (mem_range.1 hi) (mem_range.1 hj)]
      --> ⊢ 2 * (y (2 * s) i * d.g.G (2 * s) i (2 * s + 1) j * y (2 * s + 1) j) ≤ …
      obtain ⟨l, u⟩ := abs_le.1 (h.2 s hs i (mem_range.1 hi) j (mem_range.1 hj))
      --> l : -(d.ep (2 * s) i * d.ep (2 * s + 1) j) ≤ d.g.G (2 * s) i (2 * s + 1) j
      --> u : d.g.G (2 * s) i (2 * s + 1) j ≤ d.ep (2 * s) i * d.ep (2 * s + 1) j
      generalize y _ i = p; generalize y _ j = q
      --> p q : ℝ
      --> ⊢ 2 * (p * d.g.G (2 * s) i (2 * s + 1) j * q) ≤ d.ep (2 * s) i ^ 2 * p ^ 2 + d.ep (2 * s + 1) j ^ 2 * q ^ 2
      rcases le_total 0 (p * q) with c | c
      --> c : 0 ≤ p * q
      · linarith [mul_le_mul_of_nonneg_left u c, sq_nonneg (d.ep (2 * s) i * p - d.ep (2 * s + 1) j * q)]
      --> c : p * q ≤ 0
      · linarith [mul_le_mul_of_nonpos_left l c, sq_nonneg (d.ep (2 * s) i * p + d.ep (2 * s + 1) j * q)]
    --> ⊢ ∑ i ∈ range (d.g.nn (2 * s)), ∑ j ∈ range (d.g.nn (2 * s + 1)), (d.ep (2 * s) i ^ 2 * y (2 * s) i ^ 2 + d.ep (2 * s + 1) j ^ 2 * y (2 * s + 1) j ^ 2) ≤ …
    · simp only [sum_add_distrib, sum_const, card_range, nsmul_eq_mul, ← mul_sum, e, le_refl]
  have z (b c) (o : sgb (b / 2) * sgb (c / 2) = -1) : KF d.g.ch.n (F b) (F c) = 0 := by
    simp only [ex, GramData.vec, symm_left (KF_trp _), o, add_neg_cancel, zero_mul, mul_zero, sum_const_zero]
  have eF (b) : ∑ k ∈ range (d.g.nn b), x ⟨b, k⟩ • ∑ i ∈ range (d.g.nn b), lowT (d.X b) k i • d.g.vec b i = F b := by
    simp only [F, y, smul_sum, sum_smul, smul_smul]; /-> ⊢ ∑ x_1 ∈ range (d.g.nn b), ∑ x_2 ∈ range (d.g.nn b), (x ⟨b, x_1⟩ * lowT (d.X b) x_1 x_2) • d.g.vec b x_2 = ∑ x_1 ∈ range (d.g.nn b), ∑ i ∈ range (d.g.nn b), (x ⟨b, i⟩ * lowT (d.X b) i x_1) • d.g.vec b x_1 -/ exact sum_comm
  simp only [sum_sigma, eF]
  --> ⊢ ((KF d.g.ch.n) (∑ x ∈ range 4, F x)) (∑ x ∈ range 4, F x) ≤ ∑ a ∈ range 4, ∑ s ∈ range (d.g.nn a), x ⟨a, s⟩ ^ 2
  clear_value F e
  simp only [sum_range_succ, sum_range_zero, zero_add, map_add, LinearMap.add_apply]
  rw [z 0 2, z 0 3, z 1 2, z 1 3, z 2 0, z 2 1, z 3 0, z 3 1, KF_comm _ (F 1) (F 0), KF_comm _ (F 3) (F 2)]
  · linarith [dg 0 (by omega), dg 1 (by omega), dg 2 (by omega), dg 3 (by omega), cr 0 two_pos, cr 1 one_lt_two]
  --> ⊢ sgb (3 / 2) * sgb (1 / 2) = -1
  all_goals norm_num [sgb]

end BazData
end Ry
end
end

-- Module Upper
section
/-! The energy of a sum of determinants. -/
set_option maxHeartbeats 150000
set_option autoImplicit false
noncomputable section
namespace Ry
open QM Numerics Finset

def xf1 (n : ℕ) (pa pb : ℕ → ℕ) (U : Mat) (T : Ten) (l s c : ℕ) : ℝ := ∑ e ∈ range n, U s e * T (pa l) (pb l) c e
def xf2 (n : ℕ) (pa pb : ℕ → ℕ) (U : Mat) (T : Ten) (r s l : ℕ) : ℝ := if s ≤ r then ∑ c ∈ range n, U r c * xf1 n pa pb U T l s c else 0
def xf3 (n : ℕ) (pa pb : ℕ → ℕ) (pid : ℕ → ℕ → ℕ) (U : Mat) (T : Ten) (r s q a : ℕ) : ℝ :=
  if s ≤ r ∧ q ≤ r then ∑ b ∈ range n, U q b * xf2 n pa pb U T r s (pid a b) else 0
def xf4 (n : ℕ) (pa pb : ℕ → ℕ) (pid : ℕ → ℕ → ℕ) (U : Mat) (T : Ten) (r s p q : ℕ) : ℝ :=
  if s ≤ r ∧ q ≤ p ∧ p ≤ r then ∑ a ∈ range n, U p a * xf3 n pa pb pid U T r s q a else 0
def xf (n : ℕ) (pa pb : ℕ → ℕ) (pid : ℕ → ℕ → ℕ) (U : Mat) (T : Ten) (p q r s : ℕ) : ℝ :=
  if max p q ≤ max r s then xf4 n pa pb pid U T (max r s) (min r s) (max p q) (min p q) else xf4 n pa pb pid U T (max p q) (min p q) (max r s) (min r s)

def rep (f g u v : Space → ℝ) : ℝ := ∫ y, ∫ z, f y * g y * (u z * v z) / ‖y - z‖
theorem rep_swap (f g u v) : rep f g u v = rep g f u v := by simp only [rep, mul_comm (f _)]
theorem rep_swap' (f g u v) : rep f g u v = rep f g v u := by simp only [rep, mul_comm (u _)]
theorem rep_comm {f g u v} (hf : Trial f) (hg : Trial g) (hu : Trial u) (hv : Trial v) : rep f g u v = rep u v f g :=
  (div_left_inj' (by positivity)).1 (form_tinv.symm (hf.mul_tempered hg.tempered) (hu.mul_tempered hv.tempered))
theorem rep_sum {f g u} (hf : Trial f) (hg : Trial g) (hu : Trial u) {n} {s : ℕ → Space → ℝ} (hs : ∀ i < n, Trial (s i)) (c : ℕ → ℝ) {x : ℕ → ℝ}
    (h : ∀ i < n, x i = rep f g u (s i)) : ∑ i ∈ range n, c i * x i = rep f g u (comb n c s) := by
  have := form_tinv.right (fun i hi => hu.mul_tempered (hs i hi).tempered) (hf.mul_tempered hg.tempered) c
  --> this : tinv (fun x => f x * g x) (comb n c fun i x => u x * s i x) = ∑ i ∈ range n, c i * tinv (fun x => f x * g x) fun x => u x * s i x
  simp only [tinv, ← mul_div_assoc (c _), ← sum_div, comb, mul_left_comm (c _) (u _), ← mul_sum] at this
  --> this : (∫ (x : Space) (y : Space), f x * g x * (u y * ∑ i ∈ range n, c i * s i y) / ‖x - y‖) / (2 * Real.pi) = (∑ i ∈ range n, c i * ∫ (x : Space) (y : Space), f x * g x * (u y * s i y) / ‖x - y‖) / (2 * Real.pi)
  rw [sum_congr rfl fun i hi => by rw [h i (mem_range.1 hi)]]
  --> ⊢ ∑ i ∈ range n, c i * rep f g u (s i) = rep f g u (comb n c s)
  exact ((div_left_inj' (by positivity)).1 this).symm

theorem xf_eq {n} {pa pb : ℕ → ℕ} {pid : ℕ → ℕ → ℕ} (hp : ∀ a < n, ∀ b < n, (pa (pid a b) = a ∧ pb (pid a b) = b) ∨ (pa (pid a b) = b ∧ pb (pid a b) = a))
    {f : ℕ → Space → ℝ} (hf : ∀ i < n, Trial (f i)) (U : Mat) {T : Ten} (hT : ∀ a < n, ∀ b < n, ∀ c < n, ∀ e < n, T a b c e = rep (f a) (f b) (f c) (f e)) (p q r s) :
    xf n pa pb pid U T p q r s = rep (comb n (U p) f) (comb n (U q) f) (comb n (U r) f) (comb n (U s) f) := by
  have t (p) := trial_comb hf (U p)
  --> t : ∀ (p : ℕ), Trial (comb n (U p) f)
  have h2 {r s l} (h : s ≤ r) (ha : pa l < n) (hb : pb l < n) : xf2 n pa pb U T r s l = rep (f (pa l)) (f (pb l)) (comb n (U s) f) (comb n (U r) f) :=
    (if_pos h).trans (rep_sum (hf _ ha) (hf _ hb) (t s) hf _ fun c hc => (rep_sum (hf _ ha) (hf _ hb) (hf c hc) hf _ (hT _ ha _ hb c hc)).trans (rep_swap' ..))
  have h4 {p q r s} (h : s ≤ r ∧ q ≤ p ∧ p ≤ r) : xf4 n pa pb pid U T r s p q = rep (comb n (U s) f) (comb n (U r) f) (comb n (U q) f) (comb n (U p) f) := by
    refine (if_pos h).trans (rep_sum (t s) (t r) (t q) hf _ fun a ha => (if_pos (by omega)).trans ((rep_sum (t s) (t r) (hf a ha) hf _ fun b hb => ?_).trans (rep_swap' ..)))
    --> a : ℕ;  ha : a < n;  b : ℕ;  hb : b < n
    --> ⊢ xf2 n pa pb U T r s (pid a b) = rep (comb n (U s) f) (comb n (U r) f) (f a) (f b)
    rw [rep_comm (t s) (t r) (hf a ha) (hf b hb)]
    --> ⊢ xf2 n pa pb U T r s (pid a b) = rep (f a) (f b) (comb n (U s) f) (comb n (U r) f)
    rcases hp a ha b hb with ⟨x, y⟩ | ⟨x, y⟩ <;> rw [h2 h.1 (by omega) (by omega), x, y]
    --> x : pa (pid a b) = b;  y : pb (pid a b) = a
    --> ⊢ rep (f b) (f a) (comb n (U s) f) (comb n (U r) f) = rep (f a) (f b) (comb n (U s) f) (comb n (U r) f)
    exact rep_swap ..
  have srt (p q r s) : rep (comb n (U (min r s)) f) (comb n (U (max r s)) f) (comb n (U (min p q)) f) (comb n (U (max p q)) f) =
      rep (comb n (U r) f) (comb n (U s) f) (comb n (U p) f) (comb n (U q) f) := by
    rcases le_total p q with a | a <;> rcases le_total r s with b | b <;> simp only [min_eq_left, min_eq_right, max_eq_left, max_eq_right, a, b]
    --> a : p ≤ q;  b : s ≤ r  ⊢ rep (comb n (U s) f) (comb n (U r) f) (comb n (U p) f) (comb n (U q) f) = …
    exacts [rep_swap .., rep_swap' .., (rep_swap ..).trans (rep_swap' ..)]
  unfold xf; split_ifs <;> rw [h4 (by omega), srt]
  --> h✝ : max p q ≤ max r s  ⊢ rep (comb n (U r) f) (comb n (U s) f) (comb n (U p) f) (comb n (U q) f) = …
  exact rep_comm (t r) (t s) (t p) (t q)

def an (p : ℕ) (A : Finset ℕ) : ℝ := if p ∈ A then CI.phase p A else 0
theorem ann_an (p A) : CI.ann p (CI.basis A) = an p A • CI.basis (A.erase p) := by rw [CI.ann_basis, an]; /-> ⊢ (if p ∈ A then CI.phase p A • CI.basis (A.erase p) else 0) = (if p ∈ A then CI.phase p A else 0) • CI.basis (A.erase p) -/ split <;> simp
def joinS (n : ℕ) (A B : Finset ℕ) : Finset ℕ := A ∪ B.map (addLeftEmbedding n)
def eqS (A B : Finset ℕ) : ℝ := if A = B then 1 else 0
def oneS (n : ℕ) (A B : Finset ℕ) (h : Mat) : ℝ := ∑ p ∈ range n, an p A * ∑ q ∈ range n, an q B * (eqS (A.erase p) (B.erase q) * h p q)
def twoS (n : ℕ) (A B : Finset ℕ) (g : Ten) : ℝ := ∑ p ∈ range n, an p A * ∑ q ∈ range n, an q B * ∑ r ∈ range n, an r (A.erase p) *
  ∑ s ∈ range n, an s (B.erase q) * (eqS ((A.erase p).erase r) ((B.erase q).erase s) * g p q r s)

section
variable {n : ℕ} {A B C D : Finset ℕ}
theorem mem_joinS_left {p} (hp : p < n) : p ∈ joinS n A B ↔ p ∈ A := by simp [joinS]; /-> ⊢ ∀ x ∈ B, n + x = p → p ∈ A -/ omega
theorem mem_joinS_right (hA : A ⊆ range n) (p) : n + p ∈ joinS n A B ↔ p ∈ B := by simp [joinS]; /-> ⊢ n + p ∈ A → p ∈ B -/ grind
theorem joinS_disj (hA : A ⊆ range n) : Disjoint A (B.map (addLeftEmbedding n)) := by simp [disjoint_left]; /-> ⊢ ∀ ⦃a : ℕ⦄, a ∈ A → ∀ x ∈ B, ¬n + x = a -/ grind
theorem joinS_sub (hA : A ⊆ range n) (hB : B ⊆ range n) : joinS n A B ⊆ range (n + n) := by intro x; simp [joinS]; /-> x : ℕ  ⊢ (x ∈ A ∨ ∃ a ∈ B, n + a = x) → x < n + n -/ grind
theorem dot_joinS (hA : A ⊆ range n) (hB : B ⊆ range n) (hC : C ⊆ range n) :
    CI.dot (n + n) (CI.basis (joinS n A B)) (CI.basis (joinS n C D)) = eqS A C * eqS B D := by
  rw [CI.dot_basis (joinS_sub hA hB), CI.basis, Pi.single_apply]; simp only [eqS, ite_mul, one_mul, zero_mul, ← ite_and]
  --> ⊢ (if joinS n A B = joinS n C D then 1 else 0) = if A = C ∧ B = D then 1 else 0
  refine if_congr ⟨fun h => ⟨ext fun p => ?_, ext fun p => by rw [← mem_joinS_right hA, h, mem_joinS_right hC]⟩, fun h => by rw [h.1, h.2]⟩ rfl rfl
  --> h : joinS n A B = joinS n C D;  p : ℕ  ⊢ p ∈ A ↔ p ∈ C
  by_cases hp : p < n
  --> hp : p < n
  · rw [← mem_joinS_left (B := B) hp, h, mem_joinS_left hp]
  --> hp : ¬p < n
  · exact iff_of_false (fun a => hp (mem_range.1 (hA a))) fun a => hp (mem_range.1 (hC a))
theorem ann_left {p} (hp : p < n) : CI.ann p (CI.basis (joinS n A B)) = an p A • CI.basis (joinS n (A.erase p) B) := by
  rw [ann_an, show (joinS n A B).erase p = joinS n (A.erase p) B by ext; simp [joinS]; grind]; congr 1
  --> ⊢ an p (joinS n A B) = an p A
  simp only [an, mem_joinS_left hp]; congr 1
  --> ⊢ CI.phase p (joinS n A B) = CI.phase p A
  exact (prod_subset subset_union_left fun x hx hx' => if_neg (by simp at hx; grind)).symm
theorem ann_right (hA : A ⊆ range n) (p) : CI.ann (n + p) (CI.basis (joinS n A B)) = ((-1) ^ #A * an p B) • CI.basis (joinS n A (B.erase p)) := by
  rw [ann_an, show (joinS n A B).erase (n + p) = joinS n A (B.erase p) by ext; simp [joinS]; grind]; congr 1
  --> ⊢ an (n + p) (joinS n A B) = (-1) ^ #A * an p B
  simp only [an, mem_joinS_right hA, mul_ite, mul_zero]; congr 1
  --> ⊢ CI.phase (n + p) (joinS n A B) = (-1) ^ #A * CI.phase p B
  rw [CI.phase, joinS, prod_union (joinS_disj hA), prod_congr rfl fun q hq => if_pos (by grind), prod_const]; /-> ⊢ ((-1) ^ #A * ∏ x ∈ map (addLeftEmbedding n) B, if x < n + p then -1 else 1) = (-1) ^ #A * CI.phase p B -/ simp [CI.phase]

theorem element_joinS (hA : A ⊆ range n) (hB : B ⊆ range n) (hC : C ⊆ range n) (c : ℝ) (h : Mat) {g : Ten} (hg : ∀ p q r s, g p q r s = g r s p q) :
    CI.element (n + n) (fun p => if p < n then 0 else 1) c (fun p q => h (p % n) (q % n)) (fun p q r s => g (p % n) (q % n) (r % n) (s % n))
      (CI.basis (joinS n A B)) (CI.basis (joinS n C D)) =
    c * (eqS A C * eqS B D) + eqS B D * (oneS n A C h + twoS n A C g / 2) + eqS A C * (oneS n B D h + twoS n B D g / 2) + oneS n A C fun p q => oneS n B D (g p q) := by
  have sub {A : Finset ℕ} (h : A ⊆ range n) (p) : A.erase p ⊆ range n := (erase_subset _ _).trans h
  have sg : (-1) ^ #A * (-1) ^ #C * eqS A C = eqS A C := by unfold eqS; /-> ⊢ ((-1) ^ #A * (-1) ^ #C * if A = C then 1 else 0) = if A = C then 1 else 0 -/ split <;> simp [*, ← mul_pow]
  have nl (p) : ¬n + p < n := by omega
  have e1 : S2 n (fun p q => h p q * CI.dot (n + n) (CI.ann p (CI.basis (joinS n A B))) (CI.ann q (CI.basis (joinS n C D))) +
      h p q * CI.dot (n + n) (CI.ann (n + p) (CI.basis (joinS n A B))) (CI.ann (n + q) (CI.basis (joinS n C D)))) = eqS B D * oneS n A C h + eqS A C * oneS n B D h := by
    simp only [oneS, mul_sum, ← sum_add_distrib]; refine S2_congr fun p hp q hq => ?_
    --> p : ℕ;  hp : p < n;  q : ℕ;  hq : q < n
    --> ⊢ … = eqS B D * (an p A * (an q C * (eqS (A.erase p) (C.erase q) * h p q))) + eqS A C * (an p B * (an q D * (eqS (B.erase p) (D.erase q) * h p q)))
    simp only [ann_left hp, ann_left hq, ann_right hA, ann_right hC, map_smul, LinearMap.smul_apply, smul_eq_mul, dot_joinS (sub hA _) hB (sub hC _), dot_joinS hA (sub hB _) hC]
    --> ⊢ h p q * (an q C * (an p A * (eqS (A.erase p) (C.erase q) * eqS B D))) + h p q * ((-1) ^ #C * an q D * ((-1) ^ #A * an p B * (eqS A C * eqS (B.erase p) (D.erase q)))) = …
    linear_combination h p q * an p B * an q D * eqS (B.erase p) (D.erase q) * sg
  let T (p q r s) := CI.dot (n + n) (CI.ann r (CI.ann p (CI.basis (joinS n A B)))) (CI.ann s (CI.ann q (CI.basis (joinS n C D))))
  have sw : S4 n (fun p q r s => g p q r s * T p q (n + r) (n + s)) = S4 n fun p q r s => g p q r s * T (n + r) (n + s) p q :=
    S4_ext fun p q r s => by simp only [T]; rw [CI.ann_ann (n + r), CI.ann_ann (n + s)]; /-> p q r s : ℕ  ⊢ g p q r s * ((CI.dot (n + n)) (-(CI.ann p) ((CI.ann (n + r)) (CI.basis (joinS n A B))))) (-(CI.ann q) ((CI.ann (n + s)) (CI.basis (joinS n C D)))) = g p q r s * ((CI.dot (n + n)) ((CI.ann p) ((CI.ann (n + r)) (CI.basis (joinS n A B))))) ((CI.ann q) ((CI.ann (n + s)) (CI.basis (joinS n C D)))) -/ simp
  have sw' : S4 n (fun p q r s => g p q r s * T (n + p) (n + q) r s) = S4 n fun p q r s => g p q r s * T (n + r) (n + s) p q :=
    (S4_rtpq _).trans (S4_ext fun p q r s => by rw [hg])
  have e2 : S4 n (fun p q r s => g p q r s * T p q r s) = eqS B D * twoS n A C g := by
    simp only [twoS, mul_sum]; refine S4_congr fun p q r s hp hq hr hs => ?_
    --> p q r s : ℕ;  hp : p < n;  hq : q < n;  hr : r < n;  hs : s < n
    --> ⊢ g p q r s * T p q r s = eqS B D * (an p A * (an q C * (an r (A.erase p) * (an s (C.erase q) * (eqS ((A.erase p).erase r) ((C.erase q).erase s) * g p q r s)))))
    simp only [T, ann_left hp, ann_left hq, ann_left hr, ann_left hs, map_smul, LinearMap.smul_apply, smul_eq_mul, dot_joinS (sub (sub hA _) _) hB (sub (sub hC _) _)]; /-> ⊢ g p q r s * (an q C * (an s (C.erase q) * (an p A * (an r (A.erase p) * (… * eqS B D))))) = eqS B D * (an p A * (an q C * (an r (A.erase p) * (an s (C.erase q) * (eqS ((A.erase p).erase r) ((C.erase q).erase s) * g p q r s))))) -/ ring
  have e3 : S4 n (fun p q r s => g p q r s * T (n + p) (n + q) (n + r) (n + s)) = eqS A C * twoS n B D g := by
    simp only [twoS, mul_sum]; refine S4_congr fun p q r s hp hq hr hs => ?_
    --> p q r s : ℕ;  hp : p < n;  hq : q < n;  hr : r < n;  hs : s < n
    --> ⊢ … = eqS A C * (an p B * (an q D * (an r (B.erase p) * (an s (D.erase q) * (eqS ((B.erase p).erase r) ((D.erase q).erase s) * g p q r s)))))
    simp only [T, ann_right hA, ann_right hC, map_smul, LinearMap.smul_apply, smul_eq_mul, dot_joinS hA (sub (sub hB _) _) hC]
    --> ⊢ g p q r s * ((-1) ^ #C * an q D * ((-1) ^ #C * an s (D.erase q) * ((-1) ^ #A * an p B * ((-1) ^ #A * an r (B.erase p) * (eqS A C * …))))) = eqS A C * (an p B * (an q D * (an r (B.erase p) * (an s (D.erase q) * (eqS ((B.erase p).erase r) ((D.erase q).erase s) * g p q r s)))))
    conv_rhs => rw [← sg, ← sg]
    --> ⊢ … = (-1) ^ #A * (-1) ^ #C * ((-1) ^ #A * (-1) ^ #C * eqS A C) * …
    generalize (-1 : ℝ) ^ #A = x; generalize (-1 : ℝ) ^ #C = y; /-> x y : ℝ  ⊢ g p q r s * (y * an q D * (y * an s (D.erase q) * (x * an p B * (x * an r (B.erase p) * …)))) = x * y * (x * y * eqS A C) * … -/ ring
  have e4 : S4 n (fun p q r s => g p q r s * T (n + r) (n + s) p q) = oneS n A C fun p q => oneS n B D (g p q) := by
    simp only [oneS, mul_sum]; refine S4_congr fun p q r s hp hq hr hs => ?_
    --> p q r s : ℕ;  hp : p < n;  hq : q < n;  hr : r < n;  hs : s < n
    --> ⊢ g p q r s * T (n + r) (n + s) p q = an p A * (an q C * (eqS (A.erase p) (C.erase q) * (an r B * (an s D * (eqS (B.erase r) (D.erase s) * g p q r s)))))
    simp only [T, ann_left hp, ann_left hq, ann_right hA, ann_right hC, map_smul, LinearMap.smul_apply, smul_eq_mul, dot_joinS (sub hA _) (sub hB _) (sub hC _)]
    --> ⊢ g p q r s * ((-1) ^ #C * an s D * (an q C * ((-1) ^ #A * an r B * (an p A * (eqS (A.erase p) (C.erase q) * eqS (B.erase r) (D.erase s)))))) = …
    have : (-1) ^ #A * (-1) ^ #C * (an p A * an q C * eqS (A.erase p) (C.erase q)) = an p A * an q C * eqS (A.erase p) (C.erase q) := by
      unfold an eqS; split_ifs with a b e <;> try (simp; done)
      --> a : p ∈ A;  b : q ∈ C;  e : A.erase p = C.erase q
      --> ⊢ (-1) ^ #A * (-1) ^ #C * (CI.phase p A * CI.phase q C * 1) = CI.phase p A * CI.phase q C * 1
      rw [← card_erase_add_one a, ← card_erase_add_one b, e, ← mul_pow]; /-> ⊢ (-1 * -1) ^ (#(C.erase q) + 1) * (CI.phase p A * CI.phase q C * 1) = CI.phase p A * CI.phase q C * 1 -/ simp
    linear_combination g p q r s * an r B * an s D * eqS (B.erase r) (D.erase s) * this
  trans c * (eqS A C * eqS B D) + (eqS B D * oneS n A C h + eqS A C * oneS n B D h) + (S4 n fun p q r s => g p q r s * T p q r s +
    g p q r s * T p q (n + r) (n + s) + (g p q r s * T (n + p) (n + q) r s + g p q r s * T (n + p) (n + q) (n + r) (n + s))) / 2
  --> ⊢ … = c * (eqS A C * eqS B D) + (eqS B D * oneS n A C h + eqS A C * oneS n B D h) + (S4 n fun p q r s => g p q r s * T p q r s + g p q r s * T p q (n + r) (n + s) + (g p q r s * T (n + p) (n + q) r s + g p q r s * T (n + p) (n + q) (n + r) (n + s))) / 2
  · rw [CI.element, dot_joinS hA hB hC, ← e1]
    simp only [sum_range_add, ← sum_add_distrib]
    refine congrArg₂ (fun x y => _ + x + y / 2) (S2_congr fun p hp q hq => ?_) (S4_congr fun p q r s hp hq hr hs => ?_)
    --> p : ℕ;  hp : p < n;  q : ℕ;  hq : q < n  ⊢ (long)
    · simp [hp, hq, nl, Nat.mod_eq_of_lt]
    --> p q r s : ℕ;  hp : p < n;  hq : q < n;  hr : r < n;  hs : s < n  ⊢ (long)
    · simp [hp, hq, hr, hs, nl, Nat.mod_eq_of_lt, T]
  --> ⊢ c * (eqS A C * eqS B D) + (eqS B D * oneS n A C h + eqS A C * oneS n B D h) + (S4 n fun p q r s => g p q r s * T p q r s + g p q r s * T p q (n + r) (n + s) + (g p q r s * T (n + p) (n + q) r s + g p q r s * T (n + p) (n + q) (n + r) (n + s))) / 2 = …
  · simp only [S4_add]; rw [sw, sw', e2, e3, e4]; /-> ⊢ … + ((eqS B D * twoS n A C g + …) + ((oneS n A C fun p q => oneS n B D (g p q)) + eqS A C * twoS n B D g)) / 2 = c * (eqS A C * eqS B D) + eqS B D * (oneS n A C h + twoS n A C g / 2) + eqS A C * (oneS n B D h + twoS n B D g / 2) + oneS n A C fun p q => oneS n B D (g p q) -/ ring
end

structure UpData where
  ch : Cache
  (n ns nd : ℕ)
  (C W U : Mat)
  (str qid : ℕ → ℕ → ℕ)
  (qa qb da db : ℕ → ℕ)
  c : ℕ → ℝ
  E : ℝ

def alt4 (i : ℕ) : ℝ := if i % 2 = 0 then 1 else -1

namespace UpData
variable (d : UpData)
def h0 (a b : ℕ) : ℝ := g_kin (d.ch.g a 3) (d.ch.g b 3) (dist2 (d.ch.g a 0) (d.ch.g a 1) (d.ch.g a 2) (d.ch.g b 0) (d.ch.g b 1) (d.ch.g b 2)) -
  ∑ c ∈ range 3, nZ c * (pK d.ch.g a b * m_coul (pP d.ch.g a b 3) (dist2 (pP d.ch.g a b 0) (pP d.ch.g a b 1) (pP d.ch.g a b 2) (nX c) (nY c) 0))
def h : Mat := cj d.n (cj d.ch.n d.h0 d.C) d.U
def S : Mat := cj d.ch.n (pK d.ch.g) d.C
def g : Ten := xf d.n d.qa d.qb d.qid d.U (xf d.ch.n d.ch.pa d.ch.pb d.ch.pid d.C fun a b c e => d.ch.get a c b e)
def pw (s i : ℕ) : ℕ := 2 ^ d.str s i
def mask (s : ℕ) : ℕ := ∑ i ∈ range 4, d.pw s i
def one (s t : ℕ) (f : Mat) : ℝ := ∑ i ∈ range 4, ∑ k ∈ range 4, if d.mask s + d.pw t k = d.mask t + d.pw s i then alt4 i * alt4 k * f (d.str s i) (d.str t k) else 0
def oneN (s t : ℕ) : ℕ := ∑ i ∈ range 4, ∑ k ∈ range 4, if d.mask s + d.pw t k = d.mask t + d.pw s i then 1 else 0
def two (s t : ℕ) : ℝ := ∑ i ∈ range 4, ∑ k ∈ range 4,
  if (∑ j ∈ range 4, ∑ l ∈ range 4, if i ≠ j ∧ k ≠ l ∧ d.mask s + d.pw t k + d.pw t l = d.mask t + d.pw s i + d.pw s j then 1 else 0) = 0 then 0 else
  ∑ j ∈ range 4, ∑ l ∈ range 4, if i ≠ j ∧ k ≠ l ∧ d.mask s + d.pw t k + d.pw t l = d.mask t + d.pw s i + d.pw s j then
    alt4 (i + k + j + l + (if i < j then 1 else 0) + if k < l then 1 else 0) * d.g (d.str s i) (d.str t k) (d.str s j) (d.str t l) else 0
def el (a b c e : ℕ) : ℝ := if d.mask a ≠ d.mask c ∧ d.mask b ≠ d.mask e ∧ (d.oneN a c = 0 ∨ d.oneN b e = 0) then 0 else
  (if d.mask b = d.mask e then (if d.mask a = d.mask c then enuc - d.E else 0) + (d.one a c d.h + d.two a c / 2) else 0) +
  (if d.mask a = d.mask c then d.one b e d.h + d.two b e / 2 else 0) + d.one a c fun p q => d.one b e (d.g p q)
def near (a b c e : ℕ) : ℕ := if d.mask a ≠ d.mask c ∧ d.mask b ≠ d.mask e ∧ (d.oneN a c = 0 ∨ d.oneN b e = 0) then 0 else 1
def total : ℝ := ∑ i ∈ range d.nd, d.c i * (d.el (d.da i) (d.db i) (d.da i) (d.db i) * d.c i +
  2 * ∑ j ∈ range i, if d.near (d.da i) (d.db i) (d.da j) (d.db j) = 0 then 0 else d.el (d.da i) (d.db i) (d.da j) (d.db j) * d.c j)
def OK : Prop := d.ch.OK ∧ (∀ a < d.n, ∀ b < d.n, (d.qa (d.qid a b) = a ∧ d.qb (d.qid a b) = b) ∨ (d.qa (d.qid a b) = b ∧ d.qb (d.qid a b) = a)) ∧
  (∀ i < d.n, 0 < d.W i i) ∧ (∀ s < d.ns, d.str s 0 < d.str s 1 ∧ d.str s 1 < d.str s 2 ∧ d.str s 2 < d.str s 3 ∧ d.str s 3 < d.n) ∧
  (∀ i < d.nd, d.da i < d.ns ∧ d.db i < d.ns) ∧ d.total < 0 ∧ True

def set (s : ℕ) : Finset ℕ := (range 4).image (d.str s)

theorem strings (h : d.OK) {s} (hs : s < d.ns) : d.set s ⊆ range d.n ∧ #(d.set s) = 4 ∧ d.mask s = ∑ p ∈ d.set s, 2 ^ p ∧
    (∀ i ∈ range 4, ∀ j ∈ range 4, (d.str s i < d.str s j ↔ i < j) ∧ (d.str s i = d.str s j ↔ i = j)) ∧
    ∀ f : ℕ → ℝ, ∑ p ∈ range d.n, an p (d.set s) * f p = ∑ i ∈ range 4, alt4 i * f (d.str s i) := by
  obtain ⟨a, b, c, e⟩ := h.2.2.2.1 s hs
  --> a : d.str s 0 < d.str s 1;  b : d.str s 1 < d.str s 2;  c : d.str s 2 < d.str s 3
  --> e : d.str s 3 < d.n
  have o : ∀ i ∈ range 4, ∀ j ∈ range 4, (d.str s i < d.str s j ↔ i < j) ∧ (d.str s i = d.str s j ↔ i = j) := by
    intro i hi j hj; rw [mem_range] at hi hj; /-> i : ℕ;  hi : i < 4;  j : ℕ;  hj : j < 4 -/ interval_cases i <;> interval_cases j <;> omega
  have inj : Set.InjOn (d.str s) (range 4) := fun i hi j hj => (o i hi j hj).2.1
  have sub : d.set s ⊆ range d.n := image_subset_iff.2 fun i hi => by rw [mem_range] at hi ⊢; /-> i : ℕ;  hi : i < 4  ⊢ d.str s i < d.n -/ interval_cases i <;> omega
  refine ⟨sub, card_image_of_injOn inj, (sum_image (f := fun p => 2 ^ p) inj).symm, o, fun f => ?_⟩
  --> f : ℕ → ℝ
  rw [← sum_subset sub fun p _ hp => by simp [an, hp], set, sum_image inj]
  --> ⊢ ∑ x ∈ range 4, an (d.str s x) (image (d.str s) (range 4)) * f (d.str s x) = …
  refine sum_congr rfl fun i hi => ?_
  --> i : ℕ;  hi : i ∈ range 4
  --> ⊢ an (d.str s i) (image (d.str s) (range 4)) * f (d.str s i) = alt4 i * f (d.str s i)
  rw [an, if_pos (mem_image_of_mem _ hi), CI.phase, prod_image inj, prod_congr rfl fun j hj => if_congr (o j hj i hi).1 rfl rfl]
  --> ⊢ (∏ j ∈ range 4, if j < i then -1 else 1) * f (d.str s i) = alt4 i * f (d.str s i)
  rw [mem_range] at hi; /-> hi : i < 4 -/ interval_cases i <;> simp [prod_range_succ, alt4]

theorem el_eq (h : d.OK) {a b c e} (ha : a < d.ns) (hb : b < d.ns) (hc : c < d.ns) (he : e < d.ns) : d.el a b c e =
    (enuc - d.E) * (eqS (d.set a) (d.set c) * eqS (d.set b) (d.set e)) + eqS (d.set b) (d.set e) * (oneS d.n (d.set a) (d.set c) d.h + twoS d.n (d.set a) (d.set c) d.g / 2) +
    eqS (d.set a) (d.set c) * (oneS d.n (d.set b) (d.set e) d.h + twoS d.n (d.set b) (d.set e) d.g / 2) +
    oneS d.n (d.set a) (d.set c) fun p q => oneS d.n (d.set b) (d.set e) (d.g p q) := by
  have eq (A B) : eqS A B = if ∑ p ∈ A, 2 ^ p = ∑ p ∈ B, 2 ^ p then 1 else 0 := if_congr (geomSum_injective le_rfl).eq_iff.symm rfl rfl
  have er (s) {i} (hi : i ∈ range 4) := sum_erase_add (d.set s) (fun p => 2 ^ p) (mem_image_of_mem _ hi)
  --> er : ∀ (s : ℕ) {i : ℕ}, i ∈ range 4 → ∑ x ∈ (d.set s).erase (d.str s i), 2 ^ x + 2 ^ d.str s i = ∑ x ∈ d.set s, 2 ^ x
  have one {s t} (hs : s < d.ns) (ht : t < d.ns) (f) : oneS d.n (d.set s) (d.set t) f = d.one s t f := by
    obtain ⟨-, -, ms, -, ss⟩ := d.strings h hs; obtain ⟨-, -, mt, -, st⟩ := d.strings h ht
    --> ms : d.mask s = ∑ p ∈ d.set s, 2 ^ p
    --> ss : ∀ (f : ℕ → ℝ), ∑ p ∈ range d.n, an p (d.set s) * f p = ∑ i ∈ range 4, alt4 i * f (d.str s i)
    --> mt : d.mask t = ∑ p ∈ d.set t, 2 ^ p
    --> st : ∀ (f : ℕ → ℝ), ∑ p ∈ range d.n, an p (d.set t) * f p = ∑ i ∈ range 4, alt4 i * f (d.str t i)
    rw [oneS, ss]; refine sum_congr rfl fun i hi => ?_
    --> i : ℕ;  hi : i ∈ range 4
    --> ⊢ alt4 i * ∑ q ∈ range d.n, an q (d.set t) * (eqS ((d.set s).erase (d.str s i)) ((d.set t).erase q) * f (d.str s i) q) = ∑ k ∈ range 4, if d.mask s + d.pw t k = d.mask t + d.pw s i then alt4 i * alt4 k * f (d.str s i) (d.str t k) else 0
    rw [st, mul_sum]; refine sum_congr rfl fun k hk => ?_
    --> k : ℕ;  hk : k ∈ range 4
    --> ⊢ alt4 i * (alt4 k * (eqS ((d.set s).erase (d.str s i)) ((d.set t).erase (d.str t k)) * f (d.str s i) (d.str t k))) = …
    have := er s hi; have := er t hk
    --> this✝ : ∑ x ∈ (d.set s).erase (d.str s i), 2 ^ x + 2 ^ d.str s i = ∑ x ∈ d.set s, 2 ^ x
    --> this : ∑ x ∈ (d.set t).erase (d.str t k), 2 ^ x + 2 ^ d.str t k = ∑ x ∈ d.set t, 2 ^ x
    rw [eq]; unfold pw; /-> ⊢ alt4 i * (alt4 k * ((if ∑ p ∈ (d.set s).erase (d.str s i), 2 ^ p = ∑ p ∈ (d.set t).erase (d.str t k), 2 ^ p then 1 else 0) * f (d.str s i) (d.str t k))) = if d.mask s + 2 ^ d.str t k = d.mask t + 2 ^ d.str s i then … else 0 -/ split_ifs <;> first | omega | ring
  have two {s t} (hs : s < d.ns) (ht : t < d.ns) : twoS d.n (d.set s) (d.set t) d.g = d.two s t := by
    obtain ⟨-, -, ms, os, ss⟩ := d.strings h hs; obtain ⟨-, -, mt, ot, st⟩ := d.strings h ht
    --> ms : d.mask s = ∑ p ∈ d.set s, 2 ^ p
    --> os : ∀ i ∈ range 4, ∀ j ∈ range 4, (d.str s i < d.str s j ↔ i < j) ∧ (d.str s i = d.str s j ↔ i = j)
    --> ss : ∀ (f : ℕ → ℝ), ∑ p ∈ range d.n, an p (d.set s) * f p = ∑ i ∈ range 4, alt4 i * f (d.str s i)
    --> mt : d.mask t = ∑ p ∈ d.set t, 2 ^ p
    --> ot : ∀ i ∈ range 4, ∀ j ∈ range 4, (d.str t i < d.str t j ↔ i < j) ∧ (d.str t i = d.str t j ↔ i = j)
    --> st : ∀ (f : ℕ → ℝ), ∑ p ∈ range d.n, an p (d.set t) * f p = ∑ i ∈ range 4, alt4 i * f (d.str t i)
    have ae {p A} (hp : p ∈ A) (r) : an r (A.erase p) = an r A * if p = r then 0 else if p < r then -1 else 1 := by
      simp only [an, CI.phase_erase hp, mem_erase]; /-> ⊢ (if r ≠ p ∧ r ∈ A then (if p < r then -1 else 1) * CI.phase r A else 0) = (if r ∈ A then CI.phase r A else 0) * … -/ split_ifs <;> first | tauto | simp
    rw [twoS, ss]; refine sum_congr rfl fun i hi => ?_
    --> i : ℕ;  hi : i ∈ range 4  ⊢ (long)
    rw [st, mul_sum]; refine sum_congr rfl fun k hk => ?_
    --> k : ℕ;  hk : k ∈ range 4  ⊢ (long)
    rw [ite_eq_right_iff.2 fun z => (sum_eq_zero fun j hj => sum_eq_zero fun l hl => if_neg fun c =>
      one_ne_zero ((if_pos c).symm.trans (sum_eq_zero_iff.1 (sum_eq_zero_iff.1 z j hj) l hl))).symm]
    simp only [ae (show d.str s i ∈ d.set s from mem_image_of_mem _ hi), ae (show d.str t k ∈ d.set t from mem_image_of_mem _ hk), mul_assoc (an _ _), ss, st]
    simp only [mul_sum]; refine sum_congr rfl fun j hj => sum_congr rfl fun l hl => ?_
    --> j : ℕ;  hj : j ∈ range 4;  l : ℕ;  hl : l ∈ range 4  ⊢ (long)
    simp only [os i hi j hj, ot k hk l hl]
    by_cases x : i = j; /-> x : i = j  ⊢ (long) -/ simp [x]
    --> x : ¬i = j  ⊢ (long)
    by_cases y : k = l; /-> y : k = l  ⊢ (long) -/ simp [y]
    --> y : ¬k = l  ⊢ (long)
    have := er s hi; have := er t hk
    --> this✝ : ∑ x ∈ (d.set s).erase (d.str s i), 2 ^ x + 2 ^ d.str s i = ∑ x ∈ d.set s, 2 ^ x
    --> this : ∑ x ∈ (d.set t).erase (d.str t k), 2 ^ x + 2 ^ d.str t k = ∑ x ∈ d.set t, 2 ^ x  ⊢ (long)
    have := sum_erase_add ((d.set s).erase (d.str s i)) (fun p => 2 ^ p) (mem_erase.2 ⟨fun e => x ((os i hi j hj).2.1 e.symm), mem_image_of_mem _ hj⟩)
    --> this : ∑ x ∈ ((d.set s).erase (d.str s i)).erase (d.str s j), 2 ^ x + 2 ^ d.str s j = ∑ x ∈ (d.set s).erase (d.str s i), 2 ^ x
    --> ⊢ (long)
    have := sum_erase_add ((d.set t).erase (d.str t k)) (fun p => 2 ^ p) (mem_erase.2 ⟨fun e => y ((ot k hk l hl).2.1 e.symm), mem_image_of_mem _ hl⟩)
    --> this : ∑ x ∈ ((d.set t).erase (d.str t k)).erase (d.str t l), 2 ^ x + 2 ^ d.str t l = ∑ x ∈ (d.set t).erase (d.str t k), 2 ^ x
    --> ⊢ (long)
    have al (a b) : alt4 (a + b) = alt4 a * alt4 b := by clear * - a b; unfold alt4; /-> ⊢ (if (a + b) % 2 = 0 then 1 else -1) = (if a % 2 = 0 then 1 else -1) * if b % 2 = 0 then 1 else -1 -/ split_ifs <;> first | omega | simp
    have a1 (c : Prop) [Decidable c] : alt4 (if c then 1 else 0) = if c then -1 else 1 := by split <;> simp [alt4]
    simp only [eq, Ne, x, y, not_false_eq_true, true_and, if_false, al, a1]
    generalize (if i < j then (-1 : ℝ) else 1) = u; generalize (if k < l then (-1 : ℝ) else 1) = v
    --> u v : ℝ  ⊢ (long)
    unfold pw; split_ifs <;> first | omega | ring
  have z {s t} (h : d.oneN s t = 0) (f) : d.one s t f = 0 := sum_eq_zero fun j hj => sum_eq_zero fun l hl => if_neg fun c =>
    one_ne_zero ((if_pos c).symm.trans (sum_eq_zero_iff.1 (sum_eq_zero_iff.1 h j hj) l hl))
  simp only [one ha hc, one hb he, two ha hc, two hb he, eq, ← (d.strings h ha).2.2.1, ← (d.strings h hb).2.2.1, ← (d.strings h hc).2.2.1, ← (d.strings h he).2.2.1, el]
  split
  --> h✝ : d.mask a ≠ d.mask c ∧ d.mask b ≠ d.mask e ∧ (d.oneN a c = 0 ∨ d.oneN b e = 0)
  --> ⊢ 0 = (enuc - d.E) * ((if d.mask a = d.mask c then 1 else 0) * if d.mask b = d.mask e then 1 else 0) + (if d.mask b = d.mask e then 1 else 0) * (d.one a c d.h + d.two a c / 2) + (if d.mask a = d.mask c then 1 else 0) * (d.one b e d.h + d.two b e / 2) + d.one a c fun p q => d.one b e (d.g p q)
  · rename_i x; obtain ⟨x, y, w | w⟩ := x
    --> x : d.mask a ≠ d.mask c;  y : d.mask b ≠ d.mask e;  w : d.oneN a c = 0
    · simp [x, y, z w]
    --> x : d.mask a ≠ d.mask c;  y : d.mask b ≠ d.mask e;  w : d.oneN b e = 0
    · simp only [z w]; /-> ⊢ 0 = … + … * (0 + d.two b e / 2) + d.one a c fun p q => 0 -/ simp [x, y, UpData.one]
  --> h✝ : ¬(d.mask a ≠ d.mask c ∧ d.mask b ≠ d.mask e ∧ (d.oneN a c = 0 ∨ d.oneN b e = 0))  ⊢ (long)
  · split_ifs <;> ring

theorem Form.cj' {Q} (h : Form Q) {n} {s : ℕ → Space → ℝ} (hs : ∀ i < n, Trial (s i)) {A : Mat} (e : ∀ a < n, ∀ b < n, A a b = Q (s a) (s b)) (X : Mat) (i j) :
    cj n A X i j = Q (comb n (X i) s) (comb n (X j) s) := by
  rw [h.left hs (trial_comb hs _)]; refine sum_congr rfl fun a ha => ?_
  --> a : ℕ;  ha : a ∈ range n  ⊢ X i a * ∑ b ∈ range n, A a b * X j b = X i a * Q (s a) (comb n (X j) s)
  rw [h.right hs (hs a (mem_range.1 ha))]; congr 1
  --> ⊢ ∑ b ∈ range n, A a b * X j b = ∑ i ∈ range n, X j i * Q (s a) (s i)
  exact sum_congr rfl fun b hb => by rw [e a (mem_range.1 ha) b (mem_range.1 hb), mul_comm]

theorem bound (h : d.OK) (hF : d.ch.F = m_coul) (hW : ∀ i j, i ≤ j → d.W i j = d.S j i - ∑ k ∈ range i, d.W k j * d.W k i / d.W k k)
    (hU : ∀ i p, d.U i p = (dl i p - ∑ k ∈ range i, d.W k i / √(d.W k k) * d.U k p) / √(d.W i i)) : (molecule 8 4 nuclei).groundEnergy < d.E := by
  obtain ⟨ch, hq, pos, -, hd, neg, -⟩ := id h
  --> ch : d.ch.OK
  --> hq : ∀ a < d.n, ∀ b < d.n, d.qa (d.qid a b) = a ∧ d.qb (d.qid a b) = b ∨ d.qa (d.qid a b) = b ∧ d.qb (d.qid a b) = a
  --> pos : ∀ i < d.n, 0 < d.W i i;  hd : ∀ i < d.nd, d.da i < d.ns ∧ d.db i < d.ns;  neg : d.total < 0
  have pa (a ha) := (ch a ha).1.1
  --> pa : ∀ a < d.ch.n, 0 < d.ch.g a 3
  have t0 : ∀ a < d.ch.n, Trial (gsOf d.ch.g a) := fun a ha => trial_gs (pa a ha)
  let f (i) := comb d.ch.n (d.C i) (gsOf d.ch.g)
  have t1 : ∀ i < d.n, Trial (f i) := fun i _ => trial_comb t0 _
  let φ (i) := comb d.n (d.U i) f
  have t2 (i) : Trial (φ i) := trial_comb t1 _
  have orb : Orbitals d.n φ := orbitals_of_gramSchmidt t1 d.S dl d.W (fun p _ q _ => (Form.cj' form_ovl t0 (fun a ha b hb => pK_eq (pa a ha) (pa b hb)) d.C p q).symm)
    (fun j hj i hi => by rw [sum_dl hj]; simp only [mul_comm _ (dl _ _)]; rw [sum_dl (by omega), hW i j hi]) hU pos
  let V (y : Space) := -(nuclei.map fun n => n.1 / ‖y - n.2‖).sum
  have eV : V = fun y => -∑ c ∈ range 3, nZ c * (1 / ‖y - nR c‖) := by
    ext y; simp only [V]; rw [show nuclei = [(nZ 0, nR 0), (nZ 1, nR 1), (nZ 2, nR 2)] from rfl]; simp [sum_range_succ]; /-> y : Space  ⊢ -(nZ 2 / ‖y - nR 2‖) + -(nZ 1 / ‖y - nR 1‖) + -(nZ 0 / ‖y - nR 0‖) = -(nZ 2 * ‖y - nR 2‖⁻¹) + (-(nZ 1 * ‖y - nR 1‖⁻¹) + -(nZ 0 * ‖y - nR 0‖⁻¹)) -/ ring
  have wV : Weight V := eV ▸ (Weight.sum _ fun c _ => (avg_coul.weight' (nR c)).const_mul _).neg
  have fV : Form (form₁ V) := .of (isL2Form_form₁ wV).toIsForm
  have eh (p q) : d.h p q = form₁ V (φ p) (φ q) := Form.cj' fV t1 (fun i _ j _ => Form.cj' fV t0 (fun a ha b hb => by
    --> p q i : ℕ;  x✝¹ : i < d.n;  j : ℕ;  x✝ : j < d.n;  a : ℕ;  ha : a < d.ch.n;  b : ℕ;  hb : b < d.ch.n
    --> ⊢ d.h0 a b = form₁ V (gsOf d.ch.g a) (gsOf d.ch.g b)
    have k := gs_kin (A := pt (d.ch.g a)) (B := pt (d.ch.g b)) (pa a ha) (pa b hb)
    --> k : kin (gs (d.ch.g a 3) (pt (d.ch.g a))) (gs (d.ch.g b 3) (pt (d.ch.g b))) = g_kin (d.ch.g a 3) (d.ch.g b 3) (‖pt (d.ch.g a) - pt (d.ch.g b)‖ ^ 2)
    rw [kin, form₁_eq (Weight.const 0) (trial_gs (pa a ha)) (trial_gs (pa b hb)), nsq_sub] at k
    --> k : ∑ k, (∫ (x : Space), pd (unit k) (gs (d.ch.g a 3) (pt (d.ch.g a))) x * pd (unit k) (gs (d.ch.g b 3) (pt (d.ch.g b))) x) / 2 + ∫ (x : Space), 0 * (gs (d.ch.g a 3) (pt (d.ch.g a)) x * gs (d.ch.g b 3) (pt (d.ch.g b)) x) = g_kin (d.ch.g a 3) (d.ch.g b 3) (dist2 ((pt (d.ch.g a)).ofLp 0) ((pt (d.ch.g a)).ofLp 1) ((pt (d.ch.g a)).ofLp 2) ((pt (d.ch.g b)).ofLp 0) ((pt (d.ch.g b)).ofLp 1) ((pt (d.ch.g b)).ofLp 2))
    simp only [zero_mul, integral_zero, add_zero] at k
    --> k : ∑ k, (∫ (x : Space), pd (unit k) (gs (d.ch.g a 3) (pt (d.ch.g a))) x * pd (unit k) (gs (d.ch.g b 3) (pt (d.ch.g b))) x) / 2 = g_kin (d.ch.g a 3) (d.ch.g b 3) (dist2 ((pt (d.ch.g a)).ofLp 0) ((pt (d.ch.g a)).ofLp 1) ((pt (d.ch.g a)).ofLp 2) ((pt (d.ch.g b)).ofLp 0) ((pt (d.ch.g b)).ofLp 1) ((pt (d.ch.g b)).ofLp 2))
    rw [form₁_eq wV (t0 a ha) (t0 b hb), h0, sub_eq_add_neg]; refine congrArg₂ _ k.symm ?_
    --> ⊢ -∑ c ∈ range 3, nZ c * (pK d.ch.g a b * m_coul (pP d.ch.g a b 3) (dist2 (pP d.ch.g a b 0) (pP d.ch.g a b 1) (pP d.ch.g a b 2) (nX c) (nY c) 0)) = ∫ (x : Space), V x * (gsOf d.ch.g a x * gsOf d.ch.g b x)
    simp only [eV, neg_mul, integral_neg, sum_mul, mul_assoc (nZ _), neg_inj]
    --> ⊢ … = ∫ (a_1 : Space), ∑ x ∈ range 3, nZ x * (1 / ‖a_1 - nR x‖ * (gsOf d.ch.g a a_1 * gsOf d.ch.g b a_1))
    rw [integral_finsetSum _ fun c _ => (int_pot (avg_coul.weight' (nR c)) (t0 a ha) (t0 b hb)).const_mul _]
    --> ⊢ … = ∑ i ∈ range 3, ∫ (a_1 : Space), nZ i * (1 / ‖a_1 - nR i‖ * …)
    refine sum_congr rfl fun c _ => ?_
    --> c : ℕ;  x✝ : c ∈ range 3  ⊢ … = ∫ (a_1 : Space), nZ c * (1 / ‖a_1 - nR c‖ * …)
    rw [integral_const_mul]; unfold gsOf; rw [avg_coul.one (pa a ha) (pa b hb), nsq_sub, nsq_sub]; rfl) _ i j) _ p q
  have eg (p q r s) : d.g p q r s = rep (φ p) (φ q) (φ r) (φ s) := xf_eq hq t1 _ (fun i _ j _ k _ l _ => xf_eq (fun a ha => (ch a ha).2) t0 _ (fun a ha b hb c hc e he => by
    --> p q r s i : ℕ;  x✝³ : i < d.n;  j : ℕ;  x✝² : j < d.n;  k : ℕ;  x✝¹ : k < d.n;  l : ℕ;  x✝ : l < d.n
    --> a : ℕ;  ha : a < d.ch.n;  b : ℕ;  hb : b < d.ch.n;  c : ℕ;  hc : c < d.ch.n;  e : ℕ;  he : e < d.ch.n
    --> ⊢ d.ch.get a c b e = rep (gsOf d.ch.g a) (gsOf d.ch.g b) (gsOf d.ch.g c) (gsOf d.ch.g e)
    rw [d.ch.get_eq ch ha hc hb he, hF, eri_eq avg_coul (pa a ha) (pa b hb) (pa c hc) (pa e he)]; simp only [rep, mul_one_div]) i j k l) p q r s
  have so : CI.SpinOrbitals (d.n + d.n) (fun p => if p < d.n then 0 else 1) fun p => φ (p % d.n) := ⟨fun _ _ => t2 _, fun p hp q hq e => by
    --> p : ℕ;  hp : p < d.n + d.n;  q : ℕ;  hq : q < d.n + d.n
    --> e : (if p < d.n then 0 else 1) = if q < d.n then 0 else 1
    --> ⊢ ∫ (y : Space), φ (p % d.n) y * φ (q % d.n) y = if p = q then 1 else 0
    have m (p) (hp : p < d.n + d.n) : p % d.n = if p < d.n then p else p - d.n := by
      split_ifs with c; /-> c : p < d.n  ⊢ p % d.n = p -/ exacts [Nat.mod_eq_of_lt c, by rw [Nat.mod_eq_sub_mod (by omega), Nat.mod_eq_of_lt (by omega)]]
    rw [orb.overlap _ (Nat.mod_lt _ (by omega)) _ (Nat.mod_lt _ (by omega)), m p hp, m q hq]
    --> ⊢ (if (if p < d.n then p else p - d.n) = if q < d.n then q else q - d.n then 1 else 0) = if p = q then 1 else 0
    refine if_congr ?_ rfl rfl; /-> ⊢ ((if p < d.n then p else p - d.n) = if q < d.n then q else q - d.n) ↔ p = q -/ split_ifs at e ⊢ <;> omega⟩
  let v (i) := CI.basis (joinS d.n (d.set (d.da i)) (d.set (d.db i)))
  have sec (i) (hi : i < d.nd) : v i ∈ CI.sector (d.n + d.n) (fun p => if p < d.n then 0 else 1) 4 4 := by
    obtain ⟨sa, ca, -⟩ := d.strings h (hd i hi).1; obtain ⟨sb, cb, -⟩ := d.strings h (hd i hi).2
    --> sa : d.set (d.da i) ⊆ range d.n;  ca : #(d.set (d.da i)) = 4;  sb : d.set (d.db i) ⊆ range d.n
    --> cb : #(d.set (d.db i)) = 4
    refine CI.basis_mem ⟨joinS_sub sa sb, by rw [joinS, card_union_of_disjoint (joinS_disj sa), card_map, ca, cb], .trans (congrArg _ ?_) ca,
      .trans (congrArg _ ?_) ((card_map (addLeftEmbedding d.n)).trans cb)⟩ <;> (clear * - sa; ext x; simp [joinS]; grind)
  let w (i) := CI.wave 8 4 (d.n + d.n) (fun p => if p < d.n then 0 else 1) (fun p => φ (p % d.n)) (v i)
  have tw (i) : Trial (w i) := CI.trial_wave so
  have el (i) (hi : i < d.nd) (j) (hj : j < d.nd) : d.el (d.da i) (d.db i) (d.da j) (d.db j) = form (molecule 8 4 nuclei) (w i) (w j) - d.E * ∫ x, w i x * w j x := by
    have sa := (d.strings h (hd i hi).1).1; have sb := (d.strings h (hd i hi).2).1; have sc := (d.strings h (hd j hj).1).1
    --> sa : d.set (d.da i) ⊆ range d.n;  sb : d.set (d.db i) ⊆ range d.n;  sc : d.set (d.da j) ⊆ range d.n
    have := element_joinS (D := d.set (d.db j)) sa sb sc enuc d.h (g := d.g) fun p q r s => by rw [eg, eg, rep_comm (t2 _) (t2 _) (t2 _) (t2 _)]
    conv_lhs at this => simp only [eh, eg]
    rw [CI.element_wave (elements_molecule 8 4 nuclei) so rfl (sec i hi) (sec j hj), CI.overlap_wave so rfl (sec i hi) (sec j hj), enuc_eq, dot_joinS sa sb sc,
      d.el_eq h (hd i hi).1 (hd i hi).2 (hd j hj).1 (hd j hj).2, eq_sub_iff_add_eq]
    exact .trans (by ring) this.symm
  refine (regular_molecule 8 4 nuclei).groundEnergy_lt (φ := fun x => ∑ i ∈ range d.nd, d.c i * w i x)
    ((smoothable_pauli 4).admits (Trial.sum _ fun i _ => (tw i).const_mul _) fun a b ne s x => by simp only [w, CI.pauli_wave a b ne s, mul_neg, sum_neg_distrib]) ?_
  --> ⊢ ((molecule 8 4 nuclei).energy fun x => ∑ i ∈ range d.nd, d.c i * w i x) < d.E * ∫ (x : Config 8), (∑ i ∈ range d.nd, d.c i * w i x) ^ 2
  rw [← form_self, form_sum_sum (regular_molecule 8 4 nuclei).weight _ _ _ _ (fun i _ => tw i) fun i _ => tw i]
  --> ⊢ ∑ i ∈ range d.nd, ∑ j ∈ range d.nd, d.c i * form (molecule 8 4 nuclei) (w i) (w j) * d.c j < …
  simp only [sq]
  --> ⊢ … < d.E * ∫ (x : Config 8), (∑ i ∈ range d.nd, d.c i * w i x) * ∑ i ∈ range d.nd, d.c i * w i x
  rw [integral_sum_mul_sum _ _ _ _ fun i _ j _ => ((tw i).rapid.mul_slow (tw j).slow).integrable, ← sub_neg]
  --> ⊢ … - d.E * ∑ i ∈ range d.nd, ∑ j ∈ range d.nd, (d.c i * ∫ (x : Config 8), w i x * w j x) * d.c j < 0
  refine lt_of_eq_of_lt ?_ neg
  --> ⊢ … = d.total
  simp only [mul_sum, ← sum_sub_distrib]; rw [sum_tri]; refine sum_congr rfl fun i hi => ?_
  --> i : ℕ;  hi : i ∈ range d.nd  ⊢ (long)
  rw [mem_range] at hi
  --> hi : i < d.nd  ⊢ (long)
  rw [sum_range_succ, if_pos rfl, mul_add, add_comm, el i hi i hi, mul_sum, mul_sum]
  refine congrArg₂ _ (by ring) (sum_congr rfl fun j hj => ?_)
  --> j : ℕ;  hj : j ∈ range i
  --> ⊢ (if i = j then … - d.E * (… * d.c j) else d.c i * form (molecule 8 4 nuclei) (w i) (w j) * d.c j - d.E * ((d.c i * ∫ (x : Config 8), w i x * w j x) * d.c j) + (d.c j * form (molecule 8 4 nuclei) (w j) (w i) * d.c i - d.E * ((d.c j * ∫ (x : Config 8), w j x * w i x) * d.c i))) = d.c i * (2 * if d.near (d.da i) (d.db i) (d.da j) (d.db j) = 0 then 0 else d.el (d.da i) (d.db i) (d.da j) (d.db j) * d.c j)
  rw [mem_range] at hj
  --> hj : j < i
  rw [if_neg hj.ne', ite_eq_right_iff.2 fun z => by rw [UpData.el, if_pos (not_not.1 (mt (ite_eq_left_iff.1 z) one_ne_zero)), zero_mul], el i hi j (by omega), form_comm (φ := w j)]
  --> ⊢ … + (d.c j * … * d.c i - …) = d.c i * (2 * ((form (molecule 8 4 nuclei) (w i) (w j) - d.E * ∫ (x : Config 8), w i x * w j x) * d.c j))
  simp only [mul_comm (w j _)]; /-> ⊢ … + (… - d.E * ((d.c j * ∫ (x : Config 8), w i x * w j x) * d.c i)) = … -/ ring

end UpData
end Ry
end
end

-- Module Util
section

end

-- Module Up1
def Up1.Facts : Prop :=
  (∀ «a» : ℕ, «a» < (Numerics.«un») → ((((0 : ℝ) < (Numerics.«uG» «a» (3 : ℕ))) ∧ (((Numerics.«umi» «a») < (Numerics.«un»)) ∧ (((Numerics.«uG» (Numerics.«umi» «a») (0 : ℕ)) = (Numerics.«uG» «a» (0 : ℕ))) ∧ (((Numerics.«uG» (Numerics.«umi» «a») (1 : ℕ)) = (Numerics.«uG» «a» … (the rest restates the numerics in Lean)
section
set_option maxHeartbeats 100000
set_option autoImplicit false
noncomputable section
namespace Ry
open QM Numerics Finset
def up1 : UpData := ⟨⟨upid, upa, upb, ust, uoff, urow, umi, uG, m_coul, un⟩, um, uns, und, uC, uW, uU, ustr, uqid, uqa, uqb, uda, udb, ucf, uE⟩
theorem up1_get : uget = up1.ch.get := rfl
theorem up1_x1 : ux1 = xf1 up1.ch.n up1.ch.pa up1.ch.pb up1.C fun a b c e => up1.ch.get a c b e := by delta ux1 uTT uT xf1; /-> ⊢ (fun l s c => ∑ e ∈ range un, uC s e * uget (upa l) c (upb l) e) = fun l s c => ∑ e ∈ range up1.ch.n, up1.C s e * (fun a b c e => up1.ch.get a c b e) (up1.ch.pa l) (up1.ch.pb l) c e -/ rw [up1_get] <;> rfl
theorem up1_x : ux = xf up1.ch.n up1.ch.pa up1.ch.pb up1.ch.pid up1.C fun a b c e => up1.ch.get a c b e := by delta ux ux4 ux3 ux2 xf xf4 xf3 xf2; rw [up1_x1] <;> rfl
theorem up1_g : uy = up1.g := by delta uy uy4 uy3 uy2 uy1; rw [up1_x] <;> rfl
theorem up1_h : uh2 = up1.h := rfl
theorem up1_two : utwo = up1.two := by delta utwo; rw [up1_g] <;> rfl
theorem up1_el : uel = up1.el := by delta uel uonex uoneg uoneh; rw [up1_g, up1_h, up1_two] <;> rfl
theorem up1_total (h : Up1.Facts) : up1.total < 0 := by have t := h.2.2.2.2.2.1; rw [up1_el] at t; /-> t : ∑ i ∈ range und, ucf i * (up1.el (uda i) (udb i) (uda i) (udb i) * ucf i + 2 * ∑ j ∈ range i, if unear (uda i) (udb i) (uda j) (udb j) = 0 then 0 else up1.el (uda i) (udb i) (uda j) (udb j) * ucf j) < 0 -/ exact t
theorem up1_ok (h : Up1.Facts) : up1.OK := ⟨h.1, h.2.1, h.2.2.1, h.2.2.2.1, h.2.2.2.2.1, up1_total h, trivial⟩
theorem up1_lt (h : Up1.Facts) : (molecule 8 4 nuclei).groundEnergy < uE :=
  up1.bound (up1_ok h) rfl (fun i j _ => by change uW i j = _; rw [uW]; rfl) fun i p => by change uU i p = _; rw [uU]; /-> ⊢ (kron i p - ∑ k ∈ range i, uW k i / √(uW k k) * uU k p) / √(uW i i) = (dl i p - ∑ k ∈ range i, up1.W k i / √(up1.W k k) * up1.U k p) / √(up1.W i i) -/ rfl
end Ry
end
end

-- Module Tq
section
/-! The conditions Q and T2. -/
set_option maxHeartbeats 60000
set_option autoImplicit false
noncomputable section
namespace Ry
open QM Numerics Finset Function CAR
open scoped RealInnerProductSpace
variable {M : ℕ}
abbrev Six := ℕ → ℕ → Ten
def S6 (M : ℕ) (F : Six) : ℝ := S4 M fun a b c d => ∑ e ∈ range M, ∑ f ∈ range M, F a b c d e f
theorem S6_1 (F : Six) : S6 M F = S6 M fun a b c d e f => F b a c d e f := S4_12 _
theorem S6_2 (F : Six) : S6 M F = S6 M fun a b c d e f => F a c b d e f := S4_23 _
theorem S6_3 (F : Six) : S6 M F = S6 M fun a b c d e f => F a b d c e f := S4_34 _
theorem S6_4 (F : Six) : S6 M F = S6 M fun a b c d e f => F a b c e d f := S2_congr fun _ _ _ _ => sum_congr rfl fun _ _ => sum_comm
theorem S6_5 (F : Six) : S6 M F = S6 M fun a b c d e f => F a b c d f e := S4_ext fun _ _ _ _ => sum_comm
theorem S6_add {F G : Six} : S6 M (fun a b c d e f => F a b c d e f + G a b c d e f) = S6 M F + S6 M G := by simp only [S6, S4, sum_add_distrib]
theorem S6_mul {F : Six} (x : ℝ) : S6 M (fun a b c d e f => x * F a b c d e f) = x * S6 M F := by simp only [S6, S4, mul_sum]
theorem T_sum0 (Z : Six) (G : Ten) : S6 M (fun k j i k' j' i' => dl k k' * (Z k j i k' j' i' * G i j i' j')) =
    S4 M fun p q r t => (∑ u ∈ range M, Z u q p u t r) * G p q r t := by
  refine (S6_2 _).trans ?_; refine (S6_1 _).trans ?_; refine (S6_2 _).trans ?_; refine (S6_5 _).trans ?_; refine (S6_4 _).trans ?_; refine (S6_3 _).trans ?_; refine (S6_5 _).trans ?_; refine (S6_4 _).trans ?_
  --> ⊢ (S6 M fun a b c d e f => dl e f * (Z e b a f d c * G a b c d)) = …
  exact S4_ext fun _ _ _ _ => by rw [sum_mul]; /-> ⊢ ∑ e ∈ range M, ∑ f ∈ range M, (fun a b c d e f => …) x✝³ x✝² x✝¹ x✝ e f = ∑ i ∈ range M, Z i x✝² x✝³ i x✝ x✝¹ * G x✝³ x✝² x✝¹ x✝ -/ exact sum_congr rfl fun u hu => sum_dl (mem_range.1 hu) _
theorem T_sum1 (Z : Six) (G : Ten) : S6 M (fun k j i k' j' i' => dl i i' * (Z k j i k' j' i' * G k j' j k')) =
    S4 M fun p q r t => (∑ u ∈ range M, Z p r u t q u) * G p q r t := by
  refine (S6_4 _).trans ?_; refine (S6_3 _).trans ?_; refine (S6_2 _).trans ?_; refine (S6_4 _).trans ?_
  --> ⊢ (S6 M fun a b c d e f => dl e f * (Z a c e d b f * G a b c d)) = …
  exact S4_ext fun _ _ _ _ => by rw [sum_mul]; /-> ⊢ ∑ e ∈ range M, ∑ f ∈ range M, (fun a b c d e f => …) x✝³ x✝² x✝¹ x✝ e f = ∑ i ∈ range M, Z x✝³ x✝¹ i x✝ x✝² i * G x✝³ x✝² x✝¹ x✝ -/ exact sum_congr rfl fun u hu => sum_dl (mem_range.1 hu) _
theorem T_sum2 (Z : Six) (G : Ten) : S6 M (fun k j i k' j' i' => dl j j' * (Z k j i k' j' i' * G k i' k' i)) =
    S4 M fun p q r t => (∑ u ∈ range M, Z p u t r u q) * G p q r t := by
  refine (S6_5 _).trans ?_; refine (S6_4 _).trans ?_; refine (S6_3 _).trans ?_; refine (S6_2 _).trans ?_; refine (S6_4 _).trans ?_; refine (S6_3 _).trans ?_; refine (S6_4 _).trans ?_
  --> ⊢ (S6 M fun a b c d e f => dl e f * (Z a e d c f b * G a b c d)) = …
  exact S4_ext fun _ _ _ _ => by rw [sum_mul]; /-> ⊢ ∑ e ∈ range M, ∑ f ∈ range M, (fun a b c d e f => …) x✝³ x✝² x✝¹ x✝ e f = ∑ i ∈ range M, Z x✝³ i x✝ x✝¹ i x✝² * G x✝³ x✝² x✝¹ x✝ -/ exact sum_congr rfl fun u hu => sum_dl (mem_range.1 hu) _
theorem T_sum3 (Z : Six) (G : Ten) : S6 M (fun k j i k' j' i' => dl i j' * (Z k j i k' j' i' * G k i' j k')) =
    S4 M fun p q r t => (∑ u ∈ range M, Z p r u t u q) * G p q r t := by
  refine (S6_5 _).trans ?_; refine (S6_4 _).trans ?_; refine (S6_3 _).trans ?_; refine (S6_2 _).trans ?_; refine (S6_4 _).trans ?_
  --> ⊢ (S6 M fun a b c d e f => dl e f * (Z a c e d f b * G a b c d)) = …
  exact S4_ext fun _ _ _ _ => by rw [sum_mul]; /-> ⊢ ∑ e ∈ range M, ∑ f ∈ range M, (fun a b c d e f => …) x✝³ x✝² x✝¹ x✝ e f = ∑ i ∈ range M, Z x✝³ x✝¹ i x✝ i x✝² * G x✝³ x✝² x✝¹ x✝ -/ exact sum_congr rfl fun u hu => sum_dl (mem_range.1 hu) _
theorem T_sum4 (Z : Six) (G : Ten) : S6 M (fun k j i k' j' i' => dl j i' * (Z k j i k' j' i' * G k j' i k')) =
    S4 M fun p q r t => (∑ u ∈ range M, Z p u r t q u) * G p q r t := by
  refine (S6_4 _).trans ?_; refine (S6_3 _).trans ?_; refine (S6_2 _).trans ?_; refine (S6_3 _).trans ?_; refine (S6_4 _).trans ?_
  --> ⊢ (S6 M fun a b c d e f => dl e f * (Z a e c d b f * G a b c d)) = …
  exact S4_ext fun _ _ _ _ => by rw [sum_mul]; /-> ⊢ ∑ e ∈ range M, ∑ f ∈ range M, (fun a b c d e f => …) x✝³ x✝² x✝¹ x✝ e f = ∑ i ∈ range M, Z x✝³ i x✝¹ x✝ x✝² i * G x✝³ x✝² x✝¹ x✝ -/ exact sum_congr rfl fun u hu => sum_dl (mem_range.1 hu) _
theorem T_one0 (Z : Six) (G : ℕ → ℕ → ℝ) : S6 M (fun k j i k' j' i' => dl i i' * (dl j j' * (Z k j i k' j' i' * G k k'))) =
    S2 M fun p q => (∑ u ∈ range M, ∑ v ∈ range M, Z p v u q v u) * G p q := by
  refine (S6_3 _).trans ?_; refine (S6_2 _).trans ?_; refine (S6_3 _).trans ?_; refine (S6_5 _).trans ?_; refine (S6_4 _).trans ?_
  --> ⊢ (S6 M fun a b c d e f => dl c d * (dl e f * (Z a e c b f d * G a b))) = …
  refine S2_congr fun _ _ _ _ => ?_
  --> x✝² : x✝³ < M;  x✝ : x✝¹ < M
  --> ⊢ ∑ r ∈ range M, ∑ t ∈ range M, (fun a b c d => ∑ e ∈ range M, ∑ f ∈ range M, (fun a b c d e f => …) a b c d e f) x✝³ x✝¹ r t = (∑ u ∈ range M, ∑ v ∈ range M, Z x✝³ v u x✝¹ v u) * G x✝³ x✝¹
  simp only [← mul_sum, sum_mul]
  --> ⊢ ∑ x ∈ range M, ∑ x_1 ∈ range M, dl x x_1 * ∑ i ∈ range M, ∑ i_1 ∈ range M, dl i i_1 * (Z x✝³ i x x✝¹ i_1 x_1 * G x✝³ x✝¹) = ∑ x ∈ range M, ∑ i ∈ range M, Z x✝³ i x x✝¹ i x * G x✝³ x✝¹
  exact sum_congr rfl fun u hu => (sum_dl (mem_range.1 hu) _).trans (sum_congr rfl fun v hv => sum_dl (mem_range.1 hv) _)
theorem T_one1 (Z : Six) (G : ℕ → ℕ → ℝ) : S6 M (fun k j i k' j' i' => dl i j' * (dl j i' * (Z k j i k' j' i' * G k k'))) =
    S2 M fun p q => (∑ u ∈ range M, ∑ v ∈ range M, Z p v u q u v) * G p q := by
  refine (S6_3 _).trans ?_; refine (S6_2 _).trans ?_; refine (S6_3 _).trans ?_; refine (S6_4 _).trans ?_
  --> ⊢ (S6 M fun a b c d e f => dl c d * (dl e f * (Z a e c b d f * G a b))) = …
  refine S2_congr fun _ _ _ _ => ?_
  --> x✝² : x✝³ < M;  x✝ : x✝¹ < M
  --> ⊢ ∑ r ∈ range M, ∑ t ∈ range M, (fun a b c d => ∑ e ∈ range M, ∑ f ∈ range M, (fun a b c d e f => …) a b c d e f) x✝³ x✝¹ r t = (∑ u ∈ range M, ∑ v ∈ range M, Z x✝³ v u x✝¹ u v) * G x✝³ x✝¹
  simp only [← mul_sum, sum_mul]
  --> ⊢ ∑ x ∈ range M, ∑ x_1 ∈ range M, dl x x_1 * ∑ i ∈ range M, ∑ i_1 ∈ range M, dl i i_1 * (Z x✝³ i x x✝¹ x_1 i_1 * G x✝³ x✝¹) = ∑ x ∈ range M, ∑ i ∈ range M, Z x✝³ i x x✝¹ x i * G x✝³ x✝¹
  exact sum_congr rfl fun u hu => (sum_dl (mem_range.1 hu) _).trans (sum_congr rfl fun v hv => sum_dl (mem_range.1 hv) _)

def Qco (M : ℕ) (Z : Ten) : Co where
  c _ := ∑ p ∈ range M, ∑ q ∈ range M, (4 * Z p q p q - 2 * Z p q q p)
  h _ a b := ∑ u ∈ range M, (Z u a b u + Z a u u b - 2 * (Z u a u b + Z a u b u))
  Y _ := Z

def T4 (C : ℕ) (Z : Six) : Ten := fun p q r t =>
  ∑ u ∈ range C, (Z u q p u t r + 2 * Z p r u t q u - Z p u t r u q - Z p r u t u q - Z p u r t q u)

def Tco (lo C : ℕ) (e1 : ℕ → ℕ) (e : ℕ → ℕ → ℕ → ℕ) (Z : ℕ → ℕ → ℝ) : Co where
  c _ := 0
  h s p q := sel lo 3 (s + 0) (Z (e1 p) (e1 q)) + if p < C ∧ q < C then ∑ u ∈ range C, ∑ v ∈ range C, (2 * Z (e p v u) (e q v u) - Z (e p v u) (e q u v)) else 0
  Y s p q r t := sel lo 3 (s + out q) (2 * Z (e q t r) (e1 p)) +
    if p < C ∧ q < C ∧ r < C ∧ t < C then T4 C (fun k j i k' j' i' => Z (e k j i) (e k' j' i')) p q r t else 0

theorem dl_comm (p q) : dl p q = dl q p := by simp [dl, eq_comm]

namespace St
variable (m : St)
def i1 (p q : ℕ) : ℝ := ⟪m.a p m.ψ, m.a q m.ψ⟫
def i2 (p q r t : ℕ) : ℝ := ⟪m.a q (m.a p m.ψ), m.a t (m.a r m.ψ)⟫
def tγ (p q : ℕ) : ℝ := ∑ σ ∈ range 2, m.i1 (md p σ) (md q σ)
def tΓ (p q r t : ℕ) : ℝ := ∑ σ ∈ range 2, ∑ τ ∈ range 2, m.i2 (md p σ) (md q τ) (md r σ) (md t τ)

theorem v0_const (x : ℝ) : m.v0 (fun _ => x) = x := by simp only [v0, ← mul_sum, w, Nat.cast_zero, add_zero, m.B_total m.num, m.unit, mul_one]
theorem v1_const (F : ℕ → ℕ → ℝ) : m.v1 M (fun _ p q => F p q) = S2 M fun p q => F p q * m.tγ p q := by simp only [v1, ← mul_sum, γ_total]; /-> ⊢ (S2 M fun p q => F p q * ∑ σ ∈ range 2, ⟪(m.a (md p σ)) m.ψ, (m.a (md q σ)) m.ψ⟫) = S2 M fun p q => F p q * m.tγ p q -/ rfl
theorem v2_const (F : Ten) : m.v2 M (fun _ p q r t => F p q r t) = S4 M fun p q r t => F p q r t * m.tΓ p q r t := by simp only [v2, ← mul_sum, Γ_total]; /-> ⊢ (S4 M fun p q r t => F p q r t * ∑ σ ∈ range 2, ∑ τ ∈ range 2, ⟪(m.a (md q τ)) ((m.a (md p σ)) m.ψ), (m.a (md t τ)) ((m.a (md r σ)) m.ψ)⟫) = … -/ rfl

theorem inner_cc (p q u v) : ⟪m.c p u, m.c q v⟫ = dl p q * ⟪u, v⟫ - ⟪m.a q u, m.a p v⟫ := by
  rw [m.adj, m.ac, inner_sub_right, real_inner_smul_right, m.adj' q]
theorem i2_swap (p q r t) : m.i2 p q t r = -m.i2 p q r t := by rw [i2, m.aa r t, inner_neg_right]; /-> ⊢ -⟪(m.a q) ((m.a p) m.ψ), (m.a t) ((m.a r) m.ψ)⟫ = -m.i2 p q r t -/ rfl
theorem i2_comm (p q r t) : m.i2 p q r t = m.i2 r t p q := real_inner_comm _ _
theorem i2_both (p q r t) : m.i2 q p t r = m.i2 p q r t := by rw [i2_swap, i2_comm, i2_swap, i2_comm, neg_neg]
theorem i1_comm (p q) : m.i1 p q = m.i1 q p := real_inner_comm _ _

theorem inner_cccc (p q r t u v) : ⟪m.c p (m.c q u), m.c r (m.c t v)⟫ = (dl p r * dl q t - dl p t * dl q r) * ⟪u, v⟫ -
    dl p r * ⟪m.a t u, m.a q v⟫ - dl q t * ⟪m.a r u, m.a p v⟫ + dl p t * ⟪m.a r u, m.a q v⟫ + dl q r * ⟪m.a t u, m.a p v⟫ +
    ⟪m.a t (m.a r u), m.a q (m.a p v)⟫ := by
  rw [inner_cc, m.ac r, m.ac p]
  --> ⊢ dl p r * ⟪(m.c q) u, (m.c t) v⟫ - ⟪dl r q • u - (m.c q) ((m.a r) u), dl p t • v - (m.c t) ((m.a p) v)⟫ = …
  simp only [inner_sub_left, inner_sub_right, real_inner_smul_left, real_inner_smul_right, inner_cc]
  rw [m.adj, ← m.adj' t, dl_comm r q]; ring

theorem Q_entry (p q r t) : ⟪m.c p (m.c q m.ψ), m.c r (m.c t m.ψ)⟫ = dl p r * dl q t - dl p t * dl q r -
    dl p r * m.i1 q t - dl q t * m.i1 p r + dl p t * m.i1 q r + dl q r * m.i1 p t + m.i2 p q r t := by
  rw [inner_cccc, m.unit, mul_one, m.i1_comm q t, m.i1_comm p r, m.i1_comm q r, m.i1_comm p t, i2_comm]; /-> ⊢ dl p r * dl q t - dl p t * dl q r - dl p r * ⟪(m.a t) m.ψ, (m.a q) m.ψ⟫ - dl q t * ⟪(m.a r) m.ψ, (m.a p) m.ψ⟫ + dl p t * ⟪(m.a r) m.ψ, (m.a q) m.ψ⟫ + dl q r * ⟪(m.a t) m.ψ, (m.a p) m.ψ⟫ + ⟪(m.a t) ((m.a r) m.ψ), (m.a q) ((m.a p) m.ψ)⟫ = dl p r * dl q t - dl p t * dl q r - dl p r * m.i1 t q - dl q t * m.i1 r p + dl p t * m.i1 r q + dl q r * m.i1 t p + m.i2 r t p q -/ rfl

theorem Q_pos {Z : Ten} (h : PosKernel fun x y : ℕ × ℕ => Z x.1 x.2 y.1 y.2) : 0 ≤ m.val M (Qco M Z) := by
  have H (σ τ) : 0 ≤ S4 M fun p q r t => Z p q r t * ⟪m.c (md p σ) (m.c (md q τ) m.ψ), m.c (md r σ) (m.c (md t τ) m.ψ)⟫ := by
    simpa only [sum_product, S4] using gram_pos h (range M ×ˢ range M) fun x => m.c (md x.1 σ) (m.c (md x.2 τ) m.ψ)
  refine (add_nonneg (add_nonneg (add_nonneg (H 0 0) (H 0 1)) (H 1 0)) (H 1 1)).trans_eq ?_
  have col (F : Ten) : S4 M (fun a b u v => dl u v * (F a b u v * m.tγ a b)) = S2 M fun a b => (∑ u ∈ range M, F a b u u) * m.tγ a b :=
    S2_congr fun _ _ _ _ => by rw [sum_mul]; /-> F : Ten;  x✝² : x✝³ < M;  x✝ : x✝¹ < M  ⊢ ∑ r ∈ range M, ∑ t ∈ range M, (fun a b u v => dl u v * (F a b u v * m.tγ a b)) x✝³ x✝¹ r t = ∑ i ∈ range M, F x✝³ x✝¹ i i * m.tγ x✝³ x✝¹ -/ exact sum_congr rfl fun u hu => sum_dl (mem_range.1 hu) _
  have e1 := ((S4_12 _).trans (S4_23 _)).trans (col fun a b u v => Z u a b v) (a := S4 M fun p q r t => dl p t * (Z p q r t * m.tγ q r))
  --> e1 : (S4 M fun p q r t => dl p t * (Z p q r t * m.tγ q r)) = S2 M fun a b => (∑ u ∈ range M, Z u a b u) * m.tγ a b
  --> ⊢ (long)
  have e2 := (S4_prtq _).trans (col fun a b u v => Z a u v b) (a := S4 M fun p q r t => dl q r * (Z p q r t * m.tγ p t))
  --> e2 : (S4 M fun p q r t => dl q r * (Z p q r t * m.tγ p t)) = S2 M fun a b => (∑ u ∈ range M, Z a u u b) * m.tγ a b
  --> ⊢ (long)
  have e3 := ((S4_qptr _).trans (S4_23 _)).trans (col fun a b u v => Z u a v b) (a := S4 M fun p q r t => dl p r * (Z p q r t * m.tγ q t))
  --> e3 : (S4 M fun p q r t => dl p r * (Z p q r t * m.tγ q t)) = S2 M fun a b => (∑ u ∈ range M, Z u a u b) * m.tγ a b
  --> ⊢ (long)
  have e4 := (S4_23 _).trans (col fun a b u v => Z a u b v) (a := S4 M fun p q r t => dl q t * (Z p q r t * m.tγ p r))
  --> e4 : (S4 M fun p q r t => dl q t * (Z p q r t * m.tγ p r)) = S2 M fun a b => (∑ u ∈ range M, Z a u b u) * m.tγ a b
  --> ⊢ (long)
  have e5 : S4 M (fun p q r t => 4 * (dl p r * (dl q t * Z p q r t)) + -2 * (dl q r * (dl p t * Z p q r t))) = (Qco M Z).c 0 :=
    S2_congr fun p hp q hq => by simp only [sum_add_distrib, ← mul_sum, sum_dl hp, sum_dl hq]; /-> p : ℕ;  hp : p < M;  q : ℕ;  hq : q < M  ⊢ 4 * Z p q p q + -2 * Z p q q p = 4 * Z p q p q - 2 * Z p q q p -/ ring
  have e6 : m.v1 M (Qco M Z).h = S2 M (fun a b => (∑ u ∈ range M, Z u a b u) * m.tγ a b) + S2 M (fun a b => (∑ u ∈ range M, Z a u u b) * m.tγ a b) +
      -2 * (S2 M (fun a b => (∑ u ∈ range M, Z u a u b) * m.tγ a b) + S2 M fun a b => (∑ u ∈ range M, Z a u b u) * m.tγ a b) := by
    simp only [Qco, v1_const, ← S2_add, ← S2_mul]; refine S2_congr fun _ _ _ _ => ?_
    --> x✝² : x✝³ < M;  x✝ : x✝¹ < M
    --> ⊢ (∑ u ∈ range M, (Z u x✝³ x✝¹ u + Z x✝³ u u x✝¹ - 2 * (Z u x✝³ u x✝¹ + Z x✝³ u x✝¹ u))) * m.tγ x✝³ x✝¹ = (∑ u ∈ range M, Z u x✝³ x✝¹ u) * m.tγ x✝³ x✝¹ + (∑ u ∈ range M, Z x✝³ u u x✝¹) * m.tγ x✝³ x✝¹ + -2 * ((∑ u ∈ range M, Z u x✝³ u x✝¹) * m.tγ x✝³ x✝¹ + (∑ u ∈ range M, Z x✝³ u x✝¹ u) * m.tγ x✝³ x✝¹)
    simp only [sum_add_distrib, sum_sub_distrib, ← mul_sum]; /-> ⊢ (∑ x ∈ range M, Z x x✝³ x✝¹ x + ∑ x ∈ range M, Z x✝³ x x x✝¹ - 2 * (∑ x ∈ range M, Z x x✝³ x x✝¹ + ∑ x ∈ range M, Z x✝³ x x✝¹ x)) * m.tγ x✝³ x✝¹ = (∑ x ∈ range M, Z x x✝³ x✝¹ x) * m.tγ x✝³ x✝¹ + (∑ x ∈ range M, Z x✝³ x x x✝¹) * m.tγ x✝³ x✝¹ + -2 * ((∑ x ∈ range M, Z x x✝³ x x✝¹) * m.tγ x✝³ x✝¹ + (∑ x ∈ range M, Z x✝³ x x✝¹ x) * m.tγ x✝³ x✝¹) -/ ring
  rw [val, e6, ← e1, ← e2, ← e3, ← e4, show m.v0 (Qco M Z).c = (Qco M Z).c 0 from m.v0_const _, ← e5, show m.v2 M (Qco M Z).Y = _ from m.v2_const Z]
  simp only [← S4_add, ← S4_mul]; refine S4_ext fun p q r t => ?_
  --> p q r t : ℕ  ⊢ (long)
  simp only [Q_entry, dl_md, dl_01, dl_10, tγ, tΓ, sum_two']; ring

theorem T_entry (p q r s t u) : ⟪m.c r (m.a q (m.a p m.ψ)), m.c u (m.a t (m.a s m.ψ))⟫ =
    dl r u * m.i2 p q s t + (dl p s * dl q t - dl p t * dl q s) * m.i1 r u + dl p s * m.i2 r t q u -
      dl q t * m.i2 r s u p - dl p t * m.i2 r s q u - dl q s * m.i2 r t p u - ⟪m.c p (m.c q (m.a r m.ψ)), m.c s (m.c t (m.a u m.ψ))⟫ := by
  have cyc (p q r) : m.a r (m.a q (m.a p m.ψ)) = m.a q (m.a p (m.a r m.ψ)) := by rw [m.aa r q, m.aa r p, map_neg, neg_neg]
  rw [inner_cccc, inner_cc, cyc p q u, cyc s t r, real_inner_comm (m.a t (m.a s (m.a r _))), m.i2_swap r t u q, m.i2_swap r s u q, m.i2_swap r t u p]
  simp only [i1, i2]; ring

def O (σ k j i : ℕ) : Fock := m.c (md k 0) (m.a (md j 0) (m.a (md i σ) m.ψ)) + m.c (md k 1) (m.a (md j 1) (m.a (md i σ) m.ψ))
def O' (σ k j i : ℕ) : Fock := m.c (md i σ) (m.c (md j 0) (m.a (md k 0) m.ψ)) + m.c (md i σ) (m.c (md j 1) (m.a (md k 1) m.ψ))

theorem T_anti (Z : Six) : S6 M (fun k j i k' j' i' => Z k j i k' j' i' * ∑ σ ∈ range 2, (⟪m.O σ k j i, m.O σ k' j' i'⟫ + ⟪m.O' σ k j i, m.O' σ k' j' i'⟫)) =
    S2 M (fun p q => (∑ u ∈ range M, ∑ v ∈ range M, (2 * Z p v u q v u - Z p v u q u v)) * m.tγ p q) + S4 M fun p q r t => T4 M Z p q r t * m.tΓ p q r t := by
  have ad {a b c d : ℝ} (x : ℝ) (h : a = b) (g : c = d) : a + x * c = b + x * d := by rw [h, g]
  have e2 := ad (-1) (ad (-1) (ad (-1) (ad 2 (T_sum0 (M := M) Z m.tΓ) (T_sum1 (M := M) Z m.tΓ)) (T_sum2 (M := M) Z m.tΓ)) (T_sum3 (M := M) Z m.tΓ)) (T_sum4 (M := M) Z m.tΓ)
  have e1 := ad (-1) (ad 1 (T_one0 (M := M) Z m.tγ) (T_one0 (M := M) Z m.tγ)) (T_one1 (M := M) Z m.tγ)
  convert congrArg₂ (· + ·) e1 e2 using 1
  · simp only [← S6_add, ← S6_mul]; congr 1; ext k j i k' j' i'
    --> k j i k' j' i' : ℕ  ⊢ (long)
    simp only [sum_two', O, O', inner_add_left, inner_add_right, T_entry, dl_md, dl_01, dl_10, tγ, tΓ, zero_mul, mul_zero]; ring
  · congr 1
    --> ⊢ … = ((S2 M fun p q => (∑ u ∈ range M, ∑ v ∈ range M, Z p v u q v u) * m.tγ p q) + 1 * S2 M fun p q => (∑ u ∈ range M, ∑ v ∈ range M, Z p v u q v u) * m.tγ p q) + -1 * S2 M fun p q => (∑ u ∈ range M, ∑ v ∈ range M, Z p v u q u v) * m.tγ p q
    · simp only [← S2_add, ← S2_mul]; refine S2_congr fun _ _ _ _ => ?_
      --> x✝² : x✝³ < M;  x✝ : x✝¹ < M
      --> ⊢ (∑ u ∈ range M, ∑ v ∈ range M, (2 * Z x✝³ v u x✝¹ v u - Z x✝³ v u x✝¹ u v)) * m.tγ x✝³ x✝¹ = (∑ u ∈ range M, ∑ v ∈ range M, Z x✝³ v u x✝¹ v u) * m.tγ x✝³ x✝¹ + 1 * ((∑ u ∈ range M, ∑ v ∈ range M, Z x✝³ v u x✝¹ v u) * m.tγ x✝³ x✝¹) + -1 * ((∑ u ∈ range M, ∑ v ∈ range M, Z x✝³ v u x✝¹ u v) * m.tγ x✝³ x✝¹)
      simp only [sum_sub_distrib, ← mul_sum]; /-> ⊢ (2 * ∑ i ∈ range M, ∑ i_1 ∈ range M, Z x✝³ i_1 i x✝¹ i_1 i - ∑ x ∈ range M, ∑ x_1 ∈ range M, Z x✝³ x_1 x x✝¹ x x_1) * m.tγ x✝³ x✝¹ = … -/ ring
    --> ⊢ (S4 M …) = ((((S4 M fun p q r t => (∑ u ∈ range M, Z u q p u t r) * m.tΓ p q r t) + 2 * S4 M fun p q r t => (∑ u ∈ range M, Z p r u t q u) * m.tΓ p q r t) + -1 * S4 M fun p q r t => (∑ u ∈ range M, Z p u t r u q) * m.tΓ p q r t) + -1 * S4 M fun p q r t => (∑ u ∈ range M, Z p r u t u q) * m.tΓ p q r t) + -1 * S4 M fun p q r t => (∑ u ∈ range M, Z p u r t q u) * m.tΓ p q r t
    · simp only [← S4_add, ← S4_mul]; refine S4_ext fun _ _ _ _ => ?_
      --> ⊢ T4 M Z x✝³ x✝² x✝¹ x✝ * m.tΓ x✝³ x✝² x✝¹ x✝ = (∑ u ∈ range M, Z u x✝² x✝³ u x✝ x✝¹) * m.tΓ x✝³ x✝² x✝¹ x✝ + 2 * ((∑ u ∈ range M, Z x✝³ x✝¹ u x✝ x✝² u) * m.tΓ x✝³ x✝² x✝¹ x✝) + -1 * ((∑ u ∈ range M, Z x✝³ u x✝ x✝¹ u x✝²) * m.tΓ x✝³ x✝² x✝¹ x✝) + -1 * ((∑ u ∈ range M, Z x✝³ x✝¹ u x✝ u x✝²) * m.tΓ x✝³ x✝² x✝¹ x✝) + -1 * ((∑ u ∈ range M, Z x✝³ u x✝¹ x✝ x✝² u) * m.tΓ x✝³ x✝² x✝¹ x✝)
      simp only [T4, sum_sub_distrib, sum_add_distrib, ← mul_sum]; ring

theorem T_pos (lo) {C} (hC : C ≤ M) (e1 e) {Z : ℕ → ℕ → ℝ} (h : PosKernel Z) (h0 : ∀ k j i x, ¬(k < C ∧ j < C ∧ i < C) → Z (e k j i) x = 0) :
    0 ≤ m.val M (Tco lo C e1 e Z) := by
  let Z6 : Six := fun k j i k' j' i' => Z (e k j i) (e k' j' i')
  have z (k j i k' j' i') (c : ¬(k < C ∧ j < C ∧ i < C ∧ k' < C ∧ j' < C ∧ i' < C)) : Z (e k j i) (e k' j' i') = 0 := by
    by_cases d : k < C ∧ j < C ∧ i < C
    --> d : k < C ∧ j < C ∧ i < C
    · rw [h.symm]; /-> ⊢ Z (e k' j' i') (e k j i) = 0 -/ exact h0 _ _ _ _ (by omega)
    --> d : ¬(k < C ∧ j < C ∧ i < C)
    · exact h0 _ _ _ _ d
  have cut {f : ℕ → ℝ} (g : ∀ u, ¬u < C → f u = 0) : ∑ u ∈ range C, f u = ∑ u ∈ range M, f u :=
    sum_subset (range_mono hC) fun u _ hu => g u (by simpa using hu)
  have c4 (p q r t) : (if p < C ∧ q < C ∧ r < C ∧ t < C then T4 C (fun k j i k' j' i' => Z (e k j i) (e k' j' i')) p q r t else 0) = T4 M Z6 p q r t := by
    split_ifs with c
    --> c : p < C ∧ q < C ∧ r < C ∧ t < C
    --> ⊢ T4 C (fun k j i k' j' i' => Z (e k j i) (e k' j' i')) p q r t = T4 M Z6 p q r t
    · exact cut fun u hu => by simp (disch := omega) only [z]; /-> u : ℕ;  hu : ¬u < C  ⊢ 0 + 2 * 0 - 0 - 0 - 0 = 0 -/ simp
    --> c : ¬(p < C ∧ q < C ∧ r < C ∧ t < C)  ⊢ 0 = T4 M Z6 p q r t
    · exact (sum_eq_zero fun u _ => by simp (disch := omega) only [Z6, z]; simp).symm
  have c2 (p q) : (if p < C ∧ q < C then ∑ u ∈ range C, ∑ v ∈ range C, (2 * Z (e p v u) (e q v u) - Z (e p v u) (e q u v)) else 0) =
      ∑ u ∈ range M, ∑ v ∈ range M, (2 * Z6 p v u q v u - Z6 p v u q u v) := by
    split_ifs with c
    --> c : p < C ∧ q < C
    --> ⊢ ∑ u ∈ range C, ∑ v ∈ range C, (2 * Z (e p v u) (e q v u) - Z (e p v u) (e q u v)) = ∑ u ∈ range M, ∑ v ∈ range M, (2 * Z6 p v u q v u - Z6 p v u q u v)
    · refine (cut fun u hu => sum_eq_zero fun v _ => ?_).trans (sum_congr rfl fun u _ => cut fun v hv => ?_) <;>
        (simp (disch := omega) only [z]; simp)
    --> c : ¬(p < C ∧ q < C)  ⊢ 0 = ∑ u ∈ range M, ∑ v ∈ range M, (2 * Z6 p v u q v u - Z6 p v u q u v)
    · exact (sum_eq_zero fun u _ => sum_eq_zero fun v _ => by simp (disch := omega) only [Z6, z]; simp).symm
  have h3 := h.comp fun x : ℕ × ℕ × ℕ => e x.1 x.2.1 x.2.2
  --> h3 : PosKernel fun x y => Z (e x.1 x.2.1 x.2.2) (e y.1 y.2.1 y.2.2)
  have one (σ) : 0 ≤ S2 M (fun p q => Z (e1 p) (e1 q) * m.g1 (chi lo 3) 0 (md p σ) (md q σ)) +
      S4 M (fun p q r t => 2 * Z (e q t r) (e1 p) * m.B (chi lo 3) (m.N - 1) (m.O σ q t r) (m.a (md p σ) m.ψ)) +
      S6 M fun k j i k' j' i' => Z6 k j i k' j' i' * (⟪m.O σ k j i, m.O σ k' j' i'⟫ + ⟪m.O' σ k j i, m.O' σ k' j' i'⟫) := by
    let I := range M ×ˢ range M ×ˢ range M
    have a := gram_pos h3 I fun x => m.O' σ x.1 x.2.1 x.2.2
    --> a : 0 ≤ ∑ i ∈ I, ∑ j ∈ I, Z (e i.1 i.2.1 i.2.2) (e j.1 j.2.1 j.2.2) * ⟪m.O' σ i.1 i.2.1 i.2.2, m.O' σ j.1 j.2.1 j.2.2⟫
    have b := m.B_pos (χ := fun k => 1 - chi lo 3 k) (fun k => by unfold chi; split <;> norm_num) h3 (m.N - 1) I fun x => m.O σ x.1 x.2.1 x.2.2
    --> b : 0 ≤ ∑ i ∈ I, ∑ j ∈ I, Z (e i.1 i.2.1 i.2.2) (e j.1 j.2.1 j.2.2) * ((m.B (fun k => 1 - chi lo 3 k) (↑m.N - 1)) (m.O σ i.1 i.2.1 i.2.2)) (m.O σ j.1 j.2.1 j.2.2)
    have c := m.B_pos (chi_nonneg lo 3) (h.comp (Sum.elim e1 fun x : ℕ × ℕ × ℕ => e x.1 x.2.1 x.2.2)) (m.N - 1) ((range M).disjSum I)
      (Sum.elim (fun p => m.a (md p σ) m.ψ) fun x => m.O σ x.1 x.2.1 x.2.2)
    --> c : 0 ≤ ∑ i ∈ (range M).disjSum I, ∑ j ∈ (range M).disjSum I, Z (Sum.elim e1 (fun x => e x.1 x.2.1 x.2.2) i) (Sum.elim e1 (fun x => e x.1 x.2.1 x.2.2) j) * ((m.B (chi lo 3) (↑m.N - 1)) (Sum.elim (fun p => (m.a (md p σ)) m.ψ) (fun x => m.O σ x.1 x.2.1 x.2.2) i)) (Sum.elim (fun p => (m.a (md p σ)) m.ψ) (fun x => m.O σ x.1 x.2.1 x.2.2) j)
    simp only [sum_disjSum, Sum.elim_inl, Sum.elim_inr, sum_add_distrib] at c
    rw [sum_comm (s := I) (t := range M)] at c
    simp only [h.symm (e1 _) (e _ _ _), m.B_comm _ _ (m.a _ _) (m.O _ _ _ _)] at c
    have t (k j i v) : ⟪m.O σ k j i, v⟫ = m.B (fun k => 1 - chi lo 3 k) (m.N - 1) (m.O σ k j i) v + m.B (chi lo 3) (m.N - 1) (m.O σ k j i) v := by
      simp only [B_apply, ← sum_add_distrib, ← add_mul, sub_add_cancel, one_mul, m.φ_complete]
    rw [S4_34 fun p q r t => 2 * Z (e q t r) (e1 p) * m.B (chi lo 3) (m.N - 1) (m.O σ q t r) (m.a (md p σ) m.ψ)]
    --> ⊢ 0 ≤ (… + S4 M fun p q r t => 2 * Z (e q r t) (e1 p) * ((m.B (chi lo 3) (↑m.N - 1)) (m.O σ q r t)) ((m.a (md p σ)) m.ψ)) + …
    simp only [I, sum_product] at a b c
    --> a : 0 ≤ ∑ x ∈ range M, ∑ x_1 ∈ range M, ∑ x_2 ∈ range M, ∑ x_3 ∈ range M, ∑ x_4 ∈ range M, ∑ x_5 ∈ range M, Z (e x x_1 x_2) (e x_3 x_4 x_5) * ⟪m.O' σ x x_1 x_2, m.O' σ x_3 x_4 x_5⟫
    --> b : 0 ≤ ∑ x ∈ range M, ∑ x_1 ∈ range M, ∑ x_2 ∈ range M, ∑ x_3 ∈ range M, ∑ x_4 ∈ range M, ∑ x_5 ∈ range M, Z (e x x_1 x_2) (e x_3 x_4 x_5) * (… (m.O σ x x_1 x_2)) (m.O σ x_3 x_4 x_5)
    simp only [t, S6, S4, S2, mul_add, sum_add_distrib, mul_assoc (2 : ℝ), ← mul_sum _ _ (2 : ℝ), g1, Nat.cast_zero, add_zero, Z6]
    linarith only [a, b, c]
  refine (add_nonneg (one 0) (one 1)).trans_eq ?_
  have an := m.T_anti (M := M) Z6
  --> an : (S6 M fun k j i k' j' i' => Z6 k j i k' j' i' * ∑ σ ∈ range 2, (⟪m.O σ k j i, m.O σ k' j' i'⟫ + ⟪m.O' σ k j i, m.O' σ k' j' i'⟫)) = (S2 M fun p q => (∑ u ∈ range M, ∑ v ∈ range M, (2 * Z6 p v u q v u - Z6 p v u q u v)) * m.tγ p q) + S4 M fun p q r t => T4 M Z6 p q r t * m.tΓ p q r t
  --> ⊢ (long)
  simp only [val, Tco, c4, c2, v1_add, v2_add, v0_const]
  rw [m.v1_sel lo 3 fun _ _ => 0, v2_sel, v1_const, v2_const]
  have x (p q r t) : m.Γ (chi lo 3) (out q) p q r t = m.B (chi lo 3) (m.N - 1) (m.O 0 q t r) (m.a (md p 0) m.ψ) + m.B (chi lo 3) (m.N - 1) (m.O 1 q t r) (m.a (md p 1) m.ψ) := by
    rw [Γ_comm]; simp only [O, map_add, LinearMap.add_apply, B_adj, md0, md1, Γ, g2]; ring_nf
  simp only [sum_two', mul_add (Z6 _ _ _ _ _ _) (_ + _), S6_add] at an
  --> an : ((S6 M fun a b c d e f => Z6 a b c d e f * (⟪m.O 0 a b c, m.O 0 d e f⟫ + ⟪m.O' 0 a b c, m.O' 0 d e f⟫)) + S6 M fun a b c d e f => Z6 a b c d e f * (⟪m.O 1 a b c, m.O 1 d e f⟫ + ⟪m.O' 1 a b c, m.O' 1 d e f⟫)) = …
  --> ⊢ (long)
  simp only [x, γ, mul_add (Z _ _), mul_add (2 * Z _ _), S2_add, S4_add]
  linarith

end St
end Ry
end
end

-- Module Good
section
/-! Certificates made of positive kernels, and their supports. -/
set_option maxHeartbeats 150000
set_option autoImplicit false
noncomputable section
namespace Ry
open QM Numerics Finset CAR

def kerV (n0 n : ℕ) (Z : ℕ → ℕ → ℝ) (i j : ℕ) : ℝ := if max i j < n ∧ (max i j < n0 ∨ n0 ≤ min i j) then Z (max i j) (min i j) else 0
def KerOK (n0 n : ℕ) (Z : ℕ → ℕ → ℝ) : Prop := n0 ≤ n ∧ (psd n0 fun i j => kerV n0 n Z i j) ∧ psd (n - n0) fun i j => kerV n0 n Z (n0 + i) (n0 + j)

theorem KerOK.pos {n0 n Z} (h : KerOK n0 n Z) : PosKernel (kerV n0 n Z) := by
  have s (i j) : kerV n0 n Z i j = kerV n0 n Z j i := by simp only [kerV, max_comm, min_comm]
  have p : psd n (kerV n0 n Z) := fun x => by
    obtain ⟨k, e⟩ := Nat.le.dest h.1
    --> k : ℕ;  e : n0 + k = n
    have a := h.2.1 x; have b := h.2.2 fun i => x (n0 + i)
    --> b : 0 ≤ ∑ i ∈ range (n - n0), ∑ j ∈ range (n - n0), x (n0 + i) * (fun i j => kerV n0 n Z (n0 + i) (n0 + j)) i j * x (n0 + j)
    rw [show n - n0 = k by omega] at b
    --> b : 0 ≤ ∑ i ∈ range k, ∑ j ∈ range k, x (n0 + i) * (fun i j => kerV n0 n Z (n0 + i) (n0 + j)) i j * x (n0 + j)
    rw [show range n = range (n0 + k) by rw [e]]
    simp only [sum_range_add]
    --> ⊢ 0 ≤ ∑ x_1 ∈ range n0, (∑ j ∈ range n0, x x_1 * kerV n0 n Z x_1 j * x j + ∑ x_2 ∈ range k, x x_1 * kerV n0 n Z x_1 (n0 + x_2) * x (n0 + x_2)) + ∑ x_1 ∈ range k, (∑ j ∈ range n0, x (n0 + x_1) * kerV n0 n Z (n0 + x_1) j * x j + ∑ x_2 ∈ range k, x (n0 + x_1) * kerV n0 n Z (n0 + x_1) (n0 + x_2) * x (n0 + x_2))
    refine add_nonneg (a.trans_eq (sum_congr rfl fun i hi => ?_)) (b.trans_eq (sum_congr rfl fun i _ => ?_))
    --> i : ℕ;  hi : i ∈ range n0
    --> ⊢ ∑ j ∈ range n0, x i * (fun i j => kerV n0 n Z i j) i j * x j = ∑ j ∈ range n0, x i * kerV n0 n Z i j * x j + ∑ x_1 ∈ range k, x i * kerV n0 n Z i (n0 + x_1) * x (n0 + x_1)
    · exact left_eq_add.2 (sum_eq_zero fun j _ => by rw [kerV, if_neg (by grind)]; /-> j : ℕ;  x✝ : j ∈ range k  ⊢ x i * 0 * x (n0 + j) = 0 -/ simp)
    --> i : ℕ;  x✝ : i ∈ range k
    --> ⊢ ∑ j ∈ range k, x (n0 + i) * (fun i j => kerV n0 n Z (n0 + i) (n0 + j)) i j * x (n0 + j) = ∑ j ∈ range n0, x (n0 + i) * kerV n0 n Z (n0 + i) j * x j + ∑ x_1 ∈ range k, x (n0 + i) * kerV n0 n Z (n0 + i) (n0 + x_1) * x (n0 + x_1)
    · exact right_eq_add.2 (sum_eq_zero fun j _ => by rw [kerV, if_neg (by grind)]; /-> j : ℕ;  x✝ : j ∈ range n0  ⊢ x (n0 + i) * 0 * x j = 0 -/ simp)
  convert posKernel_of_psd p (fun a _ b _ => s a b) fun a x => dl x a using 1
  --> ⊢ kerV n0 n Z = fun x y => ∑ a ∈ range n, ∑ b ∈ range n, dl x a * kerV n0 n Z a b * dl y b
  ext i j
  --> i j : ℕ  ⊢ kerV n0 n Z i j = ∑ a ∈ range n, ∑ b ∈ range n, dl i a * kerV n0 n Z a b * dl j b
  by_cases c : i < n ∧ j < n
  --> c : i < n ∧ j < n
  · simp [dl, c]
  --> c : ¬(i < n ∧ j < n)
  · rw [kerV, if_neg (by omega)]
    --> ⊢ 0 = ∑ a ∈ range n, ∑ b ∈ range n, dl i a * kerV n0 n Z a b * dl j b
    exact (sum_eq_zero fun a _ => sum_eq_zero fun b _ => by rcases show i ≠ a ∨ j ≠ b by grind with e | e <;> simp [dl, e]).symm

def cls (a b p : ℕ) : ℕ := if p < a then 2 else if p < b then 1 else 0
def pos1 (np n : ℕ) (e : ℕ → ℕ) (p : ℕ) : ℕ := if p < np then e p else n
def pos2 (a b n : ℕ) (e : ℕ → ℕ → ℕ) (p q : ℕ) : ℕ := if 2 ≤ cls a b p + cls a b q then e p q else n
def pos3 (C n : ℕ) (e : ℕ → ℕ → ℕ → ℕ) (k j i : ℕ) : ℕ := if k < C ∧ j < 6 ∧ i < 6 then e k j i else n
def pairK (e f : ℕ → ℕ → ℕ) (A B : ℕ → ℕ → ℝ) : Ten := fun p q r t =>
  A (e p q) (e r t) + if (p < q ∧ r < t) ∨ (q ≤ p ∧ t ≤ r) then B (f p q) (f r t) else -B (f p q) (f r t)

def Co.add (x y : Co) : Co := ⟨fun s => x.c s + y.c s, fun s p q => x.h s p q + y.h s p q, fun s p q r t => x.Y s p q r t + y.Y s p q r t⟩
def Co.guard (a b : ℕ) (x : Co) : Co := ⟨x.c, x.h, fun s p q r t => if cls a b p + cls a b q + cls a b r + cls a b t < 4 then 0 else x.Y s p q r t⟩
def Dco (lo hi : ℕ) (Z : Ten) : Co := ⟨fun _ => 0, fun _ _ _ => 0, fun s p q r t => sel lo hi (s + 0) (Z p q r t)⟩

structure Good (N M a b : ℕ) (x : Co) : Prop where
  pos : ∀ m : St, m.N = N → 0 ≤ m.val M x
  supp : ∀ s p q r t, cls a b p + cls a b q + cls a b r + cls a b t < 4 → x.Y s p q r t = 0

variable {N M a b n0 n k0 k : ℕ} {x y : Co} {A B : ℕ → ℕ → ℝ}

theorem St.val_add (m : St) : m.val M (x.add y) = m.val M x + m.val M y := by
  simp only [St.val, Co.add]; rw [m.v0_add, m.v1_add, m.v2_add]; /-> ⊢ m.v0 x.c + m.v0 y.c + (m.v1 M x.h + m.v1 M y.h) + (m.v2 M x.Y + m.v2 M y.Y) = m.v0 x.c + m.v1 M x.h + m.v2 M x.Y + (m.v0 y.c + m.v1 M y.h + m.v2 M y.Y) -/ ring

theorem Good.add (h : Good N M a b x) (g : Good N M a b y) : Good N M a b (x.add y) :=
  ⟨fun m e => m.val_add ▸ add_nonneg (h.pos m e) (g.pos m e), fun s p q r t c => by simp only [Co.add, h.supp s p q r t c, g.supp s p q r t c, add_zero]⟩

theorem Good.guard (h : Good N M a b x) (a' b' : ℕ) (l : a ≤ a' ∧ b ≤ b') : Good N M a' b' (x.guard a b) := by
  have : x.guard a b = x := by
    obtain ⟨c, h', Y⟩ := x; unfold Co.guard; congr 1; ext s p q r t; /-> c : ℕ → ℝ;  h' : ℕ → ℕ → ℕ → ℝ;  Y : ℕ → Ten;  h : Good N M a b { c := c, h := h', Y := Y };  s p q r t : ℕ  ⊢ (if cls a b p + cls a b q + cls a b r + cls a b t < 4 then 0 else { c := c, h := h', Y := Y }.Y s p q r t) = Y s p q r t -/ exact ite_eq_right_iff.2 fun c => (h.supp s p q r t c).symm
  have le (p) : cls a b p ≤ cls a' b' p := by unfold cls; /-> ⊢ (if p < a then 2 else if p < b then 1 else 0) ≤ if p < a' then 2 else if p < b' then 1 else 0 -/ split_ifs <;> omega
  rw [this]; /-> ⊢ Good N M a' b' x -/ exact ⟨h.pos, fun s p q r t c => h.supp s p q r t (by have := le p; have := le q; have := le r; have := le t; /-> s p q r t : ℕ;  c : cls a' b' p + cls a' b' q + cls a' b' r + cls a' b' t < 4;  this✝² : cls a b p ≤ cls a' b' p;  this✝¹ : cls a b q ≤ cls a' b' q;  this✝ : cls a b r ≤ cls a' b' r;  this : cls a b t ≤ cls a' b' t  ⊢ cls a b p + cls a b q + cls a b r + cls a b t < 4 -/ omega)⟩

theorem ker_pos2 {e p q r t} (c : cls a b p + cls a b q + cls a b r + cls a b t < 4) : kerV n0 n A (pos2 a b n e p q) (pos2 a b n e r t) = 0 :=
  if_neg (by unfold pos2; /-> ⊢ ¬(max (if 2 ≤ cls a b p + cls a b q then e p q else n) (if 2 ≤ cls a b r + cls a b t then e r t else n) < n ∧ (max (if 2 ≤ cls a b p + cls a b q then e p q else n) (if 2 ≤ cls a b r + cls a b t then e r t else n) < n0 ∨ n0 ≤ min (if 2 ≤ cls a b p + cls a b q then e p q else n) (if 2 ≤ cls a b r + cls a b t then e r t else n))) -/ split_ifs <;> omega)
theorem ker_pos1 {np e} (p q) (c : ¬(p < np ∧ q < np)) : kerV n0 n A (pos1 np n e p) (pos1 np n e q) = 0 :=
  if_neg (by unfold pos1; /-> ⊢ ¬(max (if p < np then e p else n) (if q < np then e q else n) < n ∧ (max (if p < np then e p else n) (if q < np then e q else n) < n0 ∨ n0 ≤ min (if p < np then e p else n) (if q < np then e q else n))) -/ split_ifs <;> omega)

theorem pairK_pos (e f) (hA : PosKernel A) (hB : PosKernel B) : PosKernel fun x y : ℕ × ℕ => pairK e f A B x.1 x.2 y.1 y.2 := by
  convert (hA.comp fun x : ℕ × ℕ => e x.1 x.2).add ((hB.comp fun x : ℕ × ℕ => f x.1 x.2).mul (posKernel_rank_one fun x : ℕ × ℕ => if x.1 < x.2 then -1 else 1)) using 3
  --> x✝¹ x✝ : ℕ × ℕ
  --> ⊢ pairK e f A B x✝¹.1 x✝¹.2 x✝.1 x✝.2 = A (e x✝¹.1 x✝¹.2) (e x✝.1 x✝.2) + B (f x✝¹.1 x✝¹.2) (f x✝.1 x✝.2) * ((if x✝¹.1 < x✝¹.2 then -1 else 1) * if x✝.1 < x✝.2 then -1 else 1)
  unfold pairK; /-> ⊢ (A (e x✝¹.1 x✝¹.2) (e x✝.1 x✝.2) + if x✝¹.1 < x✝¹.2 ∧ x✝.1 < x✝.2 ∨ x✝¹.2 ≤ x✝¹.1 ∧ x✝.2 ≤ x✝.1 then B (f x✝¹.1 x✝¹.2) (f x✝.1 x✝.2) else -B (f x✝¹.1 x✝¹.2) (f x✝.1 x✝.2)) = … -/ split_ifs <;> first | omega | ring

theorem good_G (N M a b lo hi : ℕ) (e) (hA : KerOK n0 n A) (hB : KerOK n0 n B) : Good N M a b (Gco M lo hi (pos2 a b n e) (kerV n0 n A) (kerV n0 n B)) :=
  ⟨fun m _ => m.G_pos _ _ _ hA.pos hB.pos, fun s p q r t c => by simp (disch := omega) only [Gco, ker_pos2]; /-> ⊢ sel lo hi (s + (out r + out q)) (0 - 0) + sel lo hi (s + (out t + out q)) (-2 * 0) = 0 -/ simp [sel]⟩

theorem good_D (N M a b lo hi : ℕ) (e f) (hA : KerOK n0 n A) (hB : KerOK k0 k B) :
    Good N M a b (Dco lo hi (pairK (pos2 a b n e) (pos2 a b k f) (kerV n0 n A) (kerV k0 k B))) :=
  ⟨fun m _ => (m.D_pos (M := M) lo hi (pairK_pos (pos2 a b n e) (pos2 a b k f) hA.pos hB.pos)).trans_eq (by
    --> ⊢ (m.v2 M fun s p q r t => sel lo hi (s + 0) (pairK (pos2 a b n e) (pos2 a b k f) (kerV n0 n A) (kerV k0 k B) p q r t)) = m.val M (Dco lo hi (pairK (pos2 a b n e) (pos2 a b k f) (kerV n0 n A) (kerV k0 k B)))
    simp only [St.val, Dco, St.v0, St.v1, S2, zero_mul, sum_const_zero, zero_add]), fun s p q r t c => by simp [Dco, pairK, ker_pos2 c, sel]⟩

theorem good_Q (N M a b : ℕ) (e f) (hA : KerOK n0 n A) (hB : KerOK k0 k B) :
    Good N M a b (Qco M (pairK (pos2 a b n e) (pos2 a b k f) (kerV n0 n A) (kerV k0 k B))) :=
  ⟨fun m _ => m.Q_pos (pairK_pos _ _ hA.pos hB.pos), fun s p q r t c => by simp [Qco, pairK, ker_pos2 c]⟩

theorem cls_K {R np p q r : ℕ} (h : R ≤ a ∨ np ≤ a ∨ R ≤ b ∧ np ≤ b) (c : cls a b p + cls a b q + cls a b r + cls a b q < 4) (hq : q < R) : ¬(p < np ∧ r < np) := by
  unfold cls at c; /-> c : ((((if p < a then 2 else if p < b then 1 else 0) + if q < a then 2 else if q < b then 1 else 0) + if r < a then 2 else if r < b then 1 else 0) + if q < a then 2 else if q < b then 1 else 0) < 4 -/ split_ifs at c <;> omega

theorem good_K (N M a b lo hi R c t np : ℕ) (e) (h : c + t = N ∧ R ≤ M ∧ (R ≤ a ∨ np ≤ a ∨ R ≤ b ∧ np ≤ b))
    (hA : (R = 6 ∧ t = lo ∧ t = hi ∧ t < 3) ∨ (R = 6 ∧ t ≤ lo ∨ 6 ≤ R ∧ t = 0) ∧ KerOK n0 n A) :
    Good N M a b (Kco c lo hi R fun p q => kerV n0 n A (pos1 np n e p) (pos1 np n e q)) := by
  refine ⟨fun m e => ?_, fun s p q r t c => ?_⟩
  --> m : St;  e : m.N = N
  --> ⊢ 0 ≤ m.val M (Kco c lo hi R fun p q => kerV n0 n A (pos1 np n e✝ p) (pos1 np n e✝ q))
  · rcases hA with ⟨rfl, rfl, rfl, l⟩ | ⟨l, hA⟩
    --> h : c + t = N ∧ 6 ≤ M ∧ (6 ≤ a ∨ np ≤ a ∨ 6 ≤ b ∧ np ≤ b);  l : t < 3
    --> ⊢ 0 ≤ m.val M (Kco c t t 6 fun p q => kerV n0 n A (pos1 np n e✝ p) (pos1 np n e✝ q))
    exacts [(m.K_zero (by omega) l h.2.1 _).ge, m.K_pos (by omega) h.2.1 l (hA.pos.comp _)]
  --> h : c✝ + t✝ = N ∧ R ≤ M ∧ (R ≤ a ∨ np ≤ a ∨ R ≤ b ∧ np ≤ b)
  --> hA : R = 6 ∧ t✝ = lo ∧ t✝ = hi ∧ t✝ < 3 ∨ (R = 6 ∧ t✝ ≤ lo ∨ 6 ≤ R ∧ t✝ = 0) ∧ KerOK n0 n A
  --> s p q r : ℕ;  c : cls a b p + cls a b q + cls a b r + cls a b t < 4
  --> ⊢ (Kco c✝ lo hi R fun p q => kerV n0 n A (pos1 np n e p) (pos1 np n e q)).Y s p q r t = 0
  · simp only [Kco]; rw [ite_eq_right_iff.2 fun z => by rw [ker_pos1 p r (cls_K h.2.2 (z.1 ▸ c) z.2), neg_zero]]; /-> ⊢ sel lo hi (s + out q) 0 = 0 -/ simp [sel]

theorem good_H (N M a b lo hi R c t np : ℕ) (e) (h : c + t = N ∧ R ≤ M ∧ (R ≤ a ∨ np ≤ a ∨ R ≤ b ∧ np ≤ b) ∧ np ≤ R)
    (hA : (R = 6 ∧ t = lo ∧ t = hi ∧ t < 3) ∨ (R = 6 ∧ t ≤ lo ∨ 6 ≤ R ∧ t = 0) ∧ KerOK n0 n A) :
    Good N M a b (Hco c lo hi R fun p q => kerV n0 n A (pos1 np n e p) (pos1 np n e q)) := by
  refine ⟨fun m e => ?_, fun s p q r t c => ?_⟩
  --> m : St;  e : m.N = N
  --> ⊢ 0 ≤ m.val M (Hco c lo hi R fun p q => kerV n0 n A (pos1 np n e✝ p) (pos1 np n e✝ q))
  · rcases hA with ⟨rfl, rfl, rfl, l⟩ | ⟨l, hA⟩
    --> h : c + t = N ∧ 6 ≤ M ∧ (6 ≤ a ∨ np ≤ a ∨ 6 ≤ b ∧ np ≤ b) ∧ np ≤ 6;  l : t < 3
    --> ⊢ 0 ≤ m.val M (Hco c t t 6 fun p q => kerV n0 n A (pos1 np n e✝ p) (pos1 np n e✝ q))
    exacts [(m.H_zero (by omega) l h.2.1 fun p q c => ker_pos1 p q (by omega)).ge, m.H_pos (by omega) h.2.1 l (hA.pos.comp _) fun p q c => ker_pos1 p q (by omega)]
  --> h : c✝ + t✝ = N ∧ R ≤ M ∧ (R ≤ a ∨ np ≤ a ∨ R ≤ b ∧ np ≤ b) ∧ np ≤ R
  --> hA : R = 6 ∧ t✝ = lo ∧ t✝ = hi ∧ t✝ < 3 ∨ (R = 6 ∧ t✝ ≤ lo ∨ 6 ≤ R ∧ t✝ = 0) ∧ KerOK n0 n A
  --> s p q r : ℕ;  c : cls a b p + cls a b q + cls a b r + cls a b t < 4
  --> ⊢ (Hco c✝ lo hi R fun p q => kerV n0 n A (pos1 np n e p) (pos1 np n e q)).Y s p q r t = 0
  · simp only [Hco]; rw [ite_eq_right_iff.2 fun z => ker_pos1 p r (cls_K h.2.2.1 (z.1 ▸ c) z.2)]; /-> ⊢ sel lo hi (s + (out p + out r + out q)) 0 = 0 -/ simp [sel]

theorem good_T (N M b lo C : ℕ) (e1 e) (h : 6 ≤ C ∧ C ≤ b ∧ C ≤ M) (hA : KerOK n0 n A) : Good N M 6 b (Tco lo C e1 (pos3 C n e) (kerV n0 n A)) := by
  have z (k j i x) (c : ¬(k < C ∧ j < 6 ∧ i < 6)) : kerV n0 n A (pos3 C n e k j i) x = 0 := if_neg (by rw [pos3, if_neg c]; /-> k j i x : ℕ;  c : ¬(k < C ∧ j < 6 ∧ i < 6)  ⊢ ¬(max n x < n ∧ (max n x < n0 ∨ n0 ≤ min n x)) -/ omega)
  refine ⟨fun m _ => m.T_pos lo h.2.2 _ _ hA.pos fun k j i x c => z k j i x (by omega), fun s p q r t c => ?_⟩
  --> s p q r t : ℕ;  c : cls 6 b p + cls 6 b q + cls 6 b r + cls 6 b t < 4
  --> ⊢ (Tco lo C e1 (pos3 C n e) (kerV n0 n A)).Y s p q r t = 0
  have l (p) : (p < 6 → 2 ≤ cls 6 b p) ∧ (p < C → 1 ≤ cls 6 b p) := by unfold cls; /-> ⊢ (p < 6 → 2 ≤ if p < 6 then 2 else if p < b then 1 else 0) ∧ (p < C → 1 ≤ if p < 6 then 2 else if p < b then 1 else 0) -/ split_ifs <;> omega
  have := l p; have := l q; have := l r; have := l t
  --> this✝² : (p < 6 → 2 ≤ cls 6 b p) ∧ (p < C → 1 ≤ cls 6 b p)
  --> this✝¹ : (q < 6 → 2 ≤ cls 6 b q) ∧ (q < C → 1 ≤ cls 6 b q)
  --> this✝ : (r < 6 → 2 ≤ cls 6 b r) ∧ (r < C → 1 ≤ cls 6 b r)
  --> this : (t < 6 → 2 ≤ cls 6 b t) ∧ (t < C → 1 ≤ cls 6 b t)
  simp only [Tco]; rw [z _ _ _ _ (by omega), if_neg (by omega)]; /-> ⊢ sel lo 3 (s + out q) (2 * 0) + 0 = 0 -/ simp [sel]

end Ry
end
end

-- Module Fci
section
/-! Operators on the first modes and at most one further electron, as matrices. -/
set_option maxHeartbeats 200000
set_option autoImplicit false
noncomputable section
namespace Ry
open QM Numerics Finset Function CAR
open scoped RealInnerProductSpace

theorem bitT_iff (p A : ℕ) : bitT p A = 1 ↔ A.testBit p := by simp [bitT, Nat.testBit_eq_decide_div_mod_eq]
theorem sgT_eq (p A) : sgT p A = sgn p A.testBit := by simp only [sgT, sgn, bitT_iff]
theorem flp_add {p A : ℕ} (h : A.testBit p = false) : flp p A = A + 2 ^ p := by
  induction p generalizing A with
  --> h : A.testBit 0 = false  ⊢ flp 0 A = A + 2 ^ 0
  | zero => exact Nat.xor_one_of_even (by rw [Nat.even_iff]; /-> ⊢ A % 2 = 0 -/ simpa using h)
  | succ p ih =>
    --> ih : ∀ {A : ℕ}, A.testBit p = false → flp p A = A + 2 ^ p;  h : A.testBit (p + 1) = false
    --> ⊢ flp (p + 1) A = A + 2 ^ (p + 1)
    have a := ih (A := A / 2) (by rwa [← Nat.testBit_succ])
    --> a : flp p (A / 2) = A / 2 + 2 ^ p
    have b : flp (p + 1) A / 2 = flp p (A / 2) := by rw [flp, flp, Nat.xor_div_two, pow_succ, Nat.mul_div_cancel _ two_pos]
    have c : flp (p + 1) A % 2 = (A + 2 ^ (p + 1)) % 2 := Nat.xor_mod_two_eq
    omega
theorem flp_sub {p A : ℕ} (h : A.testBit p) : flp p A + 2 ^ p = A := by
  rw [← flp_add (by simp [bit_flp, h]), flp_flp]
theorem nxtT_le (p A) : nxtT p A ≤ A := by unfold nxtT; /-> ⊢ (if p < 12 then A - 2 ^ p else A) ≤ A -/ split <;> simp

theorem pc_eq (A) : pc A = spT 0 A + spT 1 A := by
  simp only [pc, cnt, spT, ← sum_add_distrib, bitT_iff]; /-> ⊢ (∑ x ∈ range 12, if A.testBit x = true then 1 else 0) = ∑ x ∈ range 12, ((if A.testBit x = true then if x % 2 = 0 then 1 else 0 else 0) + if A.testBit x = true then if x % 2 = 1 then 1 else 0 else 0) -/ exact sum_congr rfl fun i _ => by split_ifs <;> omega

theorem sum_listed {ι : Type*} [DecidableEq ι] {S : Finset ι} {n} {L : ℕ → ι} {P : ι → Prop} [DecidablePred P] (h : ∀ i < n, L i ∈ S)
    (c : ∀ A ∈ S, ∑ i ∈ range n, (if L i = A then 1 else 0) = if P A then 1 else 0) (f : ι → ℝ) :
    ∑ A ∈ S, (if P A then f A else 0) = ∑ i ∈ range n, f (L i) := by
  rw [← sum_fiberwise_of_maps_to' (fun i hi => h i (mem_range.1 hi)) f]
  --> ⊢ (∑ A ∈ S, if P A then f A else 0) = ∑ j ∈ S, ∑ i ∈ range n with L i = j, f j
  exact sum_congr rfl fun A hA => by rw [sum_const, card_filter, c A hA]; /-> A : ι;  hA : A ∈ S  ⊢ (if P A then f A else 0) = (if P A then 1 else 0) • f A -/ simp

def ent (X : ℕ) (Y : Ten) (x A y B : ℕ) : ℝ :=
  ∑ u ∈ range X, if actT u x A = 1 then ∑ i ∈ range 12, if bitT i (nxtT u A) = 1 then
    ∑ v ∈ range X, if actT v y B = 1 then ∑ j ∈ range 12, if bitT j (nxtT v B) = 1 ∧ nxtT i (nxtT u A) = nxtT j (nxtT v B) then
      Y u i v j * (sgX u A * sgT i (nxtT u A)) * (sgX v B * sgT j (nxtT v B)) else 0 else 0 else 0 else 0
def entN (X x A y B : ℕ) : ℕ :=
  ∑ u ∈ range X, if actT u x A = 1 then ∑ i ∈ range 12, if bitT i (nxtT u A) = 1 then
    ∑ v ∈ range X, if actT v y B = 1 then ∑ j ∈ range 12, if bitT j (nxtT v B) = 1 ∧ nxtT i (nxtT u A) = nxtT j (nxtT v B) then
      1 else 0 else 0 else 0 else 0
def ent' (X : ℕ) (Y : Ten) (x A y B : ℕ) : ℝ := if entN X x A y B = 0 then 0 else ent X Y x A y B

theorem ent'_eq : ent' = ent := by
  ext X Y x A y B
  --> X : ℕ;  Y : Ten;  x A y B : ℕ  ⊢ ent' X Y x A y B = ent X Y x A y B
  refine ite_eq_right_iff.2 fun h => .symm ?_
  --> h : entN X x A y B = 0  ⊢ ent X Y x A y B = 0
  have step {n} {c : ℕ → Prop} [DecidablePred c] {f : ℕ → ℕ} {g : ℕ → ℝ} (k : ∀ i, f i = 0 → g i = 0)
      (h : ∑ i ∈ range n, (if c i then f i else 0) = 0) : ∑ i ∈ range n, (if c i then g i else 0) = 0 :=
    sum_eq_zero fun i hi => ite_eq_right_iff.2 fun c => k i (ite_eq_right_iff.1 (sum_eq_zero_iff.1 h i hi) c)
  exact step (fun _ => step fun _ => step fun _ => step fun _ h => absurd h one_ne_zero) h

def spinT (Ya Yb : Ten) : Ten := fun u i v j =>
  (if u % 2 = v % 2 ∧ i % 2 = j % 2 then Ya (u / 2) (i / 2) (v / 2) (j / 2) else 0) -
  if u % 2 = j % 2 ∧ i % 2 = v % 2 then Yb (u / 2) (i / 2) (v / 2) (j / 2) else 0
def umT (R : ℕ → ℕ → ℝ) (k p : ℕ) : ℝ := if k < 6 then dl k p else if p < 6 then 0 else R k p
def backT (K : ℕ) (R : ℕ → ℕ → ℝ) (Y : Ten) (i j p r : ℕ) : ℝ := ∑ k ∈ range K, umT R k p * ∑ l ∈ range K, Y k i l j * umT R l r
def modelT (K : ℕ) (R : ℕ → ℕ → ℝ) (Ya Yb : Ten) : Ten := fun p q r t =>
  (if q < 6 ∧ t < 6 then backT K R Ya q t p r else 0) + if q < 6 ∧ r < 6 then backT K R Yb q r p t else 0

namespace CAR
variable (m : CAR) (M : ℕ) (R : ℕ → ℕ → ℝ)
def b (u : ℕ) : Module.End ℝ Fock := ∑ p ∈ range M, umT R (u / 2) p • m.a (md p (u % 2))
def cv (x A : ℕ) : Module.End ℝ Fock := m.φ A * if x = 0 then 1 else m.b M R x
theorem b_apply (u ψ) : m.b M R u ψ = ∑ p ∈ range M, umT R (u / 2) p • m.a (md p (u % 2)) ψ := by simp [b]
theorem b_low {M} (hM : 6 ≤ M) {u} (hu : u < 12) (ψ) : m.b M R u ψ = m.a u ψ := by
  simp [b_apply, umT, show u / 2 < 6 by omega, dl, show u / 2 < M by omega, md, Nat.div_add_mod]
end CAR

namespace St
variable (m : St) {M : ℕ} (R : ℕ → ℕ → ℝ)

theorem model_modes (s K) (hM : 6 ≤ M) (Ya Yb) : m.v2 M (fun k p q r t => sel s s (k + 0) (modelT K R Ya Yb p q r t)) =
    ∑ u ∈ range (2 * K), ∑ i ∈ range 12, ∑ v ∈ range (2 * K), ∑ j ∈ range 12,
      spinT Ya Yb u i v j * m.B (chi s s) (m.N - 2 + (0 : ℕ)) (m.a i (m.b M R u m.ψ)) (m.a j (m.b M R v m.ψ)) := by
  have back (Y G : Ten) : S4 M (fun p q r t => (if q < 6 ∧ t < 6 then backT K R Y q t p r else 0) * G p q r t) =
      ∑ k ∈ range K, ∑ i ∈ range 6, ∑ l ∈ range K, ∑ j ∈ range 6, Y k i l j * S2 M fun p r => umT R k p * umT R l r * G p i r j := by
    trans ∑ p ∈ range M, ∑ i ∈ range 6, ∑ r ∈ range M, ∑ j ∈ range 6, backT K R Y i j p r * G p i r j
    --> ⊢ … = ∑ p ∈ range M, ∑ i ∈ range 6, ∑ r ∈ range M, ∑ j ∈ range 6, backT K R Y i j p r * G p i r j
    · refine sum_congr rfl fun p _ => ?_
      --> p : ℕ;  x✝ : p ∈ range M
      --> ⊢ ∑ q ∈ range M, ∑ r ∈ range M, ∑ t ∈ range M, (fun p q r t => …) p q r t = …
      simp only [← sum_cut hM, ite_and, ite_mul, zero_mul, sum_ite_irrel, sum_const_zero]
    --> ⊢ ∑ p ∈ range M, ∑ i ∈ range 6, ∑ r ∈ range M, ∑ j ∈ range 6, backT K R Y i j p r * G p i r j = …
    simp only [backT, S2, mul_sum, sum_mul]
    --> ⊢ ∑ x ∈ range M, ∑ x_1 ∈ range 6, ∑ x_2 ∈ range M, ∑ x_3 ∈ range 6, ∑ x_4 ∈ range K, ∑ i ∈ range K, umT R x_4 x * (Y x_4 x_1 i x_3 * umT R i x_2) * G x x_1 x_2 x_3 = ∑ x ∈ range K, ∑ x_1 ∈ range 6, ∑ x_2 ∈ range K, ∑ x_3 ∈ range 6, ∑ x_4 ∈ range M, ∑ i ∈ range M, Y x x_1 x_2 x_3 * (umT R x x_4 * umT R x_2 i * G x_4 x_1 i x_3)
    simp only [← sum_product']
    --> ⊢ ∑ x ∈ range M ×ˢ range 6 ×ˢ range M ×ˢ range 6 ×ˢ range K ×ˢ range K, umT R x.2.2.2.2.1 x.1 * (Y x.2.2.2.2.1 x.2.1 x.2.2.2.2.2 x.2.2.2.1 * umT R x.2.2.2.2.2 x.2.2.1) * G x.1 x.2.1 x.2.2.1 x.2.2.2.1 = ∑ x ∈ range K ×ˢ range 6 ×ˢ range K ×ˢ range 6 ×ˢ range M ×ˢ range M, Y x.1 x.2.1 x.2.2.1 x.2.2.2.1 * (umT R x.1 x.2.2.2.2.1 * umT R x.2.2.1 x.2.2.2.2.2 * G x.2.2.2.2.1 x.2.1 x.2.2.2.2.2 x.2.2.2.1)
    refine sum_nbij' (fun x => (x.2.2.2.2.1, x.2.1, x.2.2.2.2.2, x.2.2.2.1, x.1, x.2.2.1))
      (fun x => (x.2.2.2.2.1, x.2.1, x.2.2.2.2.2, x.2.2.2.1, x.1, x.2.2.1)) ?_ ?_ (fun _ _ => rfl) (fun _ _ => rfl) fun _ _ => by ring
    --> ⊢ ∀ a ∈ …, (a.2.2.2.2.1, a.2.1, a.2.2.2.2.2, a.2.2.2.1, a.1, a.2.2.1) ∈ …
    all_goals intro x; simp only [mem_product]; tauto
  rw [m.v2_sel s s fun _ _ _ _ => 0]
  --> ⊢ (S4 M fun p q r t => modelT K R Ya Yb p q r t * m.Γ (chi s s) 0 p q r t) = …
  simp only [modelT, add_mul, S4_add]
  --> ⊢ ((S4 M fun p q r t => (if q < 6 ∧ t < 6 then backT K R Ya q t p r else 0) * m.Γ (chi s s) 0 p q r t) + S4 M fun p q r t => (if q < 6 ∧ r < 6 then backT K R Yb q r p t else 0) * m.Γ (chi s s) 0 p q r t) = …
  rw [back, S4_34, back Yb fun p q r t => m.Γ (chi s s) 0 p q t r]
  --> ⊢ ((∑ k ∈ range K, ∑ i ∈ range 6, ∑ l ∈ range K, ∑ j ∈ range 6, Ya k i l j * S2 M fun p r => umT R k p * umT R l r * m.Γ (chi s s) 0 p i r j) + ∑ k ∈ range K, ∑ i ∈ range 6, ∑ l ∈ range K, ∑ j ∈ range 6, Yb k i l j * S2 M fun p r => umT R k p * umT R l r * m.Γ (chi s s) 0 p i j r) = …
  have e (u i v j) : m.B (chi s s) (m.N - 2 + (0 : ℕ)) (m.a i (m.b M R u m.ψ)) (m.a j (m.b M R v m.ψ)) =
      S2 M fun p r => umT R (u / 2) p * umT R (v / 2) r * m.g2 (chi s s) 0 (md p (u % 2)) i (md r (v % 2)) j := by
    rw [S2_swap]
    --> ⊢ … = S2 M fun p q => umT R (u / 2) q * umT R (v / 2) p * m.g2 (chi s s) 0 (md q (u % 2)) i (md p (v % 2)) j
    simp only [b_apply, map_sum, map_smul, LinearMap.sum_apply, LinearMap.smul_apply, smul_eq_mul, mul_sum]
    --> ⊢ ∑ x ∈ range M, ∑ i_1 ∈ range M, umT R (v / 2) x * (umT R (u / 2) i_1 * ((m.B (chi s s) (↑m.N - 2 + ↑0)) ((m.a i) ((m.a (md i_1 (u % 2))) m.ψ))) ((m.a j) ((m.a (md x (v % 2))) m.ψ))) = …
    exact S2_congr fun _ _ _ _ => by unfold g2; /-> x✝² : x✝³ < M;  x✝ : x✝¹ < M  ⊢ umT R (v / 2) x✝³ * (umT R (u / 2) x✝¹ * ((m.B (chi s s) (↑m.N - 2 + ↑0)) ((m.a i) ((m.a (md x✝¹ (u % 2))) m.ψ))) ((m.a j) ((m.a (md x✝³ (v % 2))) m.ψ))) = umT R (u / 2) x✝¹ * umT R (v / 2) x✝³ * ((m.B (chi s s) (↑m.N - 2 + ↑0)) ((m.a i) ((m.a (md x✝¹ (u % 2))) m.ψ))) ((m.a j) ((m.a (md x✝³ (v % 2))) m.ψ)) -/ ring
  simp only [e, sum_md, sum_md 6, ← sum_add_distrib]
  refine sum_congr rfl fun k _ => sum_congr rfl fun i _ => sum_congr rfl fun l _ => sum_congr rfl fun j _ => ?_
  --> k : ℕ;  x✝³ : k ∈ range K;  i : ℕ;  x✝² : i ∈ range 6;  l : ℕ;  x✝¹ : l ∈ range K;  j : ℕ
  --> x✝ : j ∈ range 6  ⊢ (long)
  simp only [spinT, md0, md1, md0', md1', Γ, m.g2_swap _ _ _ _ _ (md j _), mul_add, mul_neg, S2, sum_add_distrib, sum_neg_distrib,
    and_self, if_true, one_ne_zero, zero_ne_one, and_false, false_and, if_false]
  ring

def cm (M s x A : ℕ) : Fock := if pc A + (if x = 0 then 0 else 1) + s = m.N then m.cv M R x A m.ψ else 0

theorem model_dets {s K} (hs : s < 2) (hK : 6 ≤ K) (hM : 6 ≤ M) (Ya Yb) : m.v2 M (fun k p q r t => sel s s (k + 0) (modelT K R Ya Yb p q r t)) =
    ∑ I ∈ range (2 * K) ×ˢ range 4096, ∑ J ∈ range (2 * K) ×ˢ range 4096,
      ent (2 * K) (spinT Ya Yb) I.1 I.2 J.1 J.2 * ⟪m.cm R M s I.1 I.2, m.cm R M s J.1 J.2⟫ := by
  rw [m.model_modes R s K hM]
  --> ⊢ ∑ u ∈ range (2 * K), ∑ i ∈ range 12, ∑ v ∈ range (2 * K), ∑ j ∈ range 12, spinT Ya Yb u i v j * ((m.B (chi s s) (↑m.N - 2 + ↑0)) ((m.a i) ((m.b M R u) m.ψ))) ((m.a j) ((m.b M R v) m.ψ)) = …
  generalize spinT Ya Yb = Y
  --> Y : Ten
  --> ⊢ ∑ u ∈ range (2 * K), ∑ i ∈ range 12, ∑ v ∈ range (2 * K), ∑ j ∈ range 12, Y u i v j * … = ∑ I ∈ range (2 * K) ×ˢ range 4096, ∑ J ∈ range (2 * K) ×ˢ range 4096, ent (2 * K) Y I.1 I.2 J.1 J.2 * …
  have step {p J} (hp : p < 12) (hJ : J < 4096) (k : ℕ) (u) : (if pc J + (k + 1) + s = m.N then m.φ J (m.a p u) else 0) =
      ∑ A ∈ range 4096, (if bitT p A = 1 ∧ nxtT p A = J then sgT p A else 0) • if pc A + k + s = m.N then m.φ A u else 0 := by
    obtain ⟨A, hA, rfl⟩ : ∃ A < 4096, J = flp p A := ⟨_, flp_lt hp hJ, (flp_flp _ _).symm⟩
    --> ⊢ (if pc (flp p A) + (k + 1) + s = m.N then (m.φ (flp p A)) ((m.a p) u) else 0) = ∑ A_1 ∈ range 4096, (if bitT p A_1 = 1 ∧ nxtT p A_1 = flp p A then sgT p A_1 else 0) • if pc A_1 + k + s = m.N then (m.φ A_1) u else 0
    have nx {B : ℕ} (h : B.testBit p) : nxtT p B = flp p B := by have := flp_sub h; rw [nxtT, if_pos hp]; /-> this : flp p B + 2 ^ p = B  ⊢ B - 2 ^ p = flp p B -/ omega
    rw [sum_eq_single_of_mem A (mem_range.2 hA), m.φ_a hp]
    --> ⊢ (if pc (flp p A) + (k + 1) + s = m.N then (if A.testBit p = true then sgn p A.testBit else 0) • (m.φ A) u else 0) = (if bitT p A = 1 ∧ nxtT p A = flp p A then sgT p A else 0) • if pc A + k + s = m.N then (m.φ A) u else 0
    · by_cases b : A.testBit p
      --> b : A.testBit p = true
      · rw [pc_flp hp b, nx b]; /-> ⊢ … = (if bitT p A = 1 ∧ flp p A = flp p A then sgT p A else 0) • if pc (flp p A) + 1 + k + s = m.N then (m.φ A) u else 0 -/ simp only [bitT_iff, b, and_self, if_true, sgT_eq, smul_ite, smul_zero, show pc (flp p A) + 1 + k = pc (flp p A) + (k + 1) by omega]
      --> b : ¬A.testBit p = true
      · simp [bitT_iff, b]
    --> ⊢ ∀ b ∈ range 4096, b ≠ A → ((if bitT p b = 1 ∧ nxtT p b = flp p A then sgT p b else 0) • if pc b + k + s = m.N then (m.φ b) u else 0) = 0
    · intro B _ ne
      --> B : ℕ;  a✝ : B ∈ range 4096;  ne : B ≠ A
      --> ⊢ ((if bitT p B = 1 ∧ nxtT p B = flp p A then sgT p B else 0) • if pc B + k + s = m.N then (m.φ B) u else 0) = 0
      rw [if_neg, zero_smul]; rintro ⟨b, e⟩
      --> b : bitT p B = 1;  e : nxtT p B = flp p A  ⊢ False
      exact ne (by rw [← flp_flp p B, ← nx ((bitT_iff _ _).1 b), e, flp_flp])
  let t (u i : ℕ) (I : ℕ × ℕ) : ℝ := if actT u I.1 I.2 = 1 then if bitT i (nxtT u I.2) = 1 then sgX u I.2 * sgT i (nxtT u I.2) else 0 else 0
  have one {u J} (hu : u < 2 * K) (hJ : J < 4096) : (if pc J + 1 + s = m.N then m.φ J (m.b M R u m.ψ) else 0) =
      ∑ I ∈ range (2 * K) ×ˢ range 4096, (if actT u I.1 I.2 = 1 ∧ nxtT u I.2 = J then sgX u I.2 else 0) • m.cm R M s I.1 I.2 := by
    rw [sum_product]
    --> ⊢ … = ∑ x ∈ range (2 * K), ∑ y ∈ range 4096, (if actT u (x, y).1 (x, y).2 = 1 ∧ nxtT u (x, y).2 = J then sgX u (x, y).2 else 0) • m.cm R M s (x, y).1 (x, y).2
    by_cases c : u < 12
    --> c : u < 12
    · rw [m.b_low R hM c, step c hJ 0, sum_eq_single_of_mem (s := range (2 * K)) 0 (mem_range.2 (by omega))]
      --> ⊢ (∑ A ∈ range 4096, (if bitT u A = 1 ∧ nxtT u A = J then sgT u A else 0) • if pc A + 0 + s = m.N then (m.φ A) m.ψ else 0) = ∑ y ∈ range 4096, (if actT u (0, y).1 (0, y).2 = 1 ∧ nxtT u (0, y).2 = J then sgX u (0, y).2 else 0) • m.cm R M s (0, y).1 (0, y).2
      · simp only [actT, sgX, c, cm, cv, mul_one, if_true]
      --> ⊢ ∀ b ∈ range (2 * K), b ≠ 0 → ∑ y ∈ range 4096, (if actT u (b, y).1 (b, y).2 = 1 ∧ nxtT u (b, y).2 = J then sgX u (b, y).2 else 0) • m.cm R M s (b, y).1 (b, y).2 = 0
      · intro x _ ne; /-> x : ℕ;  a✝ : x ∈ range (2 * K);  ne : x ≠ 0  ⊢ ∑ y ∈ range 4096, (if actT u (x, y).1 (x, y).2 = 1 ∧ nxtT u (x, y).2 = J then sgX u (x, y).2 else 0) • m.cm R M s (x, y).1 (x, y).2 = 0 -/ simp [actT, c, ne]
    --> c : ¬u < 12
    · rw [sum_eq_single_of_mem u (mem_range.2 hu), sum_eq_single_of_mem J (mem_range.2 hJ)]
      --> ⊢ … = (if actT u (u, J).1 (u, J).2 = 1 ∧ nxtT u (u, J).2 = J then sgX u (u, J).2 else 0) • m.cm R M s (u, J).1 (u, J).2
      · simp [actT, sgX, nxtT, c, cm, cv, show u ≠ 0 by omega]
      --> ⊢ ∀ b ∈ range 4096, b ≠ J → (if actT u (u, b).1 (u, b).2 = 1 ∧ nxtT u (u, b).2 = J then sgX u (u, b).2 else 0) • m.cm R M s (u, b).1 (u, b).2 = 0
      · intro x _ ne; /-> x : ℕ;  a✝ : x ∈ range 4096;  ne : x ≠ J  ⊢ (if actT u (u, x).1 (u, x).2 = 1 ∧ nxtT u (u, x).2 = J then sgX u (u, x).2 else 0) • m.cm R M s (u, x).1 (u, x).2 = 0 -/ simp [nxtT, c, ne]
      --> ⊢ ∀ b ∈ range (2 * K), b ≠ u → ∑ y ∈ range 4096, (if actT u (b, y).1 (b, y).2 = 1 ∧ nxtT u (b, y).2 = J then sgX u (b, y).2 else 0) • m.cm R M s (b, y).1 (b, y).2 = 0
      · intro x _ ne; /-> x : ℕ;  a✝ : x ∈ range (2 * K);  ne : x ≠ u  ⊢ ∑ y ∈ range 4096, (if actT u (x, y).1 (x, y).2 = 1 ∧ nxtT u (x, y).2 = J then sgX u (x, y).2 else 0) • m.cm R M s (x, y).1 (x, y).2 = 0 -/ simp [actT, c, ne]
  have two {u i J} (hu : u < 2 * K) (hi : i < 12) (hJ : J < 4096) : (if pc J + 2 + s = m.N then m.φ J (m.a i (m.b M R u m.ψ)) else 0) =
      ∑ I ∈ range (2 * K) ×ˢ range 4096, (if nxtT i (nxtT u I.2) = J then t u i I else 0) • m.cm R M s I.1 I.2 := by
    rw [step hi hJ 1, sum_congr rfl fun A hA => by rw [one hu (mem_range.1 hA), smul_sum], sum_comm]
    --> ⊢ ∑ y ∈ range (2 * K) ×ˢ range 4096, ∑ x ∈ range 4096, (if bitT i x = 1 ∧ nxtT i x = J then sgT i x else 0) • (if actT u y.1 y.2 = 1 ∧ nxtT u y.2 = x then sgX u y.2 else 0) • m.cm R M s y.1 y.2 = …
    refine sum_congr rfl fun I hI => ?_
    --> I : ℕ × ℕ;  hI : I ∈ range (2 * K) ×ˢ range 4096
    --> ⊢ ∑ x ∈ range 4096, … • (if actT u I.1 I.2 = 1 ∧ nxtT u I.2 = x then sgX u I.2 else 0) • m.cm R M s I.1 I.2 = …
    rw [sum_eq_single_of_mem (nxtT u I.2) (mem_range.2 ((nxtT_le _ _).trans_lt (mem_range.1 (mem_product.1 hI).2))), smul_smul]
    --> ⊢ ((if bitT i (nxtT u I.2) = 1 ∧ nxtT i (nxtT u I.2) = J then sgT i (nxtT u I.2) else 0) * if actT u I.1 I.2 = 1 ∧ nxtT u I.2 = nxtT u I.2 then sgX u I.2 else 0) • m.cm R M s I.1 I.2 = …
    · congr 1; simp only [t, and_true, ite_and]; /-> ⊢ ((if bitT i (nxtT u I.2) = 1 then if nxtT i (nxtT u I.2) = J then sgT i (nxtT u I.2) else 0 else 0) * if actT u I.1 I.2 = 1 then sgX u I.2 else 0) = if nxtT i (nxtT u I.2) = J then if actT u I.1 I.2 = 1 then if bitT i (nxtT u I.2) = 1 then sgX u I.2 * sgT i (nxtT u I.2) else 0 else 0 else 0 -/ split_ifs <;> simp [mul_comm]
    --> ⊢ ∀ b ∈ range 4096, b ≠ nxtT u I.2 → (if bitT i b = 1 ∧ nxtT i b = J then sgT i b else 0) • (if actT u I.1 I.2 = 1 ∧ nxtT u I.2 = b then sgX u I.2 else 0) • m.cm R M s I.1 I.2 = 0
    · intro A _ ne; /-> A : ℕ;  a✝ : A ∈ range 4096;  ne : A ≠ nxtT u I.2  ⊢ (if bitT i A = 1 ∧ nxtT i A = J then sgT i A else 0) • (if actT u I.1 I.2 = 1 ∧ nxtT u I.2 = A then sgX u I.2 else 0) • m.cm R M s I.1 I.2 = 0 -/ simp [ne.symm]
  have three {u i v j} (hu : u ∈ range (2 * K)) (hi : i ∈ range 12) (hv : v ∈ range (2 * K)) (hj : j ∈ range 12) :
      m.B (chi s s) (m.N - 2 + (0 : ℕ)) (m.a i (m.b M R u m.ψ)) (m.a j (m.b M R v m.ψ)) =
      ∑ I ∈ range (2 * K) ×ˢ range 4096, ∑ J ∈ range (2 * K) ×ˢ range 4096,
        (if nxtT i (nxtT u I.2) = nxtT j (nxtT v J.2) then t u i I * t v j J else 0) * ⟪m.cm R M s I.1 I.2, m.cm R M s J.1 J.2⟫ := by
    rw [mem_range] at hu hi hv hj
    --> hu : u < 2 * K;  hi : i < 12;  hv : v < 2 * K;  hj : j < 12
    rw [B_apply, sum_congr rfl (g := fun J => ⟪if pc J + 2 + s = m.N then m.φ J (m.a i (m.b M R u m.ψ)) else 0,
      if pc J + 2 + s = m.N then m.φ J (m.a j (m.b M R v m.ψ)) else 0⟫) fun J _ => by
        --> J : ℕ;  x✝ : J ∈ range 4096
        --> ⊢ chi s s (↑m.N - 2 + ↑0 - ↑(pc J)) * ⟪(m.φ J) ((m.a i) ((m.b M R u) m.ψ)), (m.φ J) ((m.a j) ((m.b M R v) m.ψ))⟫ = ⟪if pc J + 2 + s = m.N then (m.φ J) ((m.a i) ((m.b M R u) m.ψ)) else 0, if pc J + 2 + s = m.N then (m.φ J) ((m.a j) ((m.b M R v) m.ψ)) else 0⟫
        unfold chi; /-> ⊢ (if ↑s ≤ min (↑m.N - 2 + ↑0 - ↑(pc J)) 3 ∧ min (↑m.N - 2 + ↑0 - ↑(pc J)) 3 ≤ ↑s then 1 else 0) * … = … -/ split_ifs <;> first | omega | simp]
    --> ⊢ ∑ J ∈ range 4096, ⟪if pc J + 2 + s = m.N then (m.φ J) ((m.a i) ((m.b M R u) m.ψ)) else 0, if pc J + 2 + s = m.N then (m.φ J) ((m.a j) ((m.b M R v) m.ψ)) else 0⟫ = …
    rw [sum_congr rfl fun J hJ => by rw [two hu hi (mem_range.1 hJ), two hv hj (mem_range.1 hJ), sum_inner], sum_comm]
    --> ⊢ ∑ y ∈ range (2 * K) ×ˢ range 4096, ∑ x ∈ range 4096, ⟪(if nxtT i (nxtT u y.2) = x then t u i y else 0) • m.cm R M s y.1 y.2, ∑ I ∈ range (2 * K) ×ˢ range 4096, (if nxtT j (nxtT v I.2) = x then t v j I else 0) • m.cm R M s I.1 I.2⟫ = …
    refine sum_congr rfl fun I hI => ?_
    --> I : ℕ × ℕ;  hI : I ∈ range (2 * K) ×ˢ range 4096
    --> ⊢ ∑ x ∈ range 4096, ⟪(if nxtT i (nxtT u I.2) = x then t u i I else 0) • m.cm R M s I.1 I.2, …⟫ = …
    rw [sum_eq_single_of_mem (nxtT i (nxtT u I.2)) (mem_range.2 (((nxtT_le _ _).trans (nxtT_le _ _)).trans_lt (mem_range.1 (mem_product.1 hI).2))), inner_sum]
    --> ⊢ ∑ i_1 ∈ range (2 * K) ×ˢ range 4096, ⟪(if nxtT i (nxtT u I.2) = nxtT i (nxtT u I.2) then t u i I else 0) • m.cm R M s I.1 I.2, (if nxtT j (nxtT v i_1.2) = nxtT i (nxtT u I.2) then t v j i_1 else 0) • m.cm R M s i_1.1 i_1.2⟫ = …
    · refine sum_congr rfl fun J _ => ?_
      --> J : ℕ × ℕ;  x✝ : J ∈ range (2 * K) ×ˢ range 4096
      --> ⊢ ⟪…, (if nxtT j (nxtT v J.2) = nxtT i (nxtT u I.2) then t v j J else 0) • m.cm R M s J.1 J.2⟫ = …
      rw [real_inner_smul_left, real_inner_smul_right, if_pos rfl, ← mul_assoc, mul_ite, mul_zero]; /-> ⊢ (if … then t u i I * t v j J else 0) * … = (if nxtT i (nxtT u I.2) = nxtT j (nxtT v J.2) then t u i I * t v j J else 0) * ⟪m.cm R M s I.1 I.2, m.cm R M s J.1 J.2⟫ -/ simp only [eq_comm (a := nxtT j _)]
    --> ⊢ ∀ b ∈ range 4096, b ≠ nxtT i (nxtT u I.2) → ⟪(if nxtT i (nxtT u I.2) = b then t u i I else 0) • m.cm R M s I.1 I.2, ∑ I ∈ range (2 * K) ×ˢ range 4096, (if nxtT j (nxtT v I.2) = b then t v j I else 0) • m.cm R M s I.1 I.2⟫ = 0
    · intro A _ ne; /-> A : ℕ;  a✝ : A ∈ range 4096;  ne : A ≠ nxtT i (nxtT u I.2)  ⊢ ⟪(if nxtT i (nxtT u I.2) = A then t u i I else 0) • m.cm R M s I.1 I.2, ∑ I ∈ range (2 * K) ×ˢ range 4096, (if nxtT j (nxtT v I.2) = A then t v j I else 0) • m.cm R M s I.1 I.2⟫ = 0 -/ rw [if_neg ne.symm, zero_smul, inner_zero_left]
  rw [sum_congr rfl fun u hu => sum_congr rfl fun i hi => sum_congr rfl fun v hv => sum_congr rfl fun j hj => by rw [three hu hi hv hj]]
  --> ⊢ ∑ u ∈ range (2 * K), ∑ i ∈ range 12, ∑ v ∈ range (2 * K), ∑ j ∈ range 12, Y u i v j * ∑ I ∈ range (2 * K) ×ˢ range 4096, ∑ J ∈ range (2 * K) ×ˢ range 4096, (if nxtT i (nxtT u I.2) = nxtT j (nxtT v J.2) then t u i I * t v j J else 0) * … = ∑ I ∈ range (2 * K) ×ˢ range 4096, ∑ J ∈ range (2 * K) ×ˢ range 4096, ent (2 * K) Y I.1 I.2 J.1 J.2 * ⟪m.cm R M s I.1 I.2, m.cm R M s J.1 J.2⟫
  generalize range (2 * K) ×ˢ range 4096 = S
  --> S : Finset (ℕ × ℕ)
  --> ⊢ ∑ u ∈ range (2 * K), ∑ i ∈ range 12, ∑ v ∈ range (2 * K), ∑ j ∈ range 12, Y u i v j * ∑ I ∈ S, ∑ J ∈ S, … = ∑ I ∈ S, ∑ J ∈ S, …
  simp only [mul_sum, sum_comm (s := range _) (t := S)]
  --> ⊢ ∑ x ∈ S, ∑ y ∈ S, ∑ x_1 ∈ range (2 * K), ∑ x_2 ∈ range 12, ∑ x_3 ∈ range (2 * K), ∑ x_4 ∈ range 12, Y x_1 x_2 x_3 x_4 * ((if nxtT x_2 (nxtT x_1 x.2) = nxtT x_4 (nxtT x_3 y.2) then t x_1 x_2 x * t x_3 x_4 y else 0) * ⟪m.cm R M s x.1 x.2, m.cm R M s y.1 y.2⟫) = …
  refine sum_congr rfl fun I _ => sum_congr rfl fun J _ => ?_
  --> I : ℕ × ℕ;  x✝¹ : I ∈ S;  J : ℕ × ℕ;  x✝ : J ∈ S
  --> ⊢ ∑ x ∈ range (2 * K), ∑ x_1 ∈ range 12, ∑ x_2 ∈ range (2 * K), ∑ x_3 ∈ range 12, Y x x_1 x_2 x_3 * ((if nxtT x_1 (nxtT x I.2) = nxtT x_3 (nxtT x_2 J.2) then t x x_1 I * t x_2 x_3 J else 0) * …) = ent (2 * K) Y I.1 I.2 J.1 J.2 * ⟪m.cm R M s I.1 I.2, m.cm R M s J.1 J.2⟫
  simp only [← mul_assoc (Y _ _ _ _), ← sum_mul]; congr 1
  --> ⊢ (∑ i ∈ range (2 * K), ∑ i_1 ∈ range 12, ∑ i_2 ∈ range (2 * K), ∑ i_3 ∈ range 12, Y i i_1 i_2 i_3 * if nxtT i_1 (nxtT i I.2) = nxtT i_3 (nxtT i_2 J.2) then t i i_1 I * t i_2 i_3 J else 0) = ent (2 * K) Y I.1 I.2 J.1 J.2
  refine sum_congr rfl fun u _ => ?_
  --> u : ℕ;  x✝ : u ∈ range (2 * K)  ⊢ (long)
  by_cases a : actT u I.1 I.2 = 1; swap; /-> a : ¬actT u I.1 I.2 = 1  ⊢ (long) -/ simp [t, a]
  --> a : actT u I.1 I.2 = 1  ⊢ (long)
  rw [if_pos a]; refine sum_congr rfl fun i _ => ?_
  --> i : ℕ;  x✝ : i ∈ range 12
  --> ⊢ (∑ i_1 ∈ range (2 * K), ∑ i_2 ∈ range 12, Y u i i_1 i_2 * if nxtT i (nxtT u I.2) = nxtT i_2 (nxtT i_1 J.2) then t u i I * t i_1 i_2 J else 0) = if bitT i (nxtT u I.2) = 1 then ∑ v ∈ range (2 * K), if actT v J.1 J.2 = 1 then ∑ j ∈ range 12, if bitT j (nxtT v J.2) = 1 ∧ nxtT i (nxtT u I.2) = nxtT j (nxtT v J.2) then Y u i v j * (sgX u I.2 * sgT i (nxtT u I.2)) * (sgX v J.2 * sgT j (nxtT v J.2)) else 0 else 0 else 0
  by_cases b : bitT i (nxtT u I.2) = 1; swap; /-> b : ¬bitT i (nxtT u I.2) = 1 -/ simp [t, b]
  --> b : bitT i (nxtT u I.2) = 1
  rw [if_pos b]; refine sum_congr rfl fun v _ => ?_
  --> v : ℕ;  x✝ : v ∈ range (2 * K)
  --> ⊢ (∑ i_1 ∈ range 12, Y u i v i_1 * if nxtT i (nxtT u I.2) = nxtT i_1 (nxtT v J.2) then t u i I * t v i_1 J else 0) = …
  by_cases c : actT v J.1 J.2 = 1; swap; /-> c : ¬actT v J.1 J.2 = 1 -/ simp [t, c]
  --> c : actT v J.1 J.2 = 1
  rw [if_pos c]; refine sum_congr rfl fun j _ => ?_
  --> j : ℕ;  x✝ : j ∈ range 12
  --> ⊢ (Y u i v j * if … then t u i I * t v j J else 0) = if bitT j (nxtT v J.2) = 1 ∧ nxtT i (nxtT u I.2) = nxtT j (nxtT v J.2) then … else 0
  simp only [t, a, b, c, if_true, ite_and]; /-> ⊢ (Y u i v j * if … then sgX u I.2 * sgT i (nxtT u I.2) * if bitT j (nxtT v J.2) = 1 then sgX v J.2 * sgT j (nxtT v J.2) else 0 else 0) = if bitT j (nxtT v J.2) = 1 then if … then … else 0 else 0 -/ split_ifs <;> simp [mul_assoc]

theorem ent_junk {X Y x A y B} (h : (x ≠ 0 ∧ x < 12) ∨ (y ≠ 0 ∧ y < 12)) : ent X Y x A y B = 0 := by
  have z {x} (h : x ≠ 0 ∧ x < 12) (u A) : actT u x A = 0 := by unfold actT; /-> ⊢ (if u < 12 then if x = 0 then bitT u A else 0 else if x = u then 1 else 0) = 0 -/ grind
  rcases h with h | h <;> simp [ent, z h]

/-- Bessel's inequality for the further orbitals. -/
theorem b_bessel {K} (hR : psd K fun k l => dl k l - ∑ p ∈ range M, umT R k p * umT R l p + if k = l ∧ k < 6 then 1 else 0) {u}
    (hu : m.Cnt (fun _ => 1) u 1) : ∑ x ∈ range (2 * K), (if x < 12 then 0 else ⟪m.b M R x u, m.b M R x u⟫) ≤ ⟪u, u⟫ := by
  have key (v : ℕ → Fock) : ∑ k ∈ range K, (if k < 6 then 0 else ⟪∑ p ∈ range M, umT R k p • v p, ∑ p ∈ range M, umT R k p • v p⟫) ≤ ∑ p ∈ range M, ⟪v p, v p⟫ := by
    let w (k) : Fock := if k < 6 then 0 else ∑ p ∈ range M, umT R k p • v p
    have a := Fock.sum_inner_nonneg hR w
    --> a : 0 ≤ ∑ i ∈ range K, ∑ j ∈ range K, (dl i j - ∑ p ∈ range M, umT R i p * umT R j p + if i = j ∧ i < 6 then 1 else 0) * ⟪w i, w j⟫
    have b := sum_nonneg (s := range M) fun p _ => real_inner_self_nonneg (x := v p - ∑ k ∈ range K, umT R k p • w k)
    --> b : 0 ≤ ∑ i ∈ range M, ⟪v i - ∑ k ∈ range K, umT R k i • w k, v i - ∑ k ∈ range K, umT R k i • w k⟫
    have e0 : ∑ k ∈ range K, (if k < 6 then 0 else ⟪∑ p ∈ range M, umT R k p • v p, ∑ p ∈ range M, umT R k p • v p⟫) = ∑ k ∈ range K, ⟪w k, w k⟫ :=
      sum_congr rfl fun k _ => by unfold w; /-> k : ℕ;  x✝ : k ∈ range K  ⊢ (if k < 6 then 0 else …) = ⟪if k < 6 then 0 else ∑ p ∈ range M, umT R k p • v p, if k < 6 then 0 else ∑ p ∈ range M, umT R k p • v p⟫ -/ split <;> simp only [inner_zero_left]
    have e1 : ∑ p ∈ range M, ⟪v p, ∑ k ∈ range K, umT R k p • w k⟫ = ∑ k ∈ range K, ⟪w k, w k⟫ := by
      simp only [inner_sum, real_inner_smul_right]; rw [sum_comm]; refine sum_congr rfl fun k _ => ?_
      --> k : ℕ;  x✝ : k ∈ range K  ⊢ ∑ x ∈ range M, umT R k x * ⟪v x, w k⟫ = ⟪w k, w k⟫
      unfold w; /-> ⊢ ∑ x ∈ range M, umT R k x * ⟪v x, if k < 6 then 0 else ∑ p ∈ range M, umT R k p • v p⟫ = ⟪if k < 6 then 0 else ∑ p ∈ range M, umT R k p • v p, if k < 6 then 0 else ∑ p ∈ range M, umT R k p • v p⟫ -/ split <;> simp only [inner_zero_right, mul_zero, sum_const_zero, sum_inner, real_inner_smul_left]
    have e2 : ∑ p ∈ range M, ⟪∑ k ∈ range K, umT R k p • w k, ∑ k ∈ range K, umT R k p • w k⟫ =
        ∑ k ∈ range K, ∑ l ∈ range K, (∑ p ∈ range M, umT R k p * umT R l p) * ⟪w k, w l⟫ := by
      simp only [sum_inner]; rw [sum_comm]; refine sum_congr rfl fun k _ => ?_
      --> k : ℕ;  x✝ : k ∈ range K  ⊢ ∑ x ∈ range M, ⟪umT R k x • w k, ∑ k ∈ range K, umT R k x • w k⟫ = …
      simp only [inner_sum, sum_mul, real_inner_smul_left, real_inner_smul_right, mul_sum]; rw [sum_comm]
      --> ⊢ ∑ y ∈ range K, ∑ x ∈ range M, umT R y x * (umT R k x * ⟪w k, w y⟫) = ∑ x ∈ range K, ∑ i ∈ range M, umT R k i * umT R x i * ⟪w k, w x⟫
      exact sum_congr rfl fun _ _ => sum_congr rfl fun _ _ => by ring
    have e3 (k l) : (if k = l ∧ k < 6 then 1 else 0) * ⟪w k, w l⟫ = 0 := by by_cases c : k < 6 <;> simp [w, c]
    simp only [add_mul, sub_mul, e3, add_zero, sum_sub_distrib, ← e2] at a
    --> a : 0 ≤ ∑ x ∈ range K, ∑ x_1 ∈ range K, dl x x_1 * ⟪w x, w x_1⟫ - ∑ p ∈ range M, ⟪∑ k ∈ range K, umT R k p • w k, ∑ k ∈ range K, umT R k p • w k⟫
    rw [sum_congr rfl fun k hk => sum_dl (mem_range.1 hk) _] at a
    --> a : 0 ≤ ∑ k ∈ range K, ⟪w k, w k⟫ - …
    simp only [real_inner_sub_sub_self, sum_add_distrib, sum_sub_distrib, ← mul_sum, e1] at b
    --> b : 0 ≤ ∑ x ∈ range M, ⟪v x, v x⟫ - 2 * ∑ k ∈ range K, ⟪w k, w k⟫ + ∑ x ∈ range M, ⟪∑ k ∈ range K, umT R k x • w k, ∑ k ∈ range K, umT R k x • w k⟫
    linarith
  have := (add_le_add (key fun p => m.a (md p 0) u) (key fun p => m.a (md p 1) u)).trans (le_of_eq_of_le (by simp only [sum_md, sum_add_distrib, Nat.cast_one, one_mul]) (hu.le (range (2 * M))))
  --> this : ((∑ k ∈ range K, if k < 6 then 0 else ⟪∑ p ∈ range M, umT R k p • (m.a (md p 0)) u, ∑ p ∈ range M, umT R k p • (m.a (md p 0)) u⟫) + ∑ k ∈ range K, if k < 6 then 0 else ⟪∑ p ∈ range M, umT R k p • (m.a (md p 1)) u, ∑ p ∈ range M, umT R k p • (m.a (md p 1)) u⟫) ≤ 1 * ⟪u, u⟫
  have l0 (k) : md k 0 < 12 ↔ k < 6 := by unfold md; /-> ⊢ 2 * k + 0 < 12 ↔ k < 6 -/ omega
  have l1 (k) : md k 1 < 12 ↔ k < 6 := by unfold md; /-> ⊢ 2 * k + 1 < 12 ↔ k < 6 -/ omega
  simpa only [sum_md, sum_add_distrib, b_apply, md0, md1, md0', md1', l0, l1, one_mul] using this

def fullM (K : ℕ) (Y Y1 : Ten) (x A y B : ℕ) : ℝ := ent' (2 * K) Y x A y B + if x = y ∧ 12 ≤ x then ent' 12 Y1 0 A 0 B else 0

theorem model_ge {K n} (hK : 6 ≤ K) (hM : 6 ≤ M) (Ya Yb Y1 : Ten) (L : ℕ → ℕ) {dn : ℕ} (c1 : m.Cnt (fun s => if s = 1 then 1 else 0) m.ψ dn)
    (hR : psd K fun k l => dl k l - ∑ p ∈ range M, umT R k p * umT R l p + if k = l ∧ k < 6 then 1 else 0)
    (hL : ∀ i < n, L i < 4096) (hL' : ∀ A < 4096, ∑ i ∈ range n, (if L i = A then 1 else 0) = if spT 0 A + spT 1 A + 1 = m.N ∧ spT 1 A ≤ dn then 1 else 0)
    (h1 : psd n fun i j => ent' 12 (spinT Y1 fun _ _ _ _ => 0) 0 (L i) 0 (L j)) :
    ∑ I ∈ range (2 * K) ×ˢ range 4096, ∑ J ∈ range (2 * K) ×ˢ range 4096,
      fullM K (spinT Ya Yb) (spinT Y1 fun _ _ _ _ => 0) I.1 I.2 J.1 J.2 * ⟪m.cm R M 0 I.1 I.2, m.cm R M 0 J.1 J.2⟫ ≤
    m.v2 M (fun k p q r t => sel 0 0 (k + 0) (modelT K R Ya Yb p q r t)) + m.v2 M fun k p q r t => sel 1 1 (k + 0) (modelT 6 R Y1 (fun _ _ _ _ => 0) p q r t) := by
  rw [m.model_dets R two_pos hK hM, m.model_dets R one_lt_two le_rfl hM]
  --> ⊢ … ≤ ∑ I ∈ range (2 * K) ×ˢ range 4096, ∑ J ∈ range (2 * K) ×ˢ range 4096, ent (2 * K) (spinT Ya Yb) I.1 I.2 J.1 J.2 * ⟪m.cm R M 0 I.1 I.2, m.cm R M 0 J.1 J.2⟫ + ∑ I ∈ range (2 * 6) ×ˢ range 4096, ∑ J ∈ range (2 * 6) ×ˢ range 4096, ent (2 * 6) (spinT Y1 fun x x_1 x_2 x_3 => 0) I.1 I.2 J.1 J.2 * ⟪m.cm R M 1 I.1 I.2, m.cm R M 1 J.1 J.2⟫
  simp only [fullM, add_mul, sum_add_distrib, ent'_eq, add_le_add_iff_left] at h1 ⊢
  --> h1 : psd n fun i j => ent 12 (spinT Y1 fun x x_1 x_2 x_3 => 0) 0 (L i) 0 (L j)
  --> ⊢ ∑ x ∈ range (2 * K) ×ˢ range 4096, ∑ x_1 ∈ range (2 * K) ×ˢ range 4096, (if x.1 = x_1.1 ∧ 12 ≤ x.1 then ent 12 (spinT Y1 fun x x_2 x_3 x_4 => 0) 0 x.2 0 x_1.2 else 0) * ⟪m.cm R M 0 x.1 x.2, m.cm R M 0 x_1.1 x_1.2⟫ ≤ …
  generalize (spinT Y1 fun _ _ _ _ => 0) = Y at h1 ⊢
  --> Y : Ten;  h1 : psd n fun i j => ent 12 Y 0 (L i) 0 (L j)
  --> ⊢ ∑ x ∈ range (2 * K) ×ˢ range 4096, ∑ x_1 ∈ range (2 * K) ×ˢ range 4096, (if x.1 = x_1.1 ∧ 12 ≤ x.1 then ent 12 Y 0 x.2 0 x_1.2 else 0) * … ≤ ∑ I ∈ range (2 * 6) ×ˢ range 4096, ∑ J ∈ range (2 * 6) ×ˢ range 4096, ent (2 * 6) Y I.1 I.2 J.1 J.2 * …
  simp only [← pc_eq] at hL'
  --> hL' : ∀ A < 4096, (∑ i ∈ range n, if L i = A then 1 else 0) = if pc A + 1 = m.N ∧ spT 1 A ≤ dn then 1 else 0
  have lst (f : ℕ → ℝ) : ∑ A ∈ range 4096, (if pc A + 1 = m.N ∧ spT 1 A ≤ dn then f A else 0) = ∑ i ∈ range n, f (L i) :=
    sum_listed (fun i hi => mem_range.2 (hL i hi)) (fun A hA => hL' A (mem_range.1 hA)) f
  have pcL (i) (hi : i < n) : pc (L i) + 1 = m.N := by
    by_contra c
    --> c : ¬pc (L i) + 1 = m.N  ⊢ False
    simpa using sum_eq_zero_iff.1 ((hL' _ (hL i hi)).trans (if_neg fun h => c h.1)) i (mem_range.2 hi)
  have null {u} {k : ℝ} (h : m.Cnt (fun s => if s = 1 then 1 else 0) u k) (hk : k ≤ dn) (A) (c : ¬spT 1 A ≤ dn) (w) : ⟪m.φ A u, w⟫ = 0 := by
    refine (m.φ_cnt h A).null (sub_neg.2 (hk.trans_lt ?_)) _
    --> ⊢ ↑dn < ↑(cnt (fun s => if s = 1 then 1 else 0) 12 A.testBit)
    rw [show cnt _ 12 A.testBit = spT 1 A by simp only [cnt, spT, bitT_iff]]; /-> ⊢ ↑dn < ↑(spT 1 A) -/ exact_mod_cast not_le.1 c
  have lst2 (v : ℕ → Fock) (hv : ∀ A, ¬spT 1 A ≤ dn → ∀ w, ⟪v A, w⟫ = 0) : ∑ A ∈ range 4096, ∑ B ∈ range 4096, ent 12 Y 0 A 0 B * ⟪if pc A + 1 = m.N then v A else 0, if pc B + 1 = m.N then v B else 0⟫ =
      S2 n fun i j => ent 12 Y 0 (L i) 0 (L j) * ⟪v (L i), v (L j)⟫ := by
    refine .trans ?_ (lst fun A => ∑ j ∈ range n, ent 12 Y 0 A 0 (L j) * ⟪v A, v (L j)⟫)
    --> ⊢ … = ∑ A ∈ range 4096, if pc A + 1 = m.N ∧ spT 1 A ≤ dn then ∑ j ∈ range n, ent 12 Y 0 A 0 (L j) * ⟪v A, v (L j)⟫ else 0
    refine sum_congr rfl fun A _ => ?_
    --> A : ℕ;  x✝ : A ∈ range 4096
    --> ⊢ ∑ B ∈ range 4096, ent 12 Y 0 A 0 B * ⟪if pc A + 1 = m.N then v A else 0, if pc B + 1 = m.N then v B else 0⟫ = if pc A + 1 = m.N ∧ spT 1 A ≤ dn then ∑ j ∈ range n, ent 12 Y 0 A 0 (L j) * ⟪v A, v (L j)⟫ else 0
    by_cases a : pc A + 1 = m.N; swap; /-> a : ¬pc A + 1 = m.N -/ simp [a]
    --> a : pc A + 1 = m.N
    by_cases b : spT 1 A ≤ dn; swap; /-> b : ¬spT 1 A ≤ dn -/ simp only [if_pos a, hv A b, b, and_false, if_false, mul_zero, sum_const_zero]
    --> b : spT 1 A ≤ dn
    rw [if_pos a, if_pos ⟨a, b⟩]
    --> ⊢ ∑ B ∈ range 4096, ent 12 Y 0 A 0 B * ⟪v A, if pc B + 1 = m.N then v B else 0⟫ = …
    refine .trans ?_ (lst fun B => ent 12 Y 0 A 0 B * ⟪v A, v B⟫)
    --> ⊢ … = ∑ A_1 ∈ range 4096, if pc A_1 + 1 = m.N ∧ spT 1 A_1 ≤ dn then ent 12 Y 0 A 0 A_1 * ⟪v A, v A_1⟫ else 0
    exact sum_congr rfl fun B _ => by
      --> B : ℕ;  x✝ : B ∈ range 4096
      --> ⊢ … = if pc B + 1 = m.N ∧ spT 1 B ≤ dn then ent 12 Y 0 A 0 B * ⟪v A, v B⟫ else 0
      by_cases a : pc B + 1 = m.N; swap; /-> a : ¬pc B + 1 = m.N -/ simp [a]
      --> a : pc B + 1 = m.N
      by_cases b : spT 1 B ≤ dn; /-> b : spT 1 B ≤ dn -/ simp [a, b]
      --> b : ¬spT 1 B ≤ dn
      rw [if_pos a, real_inner_comm, hv B b]; /-> ⊢ ent 12 Y 0 A 0 B * 0 = if pc B + 1 = m.N ∧ spT 1 B ≤ dn then ent 12 Y 0 A 0 B * 0 else 0 -/ simp
  let v (i) := m.φ (L i) m.ψ
  have G : psd n fun i j => ⟪v i, v j⟫ - ∑ x ∈ range (2 * K), if x < 12 then 0 else ⟪m.b M R x (v i), m.b M R x (v j)⟫ := by
    intro c
    have q (w : ℕ → Fock) : quad n (fun i j => ⟪w i, w j⟫) c = ⟪∑ i ∈ range n, c i • w i, ∑ i ∈ range n, c i • w i⟫ := by
      rw [sum_inner]; refine sum_congr rfl fun i _ => ?_
      --> i : ℕ;  x✝ : i ∈ range n
      --> ⊢ ∑ j ∈ range n, c i * (fun i j => ⟪w i, w j⟫) i j * c j = ⟪c i • w i, ∑ i ∈ range n, c i • w i⟫
      rw [inner_sum]; refine sum_congr rfl fun j _ => ?_
      --> j : ℕ;  x✝ : j ∈ range n  ⊢ c i * (fun i j => ⟪w i, w j⟫) i j * c j = ⟪c i • w i, c j • w j⟫
      rw [real_inner_smul_left, real_inner_smul_right]; /-> ⊢ c i * (fun i j => ⟪w i, w j⟫) i j * c j = c i * (c j * ⟪w i, w j⟫) -/ ring
    change 0 ≤ quad n _ c
    --> ⊢ 0 ≤ quad n … c
    rw [quad_sub, quad_sum, q, sub_nonneg]
    --> ⊢ ∑ a ∈ range (2 * K), quad n (fun i j => if a < 12 then 0 else ⟪(m.b M R a) (v i), (m.b M R a) (v j)⟫) c ≤ ⟪∑ i ∈ range n, c i • v i, ∑ i ∈ range n, c i • v i⟫
    refine le_of_eq_of_le (sum_congr rfl fun x _ => ?_) (m.b_bessel R hR ?_)
    --> x : ℕ;  x✝ : x ∈ range (2 * K)
    --> ⊢ quad n (fun i j => if x < 12 then 0 else ⟪(m.b M R x) (v i), (m.b M R x) (v j)⟫) c = if x < 12 then 0 else ⟪(m.b M R x) (∑ i ∈ range n, c i • v i), (m.b M R x) (∑ i ∈ range n, c i • v i)⟫
    · split_ifs; simp [quad]; /-> h✝ : ¬x < 12  ⊢ quad n (fun i j => …) c = … -/ simp only [q, map_sum, map_smul]
    --> ⊢ m.Cnt (fun x => 1) (∑ i ∈ range n, c i • v i) 1
    · rw [sum_range]; refine Cnt.sum _ _ fun i => ?_
      --> i : Fin n  ⊢ m.Cnt (fun x => 1) (v ↑i) 1
      convert m.φ_cnt m.num (L i) using 1
      --> ⊢ 1 = ↑↑m.N - ↑(cnt (fun x => 1) 12 (L ↑i).testBit)
      rw [← pcL i i.2, pc]; push_cast; /-> ⊢ 1 = ↑(cnt (fun x => 1) 12 (L ↑i).testBit) + 1 - ↑(cnt (fun x => 1) 12 (L ↑i).testBit) -/ ring
  have := psd_trace h1 G fun i _ j _ => by simp only [real_inner_comm]
  --> this : 0 ≤ ∑ i ∈ range n, ∑ j ∈ range n, ent 12 Y 0 (L i) 0 (L j) * (⟪v i, v j⟫ - ∑ x ∈ range (2 * K), if x < 12 then 0 else ⟪(m.b M R x) (v i), (m.b M R x) (v j)⟫)
  simp only [mul_sub, sum_sub_distrib, sub_nonneg] at this
  --> this : (∑ x ∈ range n, ∑ x_1 ∈ range n, ent 12 Y 0 (L x) 0 (L x_1) * ∑ x_2 ∈ range (2 * K), if x_2 < 12 then 0 else ⟪(m.b M R x_2) (v x), (m.b M R x_2) (v x_1)⟫) ≤ ∑ x ∈ range n, ∑ x_1 ∈ range n, ent 12 Y 0 (L x) 0 (L x_1) * ⟪v x, v x_1⟫
  convert this using 1
  --> ⊢ … = ∑ x ∈ range n, ∑ x_1 ∈ range n, ent 12 Y 0 (L x) 0 (L x_1) * ∑ x_2 ∈ range (2 * K), if x_2 < 12 then 0 else ⟪(m.b M R x_2) (v x), (m.b M R x_2) (v x_1)⟫
  · simp only [mul_sum, sum_comm (s := range n) (t := range (2 * K)), sum_product]
    --> ⊢ ∑ x ∈ range (2 * K), ∑ x_1 ∈ range 4096, ∑ x_2 ∈ range (2 * K), ∑ x_3 ∈ range 4096, (if x = x_2 ∧ 12 ≤ x then ent 12 Y 0 x_1 0 x_3 else 0) * ⟪m.cm R M 0 x x_1, m.cm R M 0 x_2 x_3⟫ = ∑ y ∈ range (2 * K), ∑ x ∈ range n, ∑ x_1 ∈ range n, ent 12 Y 0 (L x) 0 (L x_1) * if y < 12 then 0 else ⟪(m.b M R y) (v x), (m.b M R y) (v x_1)⟫
    refine sum_congr rfl fun x hx => ?_
    --> x : ℕ;  hx : x ∈ range (2 * K)
    --> ⊢ … = ∑ x_1 ∈ range n, ∑ x_2 ∈ range n, ent 12 Y 0 (L x_1) 0 (L x_2) * if x < 12 then 0 else ⟪(m.b M R x) (v x_1), (m.b M R x) (v x_2)⟫
    by_cases c : x < 12
    --> c : x < 12
    · simp [c, show ¬12 ≤ x by omega]
    --> c : ¬x < 12
    rw [sum_congr rfl fun A _ => sum_eq_single_of_mem x hx fun y _ ne => by simp [ne.symm]]
    --> ⊢ ∑ A ∈ range 4096, ∑ x_1 ∈ range 4096, (if x = x ∧ 12 ≤ x then ent 12 Y 0 A 0 x_1 else 0) * ⟪m.cm R M 0 x A, m.cm R M 0 x x_1⟫ = …
    simp only [cm, show x ≠ 0 by omega, show 12 ≤ x by omega, and_self, if_true, if_false, c, add_zero]
    --> ⊢ ∑ x_1 ∈ range 4096, ∑ x_2 ∈ range 4096, ent 12 Y 0 x_1 0 x_2 * ⟪if pc x_1 + 1 = m.N then (m.cv M R x x_1) m.ψ else 0, if pc x_2 + 1 = m.N then (m.cv M R x x_2) m.ψ else 0⟫ = ∑ x_1 ∈ range n, ∑ x_2 ∈ range n, ent 12 Y 0 (L x_1) 0 (L x_2) * …
    rw [lst2 (fun A => m.cv M R x A m.ψ) (null (u := (if x = 0 then 1 else m.b M R x) m.ψ) (k := dn - (if x % 2 = 1 then 1 else 0 : ℕ)) (by
      --> ⊢ m.Cnt (fun s => if s = 1 then 1 else 0) ((if x = 0 then 1 else m.b M R x) m.ψ) (↑dn - ↑(if x % 2 = 1 then 1 else 0))
      rw [if_neg (by omega), b_apply]; refine Cnt.sum _ _ fun p => ?_
      --> p : ℕ
      --> ⊢ m.Cnt (fun s => if s = 1 then 1 else 0) ((m.a (md p (x % 2))) m.ψ) (↑dn - ↑(if x % 2 = 1 then 1 else 0))
      simpa only [show md p (x % 2) % 2 = x % 2 by unfold md; omega] using c1.a (md p (x % 2))) (sub_le_self _ (Nat.cast_nonneg _)))]
    --> ⊢ (S2 n fun i j => ent 12 Y 0 (L i) 0 (L j) * ⟪(m.cv M R x (L i)) m.ψ, (m.cv M R x (L j)) m.ψ⟫) = …
    refine S2_congr fun i hi j hj => ?_
    --> i : ℕ;  hi : i < n;  j : ℕ;  hj : j < n
    --> ⊢ … = ent 12 Y 0 (L i) 0 (L j) * ⟪(m.b M R x) (v i), (m.b M R x) (v j)⟫
    have e (i) (hi : i < n) : m.cv M R x (L i) m.ψ = (-1 : ℝ) ^ (m.N - 1) • m.b M R x (v i) := by
      simp only [cv, show x ≠ 0 by omega, if_false, Module.End.mul_apply, b_apply, map_sum, map_smul, smul_sum]
      --> ⊢ ∑ x_1 ∈ range M, umT R (x / 2) x_1 • (m.φ (L i)) ((m.a (md x_1 (x % 2))) m.ψ) = ∑ x_1 ∈ range M, (-1) ^ (m.N - 1) • umT R (x / 2) x_1 • (m.a (md x_1 (x % 2))) (v i)
      refine sum_congr rfl fun p _ => ?_
      --> p : ℕ;  x✝ : p ∈ range M
      --> ⊢ umT R (x / 2) p • (m.φ (L i)) ((m.a (md p (x % 2))) m.ψ) = (-1) ^ (m.N - 1) • umT R (x / 2) p • (m.a (md p (x % 2))) (v i)
      by_cases hp : p < 6
      --> hp : p < 6
      · simp [umT, hp, show ¬x / 2 < 6 by omega]
      --> hp : ¬p < 6
      · rw [m.φ_out (by unfold md; omega), sgn_eq, ← pcL i hi, smul_comm]; /-> ⊢ (-1) ^ cnt (fun x => 1) 12 (L i).testBit • umT R (x / 2) p • (m.a (md p (x % 2))) ((m.φ (L i)) m.ψ) = (-1) ^ (pc (L i) + 1 - 1) • … -/ rfl
    rw [e i hi, e j hj, real_inner_smul_left, real_inner_smul_right, ← mul_assoc (_ ^ _), ← mul_pow]; /-> ⊢ ent 12 Y 0 (L i) 0 (L j) * ((-1 * -1) ^ (m.N - 1) * …) = ent 12 Y 0 (L i) 0 (L j) * ⟪(m.b M R x) (v i), (m.b M R x) (v j)⟫ -/ simp
  --> ⊢ … = ∑ x ∈ range n, ∑ x_1 ∈ range n, ent 12 Y 0 (L x) 0 (L x_1) * ⟪v x, v x_1⟫
  · simp only [sum_product]
    --> ⊢ ∑ x ∈ range (2 * 6), ∑ x_1 ∈ range 4096, ∑ x_2 ∈ range (2 * 6), ∑ x_3 ∈ range 4096, ent (2 * 6) Y x x_1 x_2 x_3 * ⟪m.cm R M 1 x x_1, m.cm R M 1 x_2 x_3⟫ = …
    rw [sum_eq_single_of_mem 0 (by simp) fun x hx ne => by simp [ent_junk (.inl ⟨ne, mem_range.1 hx⟩)],
      sum_congr rfl fun A _ => sum_eq_single_of_mem 0 (by simp) fun x hx ne => by simp [ent_junk (.inr ⟨ne, mem_range.1 hx⟩)]]
    --> ⊢ ∑ A ∈ range 4096, ∑ x ∈ range 4096, ent (2 * 6) Y 0 A 0 x * ⟪m.cm R M 1 0 A, m.cm R M 1 0 x⟫ = …
    simp only [cm, if_true, add_zero, Nat.reduceMul, cv, mul_one]; /-> ⊢ ∑ x ∈ range 4096, ∑ x_1 ∈ range 4096, ent 12 Y 0 x 0 x_1 * ⟪if pc x + 1 = m.N then (m.φ x) m.ψ else 0, if pc x_1 + 1 = m.N then (m.φ x_1) m.ψ else 0⟫ = … -/ exact lst2 _ (null c1 le_rfl)

end St
end Ry
end
end

-- Module Spin
section
/-! Amplitudes of determinants, and their relations in a state of pure spin. -/
set_option maxHeartbeats 200000
set_option autoImplicit false
noncomputable section
namespace Ry
open QM Numerics Finset Function CAR FockSpace Fock
open scoped RealInnerProductSpace

def amp : Fock →ₗ[ℝ] ℝ where
  toFun u := u.part 0 default
  map_add' _ _ := rfl
  map_smul' _ _ := rfl

theorem amp_apply (u : Fock) : amp u = u.part 0 default := rfl
def Deg (n : ℤ) (u : Fock) : Prop := ∀ k : ℕ, k ≠ n → ∀ z, u.part k z = 0

theorem Deg.inner {u : Fock} (h : Deg 0 u) (v : Fock) : ⟪u, v⟫ = amp u * amp v := by
  rw [inner_eq, tsum_eq_single 0 fun k hk => by simp [pairing, h k (by omega)], pairing, integral_unique]
  --> ⊢ volume.real Set.univ • (Vec.part u 0 default * Vec.part v 0 default) / ↑(Nat.factorial 0) = amp u * amp v
  simp [amp, Measure.real, volume_pi]
  --> ⊢ Vec.part u 0 default * Vec.part v 0 default = { toFun := fun u => Vec.part u 0 default, map_add' := amp._proof_1, map_smul' := amp._proof_2 } u * { toFun := fun u => Vec.part u 0 default, map_add' := amp._proof_1, map_smul' := amp._proof_2 } v
  exact congrArg₂ _ (congrArg _ (Subsingleton.elim _ _)) (congrArg _ (Subsingleton.elim _ _))

theorem deg_embed {N up} {ψ : Config N → ℝ} (h : Rapid ψ) : Deg N (embed up ψ) := fun k hk z => by
  --> ⊢ Vec.part (embed up ψ) k z = 0
  simp [embed, part_place (tame h), show k ≠ N by omega]

def spl {n} (F : (Fin n → Label × Space) → ℝ) (z : Fin n → Label × Space) : ℝ :=
  ∑ j, (if (z j).1 = ⟨0, 0⟩ then 1 else 0) * F (update z j (⟨1, 0⟩, (z j).2))
def Raise (u w : Fock) : Prop := ∀ n z, w.part n z = spl (u.part n) z

theorem Raise.destroy {u w} (h : Raise u w) {f} (hf : Rapid f) (s) : Raise (destroy s f u) (destroy s f w - dl s 0 • destroy 1 f u) := by
  intro n z
  --> n : ℕ;  z : Fin n → Label × Space  ⊢ Vec.part … n z = spl (Vec.part ((Fock.destroy s f) u) n) z
  have e (s) (v : Fock) (z : Fin n → _) : (Fock.destroy s f v).part n z = ∫ y, f y * v.part (n + 1) (Fin.cons (⟨s, 0⟩, y) z) := by
    rw [Fock.destroy, part_remove _ (tame_orbital _ hf), lower, integral_tag (volume_label _)]
  have i (s) (z : Fin n → _) : Integrable fun y => f y * u.part (n + 1) (Fin.cons (⟨s, 0⟩, y) z) :=
    ((tame hf).mul (((u.tame _).slice z).comp (measurable_prodMk_left))).2
  simp only [part_sub, part_smul, e, spl, ← integral_const_mul]
  --> ⊢ (∫ (y : Space), f y * Vec.part w (n + 1) (Fin.cons ({ spin := s, copy := 0 }, y) z)) - ∫ (a : Space), dl s 0 * (f a * Vec.part u (n + 1) (Fin.cons ({ spin := 1, copy := 0 }, a) z)) = ∑ x, ∫ (a : Space), (if (z x).1 = { spin := 0, copy := 0 } then 1 else 0) * (f a * Vec.part u (n + 1) (Fin.cons ({ spin := s, copy := 0 }, a) (update z x ({ spin := 1, copy := 0 }, (z x).2))))
  rw [sub_eq_iff_eq_add', ← integral_finsetSum _ fun j _ => (i _ _).const_mul _,
    ← integral_add ((i _ _).const_mul _) (integrable_finsetSum _ fun j _ => (i _ _).const_mul _)]
  --> ⊢ ∫ (y : Space), … = ∫ (a : Space), … + ∑ i, (if (z i).1 = { spin := 0, copy := 0 } then 1 else 0) * (f a * Vec.part u (n + 1) (Fin.cons ({ spin := s, copy := 0 }, a) (update z i ({ spin := 1, copy := 0 }, (z i).2))))
  congr 1; ext y
  --> y : Space
  --> ⊢ … = dl s 0 * (f y * Vec.part u (n + 1) (Fin.cons ({ spin := 1, copy := 0 }, y) z)) + ∑ i, … * (f y * Vec.part u (n + 1) (Fin.cons ({ spin := s, copy := 0 }, y) …))
  rw [h, spl, Fin.sum_univ_succ, mul_add, mul_sum]
  simp only [Fin.cons_zero, Fin.cons_succ, Fin.update_cons_zero, Fin.cons_update, Label.mk.injEq, and_true, dl, mul_left_comm (f y)]

theorem null_of {x : ℝ} {k : ℕ} (h : x = k * -x) : x = 0 := (mul_eq_zero.1 (by linarith : (k + 1 : ℝ) * x = 0)).resolve_left (by positivity)

theorem raise_embed {N up} {ψ : Config N → ℝ} (h : Rapid ψ) (p : PureSpin up ψ) : Raise (embed up ψ) 0 := by
  intro n z
  --> n : ℕ;  z : Fin n → Label × Space  ⊢ Vec.part 0 n z = spl (Vec.part (embed up ψ) n) z
  simp only [embed, spl, part_zero, part_smul, part_place (tame h), mul_left_comm _ (√_)⁻¹, ← mul_sum]
  --> ⊢ 0 = (√(symmetries N up))⁻¹ * ∑ i, (if (z i).1 = { spin := 0, copy := 0 } then 1 else 0) * Pi.single N (alt (withSpin up ψ)) n (update z i ({ spin := 1, copy := 0 }, (z i).2))
  refine (mul_eq_zero_of_right _ ?_).symm
  --> ⊢ ∑ i, (if (z i).1 = { spin := 0, copy := 0 } then 1 else 0) * Pi.single N (alt (withSpin up ψ)) n (update z i ({ spin := 1, copy := 0 }, (z i).2)) = 0
  rcases ne_or_eq n N with e | rfl
  --> e : n ≠ N
  · simp [e]
  --> ψ : Config n → ℝ  ⊢ ∑ i, … * Pi.single n (alt (withSpin up ψ)) n … = 0
  let F (j : Fin n) (z : Fin n → Label × Space) : ℝ := (if (z j).1 = ⟨0, 0⟩ then 1 else 0) * withSpin up ψ (update z j (⟨1, 0⟩, (z j).2))
  trans ∑ j, alt (F j) z
  --> ⊢ … = ∑ j, alt (F j) z
  · simp only [Pi.single_eq_same, alt, mul_sum]; rw [sum_comm, sum_comm (s := (univ : Finset (Fin n)))]
    --> ⊢ ∑ y, ∑ x, (if (z x).1 = { spin := 0, copy := 0 } then 1 else 0) * (parity y * withSpin up ψ (update z x ({ spin := 1, copy := 0 }, (z x).2) ∘ ⇑y)) = ∑ y, ∑ x, parity y * F x (z ∘ ⇑y)
    refine sum_congr rfl fun σ _ => (Fintype.sum_equiv σ _ _ fun j => ?_).symm
    --> σ : Equiv.Perm (Fin n);  x✝ : σ ∈ univ;  j : Fin n
    --> ⊢ parity σ * F j (z ∘ ⇑σ) = (if (z (σ j)).1 = { spin := 0, copy := 0 } then 1 else 0) * (parity σ * withSpin up ψ (update z (σ j) ({ spin := 1, copy := 0 }, (z (σ j)).2) ∘ ⇑σ))
    simp only [F, update_comp_equiv, Equiv.symm_apply_apply, comp_apply, mul_left_comm]
  --> ⊢ ∑ j, alt (F j) z = 0
  refine sum_eq_zero fun j _ => ?_
  --> j : Fin n;  x✝ : j ∈ univ
  have eF (z) : F j z = if up ≤ j.1 ∧ ∀ k, (z k).1 = update (labels up) j ⟨0, 0⟩ k then ψ (Prod.snd ∘ z) else 0 := by
    have : Prod.snd ∘ update z j (⟨1, 0⟩, (z j).2) = Prod.snd ∘ z := by funext k; /-> k : Fin n  ⊢ (Prod.snd ∘ update z j ({ spin := 1, copy := 0 }, (z j).2)) k = (Prod.snd ∘ z) k -/ by_cases e : k = j <;> simp [e]
    simp only [F, withSpin, tag, this, ite_mul, one_mul, zero_mul, ← ite_and]
    --> ⊢ (if (z j).1 = { spin := 0, copy := 0 } ∧ Prod.fst ∘ update z j ({ spin := 1, copy := 0 }, (z j).2) = labels up then ψ (Prod.snd ∘ z) else 0) = …
    refine if_congr ?_ rfl rfl
    --> ⊢ (z j).1 = { spin := 0, copy := 0 } ∧ Prod.fst ∘ update z j ({ spin := 1, copy := 0 }, (z j).2) = labels up ↔ up ≤ ↑j ∧ ∀ (k : Fin n), (z k).1 = update (labels up) j { spin := 0, copy := 0 } k
    rw [comp_update, update_eq_iff, ← funext_iff, eq_update_iff]
    --> ⊢ ((z j).1 = { spin := 0, copy := 0 } ∧ ({ spin := 1, copy := 0 }, (z j).2).1 = labels up j ∧ ∀ (x : Fin n), x ≠ j → (Prod.fst ∘ z) x = labels up x) ↔ up ≤ ↑j ∧ (z j).1 = { spin := 0, copy := 0 } ∧ ∀ (x : Fin n), x ≠ j → (z x).1 = labels up x
    simp only [labels, spin, comp_apply, Label.mk.injEq, and_true]; /-> ⊢ ((z j).1 = { spin := 0, copy := 0 } ∧ (1 = if ↑j < up then 0 else 1) ∧ ∀ (x : Fin n), x ≠ j → (z x).1 = { spin := if ↑x < up then 0 else 1, copy := 0 }) ↔ up ≤ ↑j ∧ (z j).1 = { spin := 0, copy := 0 } ∧ ∀ (x : Fin n), x ≠ j → (z x).1 = { spin := if ↑x < up then 0 else 1, copy := 0 } -/ grind
  by_cases hj : up ≤ j.1; swap
  --> hj : ¬up ≤ ↑j
  · simp [alt, eF, hj]
  --> hj : up ≤ ↑j
  have s (z) : F j z = ∑ i : Fin n with i.1 < up, F j (z ∘ Equiv.swap i j) := by
    rw [sum_congr rfl (g := fun i => if up ≤ j.1 ∧ ∀ k, (z k).1 = update (labels up) j ⟨0, 0⟩ k then ψ ((Prod.snd ∘ z) ∘ Equiv.swap i j) else 0),
      sum_ite_irrel, ← p j hj, sum_const_zero, eF]
    --> ⊢ ∀ x ∈ {i | ↑i < up}, F j (z ∘ ⇑(Equiv.swap x j)) = if up ≤ ↑j ∧ ∀ (k : Fin n), (z k).1 = update (labels up) j { spin := 0, copy := 0 } k then ψ ((Prod.snd ∘ z) ∘ ⇑(Equiv.swap x j)) else 0
    intro i hi
    --> i : Fin n;  hi : i ∈ {i | ↑i < up}
    --> ⊢ F j (z ∘ ⇑(Equiv.swap i j)) = if … then ψ ((Prod.snd ∘ z) ∘ ⇑(Equiv.swap i j)) else 0
    have hi := (mem_filter.1 hi).2
    --> hi : ↑i < up
    have : update (labels up) j ⟨0, 0⟩ i = update (labels up) j ⟨0, 0⟩ j := by simp [show i ≠ j by omega, labels, spin, hi]
    rw [eF]; refine if_congr (and_congr_right fun _ => (Equiv.swap i j).forall_congr fun k => ?_) rfl rfl
    --> k : Fin n
    --> ⊢ ((z ∘ ⇑(Equiv.swap i j)) k).1 = … ↔ (z ((Equiv.swap i j) k)).1 = update (labels up) j { spin := 0, copy := 0 } ((Equiv.swap i j) k)
    rw [Equiv.apply_swap_eq_self this]; /-> ⊢ … ↔ (z ((Equiv.swap i j) k)).1 = update (labels up) j { spin := 0, copy := 0 } k -/ rfl
  have : alt (F j) z = ∑ i : Fin n with i.1 < up, -alt (F j) z := by
    conv_lhs => rw [alt]; enter [2, σ]; rw [s, mul_sum]
    --> ⊢ ∑ σ, ∑ i with ↑i < up, parity σ * F j ((z ∘ ⇑σ) ∘ ⇑(Equiv.swap i j)) = ∑ i with ↑i < up, -alt (F j) z
    rw [sum_comm]; refine sum_congr rfl fun i hi => ?_
    --> i : Fin n;  hi : i ∈ {i | ↑i < up}
    --> ⊢ ∑ x, parity x * F j ((z ∘ ⇑x) ∘ ⇑(Equiv.swap i j)) = -alt (F j) z
    have hi := (mem_filter.1 hi).2
    --> hi : ↑i < up
    rw [alt, ← sum_neg_distrib]; refine Fintype.sum_equiv (Equiv.mulRight (Equiv.swap i j)) _ _ fun σ => ?_
    --> σ : Equiv.Perm (Fin n)
    --> ⊢ parity σ * F j ((z ∘ ⇑σ) ∘ ⇑(Equiv.swap i j)) = -(parity ((Equiv.mulRight (Equiv.swap i j)) σ) * F j (z ∘ ⇑((Equiv.mulRight (Equiv.swap i j)) σ)))
    simp [parity_mul, parity_swap, show i ≠ j by omega, comp_assoc]
  rw [sum_const, nsmul_eq_mul] at this
  --> this : alt (F j) z = ↑(#{i | ↑i < up}) * -alt (F j) z
  exact null_of this

namespace CAR
variable (m : CAR) {u w : Fock} {n : ℤ}

theorem deg_a (h : Deg n u) (p) : Deg (n - 1) (m.a p u) := fun k hk z => by
  --> ⊢ Vec.part ((m.a p) u) k z = 0
  obtain ⟨F, hF, e, -⟩ := m.real p
  --> F : Label × Space → ℝ;  hF : Tame F;  e : m.a p = remove F
  simp [e, part_remove _ hF, lower, h (k + 1) (by omega)]
theorem amp_c (p u) : amp (m.c p u) = 0 := by
  obtain ⟨F, hF, -, e⟩ := m.real p
  --> F : Label × Space → ℝ;  hF : Tame F;  e : m.c p = add F
  rw [amp_apply, e, part_add_zero _ hF]; /-> ⊢ 0 default = 0 -/ rfl
theorem deg_c (h : Deg n u) (p) : Deg (n + 1) (m.c p u) := fun k hk z => by
  --> ⊢ Vec.part ((m.c p) u) k z = 0
  obtain ⟨F, hF, -, e⟩ := m.real p
  --> F : Label × Space → ℝ;  hF : Tame F;  e : m.c p = add F
  cases k with
  --> hk : ↑0 ≠ n + 1;  z : Fin 0 → Label × Space  ⊢ Vec.part ((m.c p) u) 0 z = 0
  | zero => simp [e, part_add_zero _ hF]
  --> hk : ↑(k + 1) ≠ n + 1;  z : Fin (k + 1) → Label × Space  ⊢ Vec.part ((m.c p) u) (k + 1) z = 0
  | succ k => simp [e, part_add_succ _ hF, FockSpace.raise, tensor, h k (by omega)]
theorem deg_ph (h : Deg n u) (A k) : Deg (n - cnt (fun _ => 1) k A) (m.ph A k u) := by
  induction k with
  --> ⊢ Deg (n - ↑(cnt (fun x => 1) 0 A)) ((m.ph A 0) u)
  | zero => simpa [ph, cnt] using h
  | succ k ih =>
    --> ih : Deg (n - ↑(cnt (fun x => 1) k A)) ((m.ph A k) u)
    --> ⊢ Deg (n - ↑(cnt (fun x => 1) (k + 1) A)) ((m.ph A (k + 1)) u)
    rw [ph_succ, show cnt (fun _ => 1) (k + 1) A = cnt (fun _ => 1) k A + if A k then 1 else 0 from sum_range_succ _ _]; split
    --> h✝ : A k = true  ⊢ Deg (n - ↑(cnt (fun x => 1) k A + 1)) ((m.a k) ((m.ph A k) u))
    · simpa [sub_sub] using m.deg_a ih k
    --> h✝ : ¬A k = true  ⊢ Deg (n - ↑(cnt (fun x => 1) k A + 0)) ((m.a k) ((m.c k) ((m.ph A k) u)))
    · simpa using m.deg_a (m.deg_c ih k) k

theorem amp_succ (A k u) : amp (m.ph A (k + 1) u) = if A k then sgn k A * amp (m.ph A k (m.a k u)) else amp (m.ph A k u) := by
  rw [ph_succ]; split
  --> h✝ : A k = true  ⊢ amp ((m.a k) ((m.ph A k) u)) = sgn k A * amp ((m.ph A k) ((m.a k) u))
  · rw [m.ph_pass_a _ le_rfl, map_smul, smul_eq_mul, ← mul_assoc, sgn_sq, one_mul]
  --> h✝ : ¬A k = true  ⊢ amp ((m.a k) ((m.c k) ((m.ph A k) u))) = amp ((m.ph A k) u)
  · rw [m.ac_eq, map_sub, amp_c, sub_zero]

variable (M : ℕ) (f : ℕ → Space → ℝ)
/-- On `u`, the modes act as the orbitals `f`. -/
def Gd (u : Fock) : Prop := ∀ p < 2 * M, m.a p u = destroy (p % 2) (f (p / 2)) u

variable {m M f}
theorem a_destroy (p s g u) : m.a p (destroy s g u) = -destroy s g (m.a p u) := by
  obtain ⟨F, -, e, -⟩ := m.real p
  --> F : Label × Space → ℝ;  e : m.a p = remove F
  rw [e]; /-> ⊢ (remove F) ((destroy s g) u) = -(destroy s g) ((remove F) u) -/ exact remove_remove ..
theorem Gd.a (h : m.Gd M f u) (q) : m.Gd M f (m.a q u) := fun p hp => by rw [m.aa, h p hp, a_destroy, neg_neg]

theorem amp_rel (hf : ∀ p < M, Rapid (f p)) (k) (hk : k ≤ M) (gu : m.Gd M f u) (gw : m.Gd M f w) (h : Raise u w) (A) :
    amp (m.ph A (2 * k) w) = ∑ p ∈ range k, if A (2 * p) ∧ ¬A (2 * p + 1) then amp (m.ph (A ∘ Equiv.swap (2 * p) (2 * p + 1)) (2 * k) u) else 0 := by
  induction k generalizing u w with
  --> hk : 0 ≤ M  ⊢ amp ((m.ph A (2 * 0)) w) = ∑ p ∈ range 0, if … then amp ((m.ph … (2 * 0)) u) else 0
  | zero => simp [ph, amp_apply, h 0, spl]
  | succ k ih =>
    --> ih : ∀ {u w : Fock}, k ≤ M → m.Gd M f u → m.Gd M f w → Raise u w → amp ((m.ph A (2 * k)) w) = ∑ p ∈ range k, if A (2 * p) = true ∧ ¬A (2 * p + 1) = true then amp ((m.ph (A ∘ ⇑(Equiv.swap (2 * p) (2 * p + 1))) (2 * k)) u) else 0
    --> hk : k + 1 ≤ M
    --> ⊢ amp ((m.ph A (2 * (k + 1))) w) = ∑ p ∈ range (k + 1), if … then amp ((m.ph … (2 * (k + 1))) u) else 0
    have a0 {v} (g : m.Gd M f v) : m.a (2 * k) v = destroy 0 (f k) v := by simpa using g (2 * k) (by omega)
    have a1 {v} (g : m.Gd M f v) : m.a (2 * k + 1) v = destroy 1 (f k) v := by rw [g _ (by omega)]; /-> ⊢ (destroy ((2 * k + 1) % 2) (f ((2 * k + 1) / 2))) v = (destroy 1 (f k)) v -/ congr 3 <;> omega
    have up {u w} (gu : m.Gd M f u) (gw : m.Gd M f w) (h : Raise u w) := ih (by omega) (gu.a (2 * k)) (w := m.a (2 * k) w - m.a (2 * k + 1) u)
      (fun p hp => by rw [map_sub, map_sub, gw.a _ p hp, gu.a _ p hp]) (by rw [a0 gu, a0 gw, a1 gu]; /-> gu✝ : m.Gd M f u✝;  gw✝ : m.Gd M f w✝;  h✝ : Raise u✝ w✝  ⊢ Raise ((destroy 0 (f k)) u) ((destroy 0 (f k)) w - (destroy 1 (f k)) u) -/ simpa [dl] using h.destroy (hf k hk) 0)
    --> up : ∀ {u w : Fock}, m.Gd M f u → m.Gd M f w → Raise u w → amp ((m.ph A (2 * k)) ((m.a (2 * k)) w - (m.a (2 * k + 1)) u)) = ∑ p ∈ range k, if A (2 * p) = true ∧ ¬A (2 * p + 1) = true then amp ((m.ph (A ∘ ⇑(Equiv.swap (2 * p) (2 * p + 1))) (2 * k)) ((m.a (2 * k)) u)) else 0
    have dn : Raise (m.a (2 * k + 1) u) (m.a (2 * k + 1) w) := by rw [a1 gu, a1 gw]; /-> ⊢ Raise ((destroy 1 (f k)) u) ((destroy 1 (f k)) w) -/ simpa [dl] using h.destroy (hf k hk) 1
    let T (A : ℕ → Bool) (x y : Bool) (s : ℝ) (u : Fock) := if y then (if x then -(s * s) * amp (m.ph A (2 * k) (m.a (2 * k) (m.a (2 * k + 1) u)))
      else s * amp (m.ph A (2 * k) (m.a (2 * k + 1) u))) else if x then s * amp (m.ph A (2 * k) (m.a (2 * k) u)) else amp (m.ph A (2 * k) u)
    have two (A u) : amp (m.ph A (2 * (k + 1)) u) = T A (A (2 * k)) (A (2 * k + 1)) (sgn (2 * k) A) u := by
      rw [show 2 * (k + 1) = 2 * k + 1 + 1 from rfl]
      --> ⊢ amp ((m.ph A (2 * k + 1 + 1)) u) = T A (A (2 * k)) (A (2 * k + 1)) (sgn (2 * k) A) u
      simp only [amp_succ, T, sgn, prod_range_succ]; split_ifs <;> ring
    have old (p) (hp : p ∈ range k) : amp (m.ph (A ∘ Equiv.swap (2 * p) (2 * p + 1)) (2 * (k + 1)) u) =
        T (A ∘ Equiv.swap (2 * p) (2 * p + 1)) (A (2 * k)) (A (2 * k + 1)) (sgn (2 * k) A) u := by
      rw [mem_range] at hp
      --> hp : p < k
      rw [two, comp_apply, comp_apply, Equiv.swap_apply_of_ne_of_ne (by omega) (by omega), Equiv.swap_apply_of_ne_of_ne (by omega) (by omega)]
      --> ⊢ T … (A (2 * k)) (A (2 * k + 1)) (sgn (2 * k) …) u = T (A ∘ ⇑(Equiv.swap (2 * p) (2 * p + 1))) (A (2 * k)) (A (2 * k + 1)) (sgn (2 * k) A) u
      congr 1
      --> ⊢ sgn (2 * k) (A ∘ ⇑(Equiv.swap (2 * p) (2 * p + 1))) = sgn (2 * k) A
      exact Equiv.Perm.prod_comp (Equiv.swap (2 * p) (2 * p + 1)) _ (fun i => if A i then (-1 : ℝ) else 1) fun i hi => by
        --> i : ℕ;  hi : i ∈ {a | (Equiv.swap (2 * p) (2 * p + 1)) a ≠ a}  ⊢ i ∈ ↑(range (2 * k))
        simp only [Set.mem_setOf_eq, Equiv.swap_apply_ne_self_iff, coe_range, Set.mem_Iio] at hi ⊢; /-> hi : 2 * p ≠ 2 * p + 1 ∧ (i = 2 * p ∨ i = 2 * p + 1)  ⊢ i < 2 * k -/ omega
    have low (i) (hi : i < 2 * k) : (A ∘ Equiv.swap (2 * k) (2 * k + 1)) i = A i := by rw [comp_apply, Equiv.swap_apply_of_ne_of_ne (by omega) (by omega)]
    have e1 (j) (hj : j ≤ 2 * k) : m.ph (A ∘ Equiv.swap (2 * k) (2 * k + 1)) j = m.ph A j := by
      induction j with
      --> hj : 0 ≤ 2 * k  ⊢ m.ph (A ∘ ⇑(Equiv.swap (2 * k) (2 * k + 1))) 0 = m.ph A 0
      | zero => rfl
      --> ih : j ≤ 2 * k → m.ph (A ∘ ⇑(Equiv.swap (2 * k) (2 * k + 1))) j = m.ph A j;  hj : j + 1 ≤ 2 * k
      --> ⊢ m.ph (A ∘ ⇑(Equiv.swap (2 * k) (2 * k + 1))) (j + 1) = m.ph A (j + 1)
      | succ j ih => rw [ph, ph, ih (by omega), low j hj]
    have e2 : sgn (2 * k) (A ∘ Equiv.swap (2 * k) (2 * k + 1)) = sgn (2 * k) A := prod_congr rfl fun i hi => by rw [low i (mem_range.1 hi)]
    rw [sum_range_succ, sum_congr rfl fun p hp => by rw [old p hp], two, two]
    --> ⊢ T A (A (2 * k)) (A (2 * k + 1)) (sgn (2 * k) A) w = (∑ p ∈ range k, if … then T … (A (2 * k)) (A (2 * k + 1)) (sgn (2 * k) A) u else 0) + if A (2 * k) = true ∧ ¬A (2 * k + 1) = true then T (A ∘ ⇑(Equiv.swap (2 * k) (2 * k + 1))) ((A ∘ ⇑(Equiv.swap (2 * k) (2 * k + 1))) (2 * k)) ((A ∘ ⇑(Equiv.swap (2 * k) (2 * k + 1))) (2 * k + 1)) (sgn (2 * k) (A ∘ ⇑(Equiv.swap (2 * k) (2 * k + 1)))) u else 0
    simp only [T, e1 _ le_rfl, e2, comp_apply, Equiv.swap_apply_left, Equiv.swap_apply_right]
    have z (c : Prop) [Decidable c] (a b : ℝ) : (if c then a * b else 0) = a * if c then b else 0 := by simp
    cases A (2 * k) <;> cases A (2 * k + 1) <;>
      simp only [Bool.false_eq_true, if_true, if_false, false_and, not_true, and_false, not_false_eq_true, and_self, add_zero, z, ← mul_sum]
    --> ⊢ amp ((m.ph A (2 * k)) w) = ∑ x ∈ range k, if A (2 * x) = true ∧ ¬A (2 * x + 1) = true then amp ((m.ph (A ∘ ⇑(Equiv.swap (2 * x) (2 * x + 1))) (2 * k)) u) else 0
    · exact ih (by omega) gu gw h
    --> ⊢ sgn (2 * k) A * amp ((m.ph A (2 * k)) ((m.a (2 * k + 1)) w)) = (sgn (2 * k) A * ∑ i ∈ range k, if A (2 * i) = true ∧ ¬A (2 * i + 1) = true then amp ((m.ph (A ∘ ⇑(Equiv.swap (2 * i) (2 * i + 1))) (2 * k)) ((m.a (2 * k + 1)) u)) else 0) + sgn (2 * k) A * 0
    · rw [ih (by omega) (gu.a _) (gw.a _) dn, mul_zero, add_zero]
    --> ⊢ sgn (2 * k) A * amp ((m.ph A (2 * k)) ((m.a (2 * k)) w)) = (sgn (2 * k) A * ∑ i ∈ range k, if A (2 * i) = true ∧ ¬A (2 * i + 1) = true then amp ((m.ph (A ∘ ⇑(Equiv.swap (2 * i) (2 * i + 1))) (2 * k)) ((m.a (2 * k)) u)) else 0) + sgn (2 * k) A * amp ((m.ph A (2 * k)) ((m.a (2 * k + 1)) u))
    · rw [← up gu gw h, map_sub, map_sub]; /-> ⊢ … = sgn (2 * k) A * (amp ((m.ph A (2 * k)) ((m.a (2 * k)) w)) - …) + sgn (2 * k) A * amp ((m.ph A (2 * k)) ((m.a (2 * k + 1)) u)) -/ ring
    --> ⊢ -(sgn (2 * k) A * sgn (2 * k) A) * amp ((m.ph A (2 * k)) ((m.a (2 * k)) ((m.a (2 * k + 1)) w))) = (-(sgn (2 * k) A * sgn (2 * k) A) * ∑ i ∈ range k, if A (2 * i) = true ∧ ¬A (2 * i + 1) = true then amp ((m.ph (A ∘ ⇑(Equiv.swap (2 * i) (2 * i + 1))) (2 * k)) ((m.a (2 * k)) ((m.a (2 * k + 1)) u))) else 0) + -(sgn (2 * k) A * sgn (2 * k) A) * 0
    · rw [← up (gu.a _) (gw.a _) dn, a2, sub_zero, mul_zero, add_zero]

theorem cv_rel (hf : ∀ p < M, Rapid (f p)) (hM : 6 ≤ M) (gu : m.Gd M f u) (h : Raise u 0) (R) {K y B} (hy : y < 2 * K) (hy' : y = 0 ∨ 12 ≤ y) (hB : B < 4096) :
    ∑ I ∈ range (2 * K) ×ˢ range 4096, relT y B I.1 I.2 * amp (m.cv M R I.1 I.2 u) = 0 := by
  have g0 : m.Gd M f 0 := fun _ _ => by simp
  have mask {p} (hp : p < 6) (c : B.testBit (2 * p) ∧ ¬B.testBit (2 * p + 1)) : B + 4 ^ p < 4096 ∧ (B + 4 ^ p).testBit = B.testBit ∘ Equiv.swap (2 * p) (2 * p + 1) := by
    have e : B + 4 ^ p = flp (2 * p + 1) (flp (2 * p) B) := by
      have := flp_sub c.1
      --> this : flp (2 * p) B + 2 ^ (2 * p) = B
      rw [flp_add (p := 2 * p + 1) (by simpa [bit_flp] using c.2), show 4 ^ p = 2 ^ (2 * p) from (pow_mul 2 2 p).symm]; /-> ⊢ B + 2 ^ (2 * p) = flp (2 * p) B + 2 ^ (2 * p + 1) -/ omega
    rw [e]; refine ⟨flp_lt (by omega) (flp_lt (by omega) hB), funext fun i => ?_⟩
    --> i : ℕ
    --> ⊢ (flp (2 * p + 1) (flp (2 * p) B)).testBit i = (B.testBit ∘ ⇑(Equiv.swap (2 * p) (2 * p + 1))) i
    simp only [bit_flp, comp_apply, Equiv.swap_apply_def, update_apply]; /-> ⊢ (if i = 2 * p + 1 then !if 2 * p + 1 = 2 * p then !B.testBit (2 * p) else B.testBit (2 * p + 1) else if i = 2 * p then !B.testBit (2 * p) else B.testBit i) = B.testBit (if i = 2 * p then 2 * p + 1 else if i = 2 * p + 1 then 2 * p else i) -/ split_ifs <;> simp_all
  let X : Fock →ₗ[ℝ] ℝ := ∑ p ∈ range 6, if B.testBit (2 * p) ∧ ¬B.testBit (2 * p + 1) then amp ∘ₗ m.φ (B + 4 ^ p) else 0
  have eX (v) : X v = ∑ p ∈ range 6, if B.testBit (2 * p) ∧ ¬B.testBit (2 * p + 1) then amp (m.φ (B + 4 ^ p) v) else 0 := by
    simp only [X, LinearMap.sum_apply]; /-> ⊢ ∑ d ∈ range 6, (if B.testBit (2 * d) = true ∧ ¬B.testBit (2 * d + 1) = true then amp ∘ₗ m.φ (B + 4 ^ d) else 0) v = … -/ exact sum_congr rfl fun _ _ => by split <;> rfl
  have key {u w} (gu : m.Gd M f u) (gw : m.Gd M f w) (h : Raise u w) : X u = amp (m.φ B w) := by
    rw [φ_def, amp_rel hf 6 hM gu gw h, eX]; refine sum_congr rfl fun p hp => ?_
    --> p : ℕ;  hp : p ∈ range 6
    --> ⊢ (if B.testBit (2 * p) = true ∧ ¬B.testBit (2 * p + 1) = true then amp ((m.φ (B + 4 ^ p)) u) else 0) = if B.testBit (2 * p) = true ∧ ¬B.testBit (2 * p + 1) = true then amp ((m.ph (B.testBit ∘ ⇑(Equiv.swap (2 * p) (2 * p + 1))) (2 * 6)) u) else 0
    split_ifs with c; swap; /-> c : ¬(B.testBit (2 * p) = true ∧ ¬B.testBit (2 * p + 1) = true)  ⊢ 0 = 0 -/ rfl
    --> c : B.testBit (2 * p) = true ∧ ¬B.testBit (2 * p + 1) = true
    --> ⊢ amp ((m.φ (B + 4 ^ p)) u) = amp ((m.ph (B.testBit ∘ ⇑(Equiv.swap (2 * p) (2 * p + 1))) (2 * 6)) u)
    rw [φ_def, (mask (mem_range.1 hp) c).2]
  clear_value X
  trans X (if y = 0 then u else m.b M R y u) + if 12 ≤ y ∧ y % 2 = 0 then amp (m.φ B (m.b M R (y + 1) u)) else 0
  --> ⊢ … = X (if y = 0 then u else (m.b M R y) u) + if 12 ≤ y ∧ y % 2 = 0 then amp ((m.φ B) ((m.b M R (y + 1)) u)) else 0
  · simp only [relT, Nat.cast_add, add_mul, sum_add_distrib]; congr 1
    --> ⊢ ∑ x ∈ range (2 * K) ×ˢ range 4096, ↑(if x.1 = y then ∑ p ∈ range 6, if bitT (2 * p) B = 1 ∧ bitT (2 * p + 1) B ≠ 1 ∧ x.2 = B + 4 ^ p then 1 else 0 else 0) * amp ((m.cv M R x.1 x.2) u) = …
    · rw [sum_product, sum_eq_single_of_mem y (mem_range.2 hy) fun x _ ne => by simp only [if_neg ne, Nat.cast_zero, zero_mul, sum_const_zero], eX]
      --> ⊢ ∑ y_1 ∈ range 4096, ↑(if (y, y_1).1 = y then ∑ p ∈ range 6, if bitT (2 * p) B = 1 ∧ bitT (2 * p + 1) B ≠ 1 ∧ (y, y_1).2 = B + 4 ^ p then 1 else 0 else 0) * amp ((m.cv M R (y, y_1).1 (y, y_1).2) u) = ∑ p ∈ range 6, if B.testBit (2 * p) = true ∧ ¬B.testBit (2 * p + 1) = true then amp ((m.φ (B + 4 ^ p)) …) else 0
      simp only [if_true, Nat.cast_sum, sum_mul]; rw [sum_comm]; refine sum_congr rfl fun p hp => ?_
      --> p : ℕ;  hp : p ∈ range 6
      --> ⊢ ∑ x ∈ range 4096, ↑(if bitT (2 * p) B = 1 ∧ bitT (2 * p + 1) B ≠ 1 ∧ x = B + 4 ^ p then 1 else 0) * amp ((m.cv M R y x) u) = …
      simp only [Ne, bitT_iff, ← and_assoc]
      --> ⊢ ∑ x ∈ range 4096, ↑(if (B.testBit (2 * p) = true ∧ ¬B.testBit (2 * p + 1) = true) ∧ x = B + 4 ^ p then 1 else 0) * amp ((m.cv M R y x) u) = …
      by_cases c : B.testBit (2 * p) ∧ ¬B.testBit (2 * p + 1)
      --> c : B.testBit (2 * p) = true ∧ ¬B.testBit (2 * p + 1) = true
      · rw [if_pos c, sum_eq_single_of_mem _ (mem_range.2 (mask (mem_range.1 hp) c).1) fun x _ ne => by simp [ne], if_pos ⟨c, rfl⟩, Nat.cast_one, one_mul, cv]
        --> ⊢ amp ((m.φ (B + 4 ^ p) * if y = 0 then 1 else m.b M R y) u) = …
        split <;> rfl
      --> c : ¬(B.testBit (2 * p) = true ∧ ¬B.testBit (2 * p + 1) = true)
      · simp only [c, false_and, if_false, Nat.cast_zero, zero_mul, sum_const_zero]
    --> ⊢ ∑ x ∈ range (2 * K) ×ˢ range 4096, ↑(if 12 ≤ y ∧ y % 2 = 0 ∧ x.1 = y + 1 ∧ x.2 = B then 1 else 0) * amp ((m.cv M R x.1 x.2) u) = …
    · by_cases c : 12 ≤ y ∧ y % 2 = 0
      --> c : 12 ≤ y ∧ y % 2 = 0
      · rw [sum_eq_single_of_mem (y + 1, B) (by simp only [mem_product, mem_range]; omega) fun x _ ne => by rw [if_neg (by grind)]; /-> x : ℕ × ℕ;  x✝ : x ∈ range (2 * K) ×ˢ range 4096;  ne : x ≠ (y + 1, B)  ⊢ ↑0 * amp ((m.cv M R x.1 x.2) u) = 0 -/ simp]
        --> ⊢ ↑(if 12 ≤ y ∧ y % 2 = 0 ∧ (y + 1, B).1 = y + 1 ∧ (y + 1, B).2 = B then 1 else 0) * amp ((m.cv M R (y + 1, B).1 (y + 1, B).2) u) = …
        simp [c, cv]
      --> c : ¬(12 ≤ y ∧ y % 2 = 0)
      · rw [if_neg c]; /-> ⊢ ∑ x ∈ range (2 * K) ×ˢ range 4096, ↑(if 12 ≤ y ∧ y % 2 = 0 ∧ x.1 = y + 1 ∧ x.2 = B then 1 else 0) * amp ((m.cv M R x.1 x.2) u) = 0 -/ exact sum_eq_zero fun _ _ => by rw [if_neg (by tauto)]; /-> x✝¹ : ℕ × ℕ;  x✝ : x✝¹ ∈ range (2 * K) ×ˢ range 4096  ⊢ ↑0 * amp ((m.cv M R x✝¹.1 x✝¹.2) u) = 0 -/ simp
  --> ⊢ (X (if y = 0 then u else (m.b M R y) u) + if 12 ≤ y ∧ y % 2 = 0 then amp ((m.φ B) ((m.b M R (y + 1)) u)) else 0) = 0
  rcases hy' with rfl | c
  --> hy : 0 < 2 * K
  --> ⊢ (X (if 0 = 0 then u else (m.b M R 0) u) + if 12 ≤ 0 ∧ 0 % 2 = 0 then amp ((m.φ B) ((m.b M R (0 + 1)) u)) else 0) = 0
  · simp [key gu g0 h]
  --> c : 12 ≤ y
  have one (p) (hp : p ∈ range M) : X (m.a (md p (y % 2)) u) = -dl (y % 2) 0 * amp (m.φ B (m.a (md p 1) u)) := by
    rw [mem_range] at hp
    --> hp : p < M
    have a (s) (hs : s < 2) : m.a (md p s) u = destroy s (f p) u := by rw [gu _ (by unfold md; omega)]; unfold md; /-> ⊢ (destroy ((2 * p + s) % 2) (f ((2 * p + s) / 2))) u = (destroy s (f p)) u -/ congr 3 <;> omega
    rw [key (gu.a _) (w := -dl (y % 2) 0 • m.a (md p 1) u) (fun q hq => by rw [map_smul, map_smul, gu.a _ q hq])
      (by rw [a _ (by omega), a 1 one_lt_two]; simpa using h.destroy (hf p hp) (y % 2)), map_smul, map_smul]; /-> ⊢ -dl (y % 2) 0 • amp ((m.φ B) ((m.a (md p 1)) u)) = -dl (y % 2) 0 * amp ((m.φ B) ((m.a (md p 1)) u)) -/ rfl
  simp only [if_neg (show y ≠ 0 by omega), b_apply, map_sum, map_smul, smul_eq_mul]
  --> ⊢ (∑ x ∈ range M, umT R (y / 2) x * X ((m.a (md x (y % 2))) u) + if 12 ≤ y ∧ y % 2 = 0 then ∑ x ∈ range M, umT R ((y + 1) / 2) x * amp ((m.φ B) ((m.a (md x ((y + 1) % 2))) u)) else 0) = 0
  rw [sum_congr rfl fun p hp => by rw [one p hp]]
  --> ⊢ (∑ p ∈ range M, umT R (y / 2) p * (-dl (y % 2) 0 * amp ((m.φ B) ((m.a (md p 1)) u))) + …) = 0
  by_cases e : y % 2 = 0
  --> e : y % 2 = 0
  · simp [c, e, dl, show (y + 1) / 2 = y / 2 by omega, show (y + 1) % 2 = 1 by omega]
  --> e : ¬y % 2 = 0
  · simp [dl, e]

end CAR

structure FciData where
  (N up M K n n1 nb nr nx : ℕ)
  (Lx LA L1 blk off sz Ry RB rb zb : ℕ → ℕ)
  (R z : ℕ → ℕ → ℝ)
  (Ya Yb Y1 : Ten)

namespace FciData
variable (d : FciData)
def rel (I j : ℕ) : ℕ := relT (d.Ry j) (d.RB j) (d.Lx I) (d.LA I)
def H (I J : ℕ) : ℝ := St.fullM d.K (spinT d.Ya d.Yb) (spinT d.Y1 fun _ _ _ _ => 0) (d.Lx I) (d.LA I) (d.Lx J) (d.LA J)
def T (I J : ℕ) : ℝ := d.H I J + ((20 * ∑ j ∈ range d.nr, d.rel I j * d.rel J j : ℕ) : ℝ) + ∑ j ∈ range d.nx, if d.zb j = d.blk I then d.z I j * d.z J j else 0
def OK : Prop := (6 ≤ d.K ∧ 6 ≤ d.M ∧ d.up ≤ d.N) ∧
  (psd d.K fun k l => dl k l - ∑ p ∈ range d.M, umT d.R k p * umT d.R l p + if k = l ∧ k < 6 then 1 else 0) ∧
  (∀ i < d.n1, d.L1 i < 4096) ∧ (∀ A < 4096, ∑ i ∈ range d.n1, (if d.L1 i = A then 1 else 0) = if spT 0 A + spT 1 A + 1 = d.N ∧ spT 1 A ≤ d.N - d.up then 1 else 0) ∧
  (psd d.n1 fun i j => ent' 12 (spinT d.Y1 fun _ _ _ _ => 0) 0 (d.L1 i) 0 (d.L1 j)) ∧
  (∀ i < d.n, d.Lx i < 2 * d.K ∧ d.LA i < 4096 ∧ d.blk i < d.nb ∧ d.off (d.blk i) ≤ i ∧ i - d.off (d.blk i) < d.sz (d.blk i)) ∧
  (∀ x < 2 * d.K, ∀ A < 4096, ∑ i ∈ range d.n, (if d.Lx i = x ∧ d.LA i = A then 1 else 0) =
    if (x = 0 ∨ 12 ≤ x) ∧ spT 0 A + spT 1 A + (if x = 0 then 0 else 1) = d.N ∧ spT 1 A + x % 2 + d.up = d.N then 1 else 0) ∧
  (∀ j < d.nr, d.Ry j < 2 * d.K ∧ (d.Ry j = 0 ∨ 12 ≤ d.Ry j) ∧ d.RB j < 4096 ∧ ∀ i < d.n, d.rb j = d.blk i ∨ d.rel i j = 0) ∧
  (∀ j < d.nx, ∀ i < d.n, d.zb j = d.blk i ∨ d.z i j = 0) ∧
  (∀ i < d.n, ∀ j < d.n, d.blk i = d.blk j ∨ d.H i j = 0) ∧
  (∀ b < d.nb, psd (d.sz b) fun i j => d.T (d.off b + i) (d.off b + j)) ∧ True

/-- The functionals that vanish on the state. -/
def excl (m : CAR) (j : ℕ) : Fock →ₗ[ℝ] ℝ := ∑ i ∈ range d.n, d.z i j • amp ∘ₗ m.cv d.M d.R (d.Lx i) (d.LA i)

theorem pos (h : d.OK) (m : St) (hN : m.N = d.N) (dg : Deg m.N m.ψ)
    (c0 : m.Cnt (fun s => if s = 0 then 1 else 0) m.ψ d.up) (c1 : m.Cnt (fun s => if s = 1 then 1 else 0) m.ψ (d.N - d.up : ℕ))
    {f} (hf : ∀ p < d.M, Rapid (f p)) (gd : m.Gd d.M f m.ψ) (rs : 0 < d.nr → Raise m.ψ 0) (ex : ∀ j < d.nx, d.excl m.toCAR j m.ψ = 0) :
    0 ≤ m.v2 d.M (fun k p q r t => sel 0 0 (k + 0) (modelT d.K d.R d.Ya d.Yb p q r t)) +
      m.v2 d.M fun k p q r t => sel 1 1 (k + 0) (modelT 6 d.R d.Y1 (fun _ _ _ _ => 0) p q r t) := by
  obtain ⟨⟨hK, hM, hup⟩, hR, l1, l1', p1, hL, hc, hr, hz, hH, hT, -⟩ := h
  --> hK : 6 ≤ d.K;  hM : 6 ≤ d.M;  hup : d.up ≤ d.N
  --> hR : psd d.K fun k l => dl k l - ∑ p ∈ range d.M, umT d.R k p * umT d.R l p + if k = l ∧ k < 6 then 1 else 0
  --> l1 : ∀ i < d.n1, d.L1 i < 4096
  --> l1' : ∀ A < 4096, (∑ i ∈ range d.n1, if d.L1 i = A then 1 else 0) = if spT 0 A + spT 1 A + 1 = d.N ∧ spT 1 A ≤ d.N - d.up then 1 else 0
  --> p1 : psd d.n1 fun i j => ent' 12 (spinT d.Y1 fun x x_1 x_2 x_3 => 0) 0 (d.L1 i) 0 (d.L1 j)
  --> hL : ∀ i < d.n, d.Lx i < 2 * d.K ∧ d.LA i < 4096 ∧ d.blk i < d.nb ∧ d.off (d.blk i) ≤ i ∧ i - d.off (d.blk i) < d.sz (d.blk i)
  --> hc : ∀ x < 2 * d.K, ∀ A < 4096, (∑ i ∈ range d.n, if d.Lx i = x ∧ d.LA i = A then 1 else 0) = if (x = 0 ∨ 12 ≤ x) ∧ (spT 0 A + spT 1 A + if x = 0 then 0 else 1) = d.N ∧ spT 1 A + x % 2 + d.up = d.N then 1 else 0
  --> hr : ∀ j < d.nr, d.Ry j < 2 * d.K ∧ (d.Ry j = 0 ∨ 12 ≤ d.Ry j) ∧ d.RB j < 4096 ∧ ∀ i < d.n, d.rb j = d.blk i ∨ d.rel i j = 0
  --> hz : ∀ j < d.nx, ∀ i < d.n, d.zb j = d.blk i ∨ d.z i j = 0
  --> hH : ∀ i < d.n, ∀ j < d.n, d.blk i = d.blk j ∨ d.H i j = 0
  --> hT : ∀ b < d.nb, psd (d.sz b) fun i j => d.T (d.off b + i) (d.off b + j)
  refine le_trans ?_ (m.model_ge d.R hK hM d.Ya d.Yb d.Y1 d.L1 c1 hR l1 (by rw [hN]; exact l1') p1)
  --> ⊢ 0 ≤ ∑ I ∈ range (2 * d.K) ×ˢ range 4096, ∑ J ∈ range (2 * d.K) ×ˢ range 4096, St.fullM d.K (spinT d.Ya d.Yb) (spinT d.Y1 fun x x_1 x_2 x_3 => 0) I.1 I.2 J.1 J.2 * ⟪m.cm d.R d.M 0 I.1 I.2, m.cm d.R d.M 0 J.1 J.2⟫
  let α (I : ℕ × ℕ) := amp (m.cv d.M d.R I.1 I.2 m.ψ)
  have deg (x A) : Deg (m.N - (if x = 0 then 0 else 1 : ℕ) - pc A) (m.cv d.M d.R x A m.ψ) := by
    rw [cv, Module.End.mul_apply, φ_def]; refine m.deg_ph ?_ _ _
    --> ⊢ Deg (↑m.N - ↑(if x = 0 then 0 else 1)) ((if x = 0 then 1 else m.b d.M d.R x) m.ψ)
    split_ifs
    --> h✝ : x = 0  ⊢ Deg (↑m.N - ↑0) (1 m.ψ)
    · simpa using dg
    --> h✝ : ¬x = 0  ⊢ Deg (↑m.N - ↑1) ((m.b d.M d.R x) m.ψ)
    · intro k hk z; /-> k : ℕ;  hk : ↑k ≠ ↑m.N - ↑1;  z : Fin k → Label × Space  ⊢ Vec.part ((m.b d.M d.R x) m.ψ) k z = 0 -/ simp [b_apply, part_sum, m.deg_a dg _ k hk]
  have a0 (x A) (c : pc A + (if x = 0 then 0 else 1) + 0 ≠ m.N) : α (x, A) = 0 := deg x A 0 (by omega) _
  have inn (x A y B) : ⟪m.cm d.R d.M 0 x A, m.cm d.R d.M 0 y B⟫ = α (x, A) * α (y, B) := by
    unfold St.cm
    --> ⊢ ⟪if (pc A + if x = 0 then 0 else 1) + 0 = m.N then (m.cv d.M d.R x A) m.ψ else 0, if (pc B + if y = 0 then 0 else 1) + 0 = m.N then (m.cv d.M d.R y B) m.ψ else 0⟫ = α (x, A) * α (y, B)
    by_cases c : pc A + (if x = 0 then 0 else 1) + 0 = m.N; swap
    --> c : ¬(pc A + if x = 0 then 0 else 1) + 0 = m.N
    · rw [if_neg c, a0 x A c]; /-> ⊢ ⟪0, if (pc B + if y = 0 then 0 else 1) + 0 = m.N then (m.cv d.M d.R y B) m.ψ else 0⟫ = 0 * α (y, B) -/ simp
    --> c : (pc A + if x = 0 then 0 else 1) + 0 = m.N
    by_cases e : pc B + (if y = 0 then 0 else 1) + 0 = m.N; swap
    --> e : ¬(pc B + if y = 0 then 0 else 1) + 0 = m.N
    · rw [if_neg e, a0 y B e]; /-> ⊢ ⟪if (pc A + if x = 0 then 0 else 1) + 0 = m.N then (m.cv d.M d.R x A) m.ψ else 0, 0⟫ = α (x, A) * 0 -/ simp
    --> e : (pc B + if y = 0 then 0 else 1) + 0 = m.N
    rw [if_pos c, if_pos e]; /-> ⊢ ⟪(m.cv d.M d.R x A) m.ψ, (m.cv d.M d.R y B) m.ψ⟫ = α (x, A) * α (y, B) -/ exact Deg.inner (by convert deg x A; omega) _
  let P (I : ℕ × ℕ) := (I.1 = 0 ∨ 12 ≤ I.1) ∧ spT 0 I.2 + spT 1 I.2 + (if I.1 = 0 then 0 else 1) = d.N ∧ spT 1 I.2 + I.1 % 2 + d.up = d.N
  have aP (I : ℕ × ℕ) (v : I.1 = 0 ∨ 12 ≤ I.1) (np : ¬P I) : α I = 0 := by
    obtain ⟨x, A⟩ := I
    --> x A : ℕ;  v : (x, A).1 = 0 ∨ 12 ≤ (x, A).1;  np : ¬P (x, A)  ⊢ α (x, A) = 0
    by_cases c : pc A + (if x = 0 then 0 else 1) + 0 = m.N; swap
    --> c : ¬(pc A + if x = 0 then 0 else 1) + 0 = m.N
    · exact a0 x A c
    --> c : (pc A + if x = 0 then 0 else 1) + 0 = m.N
    by_contra ne
    --> ne : ¬α (x, A) = 0  ⊢ False
    have le (s k : ℕ) (cs : m.Cnt (fun t => if t = s then 1 else 0) m.ψ k) : spT s A + (if x = 0 then 0 else if x % 2 = s then 1 else 0) ≤ k := by
      have : m.Cnt (fun t => if t = s then 1 else 0) ((if x = 0 then 1 else m.b d.M d.R x) m.ψ) (k - (if x = 0 then 0 else if x % 2 = s then 1 else 0 : ℕ)) := by
        by_cases x0 : x = 0
        --> x0 : x = 0
        · simpa [x0] using cs
        --> x0 : ¬x = 0
        rw [if_neg x0, if_neg x0, b_apply]; refine Cnt.sum _ _ fun p => ?_
        --> p : ℕ
        --> ⊢ m.Cnt (fun t => if t = s then 1 else 0) ((m.a (md p (x % 2))) m.ψ) (↑k - ↑(if x % 2 = s then 1 else 0))
        simpa only [show md p (x % 2) % 2 = x % 2 by unfold md; omega] using cs.a (md p (x % 2))
      by_contra! lt
      --> lt : k < spT s A + if x = 0 then 0 else if x % 2 = s then 1 else 0  ⊢ False
      refine ne (mul_self_eq_zero.1 ((inn x A x A).symm.trans ?_))
      --> ⊢ ⟪m.cm d.R d.M 0 x A, m.cm d.R d.M 0 x A⟫ = 0
      rw [St.cm, if_pos c]; refine (m.φ_cnt this A).null ?_ _
      --> ⊢ ↑k - ↑(if x = 0 then 0 else if x % 2 = s then 1 else 0) - ↑(cnt (fun t => if t = s then 1 else 0) 12 A.testBit) < 0
      rw [show cnt _ 12 A.testBit = spT s A by simp only [cnt, spT, bitT_iff], sub_sub, sub_neg, add_comm]; /-> ⊢ ↑k < ↑(spT s A) + ↑(if x = 0 then 0 else if x % 2 = s then 1 else 0) -/ exact_mod_cast lt
    have l0 := le 0 _ c0; have l1 := le 1 _ c1
    --> l0 : (spT 0 A + if x = 0 then 0 else if x % 2 = 0 then 1 else 0) ≤ d.up
    --> l1 : (spT 1 A + if x = 0 then 0 else if x % 2 = 1 then 1 else 0) ≤ d.N - d.up
    rw [pc_eq] at c
    --> c : (spT 0 A + spT 1 A + if x = 0 then 0 else 1) + 0 = m.N
    refine np ⟨v, ?_⟩; dsimp only; /-> ⊢ (spT 0 A + spT 1 A + if x = 0 then 0 else 1) = d.N ∧ spT 1 A + x % 2 + d.up = d.N -/ split_ifs at l0 l1 c ⊢ <;> omega
  have lst (g : ℕ × ℕ → ℝ) (hg : ∀ I : ℕ × ℕ, I.1 ≠ 0 ∧ I.1 < 12 → g I = 0) :
      ∑ I ∈ range (2 * d.K) ×ˢ range 4096, g I * α I = ∑ i ∈ range d.n, g (d.Lx i, d.LA i) * α (d.Lx i, d.LA i) := by
    refine .trans (sum_congr rfl fun I _ => ?_) (sum_listed (S := range (2 * d.K) ×ˢ range 4096) (P := P) (L := fun i => (d.Lx i, d.LA i))
      (fun i hi => mem_product.2 ⟨mem_range.2 (hL i hi).1, mem_range.2 (hL i hi).2.1⟩) (fun I hI => ?_) fun I => g I * α I)
    --> I : ℕ × ℕ;  x✝ : I ∈ range (2 * d.K) ×ˢ range 4096  ⊢ g I * α I = if P I then g I * α I else 0
    · split_ifs with c; /-> c : P I  ⊢ g I * α I = g I * α I -/ rfl
      --> c : ¬P I  ⊢ g I * α I = 0
      by_cases v : I.1 = 0 ∨ 12 ≤ I.1
      --> v : I.1 = 0 ∨ 12 ≤ I.1
      · rw [aP I v c, mul_zero]
      --> v : ¬(I.1 = 0 ∨ 12 ≤ I.1)
      · rw [hg I (by omega), zero_mul]
    --> I : ℕ × ℕ;  hI : I ∈ range (2 * d.K) ×ˢ range 4096
    --> ⊢ (∑ i ∈ range d.n, if (d.Lx i, d.LA i) = I then 1 else 0) = if P I then 1 else 0
    · simpa only [Prod.ext_iff, P] using hc I.1 (mem_range.1 (mem_product.1 hI).1) I.2 (mem_range.1 (mem_product.1 hI).2)
  have junk {Y Y1 x A y B} (h : (x ≠ 0 ∧ x < 12) ∨ (y ≠ 0 ∧ y < 12)) : St.fullM d.K Y Y1 x A y B = 0 := by
    rw [St.fullM, ent'_eq, St.ent_junk h, if_neg (by omega), add_zero]
  simp only [inn, Prod.mk.eta, ← mul_assoc]
  --> ⊢ 0 ≤ ∑ x ∈ range (2 * d.K) ×ˢ range 4096, ∑ x_1 ∈ range (2 * d.K) ×ˢ range 4096, St.fullM d.K (spinT d.Ya d.Yb) (spinT d.Y1 fun x x_2 x_3 x_4 => 0) x.1 x.2 x_1.1 x_1.2 * α x * α x_1
  rw [sum_congr rfl fun I _ => lst _ fun J hJ => by rw [junk (.inr hJ), zero_mul]]
  --> ⊢ 0 ≤ ∑ I ∈ range (2 * d.K) ×ˢ range 4096, ∑ i ∈ range d.n, St.fullM d.K (spinT d.Ya d.Yb) (spinT d.Y1 fun x x_1 x_2 x_3 => 0) I.1 I.2 (d.Lx i, d.LA i).1 (d.Lx i, d.LA i).2 * α I * α (d.Lx i, d.LA i)
  simp only [mul_right_comm _ (α _) (α (d.Lx _, _)), ← sum_mul]
  --> ⊢ 0 ≤ ∑ x ∈ range (2 * d.K) ×ˢ range 4096, (∑ i ∈ range d.n, St.fullM d.K (spinT d.Ya d.Yb) (spinT d.Y1 fun x x_1 x_2 x_3 => 0) x.1 x.2 (d.Lx i) (d.LA i) * α (d.Lx i, d.LA i)) * α x
  rw [lst _ fun J hJ => by simp only [junk (.inl hJ), zero_mul, sum_const_zero]]
  --> ⊢ 0 ≤ ∑ i ∈ range d.n, (∑ i_1 ∈ range d.n, St.fullM d.K (spinT d.Ya d.Yb) (spinT d.Y1 fun x x_1 x_2 x_3 => 0) (d.Lx i, d.LA i).1 (d.Lx i, d.LA i).2 (d.Lx i_1) (d.LA i_1) * α (d.Lx i_1, d.LA i_1)) * α (d.Lx i, d.LA i)
  let a (i) := α (d.Lx i, d.LA i)
  have T := quad_nonneg (psd_of_blocks hT d.blk (fun i => i - d.off (d.blk i)) fun i hi => ⟨(hL i hi).2.2.1, (hL i hi).2.2.2.2⟩) a
  --> T : 0 ≤ quad d.n (fun i j => if d.blk i = d.blk j then d.T (d.off (d.blk i) + (i - d.off (d.blk i))) (d.off (d.blk i) + (j - d.off (d.blk j))) else 0) a
  rw [quad_congr (B := fun I J => d.H I J + 20 * ∑ j ∈ range d.nr, (d.rel I j : ℝ) * d.rel J j + ∑ j ∈ range d.nx, d.z I j * d.z J j)] at T
  --> T : 0 ≤ quad d.n (fun I J => d.H I J + 20 * ∑ j ∈ range d.nr, ↑(d.rel I j) * ↑(d.rel J j) + ∑ j ∈ range d.nx, d.z I j * d.z J j) a
  · simp only [quad_add, quad_mul, quad_sum, quad_outer] at T
    --> T : 0 ≤ quad d.n d.H a + 20 * ∑ x ∈ range d.nr, (∑ i ∈ range d.n, ↑(d.rel i x) * a i) * ∑ i ∈ range d.n, ↑(d.rel i x) * a i + ∑ x ∈ range d.nx, (∑ i ∈ range d.n, d.z i x * a i) * ∑ i ∈ range d.n, d.z i x * a i
    have fin {x y z w : ℝ} (h : 0 ≤ x + 20 * y + z) (a : x = w) (b : z = 0) (c : y = 0) : 0 ≤ w := by linarith only [h, a, b, c]
    refine fin T ?_ (sum_eq_zero fun j hj => mul_eq_zero_of_left ?_ _) (sum_eq_zero fun j hj => mul_eq_zero_of_left ?_ _)
    --> ⊢ quad d.n d.H a = …
    · simp only [quad, sum_mul, H, a]; /-> ⊢ ∑ i ∈ range d.n, ∑ j ∈ range d.n, α (d.Lx i, d.LA i) * St.fullM d.K (spinT d.Ya d.Yb) (spinT d.Y1 fun x x_1 x_2 x_3 => 0) (d.Lx i) (d.LA i) (d.Lx j) (d.LA j) * α (d.Lx j, d.LA j) = ∑ x ∈ range d.n, ∑ i ∈ range d.n, St.fullM d.K (spinT d.Ya d.Yb) (spinT d.Y1 fun x x_1 x_2 x_3 => 0) (d.Lx x) (d.LA x) (d.Lx i) (d.LA i) * α (d.Lx i, d.LA i) * α (d.Lx x, d.LA x) -/ exact S2_congr fun _ _ _ _ => by ring
    --> j : ℕ;  hj : j ∈ range d.nx  ⊢ ∑ i ∈ range d.n, d.z i j * a i = 0
    · simpa [excl, mul_comm] using ex j (mem_range.1 hj)
    --> j : ℕ;  hj : j ∈ range d.nr  ⊢ ∑ i ∈ range d.n, ↑(d.rel i j) * a i = 0
    · obtain ⟨r1, r2, r3, -⟩ := hr j (mem_range.1 hj)
      --> r1 : d.Ry j < 2 * d.K;  r2 : d.Ry j = 0 ∨ 12 ≤ d.Ry j;  r3 : d.RB j < 4096
      exact (lst (fun I => relT (d.Ry j) (d.RB j) I.1 I.2) fun I hI => by rw [relT, if_neg (by omega), if_neg (by omega)]; simp).symm.trans
        (cv_rel hf hM gd (rs (by grind)) d.R r1 r2 r3)
  --> ⊢ ∀ i < d.n, ∀ j < d.n, (if d.blk i = d.blk j then d.T (d.off (d.blk i) + (i - d.off (d.blk i))) (d.off (d.blk i) + (j - d.off (d.blk j))) else 0) = d.H i j + 20 * ∑ j_1 ∈ range d.nr, ↑(d.rel i j_1) * ↑(d.rel j j_1) + ∑ j_1 ∈ range d.nx, d.z i j_1 * d.z j j_1
  · intro i hi j hj
    --> i : ℕ;  hi : i < d.n;  j : ℕ;  hj : j < d.n
    by_cases e : d.blk i = d.blk j
    --> e : d.blk i = d.blk j
    · have := (hL i hi).2.2.2.1; have := (hL j hj).2.2.2.1
      --> this✝ : d.off (d.blk i) ≤ i;  this : d.off (d.blk j) ≤ j
      rw [if_pos e, show d.off (d.blk i) + (i - d.off (d.blk i)) = i by omega, show d.off (d.blk i) + (j - d.off (d.blk j)) = j by rw [e]; omega, FciData.T]
      --> ⊢ (d.H i j + ↑(20 * ∑ j_1 ∈ range d.nr, d.rel i j_1 * d.rel j j_1) + ∑ j_1 ∈ range d.nx, if d.zb j_1 = d.blk i then d.z i j_1 * d.z j j_1 else 0) = …
      push_cast; congr 1; refine sum_congr rfl fun k hk => ?_
      --> k : ℕ;  hk : k ∈ range d.nx
      --> ⊢ (if d.zb k = d.blk i then d.z i k * d.z j k else 0) = d.z i k * d.z j k
      rcases hz k (mem_range.1 hk) i hi with c | c <;> simp [c]
    --> e : ¬d.blk i = d.blk j
    · rw [if_neg e, (hH i hi j hj).resolve_left e, sum_eq_zero fun k hk => ?_, sum_eq_zero fun k hk => ?_]
      --> ⊢ 0 = 0 + 20 * 0 + 0
      · simp
      --> k : ℕ;  hk : k ∈ range d.nx  ⊢ d.z i k * d.z j k = 0
      · rcases hz k (mem_range.1 hk) i hi with c | c
        --> c : d.zb k = d.blk i
        · rw [(hz k (mem_range.1 hk) j hj).resolve_left (c ▸ e), mul_zero]
        --> c : d.z i k = 0
        · rw [c, zero_mul]
      --> k : ℕ;  hk : k ∈ range d.nr  ⊢ ↑(d.rel i k) * ↑(d.rel j k) = 0
      · have hz := (hr k (mem_range.1 hk)).2.2.2
        --> hz : ∀ i < d.n, d.rb k = d.blk i ∨ d.rel i k = 0
        rcases hz i hi with c | c
        --> c : d.rb k = d.blk i
        · simp [(hz j hj).resolve_left (c ▸ e)]
        --> c : d.rel i k = 0
        · simp [c]

end FciData
end Ry
end
end

-- Module Cert
section
/-! The lower bound on the energy. -/
set_option maxHeartbeats 200000
set_option autoImplicit false
noncomputable section
namespace Ry
open QM Numerics Finset CAR Fock
open scoped RealInnerProductSpace

namespace OneData
variable (d : OneData)
def spm (a : ℕ) (F : ℕ → ℝ) : ℝ := ∑ k ∈ range d.f, if d.ix k = a ∨ gmi (d.ix k) = a then (dl (d.ix k) a + d.σ * dl (gmi (d.ix k)) a) * F k else 0
def YF (a b : ℕ) : ℝ := d.spm a fun k => d.spm b (sy d.Y k)

theorem YF_eq (hg : One.Facts) {n} (hn : n ≤ gdn) (h : ∀ k < d.f, d.ix k < n ∧ gmi (d.ix k) < n) {u} (hu : Trial u) :
    quad n d.YF (fun a => ovl (prim a) u) = quad d.f (sy d.Y) fun k => ovl (par d.σ (prim (d.ix k))) u := by
  have e (a F) : d.spm a F = ∑ k ∈ range d.f, (dl (d.ix k) a + d.σ * dl (gmi (d.ix k)) a) * F k :=
    sum_congr rfl fun k _ => ite_eq_left_iff.2 fun c => by rw [not_or] at c; /-> a : ℕ;  F : ℕ → ℝ;  k : ℕ;  x✝ : k ∈ range d.f;  c : ¬d.ix k = a ∧ ¬gmi (d.ix k) = a  ⊢ 0 = (dl (d.ix k) a + d.σ * dl (gmi (d.ix k)) a) * F k -/ simp [dl, c]
  rw [show d.YF = cj d.f (sy d.Y) fun a k => dl (d.ix k) a + d.σ * dl (gmi (d.ix k)) a by ext; simp only [YF, e, cj, mul_comm (sy _ _ _)], ← quad_cj]
  --> ⊢ (quad d.f (sy d.Y) fun a => ∑ i ∈ range n, ovl (prim i) u * (dl (d.ix a) i + d.σ * dl (gmi (d.ix a)) i)) = …
  refine quad_vec fun k hk => ?_
  --> k : ℕ;  hk : k < d.f
  --> ⊢ ∑ i ∈ range n, ovl (prim i) u * (dl (d.ix k) i + d.σ * dl (gmi (d.ix k)) i) = ovl (par d.σ (prim (d.ix k))) u
  obtain ⟨a, b⟩ := h k hk
  --> a : d.ix k < n;  b : gmi (d.ix k) < n
  have t := trial_prim hg (a.trans_le hn)
  --> t : Trial (prim (d.ix k))
  have m : prim (gmi (d.ix k)) = fl (prim (d.ix k)) := by
    obtain ⟨-, e0, e1, e2, e3⟩ := hg.1 _ (a.trans_le hn)
    --> e0 : gd (gmi (d.ix k)) 0 = gd (d.ix k) 0;  e1 : gd (gmi (d.ix k)) 1 = gd (d.ix k) 1
    --> e2 : gd (gmi (d.ix k)) 2 = -gd (d.ix k) 2;  e3 : gd (gmi (d.ix k)) 3 = gd (d.ix k) 3
    rw [prim, prim, fl_gs, pt, e0, e1, e2, e3]; /-> ⊢ gs (gd (d.ix k) 3) !₂[gd (d.ix k) 0, gd (d.ix k) 1, -gd (d.ix k) 2] = gs (gd (d.ix k) 3) (mir (pt (gd (d.ix k)))) -/ rfl
  simp only [mul_comm (ovl _ _), add_mul, sum_add_distrib, mul_assoc, ← mul_sum, sum_dl a, sum_dl b, m]
  --> ⊢ ovl (prim (d.ix k)) u + d.σ * ovl (fl (prim (d.ix k))) u = ovl (par d.σ (prim (d.ix k))) u
  rw [form_ovl.symm (trial_par _ t) hu, form_ovl.symm t hu, form_ovl.symm (trial_fl t) hu]; /-> ⊢ ovl u (prim (d.ix k)) + d.σ * ovl u (fl (prim (d.ix k))) = ovl u (par d.σ (prim (d.ix k))) -/ exact (form_ovl.lin t (trial_fl t) hu _).symm

theorem both (hp : Pot.Facts) (hc : Cover.Facts) (hg : One.Facts) {d e : OneData} (hd : d.OK) (he : e.OK) (sd : d.σ = 1) (se : e.σ = -1) {n} (hn : n ≤ gdn)
    (h : (∀ k < d.f, d.ix k < n ∧ gmi (d.ix k) < n) ∧ ∀ k < e.f, e.ix k < n ∧ gmi (e.ix k) < n) (u) (hu : Trial u) :
    quad n (fun a b => d.YF a b + e.YF a b) (fun a => ovl (prim a) u) ≤ kin u u - pot vtot u u + kap * ovl u u := by
  have one (d : OneData) (hd : d.OK) (s : d.σ * d.σ = 1) (h : ∀ k < d.f, d.ix k < n ∧ gmi (d.ix k) < n) :
      4 * quad n d.YF (fun a => ovl (prim a) u) ≤ _ := le_of_eq_of_le (by
    --> hd✝ : d✝.OK;  sd : d✝.σ = 1
    --> h✝ : (∀ k < d✝.f, d✝.ix k < n ∧ gmi (d✝.ix k) < n) ∧ ∀ k < e.f, e.ix k < n ∧ gmi (e.ix k) < n
    --> s : d.σ * d.σ = 1;  h : ∀ k < d.f, d.ix k < n ∧ gmi (d.ix k) < n
    --> ⊢ (4 * quad n d.YF fun a => ovl (prim a) u) = quad d.f (sy d.Y) fun a => ovl (par d.σ (prim (d.ix a))) (par d.σ u)
    rw [d.YF_eq hg hn h hu, quad, mul_sum]; refine sum_congr rfl fun i hi => ?_
    --> i : ℕ;  hi : i ∈ range d.f
    --> ⊢ 4 * ∑ j ∈ range d.f, ovl (par d.σ (prim (d.ix i))) u * sy d.Y i j * ovl (par d.σ (prim (d.ix j))) u = ∑ j ∈ range d.f, (fun a => …) i * sy d.Y i j * (fun a => ovl (par d.σ (prim (d.ix a))) (par d.σ u)) j
    rw [mul_sum]; refine sum_congr rfl fun j hj => ?_
    --> j : ℕ;  hj : j ∈ range d.f  ⊢ 4 * (… * ovl (par d.σ (prim (d.ix j))) u) = …
    have x (k) (hk : k ∈ range d.f) : ovl (par d.σ (prim (d.ix k))) (par d.σ u) = 2 * ovl (par d.σ (prim (d.ix k))) u := by
      have t := trial_par d.σ (trial_prim hg ((h k (mem_range.1 hk)).1.trans_le hn))
      --> t : Trial (par d.σ (prim (d.ix k)))
      rw [form_ovl.symm t (trial_par _ hu), form_ovl.par_left even_ovl hu t (par_par s), form_ovl.symm hu t]
    simp only [x i hi, x j hj]; ring) (d.bound hp hc hg hd s (trial_par d.σ hu) (par_par s))
  --> one : ∀ (d : OneData), d.OK → d.σ * d.σ = 1 → (∀ k < d.f, d.ix k < n ∧ gmi (d.ix k) < n) → (4 * quad n d.YF fun a => ovl (prim a) u) ≤ kin (par d.σ u) (par d.σ u) - pot vtot (par d.σ u) (par d.σ u) + kap * ovl (par d.σ u) (par d.σ u)
  have a := one d hd (by simp [sd]) h.1; have b := one e he (by simp [se]) h.2
  --> a : (4 * quad n d.YF fun a => ovl (prim a) u) ≤ kin (par d.σ u) (par d.σ u) - pot vtot (par d.σ u) (par d.σ u) + kap * ovl (par d.σ u) (par d.σ u)
  --> b : (4 * quad n e.YF fun a => ovl (prim a) u) ≤ kin (par e.σ u) (par e.σ u) - pot vtot (par e.σ u) (par e.σ u) + kap * ovl (par e.σ u) (par e.σ u)
  rw [sd] at a; rw [se] at b
  --> a : … ≤ kin (par 1 u) (par 1 u) - pot vtot (par 1 u) (par 1 u) + kap * ovl (par 1 u) (par 1 u)
  --> b : … ≤ kin (par (-1) u) (par (-1) u) - pot vtot (par (-1) u) (par (-1) u) + kap * ovl (par (-1) u) (par (-1) u)
  rw [quad_add]
  --> ⊢ ((quad n d.YF fun a => ovl (prim a) u) + quad n e.YF fun a => ovl (prim a) u) ≤ …
  linarith [form_kin.par_split even_kin hu, (form_pot (weight_vtot hp)).par_split even_vtot hu, congrArg (kap * ·) (form_ovl.par_split even_ovl hu)]
end OneData

structure HamData where
  z : BazData
  (E K A h Pen YF : Mat)
  pos : ℕ → ℕ → ℕ → ℕ

namespace HamData
variable (d : HamData)
def Ep (a e : ℕ) : ℝ := ∑ p ∈ range d.z.g.M, d.E e p * d.z.g.Um a p
def Lm (a e : ℕ) : ℝ := dl (d.z.g.M + e) a - d.Ep a e
def Bm (a e : ℕ) : ℝ := (dl (d.z.g.M + e) a + d.Ep a e) / 2
def cw (b j p q : ℕ) : ℝ := if d.pos b p q < d.z.g.np b then d.z.Y b (d.pos b p q) (d.z.g.np b + j) else 0
def c0 (e p q : ℕ) : ℝ := ∑ b ∈ range 4, ∑ j ∈ range (d.z.g.nb b), d.cw b j p q * (d.z.g.ce (d.z.g.bo b + j) e * (1 + sgb (b / 2)))
def cs (e p q : ℕ) : ℝ := (d.c0 e p q + d.c0 e q p) / 2
def Bd (p q r t : ℕ) : ℝ := ∑ b ∈ range 4, ∑ j ∈ range (d.z.g.nb b), d.cw b j p q * (d.z.g.Do (d.z.g.bo b + j) r t + sgb (b / 2) * d.z.g.Do (d.z.g.bo b + j) t r)
def Bt (p q r t : ℕ) : ℝ := (if r < d.z.g.n1 ∧ t < d.z.g.n1 then d.Bd p q r t else 0) + ∑ e ∈ range d.z.g.ne, d.cs e p q * d.E e r * d.E e t -
  if r < 6 ∧ t < 6 then d.Pen (p * 6 + q) (r * 6 + t) else 0
def Yk (b i j : ℕ) : ℝ := if j < d.z.g.np b then d.z.Y b i j else 0
def Y : Ten := fun p q r t => ∑ b ∈ range 4, (if d.pos b p q < d.z.g.np b then d.Yk b (d.pos b p q) (d.pos b r t) + sgb (b / 2) * d.Yk b (d.pos b p q) (d.pos b t r) else 0) +
  if p < 6 ∧ q < 6 then d.Bt p q r t else 0
def K1 (e f : ℕ) : ℝ := sy d.K e f * cj d.z.g.ch.n (pK gd) (fun e a => d.Bm a e) e f
def K2 (e f : ℕ) : ℝ := 16 * sy d.K e f * S2 6 fun i j => d.cs e i j * d.cs f i j
def OK : Prop := (∀ b < 4, (∀ i < d.z.g.np b, d.pos b (d.z.g.dp b i) (d.z.g.dq b i) = i ∧ ∀ j < d.z.g.nb b, d.z.g.dp b i < 6 ∨ d.z.Y b i (d.z.g.np b + j) = 0) ∧
    ∀ p < d.z.g.M, ∀ q < d.z.g.M, d.z.g.np b ≤ d.pos b p q ∨ (d.z.g.dp b (d.pos b p q) = p ∧ d.z.g.dq b (d.pos b p q) = q)) ∧
  (psd (2 * d.z.g.M) fun p q => dl p q - dl (p % 2) (q % 2) * cj d.z.g.ch.n (pK gd) (fun p a => d.z.g.Um a p) (p / 2) (q / 2)) ∧
  (psd (2 * d.z.g.ne) fun i j => if i / d.z.g.ne + j / d.z.g.ne = 0 then sy d.A (i % d.z.g.ne) (j % d.z.g.ne) else
    if i / d.z.g.ne + j / d.z.g.ne = 1 then dl (i % d.z.g.ne) (j % d.z.g.ne) else sy d.K (i % d.z.g.ne) (j % d.z.g.ne)) ∧
  (psd d.z.g.ne fun i j => sy d.K i j) ∧
  (psd 36 fun i j => d.Pen i j - cj d.z.g.ne d.K1 (fun x e => d.cs e (x / 6) (x % 6)) i j) ∧
  (psd d.z.g.ch.n fun a b => d.YF a b - (cj d.z.g.M d.h d.z.g.Um a b + cj d.z.g.ne (sy d.A) d.Lm a b + cj d.z.g.ne d.K2 d.Bm a b)) ∧ True

structure All : Prop where
  hp : Pot.Facts
  ho : One.Facts
  gram : d.z.g.OK
  baz : d.z.OK
  hg : d.z.g.ch.g = gd
  hF : d.z.g.ch.F = kF
  ok : d.OK
  one : ∀ u, Trial u → quad d.z.g.ch.n d.YF (fun a => ovl (prim a) u) ≤ kin u u - pot vtot u u + kap * ovl u u

def orb (p : ℕ) : Space → ℝ := comb d.z.g.ch.n (d.z.g.uv p) prim

theorem S2_cut {M R} (h : R ≤ M) (F : Mat) : S2 M (fun p q => if p < R ∧ q < R then F p q else 0) = S2 R F := by
  simp only [S2, ← sum_cut h, ite_and, sum_ite_irrel, sum_const_zero]

theorem listed (h : d.All) {b} (hb : b < 4) (F : ℕ → Mat) :
    S2 d.z.g.M (fun p q => if d.pos b p q < d.z.g.np b then F (d.pos b p q) p q else 0) = ∑ i ∈ range (d.z.g.np b), F i (d.z.g.dp b i) (d.z.g.dq b i) := by
  obtain ⟨a, c⟩ := h.ok.1 b hb
  --> a : ∀ i < d.z.g.np b, d.pos b (d.z.g.dp b i) (d.z.g.dq b i) = i ∧ ∀ j < d.z.g.nb b, d.z.g.dp b i < 6 ∨ d.z.Y b i (d.z.g.np b + j) = 0
  --> c : ∀ p < d.z.g.M, ∀ q < d.z.g.M, d.z.g.np b ≤ d.pos b p q ∨ d.z.g.dp b (d.pos b p q) = p ∧ d.z.g.dq b (d.pos b p q) = q
  have r := (h.gram.2.2.2.1 b hb).1
  --> r : ∀ i < d.z.g.np b, d.z.g.dq b i ≤ d.z.g.dp b i ∧ d.z.g.dp b i < d.z.g.M ∧ (d.z.g.dq b i < 6 ∨ d.z.g.dp b i < d.z.g.C)
  rw [S2, ← sum_product', ← sum_filter]; symm
  --> ⊢ … = ∑ a ∈ range d.z.g.M ×ˢ range d.z.g.M with d.pos b a.1 a.2 < d.z.g.np b, F (d.pos b a.1 a.2) a.1 a.2
  refine sum_nbij' (fun i => (d.z.g.dp b i, d.z.g.dq b i)) (fun x => d.pos b x.1 x.2) ?_ ?_ ?_ ?_ ?_ <;> simp only [mem_filter, mem_product, mem_range]
  --> ⊢ ∀ a < d.z.g.np b, (d.z.g.dp b a < d.z.g.M ∧ d.z.g.dq b a < d.z.g.M) ∧ d.pos b (d.z.g.dp b a) (d.z.g.dq b a) < d.z.g.np b
  · intro i hi; have := r i hi; have := (a i hi).1; /-> i : ℕ;  hi : i < d.z.g.np b;  this✝ : d.z.g.dq b i ≤ d.z.g.dp b i ∧ d.z.g.dp b i < d.z.g.M ∧ (d.z.g.dq b i < 6 ∨ d.z.g.dp b i < d.z.g.C);  this : d.pos b (d.z.g.dp b i) (d.z.g.dq b i) = i  ⊢ (d.z.g.dp b i < d.z.g.M ∧ d.z.g.dq b i < d.z.g.M) ∧ d.pos b (d.z.g.dp b i) (d.z.g.dq b i) < d.z.g.np b -/ omega
  --> ⊢ ∀ (a : ℕ × ℕ), (a.1 < d.z.g.M ∧ a.2 < d.z.g.M) ∧ d.pos b a.1 a.2 < d.z.g.np b → d.pos b a.1 a.2 < d.z.g.np b
  · exact fun _ h => h.2
  --> ⊢ ∀ a < d.z.g.np b, d.pos b (d.z.g.dp b a) (d.z.g.dq b a) = a
  · exact fun i hi => (a i hi).1
  --> ⊢ ∀ (a : ℕ × ℕ), (a.1 < d.z.g.M ∧ a.2 < d.z.g.M) ∧ d.pos b a.1 a.2 < d.z.g.np b → (d.z.g.dp b (d.pos b a.1 a.2), d.z.g.dq b (d.pos b a.1 a.2)) = a
  · intro x h; have := (c _ h.1.1 _ h.1.2).resolve_left (by omega); /-> x : ℕ × ℕ;  h : (x.1 < d.z.g.M ∧ x.2 < d.z.g.M) ∧ d.pos b x.1 x.2 < d.z.g.np b;  this : d.z.g.dp b (d.pos b x.1 x.2) = x.1 ∧ d.z.g.dq b (d.pos b x.1 x.2) = x.2  ⊢ (d.z.g.dp b (d.pos b x.1 x.2), d.z.g.dq b (d.pos b x.1 x.2)) = x -/ exact Prod.ext this.1 this.2
  --> ⊢ ∀ a < d.z.g.np b, F a (d.z.g.dp b a) (d.z.g.dq b a) = F (d.pos b (d.z.g.dp b a) (d.z.g.dq b a)) (d.z.g.dp b a) (d.z.g.dq b a)
  · intro i hi; /-> i : ℕ;  hi : i < d.z.g.np b  ⊢ F i (d.z.g.dp b i) (d.z.g.dq b i) = F (d.pos b (d.z.g.dp b i) (d.z.g.dq b i)) (d.z.g.dp b i) (d.z.g.dq b i) -/ rw [(a i hi).1]

theorem Y_supp (h : d.All) {p q r t} (hp : p < d.z.g.M) (hq : q < d.z.g.M) (hr : r < d.z.g.M) (ht : t < d.z.g.M)
    (c : cls 6 d.z.g.C p + cls 6 d.z.g.C q + cls 6 d.z.g.C r + cls 6 d.z.g.C t < 4) : d.Y p q r t = 0 := by
  have k {b p q} (hb : b ∈ range 4) (hp : p < d.z.g.M) (hq : q < d.z.g.M) (l : d.pos b p q < d.z.g.np b) : 2 ≤ cls 6 d.z.g.C p + cls 6 d.z.g.C q := by
    have := (h.ok.1 b (mem_range.1 hb)).2 p hp q hq; have := (h.gram.2.2.2.1 b (mem_range.1 hb)).1 _ l
    --> this✝ : d.z.g.np b ≤ d.pos b p q ∨ d.z.g.dp b (d.pos b p q) = p ∧ d.z.g.dq b (d.pos b p q) = q
    --> this : d.z.g.dq b (d.pos b p q) ≤ d.z.g.dp b (d.pos b p q) ∧ d.z.g.dp b (d.pos b p q) < d.z.g.M ∧ (d.z.g.dq b (d.pos b p q) < 6 ∨ d.z.g.dp b (d.pos b p q) < d.z.g.C)
    unfold cls; /-> ⊢ 2 ≤ (if p < 6 then 2 else if p < d.z.g.C then 1 else 0) + if q < 6 then 2 else if q < d.z.g.C then 1 else 0 -/ split_ifs <;> omega
  rw [Y, if_neg (c := p < 6 ∧ q < 6) fun x => by simp only [cls, x.1, x.2, if_true] at c; omega, add_zero]
  --> ⊢ (∑ b ∈ range 4, if d.pos b p q < d.z.g.np b then d.Yk b (d.pos b p q) (d.pos b r t) + sgb (b / 2) * d.Yk b (d.pos b p q) (d.pos b t r) else 0) = 0
  refine sum_eq_zero fun b hb => ite_eq_right_iff.2 fun l => ?_
  --> b : ℕ;  hb : b ∈ range 4;  l : d.pos b p q < d.z.g.np b
  --> ⊢ d.Yk b (d.pos b p q) (d.pos b r t) + sgb (b / 2) * d.Yk b (d.pos b p q) (d.pos b t r) = 0
  have := k hb hp hq l; have := k hb hr ht; have := k hb ht hr
  --> this✝¹ : 2 ≤ cls 6 d.z.g.C p + cls 6 d.z.g.C q
  --> this✝ : d.pos b r t < d.z.g.np b → 2 ≤ cls 6 d.z.g.C r + cls 6 d.z.g.C t
  --> this : d.pos b t r < d.z.g.np b → 2 ≤ cls 6 d.z.g.C t + cls 6 d.z.g.C r
  rw [Yk, Yk, if_neg (by omega), if_neg (by omega)]; /-> ⊢ 0 + sgb (b / 2) * 0 = 0 -/ simp

theorem pairs_eq (h : d.All) (G : LinearMap.BilinForm ℝ Mat) (tp : ∀ X Y, G (trp X) Y = G X (trp Y)) :
    (∑ b ∈ range 4, ∑ i ∈ range (d.z.g.np b), ∑ j ∈ range (d.z.g.nn b), d.z.Y b i j * G (d.z.g.vec b i) (d.z.g.vec b j)) / 2 =
    S4 d.z.g.M (fun p q r t => d.Y p q r t * G (tens (d.z.g.uv p) (d.z.g.uv q)) (tens (d.z.g.uv r) (d.z.g.uv t))) +
    S4 6 (fun p q r t => d.Pen (p * 6 + q) (r * 6 + t) * G (tens (d.z.g.uv p) (d.z.g.uv q)) (tens (d.z.g.uv r) (d.z.g.uv t))) +
    2 * ∑ e ∈ range d.z.g.ne, G (lin2 6 (fun i j => tens (d.z.g.uv i) (d.z.g.uv j)) (d.cs e)) (tens (d.Lm · e) (d.Bm · e)) := by
  obtain ⟨h1, h2, -, h3, -⟩ := h.gram.2.1
  --> h1 : 6 ≤ d.z.g.C;  h2 : d.z.g.C ≤ d.z.g.n1;  h3 : d.z.g.n1 ≤ d.z.g.M
  have h6 : 6 ≤ d.z.g.M := by omega
  obtain ⟨T, eT⟩ : ∃ T : ℕ → ℕ → Mat, ∀ p q, tens (d.z.g.uv p) (d.z.g.uv q) = T p q := ⟨_, fun _ _ => rfl⟩
  have tT (p q) : trp (T p q) = T q p := by rw [← eT, ← eT, trp_tens]
  let gg (e) := tens (ev (d.z.g.M + e)) (ev (d.z.g.M + e))
  have two (s X Y) : G (symm s X) (symm s Y) = 2 * G X (symm s Y) := by rw [symm_left tp, sgb_sq, one_add_one_eq_two]
  have a (b) (hb : b ∈ range 4) : (∑ i ∈ range (d.z.g.np b), ∑ j ∈ range (d.z.g.nn b), d.z.Y b i j * G (d.z.g.vec b i) (d.z.g.vec b j)) / 2 =
      S4 d.z.g.M (fun p q r t => (if d.pos b p q < d.z.g.np b then d.Yk b (d.pos b p q) (d.pos b r t) + sgb (b / 2) * d.Yk b (d.pos b p q) (d.pos b t r) else 0) * G (T p q) (T r t)) +
      S2 6 fun p q => ∑ j ∈ range (d.z.g.nb b), d.cw b j p q * G (T p q) (symm (b / 2) (d.z.g.be (d.z.g.bo b + j))) := by
    rw [mem_range] at hb
    --> hb : b < 4
    have e1 (i X) : S2 d.z.g.M (fun r t => (d.Yk b i (d.pos b r t) + sgb (b / 2) * d.Yk b i (d.pos b t r)) * G X (T r t)) = ∑ j ∈ range (d.z.g.np b), d.z.Y b i j * G X (d.z.g.vec b j) := by
      simp only [add_mul, S2_add]; conv_lhs => rhs; rw [S2_swap]
      --> ⊢ ((S2 d.z.g.M fun p q => d.Yk b i (d.pos b p q) * (G X) (T p q)) + S2 d.z.g.M fun p q => sgb (b / 2) * d.Yk b i (d.pos b p q) * (G X) (T q p)) = …
      rw [← S2_add]
      --> ⊢ (S2 d.z.g.M fun p q => … + …) = …
      refine .trans (S2_congr fun r _ t _ => ?_) ((d.listed h hb fun j r t => d.z.Y b i j * G X (symm (b / 2) (T r t))).trans
        (sum_congr rfl fun j hj => by rw [GramData.vec, if_pos (mem_range.1 hj), eT]))
      --> r : ℕ;  x✝¹ : r < d.z.g.M;  t : ℕ;  x✝ : t < d.z.g.M
      --> ⊢ d.Yk b i (d.pos b r t) * (G X) (T r t) + sgb (b / 2) * d.Yk b i (d.pos b r t) * (G X) (T t r) = if d.pos b r t < d.z.g.np b then d.z.Y b i (d.pos b r t) * (G X) ((symm (b / 2)) (T r t)) else 0
      simp only [Yk, symm_apply, map_add, map_smul, tT, smul_eq_mul]; /-> ⊢ (if d.pos b r t < d.z.g.np b then d.z.Y b i (d.pos b r t) else 0) * (G X) (T r t) + (sgb (b / 2) * if d.pos b r t < d.z.g.np b then d.z.Y b i (d.pos b r t) else 0) * (G X) (T t r) = if d.pos b r t < d.z.g.np b then d.z.Y b i (d.pos b r t) * ((G X) (T r t) + sgb (b / 2) * (G X) (T t r)) else 0 -/ split_ifs <;> ring
    rw [← S2_cut h6]
    --> ⊢ … = … + S2 d.z.g.M fun p q => if p < 6 ∧ q < 6 then … else 0
    refine .trans ?_ (((d.listed h hb fun i p q => ∑ j ∈ range (d.z.g.nn b), d.z.Y b i j * G (T p q) (d.z.g.vec b j)).symm.trans (S2_congr fun p hp q hq => ?_)).trans S2_add)
    --> ⊢ … = ∑ i ∈ range (d.z.g.np b), ∑ j ∈ range (d.z.g.nn b), d.z.Y b i j * (G (T (d.z.g.dp b i) (d.z.g.dq b i))) (d.z.g.vec b j)
    · rw [sum_div]; refine sum_congr rfl fun i hi => ?_
      --> i : ℕ;  hi : i ∈ range (d.z.g.np b)  ⊢ (∑ j ∈ range (d.z.g.nn b), …) / 2 = …
      rw [sum_div]; refine sum_congr rfl fun j _ => ?_
      --> j : ℕ;  x✝ : j ∈ range (d.z.g.nn b)
      --> ⊢ d.z.Y b i j * (G (d.z.g.vec b i)) (d.z.g.vec b j) / 2 = d.z.Y b i j * (G (T (d.z.g.dp b i) (d.z.g.dq b i))) (d.z.g.vec b j)
      rw [GramData.vec, if_pos (mem_range.1 hi), GramData.vec, two, eT]; /-> ⊢ d.z.Y b i j * (2 * … ((symm (b / 2)) (if j < d.z.g.np b then (tens (d.z.g.uv (d.z.g.dp b j))) (d.z.g.uv (d.z.g.dq b j)) else d.z.g.be (d.z.g.bo b + (j - d.z.g.np b))))) / 2 = d.z.Y b i j * (G (T (d.z.g.dp b i) (d.z.g.dq b i))) ((symm (b / 2)) (if j < d.z.g.np b then (tens (d.z.g.uv (d.z.g.dp b j))) (d.z.g.uv (d.z.g.dq b j)) else d.z.g.be (d.z.g.bo b + (j - d.z.g.np b)))) -/ ring
    --> p : ℕ;  hp : p < d.z.g.M;  q : ℕ;  hq : q < d.z.g.M
    --> ⊢ (if d.pos b p q < d.z.g.np b then ∑ j ∈ range (d.z.g.nn b), d.z.Y b (d.pos b p q) j * (G (T p q)) (d.z.g.vec b j) else 0) = ∑ r ∈ range d.z.g.M, ∑ t ∈ range d.z.g.M, (fun p q r t => …) p q r t + …
    by_cases c : d.pos b p q < d.z.g.np b; swap
    --> c : ¬d.pos b p q < d.z.g.np b
    · simp [c, cw]
    --> c : d.pos b p q < d.z.g.np b
    simp only [c, if_true, cw]; rw [GramData.nn, sum_range_add]; refine congrArg₂ _ (e1 _ _).symm ?_
    --> ⊢ ∑ x ∈ range (d.z.g.nb b), d.z.Y b (d.pos b p q) (d.z.g.np b + x) * (G (T p q)) (d.z.g.vec b (d.z.g.np b + x)) = if p < 6 ∧ q < 6 then ∑ x ∈ range (d.z.g.nb b), d.z.Y b (d.pos b p q) (d.z.g.np b + x) * (G (T p q)) ((symm (b / 2)) (d.z.g.be (d.z.g.bo b + x))) else 0
    split_ifs with l
    --> l : p < 6 ∧ q < 6
    --> ⊢ ∑ x ∈ range (d.z.g.nb b), d.z.Y b (d.pos b p q) (d.z.g.np b + x) * (G (T p q)) (d.z.g.vec b (d.z.g.np b + x)) = ∑ x ∈ range (d.z.g.nb b), d.z.Y b (d.pos b p q) (d.z.g.np b + x) * (G (T p q)) ((symm (b / 2)) (d.z.g.be (d.z.g.bo b + x)))
    · exact sum_congr rfl fun j _ => by rw [GramData.vec, if_neg (by omega), Nat.add_sub_cancel_left]
    --> l : ¬(p < 6 ∧ q < 6)
    --> ⊢ ∑ x ∈ range (d.z.g.nb b), d.z.Y b (d.pos b p q) (d.z.g.np b + x) * (G (T p q)) (d.z.g.vec b (d.z.g.np b + x)) = 0
    · have := (h.ok.1 b hb).2 p hp q hq; have := (h.gram.2.2.2.1 b hb).1 _ c
      --> this✝ : d.z.g.np b ≤ d.pos b p q ∨ d.z.g.dp b (d.pos b p q) = p ∧ d.z.g.dq b (d.pos b p q) = q
      --> this : d.z.g.dq b (d.pos b p q) ≤ d.z.g.dp b (d.pos b p q) ∧ d.z.g.dp b (d.pos b p q) < d.z.g.M ∧ (d.z.g.dq b (d.pos b p q) < 6 ∨ d.z.g.dp b (d.pos b p q) < d.z.g.C)
      exact sum_eq_zero fun j hj => by rw [(((h.ok.1 b hb).1 _ c).2 j (mem_range.1 hj)).resolve_left (by omega), zero_mul]
  have b (p q X) : ∑ b ∈ range 4, ∑ j ∈ range (d.z.g.nb b), d.cw b j p q * G X (symm (b / 2) (d.z.g.be (d.z.g.bo b + j))) =
      S2 d.z.g.n1 (fun r t => d.Bd p q r t * G X (T r t)) + ∑ e ∈ range d.z.g.ne, d.c0 e p q * G X (gg e) := by
    have one (s j) : G X (symm s (d.z.g.be j)) = S2 d.z.g.n1 (fun r t => (d.z.g.Do j r t + sgb s * d.z.g.Do j t r) * G X (T r t)) +
        ∑ e ∈ range d.z.g.ne, d.z.g.ce j e * (1 + sgb s) * G X (gg e) := by
      simp only [add_mul, S2_add]; conv_rhs => enter [1, 2]; rw [S2_swap]
      --> ⊢ (G X) ((symm s) (d.z.g.be j)) = ((S2 d.z.g.n1 fun p q => d.z.g.Do j p q * (G X) (T p q)) + S2 d.z.g.n1 fun p q => sgb s * d.z.g.Do j p q * (G X) (T q p)) + …
      rw [← S2_add]; simp only [GramData.be, lin2_apply, map_add, map_sum, map_smul, eT]
      --> ⊢ ∑ x ∈ range d.z.g.n1, ∑ x_1 ∈ range d.z.g.n1, d.z.g.Do j x x_1 • (G X) ((symm s) (T x x_1)) + ∑ x ∈ range d.z.g.ne, d.z.g.ce j x • (G X) ((symm s) ((tens (ev (d.z.g.M + x))) (ev (d.z.g.M + x)))) = (S2 d.z.g.n1 fun p q => d.z.g.Do j p q * (G X) (T p q) + …) + …
      simp only [symm_apply, map_add, map_smul, smul_eq_mul, tT, trp_tens]
      --> ⊢ ∑ x ∈ range d.z.g.n1, ∑ x_1 ∈ range d.z.g.n1, d.z.g.Do j x x_1 * ((G X) (T x x_1) + sgb s * (G X) (T x_1 x)) + ∑ x ∈ range d.z.g.ne, d.z.g.ce j x * ((G X) … + sgb s * (G X) ((tens (ev (d.z.g.M + x))) (ev (d.z.g.M + x)))) = …
      exact congrArg₂ _ (S2_congr fun _ _ _ _ => by ring) (sum_congr rfl fun _ _ => by ring)
    simp only [one, mul_add (d.cw _ _ _ _) (S2 _ _), sum_add_distrib]; congr 1
    --> ⊢ (∑ x ∈ range 4, ∑ x_1 ∈ range (d.z.g.nb x), d.cw x x_1 p q * S2 d.z.g.n1 fun r t => (d.z.g.Do (d.z.g.bo x + x_1) r t + sgb (x / 2) * d.z.g.Do (d.z.g.bo x + x_1) t r) * (G X) (T r t)) = S2 d.z.g.n1 …
    · simp only [S2, Bd, mul_sum, sum_mul, mul_assoc, sum_comm (s := range (d.z.g.nb _)) (t := range d.z.g.n1), sum_comm (s := range 4) (t := range d.z.g.n1)]
    --> ⊢ ∑ x ∈ range 4, ∑ x_1 ∈ range (d.z.g.nb x), d.cw x x_1 p q * ∑ e ∈ range d.z.g.ne, d.z.g.ce (d.z.g.bo x + x_1) e * (1 + sgb (x / 2)) * (G X) (gg e) = …
    · simp only [c0, mul_sum, sum_mul, mul_assoc, sum_comm (s := range (d.z.g.nb _)) (t := range d.z.g.ne), sum_comm (s := range 4) (t := range d.z.g.ne)]
  have c (e) : S2 6 (fun p q => d.c0 e p q * G (T p q) (gg e)) =
      S2 6 (fun p q => S2 d.z.g.M fun r t => d.cs e p q * d.E e r * d.E e t * G (T p q) (T r t)) + 2 * G (lin2 6 T (d.cs e)) (tens (d.Lm · e) (d.Bm · e)) := by
    have ex (X) : G (lin2 6 T (d.cs e)) X = S2 6 fun p q => d.cs e p q * G (T p q) X := by
      simp only [lin2_apply, map_sum, map_smul, LinearMap.sum_apply, LinearMap.smul_apply, smul_eq_mul, S2]
    have s : trp (lin2 6 T (d.cs e)) = lin2 6 T (d.cs e) := by simp only [lin2_apply, map_sum, map_smul, tT]; rw [sum_comm]; /-> ⊢ ∑ y ∈ range 6, ∑ x ∈ range 6, d.cs e x y • T y x = ∑ a ∈ range 6, ∑ b ∈ range 6, d.cs e a b • T a b -/ simp only [cs, add_comm]
    have sw : S2 6 (fun p q => d.c0 e p q * G (T p q) (gg e)) = S2 6 fun p q => d.c0 e q p * G (T p q) (gg e) :=
      (S2_swap _).trans (S2_congr fun p _ q _ => by rw [← tT p q, tp]; /-> p : ℕ;  x✝¹ : p < 6;  q : ℕ;  x✝ : q < 6  ⊢ d.c0 e q p * (G (T p q)) (trp (gg e)) = d.c0 e q p * (G (T p q)) (gg e) -/ simp only [gg, trp_tens])
    have sp : gg e = ∑ r ∈ range d.z.g.M, ∑ t ∈ range d.z.g.M, (d.E e r * d.E e t) • T r t + (tens (d.Lm · e) (d.Bm · e) + trp (tens (d.Lm · e) (d.Bm · e))) := by
      rw [trp_tens]; ext a b
      --> a b : ℕ  ⊢ gg e a b = (… + (… + (tens fun x => d.Bm x e) fun x => d.Lm x e)) a b
      simp only [← eT, gg, Pi.add_apply, Finset.sum_apply, Pi.smul_apply, smul_eq_mul, tens, LinearMap.mk₂_apply, GramData.uv_apply, mul_mul_mul_comm (d.E _ _) (d.E _ _), ← sum_mul_sum]
      --> ⊢ ev (d.z.g.M + e) a * ev (d.z.g.M + e) b = (∑ i ∈ range d.z.g.M, d.E e i * d.z.g.Um a i) * ∑ j ∈ range d.z.g.M, d.E e j * d.z.g.Um b j + (d.Lm a e * d.Bm b e + d.Bm a e * d.Lm b e)
      simp only [Lm, Bm, Ep, ev]; /-> ⊢ dl (d.z.g.M + e) a * dl (d.z.g.M + e) b = … + ((dl (d.z.g.M + e) a - ∑ p ∈ range d.z.g.M, d.E e p * d.z.g.Um a p) * ((dl (d.z.g.M + e) b + ∑ p ∈ range d.z.g.M, d.E e p * d.z.g.Um b p) / 2) + (dl (d.z.g.M + e) a + ∑ p ∈ range d.z.g.M, d.E e p * d.z.g.Um a p) / 2 * (dl (d.z.g.M + e) b - ∑ p ∈ range d.z.g.M, d.E e p * d.z.g.Um b p)) -/ ring
    trans G (lin2 6 T (d.cs e)) (gg e)
    --> ⊢ (S2 6 fun p q => d.c0 e p q * (G (T p q)) (gg e)) = (G ((lin2 6 T) (d.cs e))) (gg e)
    · rw [ex, S2_congr (F := fun p q => d.cs e p q * _) (G := fun p q => 1 / 2 * (d.c0 e p q * G (T p q) (gg e) + d.c0 e q p * G (T p q) (gg e))) fun _ _ _ _ => by rw [cs]; /-> x✝² : x✝³ < 6;  x✝ : x✝¹ < 6  ⊢ (d.c0 e x✝³ x✝¹ + d.c0 e x✝¹ x✝³) / 2 * (G (T x✝³ x✝¹)) (gg e) = 1 / 2 * (d.c0 e x✝³ x✝¹ * (G (T x✝³ x✝¹)) (gg e) + d.c0 e x✝¹ x✝³ * (G (T x✝³ x✝¹)) (gg e)) -/ ring,
        S2_mul, S2_add, ← sw]; /-> ⊢ … = 1 / 2 * ((S2 6 fun p q => d.c0 e p q * (G (T p q)) (gg e)) + S2 6 fun p q => d.c0 e p q * (G (T p q)) (gg e)) -/ ring
    --> ⊢ (G ((lin2 6 T) (d.cs e))) (gg e) = …
    · rw [sp, map_add, map_add, ← tp, s, two_mul, ex]; congr 1
      --> ⊢ (S2 6 fun p q => d.cs e p q * (G (T p q)) (∑ r ∈ range d.z.g.M, ∑ t ∈ range d.z.g.M, (d.E e r * d.E e t) • T r t)) = S2 6 …
      simp only [map_sum, map_smul, smul_eq_mul, S2, mul_sum, mul_assoc]
  have e : S4 d.z.g.M (fun p q r t => (if p < 6 ∧ q < 6 then d.Bt p q r t else 0) * G (T p q) (T r t)) = S2 6 fun p q =>
      S2 d.z.g.n1 (fun r t => d.Bd p q r t * G (T p q) (T r t)) + ∑ e ∈ range d.z.g.ne, S2 d.z.g.M (fun r t => d.cs e p q * d.E e r * d.E e t * G (T p q) (T r t)) -
      S2 6 fun r t => d.Pen (p * 6 + q) (r * 6 + t) * G (T p q) (T r t) := by
    rw [← S2_cut h6]; refine S2_congr fun p _ q _ => ?_
    --> p : ℕ;  x✝¹ : p < d.z.g.M;  q : ℕ;  x✝ : q < d.z.g.M
    --> ⊢ ∑ r ∈ range d.z.g.M, ∑ t ∈ range d.z.g.M, (fun p q r t => …) p q r t = if p < 6 ∧ q < 6 then … else 0
    by_cases pq : p < 6 ∧ q < 6; swap; /-> pq : ¬(p < 6 ∧ q < 6) -/ simp only [if_neg pq, zero_mul, sum_const_zero]
    --> pq : p < 6 ∧ q < 6
    simp only [if_pos pq]
    --> ⊢ ∑ x ∈ range d.z.g.M, ∑ x_1 ∈ range d.z.g.M, d.Bt p q x x_1 * (G (T p q)) (T x x_1) = …
    rw [← S2_cut h6, ← S2_cut h3]
    --> ⊢ … = ((S2 d.z.g.M fun p_1 q_1 => if p_1 < d.z.g.n1 ∧ q_1 < d.z.g.n1 then d.Bd p q p_1 q_1 * (G (T p q)) (T p_1 q_1) else 0) + …) - S2 d.z.g.M fun p_1 q_1 => if p_1 < 6 ∧ q_1 < 6 then d.Pen (p * 6 + q) (p_1 * 6 + q_1) * (G (T p q)) (T p_1 q_1) else 0
    simp only [Bt, S2, sub_mul, add_mul, sum_sub_distrib, sum_add_distrib, ite_mul, zero_mul, sum_mul, sum_comm (s := range d.z.g.M) (t := range d.z.g.ne)]
  have s2 (n) (F : ℕ → Mat) : ∑ b ∈ range n, S2 6 (F b) = S2 6 fun p q => ∑ b ∈ range n, F b p q := sum_comm.trans (sum_congr rfl fun _ _ => sum_comm)
  rw [sum_div, sum_congr rfl a, sum_add_distrib, s2]
  --> ⊢ ((∑ x ∈ range 4, S4 d.z.g.M fun p q r t => (if d.pos x p q < d.z.g.np x then d.Yk x (d.pos x p q) (d.pos x r t) + sgb (x / 2) * d.Yk x (d.pos x p q) (d.pos x t r) else 0) * (G (T p q)) (T r t)) + S2 6 fun p q => ∑ b ∈ range 4, ∑ j ∈ range (d.z.g.nb b), d.cw b j p q * (G (T p q)) ((symm (b / 2)) (d.z.g.be (d.z.g.bo b + j)))) = …
  simp only [b, S2_add, eT]; rw [← s2]
  --> ⊢ … + ((S2 6 fun p q => S2 d.z.g.n1 fun r t => d.Bd p q r t * (G (T p q)) (T r t)) + ∑ b ∈ range d.z.g.ne, S2 6 fun p q => d.c0 b p q * (G (T p q)) (gg b)) = ((S4 d.z.g.M fun p q r t => d.Y p q r t * (G (T p q)) (T r t)) + S4 6 fun p q r t => d.Pen (p * 6 + q) (r * 6 + t) * (G (T p q)) (T r t)) + 2 * ∑ x ∈ range d.z.g.ne, (G ((lin2 6 fun i j => T i j) (d.cs x))) ((tens fun x_1 => d.Lm x_1 x) fun x_1 => d.Bm x_1 x)
  simp only [c, sum_add_distrib, Y, add_mul (∑ _ ∈ _, _), S4_add, e, ← mul_sum]
  rw [s2 d.z.g.ne]
  simp only [S2, S4, sum_sub_distrib, sum_add_distrib, sum_mul, sum_comm (s := range 4) (t := range d.z.g.M)]; ring

theorem energy_ge (ex : ℕ → ℝ) (h : d.All) {N up} (hup : up ≤ N) (hN : N ≤ 9) (h2 : 1 ≤ up ∧ up < N) {ψ : Config N → ℝ} (hP : Pauli up ψ) (hψ : Test ψ) (h1 : ∫ x, ψ x ^ 2 = 1)
    (m : St) (mψ : m.ψ = embed up ψ) (mt : ∀ s, m.total s = number s fun _ => 1) (gd' : m.Gd d.z.g.M d.orb m.ψ) :
    base N ex - N * kap + m.v1 d.z.g.M (fun _ p q => d.h p q) + m.v2 d.z.g.M (fun _ p q r t => d.Y p q r t) ≤ (molecule N up nuclei).energy ψ := by
  obtain ⟨l1, l2, -, l3, -, hn⟩ := h.gram.2.1
  --> l1 : 6 ≤ d.z.g.C;  l2 : d.z.g.C ≤ d.z.g.n1;  l3 : d.z.g.n1 ≤ d.z.g.M;  hn : d.z.g.ch.n ≤ gdn
  obtain ⟨-, -, cA, cK, cP, cW, -⟩ := h.ok
  --> cA : psd (2 * d.z.g.ne) fun i j => if i / d.z.g.ne + j / d.z.g.ne = 0 then sy d.A (i % d.z.g.ne) (j % d.z.g.ne) else if i / d.z.g.ne + j / d.z.g.ne = 1 then dl (i % d.z.g.ne) (j % d.z.g.ne) else sy d.K (i % d.z.g.ne) (j % d.z.g.ne)
  --> cK : psd d.z.g.ne fun i j => sy d.K i j
  --> cP : psd 36 fun i j => d.Pen i j - cj d.z.g.ne d.K1 (fun x e => d.cs e (x / 6) (x % 6)) i j
  --> cW : psd d.z.g.ch.n fun a b => d.YF a b - (cj d.z.g.M d.h d.z.g.Um a b + cj d.z.g.ne (sy d.A) d.Lm a b + cj d.z.g.ne d.K2 d.Bm a b)
  have ea {u} (g : m.Gd d.z.g.M d.orb u) {p σ} (hp : p < d.z.g.M) (hσ : σ < 2) : dv d.z.g.ch.n σ (d.z.g.uv p) u = m.a (md p σ) u := by
    rw [g _ (by unfold md; omega), dv_eq h.ho hn, show md p σ % 2 = σ by unfold md; omega, show md p σ / 2 = p by unfold md; omega]; /-> ⊢ (destroy σ (comb d.z.g.ch.n (d.z.g.uv p) prim)) u = (destroy σ (d.orb p)) u -/ rfl
  have e0 := energy_split ex h.hp h.ho hn hup hP hψ h1 h.one
  --> e0 : (base N ex - ↑N * kap + S2 d.z.g.ch.n fun a b => d.YF a b * gP (embed up ψ) a b) + ∑ i, ∑ j < i, ∫ (x : Config N), vr 3 ‖x i - x j‖ * ψ x ^ 2 ≤ (molecule N up nuclei).energy ψ
  have e1 := d.z.bound h.hp h.ho h.gram h.baz h.hg h.hF hP hψ
  --> e1 : ∑ b ∈ range 4, ∑ i ∈ range (d.z.g.np b), ∑ j ∈ range (d.z.g.nn b), d.z.Y b i j * ((GF d.z.g.ch.n (embed up ψ)) (d.z.g.vec b i)) (d.z.g.vec b j) ≤ 2 * ∑ i, ∑ j < i, ∫ (x : Config N), vr 3 ‖x i - x j‖ * ψ x ^ 2
  rw [← mψ] at e0 e1
  --> e0 : (base N ex - ↑N * kap + S2 d.z.g.ch.n fun a b => d.YF a b * gP m.ψ a b) + … ≤ (molecule N up nuclei).energy ψ
  --> e1 : ∑ b ∈ range 4, ∑ i ∈ range (d.z.g.np b), ∑ j ∈ range (d.z.g.nn b), d.z.Y b i j * ((GF d.z.g.ch.n m.ψ) (d.z.g.vec b i)) (d.z.g.vec b j) ≤ …
  have e2 := d.pairs_eq h (GF d.z.g.ch.n m.ψ) (GF_trp _)
  have e3 := ext_ge h.ho hn m.ψ (fun e a => d.Lm a e) (fun e a => d.Bm a e) d.z.g.uv d.cs (fun _ _ _ => by simp only [cs, add_comm]) (sy_comm _) cA cK fun σ hσ f => by
    --> σ : ℕ;  hσ : σ < 2;  f : Vc
    --> ⊢ (S2 6 fun i j => ⟪((dv d.z.g.ch.n 1) (d.z.g.uv j)) (((dv d.z.g.ch.n 0) (d.z.g.uv i)) (((dv d.z.g.ch.n σ) f) m.ψ)), ((dv d.z.g.ch.n 1) (d.z.g.uv j)) (((dv d.z.g.ch.n 0) (d.z.g.uv i)) (((dv d.z.g.ch.n σ) f) m.ψ))⟫) ≤ 16 * ⟪((dv d.z.g.ch.n σ) f) m.ψ, ((dv d.z.g.ch.n σ) f) m.ψ⟫
    have rf := (trial_comb (s := prim) (fun a (ha : a < d.z.g.ch.n) => trial_prim h.ho (by omega)) f).rapid
    --> rf : Rapid (comb d.z.g.ch.n f prim)
    have g : m.Gd d.z.g.M d.orb (dv d.z.g.ch.n σ f m.ψ) := fun p hp => by rw [dv_eq h.ho hn, a_destroy, gd' p hp, destroy_destroy, neg_neg]
    have t (s) : m.total s (dv d.z.g.ch.n σ f m.ψ) = (spinCount N up s - dl σ s) • dv d.z.g.ch.n σ f m.ψ := by
      rw [mt, dv_eq h.ho hn, number_destroy _ _ _ rf measurable_const fun _ => le_refl |(1 : ℝ)|, mψ]
      --> ⊢ ((destroy σ (comb d.z.g.ch.n f prim)) ((number s fun x => 1) (embed up ψ)) - if σ = s then (destroy σ fun y => 1 * comb d.z.g.ch.n f prim y) (embed up ψ) else 0) = (↑(spinCount N up s) - dl σ s) • (destroy σ (comb d.z.g.ch.n f prim)) (embed up ψ)
      simp [number_embed s hψ.rapid measurable_const fun _ => le_refl |(1 : ℝ)|, card_spin hup, embed_smul hψ.rapid, sub_smul, dl]
    generalize dv d.z.g.ch.n σ f m.ψ = u at g t ⊢
    --> u : Fock;  g : m.Gd d.z.g.M d.orb u
    --> t : ∀ (s : ℕ), (m.total s) u = (↑(spinCount N up s) - dl σ s) • u
    --> ⊢ (S2 6 fun i j => ⟪((dv d.z.g.ch.n 1) (d.z.g.uv j)) (((dv d.z.g.ch.n 0) (d.z.g.uv i)) u), ((dv d.z.g.ch.n 1) (d.z.g.uv j)) (((dv d.z.g.ch.n 0) (d.z.g.uv i)) u)⟫) ≤ 16 * ⟪u, u⟫
    have c0 : m.Cnt (fun s => if s = 0 then 1 else 0) u (up - dl σ 0) := by simp [Cnt, t, spinCount]
    have c1 : m.Cnt (fun s => if s = 1 then 1 else 0) u ((N - up : ℕ) - dl σ 1) := by simp [Cnt, t, spinCount]
    have b : 0 ≤ (N - up : ℕ) - dl σ 1 ∧ ((N - up : ℕ) - dl σ 1) * (up - dl σ 0) ≤ 16 := by
      clear * - hN h2 hσ; obtain ⟨a, b⟩ := h2
      --> a : 1 ≤ up;  b : up < N
      interval_cases σ <;> interval_cases N <;> interval_cases up <;> norm_num [dl]
    have l0 := c0.le (range (2 * 6))
    --> l0 : ∑ p ∈ range (2 * 6), ↑(if p % 2 = 0 then 1 else 0) * ⟪(m.a p) u, (m.a p) u⟫ ≤ (↑up - dl σ 0) * ⟪u, u⟫
    have l1 (i) := (c1.a (md i 0)).le (range (2 * 6))
    --> l1 : ∀ (i : ℕ), ∑ p ∈ range (2 * 6), ↑(if p % 2 = 1 then 1 else 0) * ⟪(m.a p) ((m.a (md i 0)) u), (m.a p) ((m.a (md i 0)) u)⟫ ≤ (↑(N - up) - dl σ 1 - ↑(if md i 0 % 2 = 1 then 1 else 0)) * ⟪(m.a (md i 0)) u, (m.a (md i 0)) u⟫
    simp only [sum_md, md0', md1', if_true, one_ne_zero, zero_ne_one, if_false, Nat.cast_zero, Nat.cast_one, one_mul, zero_mul, add_zero, zero_add, sub_zero] at l0 l1
    --> l0 : ∑ x ∈ range 6, ⟪(m.a (md x 0)) u, (m.a (md x 0)) u⟫ ≤ (↑up - dl σ 0) * ⟪u, u⟫
    --> l1 : ∀ (i : ℕ), ∑ x ∈ range 6, ⟪(m.a (md x 1)) ((m.a (md i 0)) u), (m.a (md x 1)) ((m.a (md i 0)) u)⟫ ≤ (↑(N - up) - dl σ 1) * …
    rw [S2_congr fun i hi j hj => by rw [ea g (by omega) two_pos, ea (g.a _) (by omega) one_lt_two]]
    --> ⊢ (S2 6 fun i j => ⟪(m.a (md j 1)) ((m.a (md i 0)) u), (m.a (md j 1)) ((m.a (md i 0)) u)⟫) ≤ 16 * ⟪u, u⟫
    refine (sum_le_sum fun i _ => l1 i).trans ?_
    --> ⊢ ∑ i ∈ range 6, (↑(N - up) - dl σ 1) * ⟪(m.a (md i 0)) u, (m.a (md i 0)) u⟫ ≤ 16 * ⟪u, u⟫
    rw [← mul_sum]; /-> ⊢ (↑(N - up) - dl σ 1) * ∑ i ∈ range 6, ⟪(m.a (md i 0)) u, (m.a (md i 0)) u⟫ ≤ 16 * ⟪u, u⟫ -/ linarith only [mul_le_mul_of_nonneg_left l0 b.1, mul_le_mul_of_nonneg_right b.2 (real_inner_self_nonneg (x := u))]
  have tr (k A X) : S2 d.z.g.ch.n (fun a b => cj k A X a b * gP m.ψ a b) = S2 k fun e f => A e f * gF d.z.g.ch.n m.ψ (X · e) (X · f) := by
    simp only [gF_eq, S2, cj, mul_sum, sum_mul, sum_comm (s := range d.z.g.ch.n) (t := range k)]
    --> ⊢ ∑ x ∈ range k, ∑ y ∈ range k, ∑ x_1 ∈ range d.z.g.ch.n, ∑ x_2 ∈ range d.z.g.ch.n, X x_1 x * (A x y * X x_2 y) * gP m.ψ x_1 x_2 = ∑ x ∈ range k, ∑ x_1 ∈ range k, ∑ x_2 ∈ range d.z.g.ch.n, ∑ i ∈ range d.z.g.ch.n, A x x_1 * (X x_2 x * X i x_1 * gP m.ψ x_2 i)
    exact S2_congr fun _ _ _ _ => S2_congr fun _ _ _ _ => by ring
  have e4 : 0 ≤ S2 d.z.g.ch.n fun a b => (d.YF a b - (cj d.z.g.M d.h d.z.g.Um a b + cj d.z.g.ne (sy d.A) d.Lm a b + cj d.z.g.ne d.K2 d.Bm a b)) * gP m.ψ a b := by
    simp only [gP, sum_two', mul_add, S2_add]; /-> ⊢ 0 ≤ (S2 d.z.g.ch.n fun p q => (d.YF p q - (cj d.z.g.M d.h d.z.g.Um p q + cj d.z.g.ne (sy d.A) d.Lm p q + cj d.z.g.ne d.K2 d.Bm p q)) * ⟪(destroy 0 (prim p)) m.ψ, (destroy 0 (prim q)) m.ψ⟫) + S2 d.z.g.ch.n fun p q => (d.YF p q - (cj d.z.g.M d.h d.z.g.Um p q + cj d.z.g.ne (sy d.A) d.Lm p q + cj d.z.g.ne d.K2 d.Bm p q)) * ⟪(destroy 1 (prim p)) m.ψ, (destroy 1 (prim q)) m.ψ⟫ -/ exact add_nonneg (sum_inner_nonneg cW _) (sum_inner_nonneg cW _)
  have sub {n} {F G : Mat} : S2 n (fun p q => F p q - G p q) = S2 n F - S2 n G := by simp only [S2, sum_sub_distrib]
  simp only [sub_mul, add_mul, sub, S2_add, tr, K2] at e4
  --> e4 : 0 ≤ (S2 d.z.g.ch.n fun p q => d.YF p q * gP m.ψ p q) - (((S2 d.z.g.M fun e f => d.h e f * gF d.z.g.ch.n m.ψ (fun x => d.z.g.Um x e) fun x => d.z.g.Um x f) + S2 d.z.g.ne fun e f => sy d.A e f * gF d.z.g.ch.n m.ψ (fun x => d.Lm x e) fun x => d.Lm x f) + S2 d.z.g.ne fun e f => (16 * sy d.K e f * S2 6 fun i j => d.cs e i j * d.cs f i j) * gF d.z.g.ch.n m.ψ (fun x => d.Bm x e) fun x => d.Bm x f)
  have e5 : m.v1 d.z.g.M (fun _ p q => d.h p q) = S2 d.z.g.M fun p q => d.h p q * gF d.z.g.ch.n m.ψ (d.z.g.Um · p) (d.z.g.Um · q) := by
    rw [m.v1_const]; refine S2_congr fun p hp q hq => congrArg _ (sum_congr rfl fun σ hσ => ?_)
    --> p : ℕ;  hp : p < d.z.g.M;  q : ℕ;  hq : q < d.z.g.M;  σ : ℕ;  hσ : σ ∈ range 2
    --> ⊢ m.i1 (md p σ) (md q σ) = ⟪((dv d.z.g.ch.n σ) fun x => d.z.g.Um x p) m.ψ, ((dv d.z.g.ch.n σ) fun x => d.z.g.Um x q) m.ψ⟫
    simp only [← GramData.uv_apply]; rw [ea gd' hp (mem_range.1 hσ), ea gd' hq (mem_range.1 hσ)]; /-> ⊢ m.i1 (md p σ) (md q σ) = ⟪(m.a (md p σ)) m.ψ, (m.a (md q σ)) m.ψ⟫ -/ rfl
  --> e5 : (m.v1 d.z.g.M fun x p q => d.h p q) = S2 d.z.g.M fun p q => d.h p q * gF d.z.g.ch.n m.ψ (fun x => d.z.g.Um x p) fun x => d.z.g.Um x q
  have e6 : m.v2 d.z.g.M (fun _ p q r t => d.Y p q r t) =
      S4 d.z.g.M fun p q r t => d.Y p q r t * GF d.z.g.ch.n m.ψ (tens (d.z.g.uv p) (d.z.g.uv q)) (tens (d.z.g.uv r) (d.z.g.uv t)) := by
    rw [m.v2_const]; refine S4_congr fun p q r t hp hq hr ht => ?_
    --> p q r t : ℕ;  hp : p < d.z.g.M;  hq : q < d.z.g.M;  hr : r < d.z.g.M;  ht : t < d.z.g.M
    --> ⊢ d.Y p q r t * m.tΓ p q r t = …
    rw [GF_apply]; refine congrArg _ (sum_congr rfl fun σ hσ => sum_congr rfl fun τ hτ => ?_)
    --> σ : ℕ;  hσ : σ ∈ range 2;  τ : ℕ;  hτ : τ ∈ range 2
    --> ⊢ m.i2 (md p σ) (md q τ) (md r σ) (md t τ) = ⟪(PV d.z.g.ch.n m.ψ σ τ) ((tens (d.z.g.uv p)) (d.z.g.uv q)), (PV d.z.g.ch.n m.ψ σ τ) ((tens (d.z.g.uv r)) (d.z.g.uv t))⟫
    rw [mem_range] at hσ hτ
    --> hσ : σ < 2;  hτ : τ < 2
    rw [PV_tens, PV_tens, ea gd' hp hσ, ea gd' hr hσ, ea (gd'.a _) hq hτ, ea (gd'.a _) ht hτ]; /-> ⊢ … = ⟪(m.a (md q τ)) ((m.a (md p σ)) m.ψ), (m.a (md t τ)) ((m.a (md r σ)) m.ψ)⟫ -/ rfl
  --> e6 : (m.v2 d.z.g.M fun x p q r t => d.Y p q r t) = S4 d.z.g.M fun p q r t => d.Y p q r t * ((GF d.z.g.ch.n m.ψ) ((tens (d.z.g.uv p)) (d.z.g.uv q))) ((tens (d.z.g.uv r)) (d.z.g.uv t))
  have e7 : S2 d.z.g.ne (fun e f => sy d.K e f * oF d.z.g.ch.n (d.Bm · e) (d.Bm · f) *
      GF d.z.g.ch.n m.ψ (lin2 6 (fun i j => tens (d.z.g.uv i) (d.z.g.uv j)) (d.cs e)) (lin2 6 (fun i j => tens (d.z.g.uv i) (d.z.g.uv j)) (d.cs f))) ≤
      S4 6 fun p q r t => d.Pen (p * 6 + q) (r * 6 + t) * GF d.z.g.ch.n m.ψ (tens (d.z.g.uv p) (d.z.g.uv q)) (tens (d.z.g.uv r) (d.z.g.uv t)) := by
    let T (x : ℕ) := tens (d.z.g.uv (x / 6)) (d.z.g.uv (x % 6))
    have p : 0 ≤ S2 36 fun i j => (d.Pen i j - cj d.z.g.ne d.K1 (fun x e => d.cs e (x / 6) (x % 6)) i j) * GF d.z.g.ch.n m.ψ (T i) (T j) := by
      simp only [GF_apply, sum_two', mul_add, S2_add]
      exact add_nonneg (add_nonneg (sum_inner_nonneg cP _) (sum_inner_nonneg cP _)) (add_nonneg (sum_inner_nonneg cP _) (sum_inner_nonneg cP _))
    simp only [sub_mul, sub, sub_nonneg] at p
    --> p : (S2 36 fun p q => cj d.z.g.ne d.K1 (fun x e => d.cs e (x / 6) (x % 6)) p q * ((GF d.z.g.ch.n m.ψ) (T p)) (T q)) ≤ S2 36 fun p q => d.Pen p q * ((GF d.z.g.ch.n m.ψ) (T p)) (T q)
    generalize GF d.z.g.ch.n m.ψ = G at p ⊢
    --> G : LinearMap.BilinForm ℝ Mat
    --> p : (S2 36 fun p q => … * (G (T p)) (T q)) ≤ S2 36 fun p q => d.Pen p q * (G (T p)) (T q)
    --> ⊢ (S2 d.z.g.ne fun e f => … * (G …) …) ≤ S4 6 fun p q r t => d.Pen (p * 6 + q) (r * 6 + t) * (G ((tens (d.z.g.uv p)) (d.z.g.uv q))) ((tens (d.z.g.uv r)) (d.z.g.uv t))
    refine le_of_eq_of_le ?_ (p.trans_eq ?_)
    --> ⊢ … = S2 36 fun p q => cj d.z.g.ne d.K1 (fun x e => d.cs e (x / 6) (x % 6)) p q * (G (T p)) (T q)
    · have l (e) : lin2 6 (fun i j => tens (d.z.g.uv i) (d.z.g.uv j)) (d.cs e) = ∑ x ∈ range 36, d.cs e (x / 6) (x % 6) • T x :=
        (sum_range_div_mod 6 6 fun i j => d.cs e i j • tens (d.z.g.uv i) (d.z.g.uv j)).symm
      simp only [l, show ∀ e f, sy d.K e f * oF d.z.g.ch.n (d.Bm · e) (d.Bm · f) = d.K1 e f from fun _ _ => rfl, LinearMap.BilinForm.sum_left]
      --> ⊢ (S2 d.z.g.ne fun e f => d.K1 e f * ∑ i ∈ range 36, (G (d.cs e (i / 6) (i % 6) • T i)) (∑ x ∈ range 36, d.cs f (x / 6) (x % 6) • T x)) = …
      simp only [map_sum, map_smul, LinearMap.smul_apply, smul_eq_mul, S2, cj, mul_sum, sum_mul, sum_comm (s := range 36) (t := range d.z.g.ne)]
      --> ⊢ ∑ x ∈ range d.z.g.ne, ∑ x_1 ∈ range d.z.g.ne, ∑ x_2 ∈ range 36, ∑ i ∈ range 36, d.K1 x x_1 * (d.cs x_1 (i / 6) (i % 6) * (d.cs x (x_2 / 6) (x_2 % 6) * (G (T x_2)) (T i))) = ∑ x ∈ range d.z.g.ne, ∑ y ∈ range d.z.g.ne, ∑ x_1 ∈ range 36, ∑ x_2 ∈ range 36, d.cs x (x_1 / 6) (x_1 % 6) * (d.K1 x y * d.cs y (x_2 / 6) (x_2 % 6)) * (G (T x_1)) (T x_2)
      exact S2_congr fun _ _ _ _ => S2_congr fun _ _ _ _ => by ring
    --> ⊢ (S2 36 fun p q => d.Pen p q * (G (T p)) (T q)) = …
    · have fl (F : Ten) : S4 6 F = S2 36 fun x y => F (x / 6) (x % 6) (y / 6) (y % 6) :=
        (sum_range_div_mod 6 6 fun p q => S2 6 (F p q)).symm.trans (sum_congr rfl fun x _ => (sum_range_div_mod 6 6 (F _ _)).symm)
      rw [fl]; /-> ⊢ … = S2 36 fun x y => d.Pen (x / 6 * 6 + x % 6) (y / 6 * 6 + y % 6) * (G ((tens (d.z.g.uv (x / 6))) (d.z.g.uv (x % 6)))) ((tens (d.z.g.uv (y / 6))) (d.z.g.uv (y % 6))) -/ simp only [Nat.div_add_mod', T]
  simp only [GF_comm _ (lin2 _ _ _) (tens _ _)] at e2
  linarith only [e0, e1, e2, e3, e4, e5, e6, e7]

def res (f : FciData) (x : Co) (s p q r t : ℕ) : ℝ := d.Y p q r t - (x.Y s p q r t +
  (sel 0 0 (s + 0) (modelT f.K f.R f.Ya f.Yb p q r t) + sel 1 1 (s + 0) (modelT 6 f.R f.Y1 (fun _ _ _ _ => 0) p q r t)))
def Final (eb : ℕ → ℝ) (f : FciData) (x : Co) (E τ : ℝ) : Prop := (0 ≤ τ ∧ ∀ s < 4, E + τ * ((d.z.g.M * f.N + (d.z.g.M * f.N) ^ 2 : ℕ) : ℝ) ≤ base f.N eb - f.N * kap - x.c s) ∧
  (∀ s < 4, ∀ p < d.z.g.M, ∀ q < d.z.g.M, |d.h p q - x.h s p q + (d.h q p - x.h s q p)| ≤ τ) ∧
  (∀ s < 4, ∀ p < d.z.g.M, ∀ q < p + 1, ∀ r < p + 1, ∀ t < p + 1, cls 6 d.z.g.C p + cls 6 d.z.g.C q + cls 6 d.z.g.C r + cls 6 d.z.g.C t < 4 ∨
    |d.res f x s p q r t + d.res f x s q p t r + d.res f x s r t p q + d.res f x s t r q p| ≤ τ) ∧ True

theorem gap (h : d.All) {f : FciData} (hf : f.OK) (hM : f.M = d.z.g.M) (hN : f.N ≤ 9 ∧ 1 ≤ f.up ∧ f.up < f.N) {x : Co} (hx : Good f.N d.z.g.M 6 d.z.g.C x) {E τ : ℝ} {eb} (fin : d.Final eb f x E τ) :
    ∃ ℓ : ℕ → Fock →ₗ[ℝ] ℝ, ∀ ψ : Config f.N → ℝ, Test ψ → Pauli f.up ψ → ∫ x, ψ x ^ 2 = 1 → (0 < f.nr → PureSpin f.up ψ) → (∀ j < f.nx, ℓ j (embed f.up ψ) = 0) →
      E ≤ (molecule f.N f.up nuclei).energy ψ := by
  have hn := h.gram.2.1.2.2.2.2.2
  --> hn : d.z.g.ch.n ≤ gdn
  have ro (p) : Rapid (d.orb p) := (trial_comb (s := prim) (fun a ha => trial_prim h.ho (by omega)) _).rapid
  obtain ⟨c, mt, -, gd'⟩ := exists_car (n := d.z.g.M) (fun p _ => ro p) (psd_congr h.ok.2.1 fun p _ q _ => by
    --> p : ℕ;  x✝¹ : p < 2 * d.z.g.M;  q : ℕ;  x✝ : q < 2 * d.z.g.M
    --> ⊢ dl p q - dl (p % 2) (q % 2) * cj d.z.g.ch.n (pK gd) (fun p a => d.z.g.Um a p) (p / 2) (q / 2) = dl p q - dl (p % 2) (q % 2) * ∫ (y : Space), d.orb (p / 2) y * d.orb (q / 2) y
    rw [orb, orb, ← oF_eq h.ho hn]; /-> ⊢ … = dl p q - dl (p % 2) (q % 2) * oF d.z.g.ch.n (d.z.g.uv (p / 2)) (d.z.g.uv (q / 2)) -/ simp only [oF, cj, GramData.uv_apply])
  --> c : CAR;  mt : ∀ (s : ℕ), c.total s = number s fun x => 1
  --> gd' : ∀ (N up : ℕ) (ψ : Config N → ℝ), Rapid ψ → ∀ p < 2 * d.z.g.M, (c.a p) (embed up ψ) = (destroy (p % 2) (d.orb (p / 2))) (embed up ψ)
  refine ⟨f.excl c, fun ψ hψ hP h1 sp ex => ?_⟩
  --> ψ : Config f.N → ℝ;  hψ : Test ψ;  hP : Pauli f.up ψ;  h1 : ∫ (x : Config f.N), ψ x ^ 2 = 1
  --> sp : 0 < f.nr → PureSpin f.up ψ;  ex : ∀ j < f.nx, (f.excl c j) (embed f.up ψ) = 0
  have hup := hN.2.2.le
  --> hup : f.up ≤ f.N
  have t (s) : c.total s (embed f.up ψ) = (spinCount f.N f.up s : ℝ) • embed f.up ψ := by
    simp [mt, number_embed s hψ.rapid measurable_const fun _ => le_refl |(1 : ℝ)|, card_spin hup, embed_smul hψ.rapid]
  let m : St := ⟨c, f.N, embed f.up ψ, by simp [Cnt, t, spinCount, ← add_smul, hup], by simpa only [inner_embed hP hψ.rapid hψ.rapid, sq] using h1⟩
  have a := d.energy_ge eb h hup hN.1 hN.2 hP hψ h1 m rfl mt (gd' _ _ ψ hψ.rapid)
  --> a : ((base f.N eb - ↑f.N * kap + m.v1 d.z.g.M fun x p q => d.h p q) + m.v2 d.z.g.M fun x p q r t => d.Y p q r t) ≤ (molecule f.N f.up nuclei).energy ψ
  have b := f.pos hf m rfl (deg_embed hψ.rapid) (by simp [m, Cnt, t, spinCount]) (by simp [m, Cnt, t, spinCount]) (fun p _ => ro p)
    (hM ▸ gd' _ _ ψ hψ.rapid) (fun h => raise_embed hψ.rapid (sp h)) ex
  --> b : 0 ≤ (m.v2 f.M fun k p q r t => sel 0 0 (k + 0) (modelT f.K f.R f.Ya f.Yb p q r t)) + m.v2 f.M fun k p q r t => sel 1 1 (k + 0) (modelT 6 f.R f.Y1 (fun x x_1 x_2 x_3 => 0) p q r t)
  have e := m.small (M := d.z.g.M) (show 1 ≤ f.N by omega) (x := ⟨fun s => base f.N eb - f.N * kap - x.c s, fun s p q => d.h p q - x.h s p q, d.res f x⟩) (E := E) fin.1.1
    (fun s hs => by simpa using fin.1.2 s hs) fin.2.1 fun s hs p hp q hq r hr t ht => by
      --> s : ℕ;  hs : s < 4;  p : ℕ;  hp : p < d.z.g.M;  q : ℕ;  hq : q ≤ p;  r : ℕ;  hr : r ≤ p;  t : ℕ
      --> ht : t ≤ p  ⊢ (long)
      rcases fin.2.2.1 s hs p hp q (by omega) r (by omega) t (by omega) with c | c; swap; /-> mt : ∀ (s : ℕ), c✝.total s = number s fun x => 1;  gd' : ∀ (N up : ℕ) (ψ : Config N → ℝ), Rapid ψ → ∀ p < 2 * d.z.g.M, (c✝.a p) (embed up ψ) = …;  ex : ∀ j < f.nx, (f.excl c✝ j) (embed f.up ψ) = 0;  t✝ : ∀ (s : ℕ), (c✝.total s) (embed f.up ψ) = ↑(spinCount f.N f.up s) • embed f.up ψ;  c : |d.res f x s p q r t + d.res f x s q p t r + d.res f x s r t p q + d.res f x s t r q p| ≤ τ  ⊢ (long) -/ exact c
      --> mt : ∀ (s : ℕ), c✝.total s = number s fun x => 1
      --> gd' : ∀ (N up : ℕ) (ψ : Config N → ℝ), Rapid ψ → ∀ p < 2 * d.z.g.M, (c✝.a p) (embed up ψ) = …
      --> ex : ∀ j < f.nx, (f.excl c✝ j) (embed f.up ψ) = 0
      --> t✝ : ∀ (s : ℕ), (c✝.total s) (embed f.up ψ) = ↑(spinCount f.N f.up s) • embed f.up ψ
      --> c : cls 6 d.z.g.C p + cls 6 d.z.g.C q + cls 6 d.z.g.C r + cls 6 d.z.g.C t < 4  ⊢ (long)
      have z {p q r t} (H : p < d.z.g.M ∧ q < d.z.g.M ∧ r < d.z.g.M ∧ t < d.z.g.M ∧ cls 6 d.z.g.C p + cls 6 d.z.g.C q + cls 6 d.z.g.C r + cls 6 d.z.g.C t < 4) : d.res f x s p q r t = 0 := by
        obtain ⟨hp, hq, hr, ht, c⟩ := H
        --> mt : ∀ (s : ℕ), c✝¹.total s = number s fun x => 1
        --> gd' : ∀ (N up : ℕ) (ψ : Config N → ℝ), Rapid ψ → ∀ p < 2 * d.z.g.M, (c✝¹.a p) (embed up ψ) = …
        --> ex : ∀ j < f.nx, (f.excl c✝¹ j) (embed f.up ψ) = 0
        --> t✝¹ : ∀ (s : ℕ), (c✝¹.total s) (embed f.up ψ) = ↑(spinCount f.N f.up s) • embed f.up ψ
        --> hp : p < d.z.g.M;  hq : q < d.z.g.M;  hr : r < d.z.g.M;  ht : t < d.z.g.M
        --> c : cls 6 d.z.g.C p + cls 6 d.z.g.C q + cls 6 d.z.g.C r + cls 6 d.z.g.C t < 4
        have n1 : ¬(q < 6 ∧ t < 6) := fun x => by simp only [cls, x.1, x.2, if_true] at c; /-> hx : Good f.N d.z.g.M 6 d.z.g.C x✝;  fin : d.Final eb f x✝ E τ;  x : q < 6 ∧ t < 6;  c : ((if p < 6 then 2 else if p < d.z.g.C then 1 else 0) + 2 + if r < 6 then 2 else if r < d.z.g.C then 1 else 0) + 2 < 4  ⊢ False -/ omega
        have n2 : ¬(q < 6 ∧ r < 6) := fun x => by simp only [cls, x.1, x.2, if_true] at c; /-> hx : Good f.N d.z.g.M 6 d.z.g.C x✝;  fin : d.Final eb f x✝ E τ;  x : q < 6 ∧ r < 6;  c : ((if p < 6 then 2 else if p < d.z.g.C then 1 else 0) + 2 + 2 + if t < 6 then 2 else if t < d.z.g.C then 1 else 0) < 4  ⊢ False -/ omega
        simp only [res, d.Y_supp h hp hq hr ht c, hx.supp s p q r t c, modelT, n1, n2, if_false, sel, add_zero, ite_self, sub_zero]
      simp (disch := omega) only [z]; /-> ⊢ |0 + 0 + 0 + 0| ≤ τ -/ simpa using fin.1.1
  --> e : E ≤ m.val d.z.g.M { c := fun s => base f.N eb - ↑f.N * kap - x.c s, h := fun s p q => d.h p q - x.h s p q, Y := d.res f x }
  have g := hx.pos m rfl
  --> g : 0 ≤ m.val d.z.g.M x
  rw [hM] at b
  --> b : 0 ≤ (m.v2 d.z.g.M …) + m.v2 d.z.g.M …
  have n (u v : ℝ) : u - v = u + -1 * v := by ring
  generalize base f.N eb - f.N * kap = e0 at a e
  --> e0 : ℝ;  a : ((e0 + m.v1 d.z.g.M fun x p q => d.h p q) + …) ≤ (molecule f.N f.up nuclei).energy ψ
  --> e : E ≤ m.val d.z.g.M { c := fun s => e0 - x.c s, h := fun s p q => d.h p q - x.h s p q, Y := d.res f x }
  unfold res at e
  --> e : E ≤ m.val d.z.g.M { c := fun s => e0 - x.c s, h := fun s p q => d.h p q - x.h s p q, Y := fun s p q r t => d.Y p q r t - (x.Y s p q r t + (sel 0 0 (s + 0) (modelT f.K f.R f.Ya f.Yb p q r t) + sel 1 1 (s + 0) (modelT 6 f.R f.Y1 (fun x x_1 x_2 x_3 => 0) p q r t))) }
  simp only [St.val, n] at e g
  --> g : 0 ≤ m.v0 x.c + m.v1 d.z.g.M x.h + m.v2 d.z.g.M x.Y
  --> e : E ≤ ((m.v0 fun s => e0 + -1 * x.c s) + m.v1 d.z.g.M fun s p q => d.h p q + -1 * x.h s p q) + m.v2 d.z.g.M fun s p q r t => d.Y p q r t + -1 * …
  rw [m.v1_add, m.v2_add, m.v1_mul, m.v2_mul, m.v2_add, m.v2_add, m.v0_add, m.v0_const, show m.v0 (fun s => -1 * x.c s) = -m.v0 x.c by simp [St.v0]] at e
  --> e : E ≤ e0 + -m.v0 x.c + ((m.v1 d.z.g.M fun s => d.h) + -1 * m.v1 d.z.g.M x.h) + ((m.v2 d.z.g.M fun s => d.Y) + -1 * (m.v2 d.z.g.M x.Y + ((m.v2 d.z.g.M fun s p q r t => …) + m.v2 d.z.g.M fun s p q r t => …)))
  linarith only [a, b, e, g]

end HamData

theorem embed_add {N up} {φ ψ : Config N → ℝ} (a : Rapid φ) (b : Rapid ψ) : (embed up fun x => φ x + ψ x) = embed up φ + embed up ψ := by
  rw [embed, embed, embed, ← smul_add]; congr 1; ext n z
  rw [FockSpace.part_add, FockSpace.part_place (FockSpace.tame a), FockSpace.part_place (FockSpace.tame b), FockSpace.part_place (FockSpace.tame (a.add b))]
  rcases ne_or_eq n N with h | rfl
  · simp [h]
  · simp only [Pi.single_eq_same, FockSpace.alt, FockSpace.withSpin, FockSpace.tag, mul_add, sum_add_distrib]

theorem level_ge {E : ℝ} (hE : E ≤ 0) (ℓ : ℕ → Fock →ₗ[ℝ] ℝ) (h : ∀ ψ : Config 9 → ℝ, Test ψ → Pauli 5 ψ → ∫ x, ψ x ^ 2 = 1 → PureSpin 5 ψ →
    (∀ j < 99, ℓ j (embed 5 ψ) = 0) → E ≤ (molecule 9 5 nuclei).energy ψ) : E ≤ states.level 99 := by
  refine le_level (D := fun ψ => Test ψ ∧ states.Allowed ψ) ?_ (fun _ => And.intro) (.inl hE)
  --> ⊢ FewBelow (fun ψ => Test ψ ∧ states.Allowed ψ) (form states) E 99
  have sub : IsSubspace fun ψ : Config 9 → ℝ => Test ψ ∧ states.Allowed ψ := ⟨⟨Test.zero, (isSubspace_pauli 5).zero, fun _ _ _ => by simp⟩, fun t f g a b =>
    ⟨(a.1.const_mul t).add b.1, (isSubspace_pauli 5).closed t f g a.2.1 b.2.1, fun j hj x => by
      --> t : ℝ;  f g : Config 9 → ℝ;  a : Test f ∧ states.Allowed f;  b : Test g ∧ states.Allowed g;  j : Fin 9
      --> hj : 5 ≤ ↑j;  x : Fin 9 → Space
      --> ⊢ (t • f + g) x = ∑ i with ↑i < 5, (t • f + g) (x ∘ ⇑(Equiv.swap i j))
      simp only [Pi.add_apply, Pi.smul_apply, sum_add_distrib, ← smul_sum, ← a.2.2 j hj, ← b.2.2 j hj]⟩⟩
  refine IndexLE.of_conditions sub (range 99) (fun j ψ => ℓ j (embed 5 ψ)) (fun j _ t f g a b => ?_) (by simp) fun ψ a z => ?_
  --> j : ℕ;  x✝ : j ∈ range 99;  t : ℝ;  f g : Config 9 → ℝ;  a : Test f ∧ states.Allowed f
  --> b : Test g ∧ states.Allowed g
  --> ⊢ (fun ψ => (ℓ j) (embed 5 ψ)) (t • f + g) = t * (fun ψ => (ℓ j) (embed 5 ψ)) f + (fun ψ => (ℓ j) (embed 5 ψ)) g
  · change ℓ j (embed 5 fun x => t * f x + g x) = _
    --> ⊢ (ℓ j) (embed 5 fun x => t * f x + g x) = t * (fun ψ => (ℓ j) (embed 5 ψ)) f + (fun ψ => (ℓ j) (embed 5 ψ)) g
    rw [embed_add (a.1.rapid.const_mul t) b.1.rapid, embed_smul a.1.rapid, map_add, map_smul]; /-> ⊢ t • (ℓ j) (embed 5 f) + (ℓ j) (embed 5 g) = … -/ rfl
  --> ψ : Config 9 → ℝ;  a : Test ψ ∧ states.Allowed ψ;  z : ∀ a ∈ range 99, (ℓ a) (embed 5 ψ) = 0
  --> ⊢ 0 ≤ form states ψ ψ - E * ∫ (x : Config 9), ψ x ^ 2
  by_cases! nz : ∀ x, ψ x = 0
  --> nz : ∀ (x : Config 9), ψ x = 0
  · obtain rfl : ψ = 0 := funext nz
    --> ⊢ 0 ≤ form states 0 0 - E * ∫ (x : Config 9), 0 x ^ 2
    simp [form, pd]
  --> nz : ∃ x, ψ x ≠ 0
  obtain ⟨x, hx⟩ := nz
  --> x : Config 9;  hx : ψ x ≠ 0
  have pos : 0 < ∫ x, ψ x ^ 2 := (a.1.pow 2).continuous.integral_pos_of_hasCompactSupport_nonneg_nonzero (a.1.pow 2).compact (fun _ => sq_nonneg _) (x := x) (pow_ne_zero 2 hx)
  obtain ⟨c, hc⟩ : ∃ c : ℝ, c ^ 2 * ∫ x, ψ x ^ 2 = 1 := ⟨√(∫ x, ψ x ^ 2)⁻¹, by rw [Real.sq_sqrt (by positivity), inv_mul_cancel₀ pos.ne']⟩
  have b := sub.closed c ψ 0 a sub.zero
  --> b : Test (c • ψ + 0) ∧ states.Allowed (c • ψ + 0)
  rw [add_zero] at b
  --> b : Test (c • ψ) ∧ states.Allowed (c • ψ)
  have := h (fun x => c * ψ x) b.1 b.2.1 (by simpa only [mul_pow, integral_const_mul] using hc) b.2.2 fun j hj => by
    --> j : ℕ;  hj : j < 99  ⊢ (ℓ j) (embed 5 fun x => c * ψ x) = 0
    rw [embed_smul a.1.rapid, map_smul]; /-> ⊢ c • (ℓ j) (embed 5 ψ) = 0 -/ exact smul_eq_zero_of_right _ (z j (mem_range.2 hj))
  --> this : E ≤ (molecule 9 5 nuclei).energy fun x => c * ψ x
  rw [← form_self, form_const_mul, form_comm, form_const_mul] at this
  --> this : E ≤ c * (c * form (molecule 9 5 nuclei) ψ ψ)
  change 0 ≤ form (molecule 9 5 nuclei) ψ ψ - _
  --> ⊢ 0 ≤ form (molecule 9 5 nuclei) ψ ψ - E * ∫ (x : Config 9), ψ x ^ 2
  linear_combination mul_le_mul_of_nonneg_right this pos.le + form (molecule 9 5 nuclei) ψ ψ * hc

end Ry
end
end

-- Module One0
def One0.Facts : Prop :=
  (((Numerics.«o0f») ≤ (Numerics.«o0n»)) ∧ ((∀ «i» : ℕ, «i» < (Numerics.«o0n») → ((Numerics.«o0ix» «i») < (Numerics.«gdn»))) ∧ (∀ «i» : ℕ, «i» < (Numerics.«o0n») → ((0 : ℝ) < (Numerics.«o0X» «i» «i»))))) ∧
  (Numerics.psd (Numerics.«o0n») fun «i» «j» : ℕ => … (the rest restates the numerics in Lean)
section
set_option maxHeartbeats 100000
set_option autoImplicit false
noncomputable section
namespace Ry
open QM Numerics Finset
def one0 : OneData := ⟨o0n, o0f, 1, o0ix, o0X, o0Wa, o0Wb, o0Wc, o0U, o0Y⟩
theorem one0_ok (h : One0.Facts) : one0.OK := …  -- left out, as it's much like another proof
end Ry
end
end

-- Module One1
def One1.Facts : Prop :=
  (((Numerics.«o1f») ≤ (Numerics.«o1n»)) ∧ ((∀ «i» : ℕ, «i» < (Numerics.«o1n») → ((Numerics.«o1ix» «i») < (Numerics.«gdn»))) ∧ (∀ «i» : ℕ, «i» < (Numerics.«o1n») → ((0 : ℝ) < (Numerics.«o1X» «i» «i»))))) ∧
  (Numerics.psd (Numerics.«o1n») fun «i» «j» : ℕ => … (the rest restates the numerics in Lean)
section
set_option maxHeartbeats 100000
set_option autoImplicit false
noncomputable section
namespace Ry
open QM Numerics Finset
def one1 : OneData := ⟨o1n, o1f, -1, o1ix, o1X, o1Wa, o1Wb, o1Wc, o1U, o1Y⟩
theorem one1_ok (h : One1.Facts) : one1.OK := …  -- left out, as it's much like another proof
end Ry
end
end

-- Module Ham1
def Ham1.Facts : Prop :=
  (∀ «a» : ℕ, «a» < (Numerics.«bn») → ((((0 : ℝ) < (Numerics.«gd» «a» (3 : ℕ))) ∧ (((Numerics.«gmi» «a») < (Numerics.«bn»)) ∧ (((Numerics.«gd» (Numerics.«gmi» «a») (0 : ℕ)) = (Numerics.«gd» «a» (0 : ℕ))) ∧ (((Numerics.«gd» (Numerics.«gmi» «a») (1 : ℕ)) = (Numerics.«gd» «a» … (the rest restates the numerics in Lean)
section
set_option maxHeartbeats 100000
set_option autoImplicit false
noncomputable section
namespace Ry
open QM Numerics Finset
def gram1 : GramData := ⟨⟨bpid, bpa, bpb, bst, boff, brow, gmi, gd, kF, bn⟩, bM, bC, bnP, bn1, Numerics.bne, bU, bce, bDo, bbs, bla, blb, bnp, bbo, bpl, bdp, bdq⟩
def baz1 : BazData := ⟨gram1, zX, zL, zep⟩
def ham1 : HamData := ⟨baz1, hE, hKd, hAd, hh, hPen, fun a b => one0.YF a b + one1.YF a b, hpos⟩
theorem ham1_get : bget = gram1.ch.get := rfl
theorem ham1_T1 : bT1 = gram1.T1 := by delta bT1; rw [ham1_get]; /-> ⊢ (fun a b c i => if min a b < bnP ∨ max a b < bn1 then ∑ e ∈ range (blen i), bU i e * gram1.ch.get a b c e else 0) = gram1.T1 -/ rfl
theorem ham1_A3 : bA3 = gram1.A3 := by delta bA3 bA2 bA1; rw [ham1_T1]; /-> ⊢ (fun j i p r => ∑ c ∈ range (blen r), bU r c * ∑ a ∈ range (blen p), bU p a * ∑ b ∈ range (blen j), bU j b * gram1.T1 a b c i) = gram1.A3 -/ rfl
theorem ham1_X3 : bX3 = gram1.X3 := by delta bX3 bX2 bX1; rw [ham1_T1]; /-> ⊢ (fun j i q r => ∑ c ∈ range (blen r), bU r c * if j < 6 ∨ q < bC then ∑ b ∈ range (blen q), bU q b * if j < 6 ∨ b < bn1 then ∑ a ∈ range (blen j), bU j a * gram1.T1 a b c i else 0 else 0) = gram1.X3 -/ rfl
theorem ham1_D4 : bD4 = gram1.D4 := by delta bD4 bD3 bD2 bD1 bD0; rw [ham1_get]; /-> ⊢ (fun q t p r => ∑ c ∈ range (blen r), bU r c * if 6 ≤ min q t then ∑ a ∈ range (blen p), bU p a * if min a c ≤ max a c ∧ 6 ≤ min q t then ∑ b ∈ range (blen q), bU q b * if min a c ≤ max a c ∧ 6 ≤ t then ∑ e ∈ range (blen t), bU t e * gram1.ch.get (max a c) b (min a c) e else 0 else 0 else 0) = gram1.D4 -/ rfl
theorem ham1_G4 : bG4 = gram1.G4 := by delta bG4; rw [ham1_A3, ham1_X3, ham1_D4]; /-> ⊢ (fun p q r t => if t < 6 then if q < 6 then gram1.A3 q t p r else gram1.X3 p t q r else if q < 6 then gram1.X3 r q t p else if p < 6 then gram1.X3 t p r q else gram1.D4 q t p r) = gram1.G4 -/ rfl
theorem ham1_Dt : bDt = gram1.Dt := rfl
theorem ham1_KB : bKB = gram1.KB := by delta bKB bKS; rw [ham1_get, ham1_Dt]; rfl
theorem ham1_B1 : bB1 = gram1.B1 := by delta bB1; rw [ham1_KB]; /-> ⊢ (fun j a b => if b ≤ a then gram1.KB (bpl a b) j else sgnb (bbs j) * gram1.KB (bpl b a) j) = gram1.B1 -/ rfl
theorem ham1_G : bG = gram1.G := by delta bG bB3 bB2 bBB; rw [ham1_G4, ham1_B1, ham1_Dt]; rfl
theorem ham1_G0 : zG0 = baz1.G' 0 := by delta zG0 zG0l; rw [ham1_G]; /-> ⊢ (fun i j => if min i j ≤ max i j then gram1.G 0 (max i j) 0 (min i j) + if max i j = min i j then 1000 * zep 0 (max i j) ^ 2 else 0 else 0) = baz1.G' 0 -/ rfl
theorem ham1_Z0 : zT0 = symT (baz1.X 0) (baz1.G' 0) := by delta zT0 zT0l zT0h; rw [ham1_G0]; /-> ⊢ (fun i j => if min i j ≤ max i j then ∑ k ∈ range (min i j + 1), zX0 (min i j) k * if k ≤ max i j then ∑ k_1 ∈ range (max i j + 1), zX0 (max i j) k_1 * baz1.G' 0 k k_1 else 0 else 0) = symT (baz1.X 0) (baz1.G' 0) -/ rfl
theorem ham1_G1 : zG1 = baz1.G' 1 := by delta zG1 zG1l; rw [ham1_G]; rfl
theorem ham1_Z1 : zT1 = symT (baz1.X 1) (baz1.G' 1) := by delta zT1 zT1l zT1h; rw [ham1_G1]; rfl
theorem ham1_G2 : zG2 = baz1.G' 2 := by delta zG2 zG2l; rw [ham1_G]; rfl
theorem ham1_Z2 : zT2 = symT (baz1.X 2) (baz1.G' 2) := by delta zT2 zT2l zT2h; rw [ham1_G2]; rfl
theorem ham1_G3 : zG3 = baz1.G' 3 := by delta zG3 zG3l; rw [ham1_G]; rfl
theorem ham1_Z3 : zT3 = symT (baz1.X 3) (baz1.G' 3) := by delta zT3 zT3l zT3h; rw [ham1_G3]; rfl
theorem ham1_zY : zY = baz1.Y := rfl
theorem ham1_cs : hcs = ham1.cs := by delta hcs hc0 hcw; rw [ham1_zY]; /-> ⊢ (fun e p q => (∑ b ∈ range 4, ∑ j ∈ range (bnb b), (if hpos b p q < bnp b then baz1.Y b (hpos b p q) (bnp b + j) else 0) * (bce (bbo b + j) e * (1 + sgnb (b / 2))) + ∑ b ∈ range 4, ∑ j ∈ range (bnb b), (if hpos b q p < bnp b then baz1.Y b (hpos b q p) (bnp b + j) else 0) * (bce (bbo b + j) e * (1 + sgnb (b / 2)))) / 2) = ham1.cs -/ rfl
theorem ham1_Y : hY = ham1.Y := by delta hY hYk hB hcE hcw; rw [ham1_zY, ham1_cs]; rfl
theorem ham1_all (hp : Pot.Facts) (hc : Cover.Facts) (ho : One.Facts) (h0 : One0.Facts) (h1 : One1.Facts) (h : Ham1.Facts) : ham1.All := by
  obtain ⟨a1, a2, a3, a4, b0, b1, b2, b3, b4, c1, c2, c3, c4, c5, c6, d, -⟩ := h
  --> a1 : ∀ a < bn, (0 < gd a 3 ∧ gmi a < bn ∧ gd (gmi a) 0 = gd a 0 ∧ gd (gmi a) 1 = gd a 1 ∧ gd (gmi a) 2 = -gd a 2 ∧ gd (gmi a) 3 = gd a 3) ∧ ∀ b < bn, bpa (bpid a b) = a ∧ bpb (bpid a b) = b ∨ bpa (bpid a b) = b ∧ bpb (bpid a b) = a
  --> a2 : 6 ≤ bC ∧ bC ≤ bn1 ∧ bnP ≤ bn1 ∧ bn1 ≤ bM ∧ bn = bM + Numerics.bne ∧ bn ≤ gdn
  --> a3 : ∀ a < bn, ∀ b < a + 1, ¬(a < bn1 ∨ b < bnP ∧ a < bM ∨ bM ≤ a ∧ a = b) ∨ bla (bpl a b) = a ∧ blb (bpl a b) = b
  --> a4 : ∀ b < 4, (∀ i < bnp b, bdq b i ≤ bdp b i ∧ bdp b i < bM ∧ (bdq b i < 6 ∨ bdp b i < bC)) ∧ ∀ j < bnb b, bbs (bbo b + j) = b / 2
  --> b0 : bnn 0 ≤ 1000 ∧ psd (bnn 0) fun i j => kron i j - zT0 i j
  --> b1 : bnn 1 ≤ 1000 ∧ psd (bnn 1) fun i j => kron i j - zT1 i j
  --> b2 : bnn 2 ≤ 1000 ∧ psd (bnn 2) fun i j => kron i j - zT2 i j
  --> b3 : bnn 3 ≤ 1000 ∧ psd (bnn 3) fun i j => kron i j - zT3 i j
  --> b4 : ∀ s < 2, ∀ i < bnn (2 * s), ∀ j < bnn (2 * s + 1), |bG (2 * s) i (2 * s + 1) j| ≤ zep (2 * s) i * zep (2 * s + 1) j
  --> c1 : ∀ b < 4, (∀ i < bnp b, hpos b (bdp b i) (bdq b i) = i ∧ ∀ j < bnb b, bdp b i < 6 ∨ zY b i (bnp b + j) = 0) ∧ ∀ p < bM, ∀ q < bM, bnp b ≤ hpos b p q ∨ bdp b (hpos b p q) = p ∧ bdq b (hpos b p q) = q
  --> c2 : psd (2 * bM) fun i j => kron i j - kron (i % 2) (j % 2) * hS (i / 2) (j / 2)
  --> c3 : psd (2 * Numerics.bne) fun i j => if i / Numerics.bne + j / Numerics.bne = 0 then hA (i % Numerics.bne) (j % Numerics.bne) else if i / Numerics.bne + j / Numerics.bne = 1 then kron (i % Numerics.bne) (j % Numerics.bne) else hK (i % Numerics.bne) (j % Numerics.bne)
  --> c4 : psd Numerics.bne fun i j => hK i j;  c5 : psd 36 fun i j => hPen i j - hPc i j
  --> c6 : psd bn fun i j => o0YF i j + o1YF i j - (hW1 i j + hW2 i j + hW3 i j)
  --> d : (∀ k < o0f, o0ix k < bn ∧ gmi (o0ix k) < bn) ∧ ∀ k < o1f, o1ix k < bn ∧ gmi (o1ix k) < bn
  rw [ham1_Z0] at b0; rw [ham1_Z1] at b1; rw [ham1_Z2] at b2; rw [ham1_Z3] at b3; rw [ham1_G] at b4
  --> b0 : bnn 0 ≤ 1000 ∧ psd (bnn 0) fun i j => kron i j - symT (baz1.X 0) (baz1.G' 0) i j
  --> b1 : bnn 1 ≤ 1000 ∧ psd (bnn 1) fun i j => kron i j - symT (baz1.X 1) (baz1.G' 1) i j
  --> b2 : bnn 2 ≤ 1000 ∧ psd (bnn 2) fun i j => kron i j - symT (baz1.X 2) (baz1.G' 2) i j
  --> b3 : bnn 3 ≤ 1000 ∧ psd (bnn 3) fun i j => kron i j - symT (baz1.X 3) (baz1.G' 3) i j
  --> b4 : ∀ s < 2, ∀ i < bnn (2 * s), ∀ j < bnn (2 * s + 1), |gram1.G (2 * s) i (2 * s + 1) j| ≤ zep (2 * s) i * zep (2 * s + 1) j
  refine ⟨hp, ho, ⟨a1, a2, a3, a4, trivial⟩, ⟨fun b hb => ?_, b4⟩, rfl, rfl, ⟨c1, c2, c3, c4, c5, c6, trivial⟩,
    OneData.both hp hc ho (one0_ok h0) (one1_ok h1) rfl rfl a2.2.2.2.2.2 d⟩
  --> b : ℕ;  hb : b < 4
  --> ⊢ ham1.z.g.nn b ≤ 1000 ∧ psd (ham1.z.g.nn b) fun i j => idm i j - symT (ham1.z.X b) (ham1.z.G' b) i j
  interval_cases b; /-> hb : 0 < 4  ⊢ ham1.z.g.nn 0 ≤ 1000 ∧ psd (ham1.z.g.nn 0) fun i j => idm i j - symT (ham1.z.X 0) (ham1.z.G' 0) i j -/ exacts [b0, b1, b2, b3]
end Ry
end
end

-- Module Util2
section

end

-- Module Cert9
def Cert9.Facts : Prop :=
  (((Numerics.«bM») = (157 : ℕ)) ∧ ((Numerics.«bC») = (30 : ℕ))) ∧
  (((6 : ℕ) ≤ (Numerics.«c9K»)) ∧ (((6 : ℕ) ≤ (157 : ℕ)) ∧ ((5 : ℕ) ≤ (9 : ℕ)))) ∧
  (Numerics.psd (Numerics.«c9K») fun «i» «j» : ℕ => (((Numerics.«kron» «i» «j») - (∑ «p» ∈ Finset.range (157 : ℕ), … (the rest restates the numerics in Lean)
section
set_option maxHeartbeats 100000
set_option autoImplicit false
noncomputable section
namespace Ry
open QM Numerics Finset
def fci9 : FciData := ⟨9, 5, 157, c9K, c9n, c9n1, c9nb, c9nr, 99, c9Lx, c9LA, c9L1, c9blk, c9off, c9sz, c9Ry, c9RB, c9rb, c9zb, c9R, c9z, c9Ya, c9Yb, c9Y1⟩
theorem gap9 (ha : ham1.All) (h : Cert9.Facts) : ∃ ℓ : ℕ → Fock →ₗ[ℝ] ℝ, ∀ ψ : Config 9 → ℝ, Test ψ → Pauli 5 ψ → ∫ x, ψ x ^ 2 = 1 →
    (0 < c9nr → PureSpin 5 ψ) → (∀ j < 99, ℓ j (Fock.embed 5 ψ) = 0) → c9E ≤ (molecule 9 5 nuclei).energy ψ := by
  obtain ⟨⟨eM, eC⟩, f0, f1, f2, f3, f4, f5, f6, f7, f8, f9, f10, hc9T14a, hc9T23a, hc9D22a, hc9D22b, hc9Q03a, hc9Q03b, hc9G00a, hc9G00b, hc9G11a, hc9G11b, hc9G23a, hc9G23b, hc9G22a, hc9G22b, hc9G33a, hc9G33b, hc9C11a, hc9C11b, hc9C23a, hc9C23b, hc9K23a, hc9Kp33a, hc9Hp33a, hc9Ko11a, hc9Ko22a, hc9Ko33a, hc9Ho11a, hc9Ho22a, hc9Ho33a, hc9Kc03a, hc9Hc03a, hc9D00a, hc9D00b, hc9D11a, hc9D11b, hc9D23a, hc9D23b, hc9D33a, hc9D33b, z0, z1, z2, -⟩ := h
  --> eM : bM = 157;  eC : bC = 30;  f0 : 6 ≤ c9K ∧ 6 ≤ 157 ∧ 5 ≤ 9
  --> f1 : psd c9K fun i j => kron i j - ∑ p ∈ range 157, c9um i p * c9um j p + if i = j ∧ i < 6 then 1 else 0
  --> f2 : ∀ i < c9n1, c9L1 i < 4096
  --> f3 : ∀ A < 4096, (∑ i ∈ range c9n1, if c9L1 i = A then 1 else 0) = if spT 0 A + spT 1 A + 1 = 9 ∧ spT 1 A ≤ 9 - 5 then 1 else 0
  --> f4 : psd c9n1 fun i j => c9ent1 0 (c9L1 i) 0 (c9L1 j)
  --> f5 : ∀ i < c9n, c9Lx i < 2 * c9K ∧ c9LA i < 4096 ∧ c9blk i < c9nb ∧ c9off (c9blk i) ≤ i ∧ i - c9off (c9blk i) < c9sz (c9blk i)
  --> f6 : ∀ x < 2 * c9K, ∀ A < 4096, (∑ i ∈ range c9n, if c9Lx i = x ∧ c9LA i = A then 1 else 0) = if (x = 0 ∨ 12 ≤ x) ∧ (spT 0 A + spT 1 A + if x = 0 then 0 else 1) = 9 ∧ spT 1 A + x % 2 + 5 = 9 then 1 else 0
  --> f7 : ∀ j < c9nr, c9Ry j < 2 * c9K ∧ (c9Ry j = 0 ∨ 12 ≤ c9Ry j) ∧ c9RB j < 4096 ∧ ∀ i < c9n, c9rb j = c9blk i ∨ c9rel i j = 0
  --> f8 : ∀ j < 99, ∀ i < c9n, c9zb j = c9blk i ∨ c9z i j = 0
  --> f9 : ∀ i < c9n, ∀ j < c9n, c9blk i = c9blk j ∨ c9H i j = 0
  --> f10 : ∀ b < c9nb, psd (c9sz b) fun i j => c9T (c9off b + i) (c9off b + j)
  --> hc9T14a : c9T14am ≤ c9T14an ∧ (psd c9T14am fun i j => c9T14av i j) ∧ psd (c9T14an - c9T14am) fun i j => c9T14av (c9T14am + i) (c9T14am + j)
  --> hc9T23a : c9T23am ≤ c9T23an ∧ (psd c9T23am fun i j => c9T23av i j) ∧ psd (c9T23an - c9T23am) fun i j => c9T23av (c9T23am + i) (c9T23am + j)
  --> hc9D22a : c9D22am ≤ c9D22an ∧ (psd c9D22am fun i j => c9D22av i j) ∧ psd (c9D22an - c9D22am) fun i j => c9D22av (c9D22am + i) (c9D22am + j)
  --> hc9D22b : c9D22bm ≤ c9D22bn ∧ (psd c9D22bm fun i j => c9D22bv i j) ∧ psd (c9D22bn - c9D22bm) fun i j => c9D22bv (c9D22bm + i) (c9D22bm + j)
  --> hc9Q03a : c9Q03am ≤ c9Q03an ∧ (psd c9Q03am fun i j => c9Q03av i j) ∧ psd (c9Q03an - c9Q03am) fun i j => c9Q03av (c9Q03am + i) (c9Q03am + j)
  --> hc9Q03b : c9Q03bm ≤ c9Q03bn ∧ (psd c9Q03bm fun i j => c9Q03bv i j) ∧ psd (c9Q03bn - c9Q03bm) fun i j => c9Q03bv (c9Q03bm + i) (c9Q03bm + j)
  --> hc9G00a : c9G00am ≤ c9G00an ∧ (psd c9G00am fun i j => c9G00av i j) ∧ psd (c9G00an - c9G00am) fun i j => c9G00av (c9G00am + i) (c9G00am + j)
  --> hc9G00b : c9G00am ≤ c9G00an ∧ (psd c9G00am fun i j => c9G00bv i j) ∧ psd (c9G00an - c9G00am) fun i j => c9G00bv (c9G00am + i) (c9G00am + j)
  --> hc9G11a : c9G11am ≤ c9G11an ∧ (psd c9G11am fun i j => c9G11av i j) ∧ psd (c9G11an - c9G11am) fun i j => c9G11av (c9G11am + i) (c9G11am + j)
  --> hc9G11b : c9G11am ≤ c9G11an ∧ (psd c9G11am fun i j => c9G11bv i j) ∧ psd (c9G11an - c9G11am) fun i j => c9G11bv (c9G11am + i) (c9G11am + j)
  --> hc9G23a : c9G23am ≤ c9G23an ∧ (psd c9G23am fun i j => c9G23av i j) ∧ psd (c9G23an - c9G23am) fun i j => c9G23av (c9G23am + i) (c9G23am + j)
  --> hc9G23b : c9G23am ≤ c9G23an ∧ (psd c9G23am fun i j => c9G23bv i j) ∧ psd (c9G23an - c9G23am) fun i j => c9G23bv (c9G23am + i) (c9G23am + j)
  --> hc9G22a : c9G22am ≤ c9G22an ∧ (psd c9G22am fun i j => c9G22av i j) ∧ psd (c9G22an - c9G22am) fun i j => c9G22av (c9G22am + i) (c9G22am + j)
  --> hc9G22b : c9G22am ≤ c9G22an ∧ (psd c9G22am fun i j => c9G22bv i j) ∧ psd (c9G22an - c9G22am) fun i j => c9G22bv (c9G22am + i) (c9G22am + j)
  --> hc9G33a : c9G33am ≤ c9G33an ∧ (psd c9G33am fun i j => c9G33av i j) ∧ psd (c9G33an - c9G33am) fun i j => c9G33av (c9G33am + i) (c9G33am + j)
  --> hc9G33b : c9G33am ≤ c9G33an ∧ (psd c9G33am fun i j => c9G33bv i j) ∧ psd (c9G33an - c9G33am) fun i j => c9G33bv (c9G33am + i) (c9G33am + j)
  --> hc9C11a : c9C11am ≤ c9C11an ∧ (psd c9C11am fun i j => c9C11av i j) ∧ psd (c9C11an - c9C11am) fun i j => c9C11av (c9C11am + i) (c9C11am + j)
  --> hc9C11b : c9C11am ≤ c9C11an ∧ (psd c9C11am fun i j => c9C11bv i j) ∧ psd (c9C11an - c9C11am) fun i j => c9C11bv (c9C11am + i) (c9C11am + j)
  --> hc9C23a : c9C23am ≤ c9C23an ∧ (psd c9C23am fun i j => c9C23av i j) ∧ psd (c9C23an - c9C23am) fun i j => c9C23av (c9C23am + i) (c9C23am + j)
  --> hc9C23b : c9C23am ≤ c9C23an ∧ (psd c9C23am fun i j => c9C23bv i j) ∧ psd (c9C23an - c9C23am) fun i j => c9C23bv (c9C23am + i) (c9C23am + j)
  --> hc9K23a : c9K23am ≤ c9K23an ∧ (psd c9K23am fun i j => c9K23av i j) ∧ psd (c9K23an - c9K23am) fun i j => c9K23av (c9K23am + i) (c9K23am + j)
  --> hc9Kp33a : c9Kp33am ≤ c9Kp33an ∧ (psd c9Kp33am fun i j => c9Kp33av i j) ∧ psd (c9Kp33an - c9Kp33am) fun i j => c9Kp33av (c9Kp33am + i) (c9Kp33am + j)
  --> hc9Hp33a : c9Hp33am ≤ c9Hp33an ∧ (psd c9Hp33am fun i j => c9Hp33av i j) ∧ psd (c9Hp33an - c9Hp33am) fun i j => c9Hp33av (c9Hp33am + i) (c9Hp33am + j)
  --> hc9Ko11a : c9Ko11am ≤ c9Ko11an ∧ (psd c9Ko11am fun i j => c9Ko11av i j) ∧ psd (c9Ko11an - c9Ko11am) fun i j => c9Ko11av (c9Ko11am + i) (c9Ko11am + j)
  --> hc9Ko22a : c9Ko22am ≤ c9Ko22an ∧ (psd c9Ko22am fun i j => c9Ko22av i j) ∧ psd (c9Ko22an - c9Ko22am) fun i j => c9Ko22av (c9Ko22am + i) (c9Ko22am + j)
  --> hc9Ko33a : c9Ko33am ≤ c9Ko33an ∧ (psd c9Ko33am fun i j => c9Ko33av i j) ∧ psd (c9Ko33an - c9Ko33am) fun i j => c9Ko33av (c9Ko33am + i) (c9Ko33am + j)
  --> hc9Ho11a : c9Ho11am ≤ c9Ho11an ∧ (psd c9Ho11am fun i j => c9Ho11av i j) ∧ psd (c9Ho11an - c9Ho11am) fun i j => c9Ho11av (c9Ho11am + i) (c9Ho11am + j)
  --> hc9Ho22a : c9Ho22am ≤ c9Ho22an ∧ (psd c9Ho22am fun i j => c9Ho22av i j) ∧ psd (c9Ho22an - c9Ho22am) fun i j => c9Ho22av (c9Ho22am + i) (c9Ho22am + j)
  --> hc9Ho33a : c9Ho33am ≤ c9Ho33an ∧ (psd c9Ho33am fun i j => c9Ho33av i j) ∧ psd (c9Ho33an - c9Ho33am) fun i j => c9Ho33av (c9Ho33am + i) (c9Ho33am + j)
  --> hc9Kc03a : c9Kc03am ≤ c9Kc03an ∧ (psd c9Kc03am fun i j => c9Kc03av i j) ∧ psd (c9Kc03an - c9Kc03am) fun i j => c9Kc03av (c9Kc03am + i) (c9Kc03am + j)
  --> hc9Hc03a : c9Hc03am ≤ c9Hc03an ∧ (psd c9Hc03am fun i j => c9Hc03av i j) ∧ psd (c9Hc03an - c9Hc03am) fun i j => c9Hc03av (c9Hc03am + i) (c9Hc03am + j)
  --> hc9D00a : c9D00am ≤ c9D00an ∧ (psd c9D00am fun i j => c9D00av i j) ∧ psd (c9D00an - c9D00am) fun i j => c9D00av (c9D00am + i) (c9D00am + j)
  --> hc9D00b : c9D00bm ≤ c9D00bn ∧ (psd c9D00bm fun i j => c9D00bv i j) ∧ psd (c9D00bn - c9D00bm) fun i j => c9D00bv (c9D00bm + i) (c9D00bm + j)
  --> hc9D11a : c9D11am ≤ c9D11an ∧ (psd c9D11am fun i j => c9D11av i j) ∧ psd (c9D11an - c9D11am) fun i j => c9D11av (c9D11am + i) (c9D11am + j)
  --> hc9D11b : c9D11bm ≤ c9D11bn ∧ (psd c9D11bm fun i j => c9D11bv i j) ∧ psd (c9D11bn - c9D11bm) fun i j => c9D11bv (c9D11bm + i) (c9D11bm + j)
  --> hc9D23a : c9D23am ≤ c9D23an ∧ (psd c9D23am fun i j => c9D23av i j) ∧ psd (c9D23an - c9D23am) fun i j => c9D23av (c9D23am + i) (c9D23am + j)
  --> hc9D23b : c9D23bm ≤ c9D23bn ∧ (psd c9D23bm fun i j => c9D23bv i j) ∧ psd (c9D23bn - c9D23bm) fun i j => c9D23bv (c9D23bm + i) (c9D23bm + j)
  --> hc9D33a : c9D33am ≤ c9D33an ∧ (psd c9D33am fun i j => c9D33av i j) ∧ psd (c9D33an - c9D33am) fun i j => c9D33av (c9D33am + i) (c9D33am + j)
  --> hc9D33b : c9D33bm ≤ c9D33bn ∧ (psd c9D33bm fun i j => c9D33bv i j) ∧ psd (c9D33bn - c9D33bm) fun i j => c9D33bv (c9D33bm + i) (c9D33bm + j)
  --> z0 : 0 ≤ c9tau ∧ ∀ s < 4, c9E + c9tau * ↑(bM * 9 + (bM * 9) ^ 2) ≤ basev 9 (c9ex 0) (c9ex 1) (c9ex 2) (c9ex 3) - ↑c9N * kap - c9Wc s
  --> z1 : ∀ s < 4, ∀ p < bM, ∀ q < bM, |c9one s p q + c9one s q p| ≤ c9tau
  --> z2 : ∀ s < 4, ∀ p < bM, ∀ q < p + 1, ∀ r < p + 1, ∀ t < p + 1, clsn 6 bC p + clsn 6 bC q + clsn 6 bC r + clsn 6 bC t < 4 ∨ |c9res s p q r t + c9res s q p t r + c9res s r t p q + c9res s t r q p| ≤ c9tau
  have gc9D22 : Good 9 157 0 6 ⟨c9D22c, c9D22h, c9D22Y⟩ := (good_D 9 157 0 6 2 2 c9D22ae c9D22be (show KerOK c9D22am c9D22an c9D22a from hc9D22a) (show KerOK c9D22bm c9D22bn c9D22b from hc9D22b) :)
  have gc9G22 : Good 9 157 0 6 ⟨c9G22c, c9G22h, c9G22Y⟩ := (good_G 9 157 0 6 2 2 c9G22ae (show KerOK c9G22am c9G22an c9G22a from hc9G22a) (show KerOK c9G22am c9G22an c9G22b from hc9G22b) :)
  have gc9G33 : Good 9 157 0 6 ⟨c9G33c, c9G33h, c9G33Y⟩ := (good_G 9 157 0 6 3 3 c9G33ae (show KerOK c9G33am c9G33an c9G33a from hc9G33a) (show KerOK c9G33am c9G33an c9G33b from hc9G33b) :)
  have gc9Kp00 : Good 9 157 0 6 ⟨c9Kp00c, c9Kp00h, c9Kp00Y⟩ := (good_K (n0 := c9Kp00am) (n := c9Kp00an) (A := c9Kp00a) 9 157 0 6 0 0 6 9 0 6 c9Kp00ae (by decide) (.inl (by decide)) :)
  have gc9Kp11 : Good 9 157 0 6 ⟨c9Kp11c, c9Kp11h, c9Kp11Y⟩ := (good_K (n0 := c9Kp11am) (n := c9Kp11an) (A := c9Kp11a) 9 157 0 6 1 1 6 8 1 6 c9Kp11ae (by decide) (.inl (by decide)) :)
  have gc9Kp22 : Good 9 157 0 6 ⟨c9Kp22c, c9Kp22h, c9Kp22Y⟩ := (good_K (n0 := c9Kp22am) (n := c9Kp22an) (A := c9Kp22a) 9 157 0 6 2 2 6 7 2 6 c9Kp22ae (by decide) (.inl (by decide)) :)
  have gc9Kp33 : Good 9 157 0 6 ⟨c9Kp33c, c9Kp33h, c9Kp33Y⟩ := (good_K (n0 := c9Kp33am) (n := c9Kp33an) (A := c9Kp33a) 9 157 0 6 3 3 6 6 3 6 c9Kp33ae (by decide) (.inr ⟨by decide, (show KerOK c9Kp33am c9Kp33an c9Kp33a from hc9Kp33a)⟩) :)
  have gc9Hp00 : Good 9 157 0 6 ⟨c9Hp00c, c9Hp00h, c9Hp00Y⟩ := (good_H (n0 := c9Hp00am) (n := c9Hp00an) (A := c9Hp00a) 9 157 0 6 0 0 6 9 0 6 c9Hp00ae (by decide) (.inl (by decide)) :)
  have gc9Hp11 : Good 9 157 0 6 ⟨c9Hp11c, c9Hp11h, c9Hp11Y⟩ := (good_H (n0 := c9Hp11am) (n := c9Hp11an) (A := c9Hp11a) 9 157 0 6 1 1 6 8 1 6 c9Hp11ae (by decide) (.inl (by decide)) :)
  have gc9Hp22 : Good 9 157 0 6 ⟨c9Hp22c, c9Hp22h, c9Hp22Y⟩ := (good_H (n0 := c9Hp22am) (n := c9Hp22an) (A := c9Hp22a) 9 157 0 6 2 2 6 7 2 6 c9Hp22ae (by decide) (.inl (by decide)) :)
  have gc9Hp33 : Good 9 157 0 6 ⟨c9Hp33c, c9Hp33h, c9Hp33Y⟩ := (good_H (n0 := c9Hp33am) (n := c9Hp33an) (A := c9Hp33a) 9 157 0 6 3 3 6 6 3 6 c9Hp33ae (by decide) (.inr ⟨by decide, (show KerOK c9Hp33am c9Hp33an c9Hp33a from hc9Hp33a)⟩) :)
  have gc9Xg0x6 : Good 9 157 0 6 ⟨c9Xg0x6c, c9Xg0x6h, c9Xg0x6Y⟩ := (((((((((((gc9D22.add gc9G22).add gc9G33).add gc9Kp00).add gc9Kp11).add gc9Kp22).add gc9Kp33).add gc9Hp00).add gc9Hp11).add gc9Hp22).add gc9Hp33) :)
  have gc9Xg0x6u : Good 9 157 6 30 ⟨c9Xg0x6uc, c9Xg0x6uh, c9Xg0x6uY⟩ := (gc9Xg0x6.guard 6 30 (by decide) :)
  have gc9Q03 : Good 9 157 0 30 ⟨c9Q03c, c9Q03h, c9Q03Y⟩ := (good_Q 9 157 0 30 c9Q03ae c9Q03be (show KerOK c9Q03am c9Q03an c9Q03a from hc9Q03a) (show KerOK c9Q03bm c9Q03bn c9Q03b from hc9Q03b) :)
  have gc9C11 : Good 9 157 0 30 ⟨c9C11c, c9C11h, c9C11Y⟩ := (good_G 9 157 0 30 1 1 c9C11ae (show KerOK c9C11am c9C11an c9C11a from hc9C11a) (show KerOK c9C11am c9C11an c9C11b from hc9C11b) :)
  have gc9C23 : Good 9 157 0 30 ⟨c9C23c, c9C23h, c9C23Y⟩ := (good_G 9 157 0 30 2 3 c9C23ae (show KerOK c9C23am c9C23an c9C23a from hc9C23a) (show KerOK c9C23am c9C23an c9C23b from hc9C23b) :)
  have gc9Kc03 : Good 9 157 0 30 ⟨c9Kc03c, c9Kc03h, c9Kc03Y⟩ := (good_K (n0 := c9Kc03am) (n := c9Kc03an) (A := c9Kc03a) 9 157 0 30 0 3 30 9 0 30 c9Kc03ae (by decide) (.inr ⟨by decide, (show KerOK c9Kc03am c9Kc03an c9Kc03a from hc9Kc03a)⟩) :)
  have gc9Hc03 : Good 9 157 0 30 ⟨c9Hc03c, c9Hc03h, c9Hc03Y⟩ := (good_H (n0 := c9Hc03am) (n := c9Hc03an) (A := c9Hc03a) 9 157 0 30 0 3 30 9 0 30 c9Hc03ae (by decide) (.inr ⟨by decide, (show KerOK c9Hc03am c9Hc03an c9Hc03a from hc9Hc03a)⟩) :)
  have gc9Xg0x30 : Good 9 157 0 30 ⟨c9Xg0x30c, c9Xg0x30h, c9Xg0x30Y⟩ := (((((gc9Q03.add gc9C11).add gc9C23).add gc9Kc03).add gc9Hc03) :)
  have gc9Xg0x30u : Good 9 157 6 30 ⟨c9Xg0x30uc, c9Xg0x30uh, c9Xg0x30uY⟩ := (gc9Xg0x30.guard 6 30 (by decide) :)
  have gc9T14 : Good 9 157 6 6 ⟨c9T14c, c9T14h, c9T14Y⟩ := (good_T 9 157 6 1 6 c9T14e1 c9T14ae (by decide) (show KerOK c9T14am c9T14an c9T14a from hc9T14a) :)
  have gc9G00 : Good 9 157 6 6 ⟨c9G00c, c9G00h, c9G00Y⟩ := (good_G 9 157 6 6 0 0 c9G00ae (show KerOK c9G00am c9G00an c9G00a from hc9G00a) (show KerOK c9G00am c9G00an c9G00b from hc9G00b) :)
  have gc9G11 : Good 9 157 6 6 ⟨c9G11c, c9G11h, c9G11Y⟩ := (good_G 9 157 6 6 1 1 c9G11ae (show KerOK c9G11am c9G11an c9G11a from hc9G11a) (show KerOK c9G11am c9G11an c9G11b from hc9G11b) :)
  have gc9G23 : Good 9 157 6 6 ⟨c9G23c, c9G23h, c9G23Y⟩ := (good_G 9 157 6 6 2 3 c9G23ae (show KerOK c9G23am c9G23an c9G23a from hc9G23a) (show KerOK c9G23am c9G23an c9G23b from hc9G23b) :)
  have gc9K00 : Good 9 157 6 6 ⟨c9K00c, c9K00h, c9K00Y⟩ := (good_K (n0 := c9K00am) (n := c9K00an) (A := c9K00a) 9 157 6 6 0 0 6 9 0 157 c9K00ae (by decide) (.inl (by decide)) :)
  have gc9K11 : Good 9 157 6 6 ⟨c9K11c, c9K11h, c9K11Y⟩ := (good_K (n0 := c9K11am) (n := c9K11an) (A := c9K11a) 9 157 6 6 1 1 6 8 1 157 c9K11ae (by decide) (.inl (by decide)) :)
  have gc9K23 : Good 9 157 6 6 ⟨c9K23c, c9K23h, c9K23Y⟩ := (good_K (n0 := c9K23am) (n := c9K23an) (A := c9K23a) 9 157 6 6 2 3 6 7 2 157 c9K23ae (by decide) (.inr ⟨by decide, (show KerOK c9K23am c9K23an c9K23a from hc9K23a)⟩) :)
  have gc9Ko11 : Good 9 157 6 6 ⟨c9Ko11c, c9Ko11h, c9Ko11Y⟩ := (good_K (n0 := c9Ko11am) (n := c9Ko11an) (A := c9Ko11a) 9 157 6 6 1 1 157 9 0 6 c9Ko11ae (by decide) (.inr ⟨by decide, (show KerOK c9Ko11am c9Ko11an c9Ko11a from hc9Ko11a)⟩) :)
  have gc9Ko22 : Good 9 157 6 6 ⟨c9Ko22c, c9Ko22h, c9Ko22Y⟩ := (good_K (n0 := c9Ko22am) (n := c9Ko22an) (A := c9Ko22a) 9 157 6 6 2 2 157 9 0 6 c9Ko22ae (by decide) (.inr ⟨by decide, (show KerOK c9Ko22am c9Ko22an c9Ko22a from hc9Ko22a)⟩) :)
  have gc9Ko33 : Good 9 157 6 6 ⟨c9Ko33c, c9Ko33h, c9Ko33Y⟩ := (good_K (n0 := c9Ko33am) (n := c9Ko33an) (A := c9Ko33a) 9 157 6 6 3 3 157 9 0 6 c9Ko33ae (by decide) (.inr ⟨by decide, (show KerOK c9Ko33am c9Ko33an c9Ko33a from hc9Ko33a)⟩) :)
  have gc9Ho11 : Good 9 157 6 6 ⟨c9Ho11c, c9Ho11h, c9Ho11Y⟩ := (good_H (n0 := c9Ho11am) (n := c9Ho11an) (A := c9Ho11a) 9 157 6 6 1 1 157 9 0 6 c9Ho11ae (by decide) (.inr ⟨by decide, (show KerOK c9Ho11am c9Ho11an c9Ho11a from hc9Ho11a)⟩) :)
  have gc9Ho22 : Good 9 157 6 6 ⟨c9Ho22c, c9Ho22h, c9Ho22Y⟩ := (good_H (n0 := c9Ho22am) (n := c9Ho22an) (A := c9Ho22a) 9 157 6 6 2 2 157 9 0 6 c9Ho22ae (by decide) (.inr ⟨by decide, (show KerOK c9Ho22am c9Ho22an c9Ho22a from hc9Ho22a)⟩) :)
  have gc9Ho33 : Good 9 157 6 6 ⟨c9Ho33c, c9Ho33h, c9Ho33Y⟩ := (good_H (n0 := c9Ho33am) (n := c9Ho33an) (A := c9Ho33a) 9 157 6 6 3 3 157 9 0 6 c9Ho33ae (by decide) (.inr ⟨by decide, (show KerOK c9Ho33am c9Ho33an c9Ho33a from hc9Ho33a)⟩) :)
  have gc9Xg6x6 : Good 9 157 6 6 ⟨c9Xg6x6c, c9Xg6x6h, c9Xg6x6Y⟩ := (((((((((((((gc9T14.add gc9G00).add gc9G11).add gc9G23).add gc9K00).add gc9K11).add gc9K23).add gc9Ko11).add gc9Ko22).add gc9Ko33).add gc9Ho11).add gc9Ho22).add gc9Ho33) :)
  have gc9Xg6x6u : Good 9 157 6 30 ⟨c9Xg6x6uc, c9Xg6x6uh, c9Xg6x6uY⟩ := (gc9Xg6x6.guard 6 30 (by decide) :)
  have gc9T23 : Good 9 157 6 30 ⟨c9T23c, c9T23h, c9T23Y⟩ := (good_T 9 157 30 2 30 c9T23e1 c9T23ae (by decide) (show KerOK c9T23am c9T23an c9T23a from hc9T23a) :)
  have gc9Xg6x30 : Good 9 157 6 30 ⟨c9Xg6x30c, c9Xg6x30h, c9Xg6x30Y⟩ := (gc9T23 :)
  have gc9Xg6x30u : Good 9 157 6 30 ⟨c9Xg6x30uc, c9Xg6x30uh, c9Xg6x30uY⟩ := (gc9Xg6x30.guard 6 30 (by decide) :)
  have gc9X : Good 9 157 6 30 ⟨c9Xc, c9Xh, c9XY⟩ := ((((gc9Xg0x6u.add gc9Xg0x30u).add gc9Xg6x6u).add gc9Xg6x30u) :)
  have gc9D33 : Good 9 157 0 6 ⟨c9D33c, c9D33h, c9D33Y⟩ := (good_D 9 157 0 6 3 3 c9D33ae c9D33be (show KerOK c9D33am c9D33an c9D33a from hc9D33a) (show KerOK c9D33bm c9D33bn c9D33b from hc9D33b) :)
  have gc9Fg0x6 : Good 9 157 0 6 ⟨c9Fg0x6c, c9Fg0x6h, c9Fg0x6Y⟩ := (gc9D33 :)
  have gc9Fg0x6u : Good 9 157 6 30 ⟨c9Fg0x6uc, c9Fg0x6uh, c9Fg0x6uY⟩ := (gc9Fg0x6.guard 6 30 (by decide) :)
  have gc9D00 : Good 9 157 6 30 ⟨c9D00c, c9D00h, c9D00Y⟩ := (good_D 9 157 6 30 0 0 c9D00ae c9D00be (show KerOK c9D00am c9D00an c9D00a from hc9D00a) (show KerOK c9D00bm c9D00bn c9D00b from hc9D00b) :)
  have gc9D11 : Good 9 157 6 30 ⟨c9D11c, c9D11h, c9D11Y⟩ := (good_D 9 157 6 30 1 1 c9D11ae c9D11be (show KerOK c9D11am c9D11an c9D11a from hc9D11a) (show KerOK c9D11bm c9D11bn c9D11b from hc9D11b) :)
  have gc9D23 : Good 9 157 6 30 ⟨c9D23c, c9D23h, c9D23Y⟩ := (good_D 9 157 6 30 2 3 c9D23ae c9D23be (show KerOK c9D23am c9D23an c9D23a from hc9D23a) (show KerOK c9D23bm c9D23bn c9D23b from hc9D23b) :)
  have gc9Fg6x30 : Good 9 157 6 30 ⟨c9Fg6x30c, c9Fg6x30h, c9Fg6x30Y⟩ := (((gc9D00.add gc9D11).add gc9D23) :)
  have gc9Fg6x30u : Good 9 157 6 30 ⟨c9Fg6x30uc, c9Fg6x30uh, c9Fg6x30uY⟩ := (gc9Fg6x30.guard 6 30 (by decide) :)
  have gc9F : Good 9 157 6 30 ⟨c9Fc, c9Fh, c9FY⟩ := ((gc9Fg0x6u.add gc9Fg6x30u) :)
  have gc9W : Good 9 157 6 30 ⟨c9Wc, c9Wh, c9WY⟩ := ((gc9X.add gc9F) :)
  have good := gc9W
  --> good : Good 9 157 6 30 { c := c9Wc, h := c9Wh, Y := c9WY }
  have cast {x : Co} (g : Good 9 157 6 30 x) : Good 9 bM 6 bC x := by rwa [eM, eC]
  exact ham1.gap ha (f := fci9) ⟨f0, f1, f2, f3, f4, f5, f6, f7, f8, f9, f10, trivial⟩ eM.symm (by decide) (cast good) (E := c9E) (τ := c9tau) (eb := c9ex) ⟨z0, z1, z2, trivial⟩
end Ry
end
end

-- Module Cert8
def Cert8.Facts : Prop :=
  (((Numerics.«bM») = (157 : ℕ)) ∧ ((Numerics.«bC») = (30 : ℕ))) ∧
  (((6 : ℕ) ≤ (Numerics.«c8K»)) ∧ (((6 : ℕ) ≤ (157 : ℕ)) ∧ ((6 : ℕ) ≤ (8 : ℕ)))) ∧
  (Numerics.psd (Numerics.«c8K») fun «i» «j» : ℕ => (((Numerics.«kron» «i» «j») - (∑ «p» ∈ Finset.range (157 : ℕ), … (the rest restates the numerics in Lean)
section
set_option maxHeartbeats 100000
set_option autoImplicit false
noncomputable section
namespace Ry
open QM Numerics Finset
def fci8 : FciData := ⟨8, 6, 157, c8K, c8n, c8n1, c8nb, 0, 0, c8Lx, c8LA, c8L1, c8blk, c8off, c8sz, c8Ry, c8RB, c8rb, c8zb, c8R, c8z, c8Ya, c8Yb, c8Y1⟩
theorem gap8 (ha : ham1.All) (h : Cert8.Facts) : ∃ ℓ : ℕ → Fock →ₗ[ℝ] ℝ, ∀ ψ : Config 8 → ℝ, Test ψ → Pauli 6 ψ → ∫ x, ψ x ^ 2 = 1 →
    (0 < 0 → PureSpin 6 ψ) → (∀ j < 0, ℓ j (Fock.embed 6 ψ) = 0) → c8E ≤ (molecule 8 6 nuclei).energy ψ := …  -- left out, as it's much like another proof
end Ry
end
end

-- Module Couple
section
/-! Coupling one more electron to a singlet or a triplet of eight. -/
set_option maxHeartbeats 400000
noncomputable section
namespace Ry
open QM Finset

theorem pauli_adj {N up : ℕ} {ψ : Config N → ℝ} (h : ∀ (i : ℕ) (hi : i + 1 < N), i + 1 ≠ up → ∀ x, ψ (x ∘ Equiv.swap ⟨i, by omega⟩ ⟨i + 1, hi⟩) = -ψ x) : Pauli up ψ := by
  have key (d : ℕ) : ∀ i j : Fin N, j.1 = i + d + 1 → (i.1 < up ↔ j.1 < up) → ∀ x, ψ (x ∘ Equiv.swap i j) = -ψ x := by
    induction d with
    --> ⊢ ∀ (i j : Fin N), ↑j = ↑i + 0 + 1 → …
    | zero => rintro ⟨i, hi⟩ ⟨j, hj⟩ (rfl : j = i + 1) s; /-> i : ℕ;  hi : i < N;  hj : i + 1 < N;  s : ↑⟨i, hi⟩ < up ↔ ↑⟨i + 1, hj⟩ < up  ⊢ ∀ (x : Fin N → Space), ψ (x ∘ ⇑(Equiv.swap ⟨i, hi⟩ ⟨i + 1, hj⟩)) = -ψ x -/ exact h i hj (by grind)
    | succ d ih =>
      --> ih : ∀ (i j : Fin N), ↑j = ↑i + d + 1 → (↑i < up ↔ ↑j < up) → ∀ (x : Fin N → Space), ψ (x ∘ ⇑(Equiv.swap i j)) = -ψ x
      --> ⊢ ∀ (i j : Fin N), ↑j = ↑i + (d + 1) + 1 → …
      rintro i ⟨j, hj⟩ (rfl : j = i + d + 1 + 1) s x
      --> i : Fin N;  hj : ↑i + d + 1 + 1 < N;  s : ↑i < up ↔ ↑⟨↑i + d + 1 + 1, hj⟩ < up;  x : Fin N → Space
      --> ⊢ ψ (x ∘ ⇑(Equiv.swap i ⟨↑i + d + 1 + 1, hj⟩)) = -ψ x
      have a := ih i ⟨i + d + 1, by omega⟩ rfl (by grind)
      --> a : ∀ (x : Fin N → Space), ψ (x ∘ ⇑(Equiv.swap i ⟨↑i + d + 1, ⋯⟩)) = -ψ x
      have b := h (i + d + 1) hj (by grind)
      --> b : ∀ (x : Fin N → Space), ψ (x ∘ ⇑(Equiv.swap ⟨↑i + d + 1, ⋯⟩ ⟨↑i + d + 1 + 1, hj⟩)) = -ψ x
      rw [Equiv.swap_comm, ← Equiv.swap_mul_swap_mul_swap (x := i) (y := ⟨i + d + 1, by omega⟩) (by grind) (by grind)]
      --> ⊢ ψ (x ∘ ⇑(Equiv.swap ⟨↑i + d + 1, ⋯⟩ ⟨↑i + d + 1 + 1, hj⟩ * Equiv.swap i ⟨↑i + d + 1, ⋯⟩ * Equiv.swap ⟨↑i + d + 1, ⋯⟩ ⟨↑i + d + 1 + 1, hj⟩)) = -ψ x
      simp only [Equiv.Perm.coe_mul, ← Function.comp_assoc]; /-> ⊢ ψ (((x ∘ ⇑(Equiv.swap ⟨↑i + d + 1, ⋯⟩ ⟨↑i + d + 1 + 1, hj⟩)) ∘ ⇑(Equiv.swap i ⟨↑i + d + 1, ⋯⟩)) ∘ ⇑(Equiv.swap ⟨↑i + d + 1, ⋯⟩ ⟨↑i + d + 1 + 1, hj⟩)) = -ψ x -/ rw [b, a, b, neg_neg]
  intro i j ne s
  --> i j : Fin N;  ne : i ≠ j;  s : ↑i < up ↔ ↑j < up
  --> ⊢ ∀ (x : Fin N → Space), ψ (x ∘ ⇑(Equiv.swap i j)) = -ψ x
  rcases lt_or_gt_of_ne ne with l | l
  --> l : i < j
  · exact key (j.1 - i - 1) i j (by omega) s
  --> l : j < i
  · rw [Equiv.swap_comm]; /-> ⊢ ∀ (x : Fin N → Space), ψ (x ∘ ⇑(Equiv.swap j i)) = -ψ x -/ exact key (i.1 - j - 1) j i (by omega) s.symm

def withOne {N} (f : Space → ℝ) (χ : Config N → ℝ) (x : Config (N + 1)) : ℝ := χ (Fin.init x) * f (x (Fin.last N))
def couple {N} (f : Space → ℝ) (χ : Fin (N + 1) → Config N → ℝ) (x : Config (N + 1)) : ℝ := ∑ i, withOne f (χ i) (x ∘ Equiv.swap i (Fin.last N))
theorem sum_nine (f : Fin 9 → ℝ) : ∑ i, f i = f 0 + f 1 + f 2 + f 3 + f 4 + f 5 + f 6 + f 7 + f 8 := by rw [Fin.sum_univ_castSucc, Fin.sum_univ_eight]; rfl
theorem pure_of_one {ψ : Config 9 → ℝ} (P : Pauli 5 ψ) (h : ∀ x, ψ x = ψ (x ∘ Equiv.swap 0 5) + ψ (x ∘ Equiv.swap 1 5) + ψ (x ∘ Equiv.swap 2 5) +
    ψ (x ∘ Equiv.swap 3 5) + ψ (x ∘ Equiv.swap 4 5)) : PureSpin 5 ψ := by
  have h5 (x) : ψ x = ∑ i : Fin 9 with i.1 < 5, ψ (x ∘ Equiv.swap i 5) := by rw [sum_filter, sum_nine]; simpa using h x
  intro j hj x
  --> j : Fin 9;  hj : 5 ≤ ↑j;  x : Fin 9 → Space  ⊢ ψ x = ∑ i with ↑i < 5, ψ (x ∘ ⇑(Equiv.swap i j))
  by_cases e : j = 5
  --> e : j = 5
  · exact e ▸ h5 x
  --> e : ¬j = 5
  have s := P 5 j (Ne.symm e) (by simp; /-> ⊢ 5 ≤ ↑j -/ omega)
  --> s : ∀ (x : Fin 9 → Space), ψ (x ∘ ⇑(Equiv.swap 5 j)) = -ψ x
  rw [← neg_inj, ← s, h5, ← sum_neg_distrib]; refine sum_congr rfl fun i hi => ?_
  --> i : Fin 9;  hi : i ∈ {i | ↑i < 5}
  --> ⊢ ψ ((x ∘ ⇑(Equiv.swap 5 j)) ∘ ⇑(Equiv.swap i 5)) = -ψ (x ∘ ⇑(Equiv.swap i j))
  have := (mem_filter.1 hi).2
  --> this : ↑i < 5
  rw [← s]; congr 1; funext a; simp only [Function.comp_apply]; congr 1
  --> a : Fin 9  ⊢ (Equiv.swap 5 j) ((Equiv.swap i 5) a) = (Equiv.swap i j) ((Equiv.swap 5 j) a)
  have i5 : i ≠ 5 := by rintro rfl; /-> hi : 5 ∈ {i | ↑i < 5};  this : ↑5 < 5  ⊢ False -/ simp at this
  have ij : i ≠ j := by omega
  generalize (5 : Fin 9) = b at e i5 ⊢
  --> b : Fin 9;  e : ¬j = b;  i5 : i ≠ b
  --> ⊢ (Equiv.swap b j) ((Equiv.swap i b) a) = (Equiv.swap i j) ((Equiv.swap b j) a)
  clear * - e i5 ij; grind
def unc (g : Space → Space → Space → Space → Space → Space → Space → Space → ℝ) (x : Config 8) : ℝ := g (x 0) (x 1) (x 2) (x 3) (x 4) (x 5) (x 6) (x 7)
theorem exists_unc (ψ : Config 8 → ℝ) : ∃ g, ψ = unc g := ⟨fun y0 y1 y2 y3 y4 y5 y6 y7 => ψ ![y0,y1,y2,y3,y4,y5,y6,y7], funext fun x => congrArg ψ (funext fun i => by fin_cases i <;> rfl)⟩
theorem raise4_0 (g : Space → Space → Space → Space → Space → Space → Space → Space → ℝ) (h0 : ∀ y0 y1 y2 y3 y4 y5 y6 y7, g y1 y0 y2 y3 y4 y5 y6 y7 = -g y0 y1 y2 y3 y4 y5 y6 y7) (h1 : ∀ y0 y1 y2 y3 y4 y5 y6 y7, g y0 y2 y1 y3 y4 y5 y6 y7 = -g y0 y1 y2 y3 y4 y5 y6 y7) (h2 : ∀ y0 y1 y2 y3 y4 y5 y6 y7, g y0 y1 y3 y2 y4 y5 y6 y7 = -g y0 y1 y2 y3 y4 y5 y6 y7) (h4 : ∀ y0 y1 y2 y3 y4 y5 y6 y7, g y0 y1 y2 y3 y5 y4 y6 y7 = -g y0 y1 y2 y3 y4 y5 y6 y7) (h5 : ∀ y0 y1 y2 y3 y4 y5 y6 y7, g y0 y1 y2 y3 y4 y6 y5 y7 = -g y0 y1 y2 y3 y4 y5 y6 y7) (h6 : ∀ y0 y1 y2 y3 y4 y5 y6 y7, g y0 y1 y2 y3 y4 y5 y7 y6 = -g y0 y1 y2 y3 y4 y5 y6 y7) (y0 y1 y2 y3 y4 y5 y6 y7 : Space) : ((1 : ℝ) * g y1 y0 y2 y3 y4 y5 y6 y7 + (-1 : ℝ) * g y4 y0 y2 y3 y1 y5 y6 y7 + (-1 : ℝ) * g y1 y4 y2 y3 y0 y5 y6 y7 + (-1 : ℝ) * g y1 y0 y4 y3 y2 y5 y6 y7 + (-1 : ℝ) * g y1 y0 y2 y4 y3 y5 y6 y7) = -((1 : ℝ) * g y0 y1 y2 y3 y4 y5 y6 y7 + (-1 : ℝ) * g y4 y1 y2 y3 y0 y5 y6 y7 + (-1 : ℝ) * g y0 y4 y2 y3 y1 y5 y6 y7 + (-1 : ℝ) * g y0 y1 y4 y3 y2 y5 y6 y7 + (-1 : ℝ) * g y0 y1 y2 y4 y3 y5 y6 y7) := by
  simp only [h0 y0 y1 y2 y3 y4 y5 y6 y7, h0 y0 y1 y2 y4 y3 y5 y6 y7, h0 y0 y1 y4 y3 y2 y5 y6 y7, h0 y0 y4 y2 y3 y1 y5 y6 y7, h0 y1 y4 y2 y3 y0 y5 y6 y7, h1 y0 y2 y4 y3 y1 y5 y6 y7, h1 y1 y2 y4 y3 y0 y5 y6 y7, h2 y0 y1 y3 y4 y2 y5 y6 y7, h2 y0 y2 y3 y4 y1 y5 y6 y7, h2 y1 y2 y3 y4 y0 y5 y6 y7]; /-> ⊢ 1 * -g y0 y1 y2 y3 y4 y5 y6 y7 + -1 * - - -g y0 y2 y3 y4 y1 y5 y6 y7 + -1 * - -g y1 y2 y3 y4 y0 y5 y6 y7 + -1 * - -g y0 y1 y3 y4 y2 y5 y6 y7 + -1 * -g y0 y1 y2 y4 y3 y5 y6 y7 = -(1 * g y0 y1 y2 y3 y4 y5 y6 y7 + -1 * - - -g y1 y2 y3 y4 y0 y5 y6 y7 + -1 * - -g y0 y2 y3 y4 y1 y5 y6 y7 + -1 * -g y0 y1 y3 y4 y2 y5 y6 y7 + -1 * g y0 y1 y2 y4 y3 y5 y6 y7) -/ ring
theorem raise4_1 (g : Space → Space → Space → Space → Space → Space → Space → Space → ℝ) (h0 : ∀ y0 y1 y2 y3 y4 y5 y6 y7, g y1 y0 y2 y3 y4 y5 y6 y7 = -g y0 y1 y2 y3 y4 y5 y6 y7) (h1 : ∀ y0 y1 y2 y3 y4 y5 y6 y7, g y0 y2 y1 y3 y4 y5 y6 y7 = -g y0 y1 y2 y3 y4 y5 y6 y7) (h2 : ∀ y0 y1 y2 y3 y4 y5 y6 y7, g y0 y1 y3 y2 y4 y5 y6 y7 = -g y0 y1 y2 y3 y4 y5 y6 y7) (h4 : ∀ y0 y1 y2 y3 y4 y5 y6 y7, g y0 y1 y2 y3 y5 y4 y6 y7 = -g y0 y1 y2 y3 y4 y5 y6 y7) (h5 : ∀ y0 y1 y2 y3 y4 y5 y6 y7, g y0 y1 y2 y3 y4 y6 y5 y7 = -g y0 y1 y2 y3 y4 y5 y6 y7) (h6 : ∀ y0 y1 y2 y3 y4 y5 y6 y7, g y0 y1 y2 y3 y4 y5 y7 y6 = -g y0 y1 y2 y3 y4 y5 y6 y7) (y0 y1 y2 y3 y4 y5 y6 y7 : Space) : ((1 : ℝ) * g y0 y2 y1 y3 y4 y5 y6 y7 + (-1 : ℝ) * g y4 y2 y1 y3 y0 y5 y6 y7 + (-1 : ℝ) * g y0 y4 y1 y3 y2 y5 y6 y7 + (-1 : ℝ) * g y0 y2 y4 y3 y1 y5 y6 y7 + (-1 : ℝ) * g y0 y2 y1 y4 y3 y5 y6 y7) = -((1 : ℝ) * g y0 y1 y2 y3 y4 y5 y6 y7 + (-1 : ℝ) * g y4 y1 y2 y3 y0 y5 y6 y7 + (-1 : ℝ) * g y0 y4 y2 y3 y1 y5 y6 y7 + (-1 : ℝ) * g y0 y1 y4 y3 y2 y5 y6 y7 + (-1 : ℝ) * g y0 y1 y2 y4 y3 y5 y6 y7) := …  -- left out, as it's much like another proof
theorem raise4_2 (g : Space → Space → Space → Space → Space → Space → Space → Space → ℝ) (h0 : ∀ y0 y1 y2 y3 y4 y5 y6 y7, g y1 y0 y2 y3 y4 y5 y6 y7 = -g y0 y1 y2 y3 y4 y5 y6 y7) (h1 : ∀ y0 y1 y2 y3 y4 y5 y6 y7, g y0 y2 y1 y3 y4 y5 y6 y7 = -g y0 y1 y2 y3 y4 y5 y6 y7) (h2 : ∀ y0 y1 y2 y3 y4 y5 y6 y7, g y0 y1 y3 y2 y4 y5 y6 y7 = -g y0 y1 y2 y3 y4 y5 y6 y7) (h4 : ∀ y0 y1 y2 y3 y4 y5 y6 y7, g y0 y1 y2 y3 y5 y4 y6 y7 = -g y0 y1 y2 y3 y4 y5 y6 y7) (h5 : ∀ y0 y1 y2 y3 y4 y5 y6 y7, g y0 y1 y2 y3 y4 y6 y5 y7 = -g y0 y1 y2 y3 y4 y5 y6 y7) (h6 : ∀ y0 y1 y2 y3 y4 y5 y6 y7, g y0 y1 y2 y3 y4 y5 y7 y6 = -g y0 y1 y2 y3 y4 y5 y6 y7) (y0 y1 y2 y3 y4 y5 y6 y7 : Space) : ((1 : ℝ) * g y0 y1 y3 y2 y4 y5 y6 y7 + (-1 : ℝ) * g y4 y1 y3 y2 y0 y5 y6 y7 + (-1 : ℝ) * g y0 y4 y3 y2 y1 y5 y6 y7 + (-1 : ℝ) * g y0 y1 y4 y2 y3 y5 y6 y7 + (-1 : ℝ) * g y0 y1 y3 y4 y2 y5 y6 y7) = -((1 : ℝ) * g y0 y1 y2 y3 y4 y5 y6 y7 + (-1 : ℝ) * g y4 y1 y2 y3 y0 y5 y6 y7 + (-1 : ℝ) * g y0 y4 y2 y3 y1 y5 y6 y7 + (-1 : ℝ) * g y0 y1 y4 y3 y2 y5 y6 y7 + (-1 : ℝ) * g y0 y1 y2 y4 y3 y5 y6 y7) := …  -- left out, as it's much like another proof
theorem raise4_3 (g : Space → Space → Space → Space → Space → Space → Space → Space → ℝ) (h0 : ∀ y0 y1 y2 y3 y4 y5 y6 y7, g y1 y0 y2 y3 y4 y5 y6 y7 = -g y0 y1 y2 y3 y4 y5 y6 y7) (h1 : ∀ y0 y1 y2 y3 y4 y5 y6 y7, g y0 y2 y1 y3 y4 y5 y6 y7 = -g y0 y1 y2 y3 y4 y5 y6 y7) (h2 : ∀ y0 y1 y2 y3 y4 y5 y6 y7, g y0 y1 y3 y2 y4 y5 y6 y7 = -g y0 y1 y2 y3 y4 y5 y6 y7) (h4 : ∀ y0 y1 y2 y3 y4 y5 y6 y7, g y0 y1 y2 y3 y5 y4 y6 y7 = -g y0 y1 y2 y3 y4 y5 y6 y7) (h5 : ∀ y0 y1 y2 y3 y4 y5 y6 y7, g y0 y1 y2 y3 y4 y6 y5 y7 = -g y0 y1 y2 y3 y4 y5 y6 y7) (h6 : ∀ y0 y1 y2 y3 y4 y5 y6 y7, g y0 y1 y2 y3 y4 y5 y7 y6 = -g y0 y1 y2 y3 y4 y5 y6 y7) (y0 y1 y2 y3 y4 y5 y6 y7 : Space) : ((1 : ℝ) * g y0 y1 y2 y4 y3 y5 y6 y7 + (-1 : ℝ) * g y3 y1 y2 y4 y0 y5 y6 y7 + (-1 : ℝ) * g y0 y3 y2 y4 y1 y5 y6 y7 + (-1 : ℝ) * g y0 y1 y3 y4 y2 y5 y6 y7 + (-1 : ℝ) * g y0 y1 y2 y3 y4 y5 y6 y7) = -((1 : ℝ) * g y0 y1 y2 y3 y4 y5 y6 y7 + (-1 : ℝ) * g y4 y1 y2 y3 y0 y5 y6 y7 + (-1 : ℝ) * g y0 y4 y2 y3 y1 y5 y6 y7 + (-1 : ℝ) * g y0 y1 y4 y3 y2 y5 y6 y7 + (-1 : ℝ) * g y0 y1 y2 y4 y3 y5 y6 y7) := …  -- left out, as it's much like another proof
theorem raise4_5 (g : Space → Space → Space → Space → Space → Space → Space → Space → ℝ) (h0 : ∀ y0 y1 y2 y3 y4 y5 y6 y7, g y1 y0 y2 y3 y4 y5 y6 y7 = -g y0 y1 y2 y3 y4 y5 y6 y7) (h1 : ∀ y0 y1 y2 y3 y4 y5 y6 y7, g y0 y2 y1 y3 y4 y5 y6 y7 = -g y0 y1 y2 y3 y4 y5 y6 y7) (h2 : ∀ y0 y1 y2 y3 y4 y5 y6 y7, g y0 y1 y3 y2 y4 y5 y6 y7 = -g y0 y1 y2 y3 y4 y5 y6 y7) (h4 : ∀ y0 y1 y2 y3 y4 y5 y6 y7, g y0 y1 y2 y3 y5 y4 y6 y7 = -g y0 y1 y2 y3 y4 y5 y6 y7) (h5 : ∀ y0 y1 y2 y3 y4 y5 y6 y7, g y0 y1 y2 y3 y4 y6 y5 y7 = -g y0 y1 y2 y3 y4 y5 y6 y7) (h6 : ∀ y0 y1 y2 y3 y4 y5 y6 y7, g y0 y1 y2 y3 y4 y5 y7 y6 = -g y0 y1 y2 y3 y4 y5 y6 y7) (y0 y1 y2 y3 y4 y5 y6 y7 : Space) : ((1 : ℝ) * g y0 y1 y2 y3 y4 y6 y5 y7 + (-1 : ℝ) * g y4 y1 y2 y3 y0 y6 y5 y7 + (-1 : ℝ) * g y0 y4 y2 y3 y1 y6 y5 y7 + (-1 : ℝ) * g y0 y1 y4 y3 y2 y6 y5 y7 + (-1 : ℝ) * g y0 y1 y2 y4 y3 y6 y5 y7) = -((1 : ℝ) * g y0 y1 y2 y3 y4 y5 y6 y7 + (-1 : ℝ) * g y4 y1 y2 y3 y0 y5 y6 y7 + (-1 : ℝ) * g y0 y4 y2 y3 y1 y5 y6 y7 + (-1 : ℝ) * g y0 y1 y4 y3 y2 y5 y6 y7 + (-1 : ℝ) * g y0 y1 y2 y4 y3 y5 y6 y7) := …  -- left out, as it's much like another proof
theorem raise4_6 (g : Space → Space → Space → Space → Space → Space → Space → Space → ℝ) (h0 : ∀ y0 y1 y2 y3 y4 y5 y6 y7, g y1 y0 y2 y3 y4 y5 y6 y7 = -g y0 y1 y2 y3 y4 y5 y6 y7) (h1 : ∀ y0 y1 y2 y3 y4 y5 y6 y7, g y0 y2 y1 y3 y4 y5 y6 y7 = -g y0 y1 y2 y3 y4 y5 y6 y7) (h2 : ∀ y0 y1 y2 y3 y4 y5 y6 y7, g y0 y1 y3 y2 y4 y5 y6 y7 = -g y0 y1 y2 y3 y4 y5 y6 y7) (h4 : ∀ y0 y1 y2 y3 y4 y5 y6 y7, g y0 y1 y2 y3 y5 y4 y6 y7 = -g y0 y1 y2 y3 y4 y5 y6 y7) (h5 : ∀ y0 y1 y2 y3 y4 y5 y6 y7, g y0 y1 y2 y3 y4 y6 y5 y7 = -g y0 y1 y2 y3 y4 y5 y6 y7) (h6 : ∀ y0 y1 y2 y3 y4 y5 y6 y7, g y0 y1 y2 y3 y4 y5 y7 y6 = -g y0 y1 y2 y3 y4 y5 y6 y7) (y0 y1 y2 y3 y4 y5 y6 y7 : Space) : ((1 : ℝ) * g y0 y1 y2 y3 y4 y5 y7 y6 + (-1 : ℝ) * g y4 y1 y2 y3 y0 y5 y7 y6 + (-1 : ℝ) * g y0 y4 y2 y3 y1 y5 y7 y6 + (-1 : ℝ) * g y0 y1 y4 y3 y2 y5 y7 y6 + (-1 : ℝ) * g y0 y1 y2 y4 y3 y5 y7 y6) = -((1 : ℝ) * g y0 y1 y2 y3 y4 y5 y6 y7 + (-1 : ℝ) * g y4 y1 y2 y3 y0 y5 y6 y7 + (-1 : ℝ) * g y0 y4 y2 y3 y1 y5 y6 y7 + (-1 : ℝ) * g y0 y1 y4 y3 y2 y5 y6 y7 + (-1 : ℝ) * g y0 y1 y2 y4 y3 y5 y6 y7) := …  -- left out, as it's much like another proof
theorem raise4 (g : Space → Space → Space → Space → Space → Space → Space → Space → ℝ) (hP : Pauli 4 (unc g)) : Pauli 5 fun x : Config 8 => ((1 : ℝ) * g (x 0) (x 1) (x 2) (x 3) (x 4) (x 5) (x 6) (x 7) + (-1 : ℝ) * g (x 4) (x 1) (x 2) (x 3) (x 0) (x 5) (x 6) (x 7) + (-1 : ℝ) * g (x 0) (x 4) (x 2) (x 3) (x 1) (x 5) (x 6) (x 7) + (-1 : ℝ) * g (x 0) (x 1) (x 4) (x 3) (x 2) (x 5) (x 6) (x 7) + (-1 : ℝ) * g (x 0) (x 1) (x 2) (x 4) (x 3) (x 5) (x 6) (x 7)) := by
  have h0 : ∀ y0 y1 y2 y3 y4 y5 y6 y7, g y1 y0 y2 y3 y4 y5 y6 y7 = -g y0 y1 y2 y3 y4 y5 y6 y7 := fun y0 y1 y2 y3 y4 y5 y6 y7 => hP 0 1 (by decide) (by decide) ![y0,y1,y2,y3,y4,y5,y6,y7]
  have h1 : ∀ y0 y1 y2 y3 y4 y5 y6 y7, g y0 y2 y1 y3 y4 y5 y6 y7 = -g y0 y1 y2 y3 y4 y5 y6 y7 := fun y0 y1 y2 y3 y4 y5 y6 y7 => hP 1 2 (by decide) (by decide) ![y0,y1,y2,y3,y4,y5,y6,y7]
  have h2 : ∀ y0 y1 y2 y3 y4 y5 y6 y7, g y0 y1 y3 y2 y4 y5 y6 y7 = -g y0 y1 y2 y3 y4 y5 y6 y7 := fun y0 y1 y2 y3 y4 y5 y6 y7 => hP 2 3 (by decide) (by decide) ![y0,y1,y2,y3,y4,y5,y6,y7]
  have h4 : ∀ y0 y1 y2 y3 y4 y5 y6 y7, g y0 y1 y2 y3 y5 y4 y6 y7 = -g y0 y1 y2 y3 y4 y5 y6 y7 := fun y0 y1 y2 y3 y4 y5 y6 y7 => hP 4 5 (by decide) (by decide) ![y0,y1,y2,y3,y4,y5,y6,y7]
  have h5 : ∀ y0 y1 y2 y3 y4 y5 y6 y7, g y0 y1 y2 y3 y4 y6 y5 y7 = -g y0 y1 y2 y3 y4 y5 y6 y7 := fun y0 y1 y2 y3 y4 y5 y6 y7 => hP 5 6 (by decide) (by decide) ![y0,y1,y2,y3,y4,y5,y6,y7]
  have h6 : ∀ y0 y1 y2 y3 y4 y5 y6 y7, g y0 y1 y2 y3 y4 y5 y7 y6 = -g y0 y1 y2 y3 y4 y5 y6 y7 := fun y0 y1 y2 y3 y4 y5 y6 y7 => hP 6 7 (by decide) (by decide) ![y0,y1,y2,y3,y4,y5,y6,y7]
  refine pauli_adj fun i hi ne x => ?_
  --> i : ℕ;  hi : i + 1 < 8;  ne : i + 1 ≠ 5;  x : Fin 8 → Space  ⊢ (long)
  have : i < 7 := by omega
  interval_cases i
  --> hi : 0 + 1 < 8;  ne : 0 + 1 ≠ 5;  this : 0 < 7  ⊢ (long)
  exacts [raise4_0 g h0 h1 h2 h4 h5 h6 (x 0) (x 1) (x 2) (x 3) (x 4) (x 5) (x 6) (x 7), raise4_1 g h0 h1 h2 h4 h5 h6 (x 0) (x 1) (x 2) (x 3) (x 4) (x 5) (x 6) (x 7), raise4_2 g h0 h1 h2 h4 h5 h6 (x 0) (x 1) (x 2) (x 3) (x 4) (x 5) (x 6) (x 7), raise4_3 g h0 h1 h2 h4 h5 h6 (x 0) (x 1) (x 2) (x 3) (x 4) (x 5) (x 6) (x 7), absurd rfl ne, raise4_5 g h0 h1 h2 h4 h5 h6 (x 0) (x 1) (x 2) (x 3) (x 4) (x 5) (x 6) (x 7), raise4_6 g h0 h1 h2 h4 h5 h6 (x 0) (x 1) (x 2) (x 3) (x 4) (x 5) (x 6) (x 7)]
def psi4 (g : Space → Space → Space → Space → Space → Space → Space → Space → ℝ) (f : Space → ℝ) (y0 y1 y2 y3 y4 y5 y6 y7 y8 : Space) : ℝ := ((1 : ℝ) * g y1 y2 y3 y4 y5 y6 y7 y8) * f y0 + ((-1 : ℝ) * g y0 y2 y3 y4 y5 y6 y7 y8) * f y1 + ((1 : ℝ) * g y0 y1 y3 y4 y5 y6 y7 y8) * f y2 + ((-1 : ℝ) * g y0 y1 y2 y4 y5 y6 y7 y8) * f y3 + ((1 : ℝ) * g y0 y1 y2 y3 y5 y6 y7 y8) * f y4 + ((0 : ℝ) * g y0 y1 y2 y3 y4 y6 y7 y8) * f y5 + ((0 : ℝ) * g y0 y1 y2 y3 y4 y5 y7 y8) * f y6 + ((0 : ℝ) * g y0 y1 y2 y3 y4 y5 y6 y8) * f y7 + ((0 : ℝ) * g y0 y1 y2 y3 y4 y5 y6 y7) * f y8
theorem pure4 (g : Space → Space → Space → Space → Space → Space → Space → Space → ℝ) (f) (h0 : ∀ y0 y1 y2 y3 y4 y5 y6 y7, g y1 y0 y2 y3 y4 y5 y6 y7 = -g y0 y1 y2 y3 y4 y5 y6 y7) (h1 : ∀ y0 y1 y2 y3 y4 y5 y6 y7, g y0 y2 y1 y3 y4 y5 y6 y7 = -g y0 y1 y2 y3 y4 y5 y6 y7) (h2 : ∀ y0 y1 y2 y3 y4 y5 y6 y7, g y0 y1 y3 y2 y4 y5 y6 y7 = -g y0 y1 y2 y3 y4 y5 y6 y7) (h4 : ∀ y0 y1 y2 y3 y4 y5 y6 y7, g y0 y1 y2 y3 y5 y4 y6 y7 = -g y0 y1 y2 y3 y4 y5 y6 y7) (h5 : ∀ y0 y1 y2 y3 y4 y5 y6 y7, g y0 y1 y2 y3 y4 y6 y5 y7 = -g y0 y1 y2 y3 y4 y5 y6 y7) (h6 : ∀ y0 y1 y2 y3 y4 y5 y6 y7, g y0 y1 y2 y3 y4 y5 y7 y6 = -g y0 y1 y2 y3 y4 y5 y6 y7) (hR : ∀ y0 y1 y2 y3 y4 y5 y6 y7, ((1 : ℝ) * g y0 y1 y2 y3 y4 y5 y6 y7 + (-1 : ℝ) * g y4 y1 y2 y3 y0 y5 y6 y7 + (-1 : ℝ) * g y0 y4 y2 y3 y1 y5 y6 y7 + (-1 : ℝ) * g y0 y1 y4 y3 y2 y5 y6 y7 + (-1 : ℝ) * g y0 y1 y2 y4 y3 y5 y6 y7) = 0) (y0 y1 y2 y3 y4 y5 y6 y7 y8 : Space) : psi4 g f y0 y1 y2 y3 y4 y5 y6 y7 y8 = psi4 g f y5 y1 y2 y3 y4 y0 y6 y7 y8 + psi4 g f y0 y5 y2 y3 y4 y1 y6 y7 y8 + psi4 g f y0 y1 y5 y3 y4 y2 y6 y7 y8 + psi4 g f y0 y1 y2 y5 y4 y3 y6 y7 y8 + psi4 g f y0 y1 y2 y3 y5 y4 y6 y7 y8 := by
  linear_combination (norm := skip) (1 : ℝ) * f y0 * hR y1 y2 y3 y4 y5 y6 y7 y8 + (-1 : ℝ) * f y1 * hR y0 y2 y3 y4 y5 y6 y7 y8 + (1 : ℝ) * f y2 * hR y0 y1 y3 y4 y5 y6 y7 y8 + (-1 : ℝ) * f y3 * hR y0 y1 y2 y4 y5 y6 y7 y8 + (1 : ℝ) * f y4 * hR y0 y1 y2 y3 y5 y6 y7 y8 + (-1 : ℝ) * f y5 * hR y0 y1 y2 y3 y4 y6 y7 y8
  simp only [psi4, h0 y1 y4 y2 y3 y0 y6 y7 y8, h0 y1 y5 y2 y3 y0 y6 y7 y8, h0 y1 y5 y2 y3 y4 y0 y6 y7, h0 y1 y5 y2 y3 y4 y0 y6 y8, h0 y1 y5 y2 y3 y4 y0 y7 y8, h0 y1 y5 y2 y3 y4 y6 y7 y8, h0 y1 y5 y2 y4 y0 y6 y7 y8, h0 y1 y5 y3 y4 y0 y6 y7 y8, h0 y2 y5 y3 y4 y0 y6 y7 y8, h0 y2 y5 y3 y4 y1 y6 y7 y8, h1 y0 y2 y4 y3 y1 y6 y7 y8, h1 y0 y2 y5 y3 y1 y6 y7 y8, h1 y0 y2 y5 y3 y4 y1 y6 y7, h1 y0 y2 y5 y3 y4 y1 y6 y8, h1 y0 y2 y5 y3 y4 y1 y7 y8, h1 y0 y2 y5 y3 y4 y6 y7 y8, h1 y0 y2 y5 y4 y1 y6 y7 y8, h1 y0 y3 y5 y4 y1 y6 y7 y8, h1 y0 y3 y5 y4 y2 y6 y7 y8, h1 y1 y2 y4 y3 y0 y6 y7 y8, h1 y1 y2 y5 y3 y0 y6 y7 y8, h1 y1 y2 y5 y3 y4 y0 y6 y7, h1 y1 y2 y5 y3 y4 y0 y6 y8, h1 y1 y2 y5 y3 y4 y0 y7 y8, h1 y1 y2 y5 y3 y4 y6 y7 y8, h1 y1 y2 y5 y4 y0 y6 y7 y8, h1 y1 y3 y5 y4 y0 y6 y7 y8, h1 y1 y3 y5 y4 y2 y6 y7 y8, h1 y2 y3 y5 y4 y0 y6 y7 y8, h1 y2 y3 y5 y4 y1 y6 y7 y8, h2 y0 y1 y3 y4 y2 y6 y7 y8, h2 y0 y1 y3 y5 y2 y6 y7 y8, h2 y0 y1 y3 y5 y4 y2 y6 y7, h2 y0 y1 y3 y5 y4 y2 y6 y8, h2 y0 y1 y3 y5 y4 y2 y7 y8, h2 y0 y1 y3 y5 y4 y6 y7 y8, h2 y0 y1 y4 y5 y2 y6 y7 y8, h2 y0 y1 y4 y5 y3 y6 y7 y8, h2 y0 y2 y3 y4 y1 y6 y7 y8, h2 y0 y2 y3 y5 y1 y6 y7 y8, h2 y0 y2 y3 y5 y4 y1 y6 y7, h2 y0 y2 y3 y5 y4 y1 y6 y8, h2 y0 y2 y3 y5 y4 y1 y7 y8, h2 y0 y2 y3 y5 y4 y6 y7 y8, h2 y0 y2 y4 y5 y1 y6 y7 y8, h2 y0 y2 y4 y5 y3 y6 y7 y8, h2 y0 y3 y4 y5 y1 y6 y7 y8, h2 y0 y3 y4 y5 y2 y6 y7 y8, h2 y1 y2 y3 y4 y0 y6 y7 y8, h2 y1 y2 y3 y5 y0 y6 y7 y8, h2 y1 y2 y3 y5 y4 y0 y6 y7, h2 y1 y2 y3 y5 y4 y0 y6 y8, h2 y1 y2 y3 y5 y4 y0 y7 y8, h2 y1 y2 y3 y5 y4 y6 y7 y8, h2 y1 y2 y4 y5 y0 y6 y7 y8, h2 y1 y2 y4 y5 y3 y6 y7 y8, h2 y1 y3 y4 y5 y0 y6 y7 y8, h2 y1 y3 y4 y5 y2 y6 y7 y8, h2 y2 y3 y4 y5 y0 y6 y7 y8, h2 y2 y3 y4 y5 y1 y6 y7 y8, h4 y0 y1 y2 y3 y4 y5 y6 y7, h4 y0 y1 y2 y3 y4 y5 y6 y8, h4 y0 y1 y2 y3 y4 y5 y7 y8, h4 y0 y1 y2 y5 y3 y4 y6 y7, h4 y0 y1 y2 y5 y3 y4 y6 y8, h4 y0 y1 y2 y5 y3 y4 y7 y8, h4 y0 y1 y3 y5 y2 y4 y6 y7, h4 y0 y1 y3 y5 y2 y4 y6 y8, h4 y0 y1 y3 y5 y2 y4 y7 y8, h4 y0 y2 y3 y5 y1 y4 y6 y7, h4 y0 y2 y3 y5 y1 y4 y6 y8, h4 y0 y2 y3 y5 y1 y4 y7 y8, h4 y1 y2 y3 y5 y0 y4 y6 y7, h4 y1 y2 y3 y5 y0 y4 y6 y8, h4 y1 y2 y3 y5 y0 y4 y7 y8]; ring
theorem anti4_0 (g : Space → Space → Space → Space → Space → Space → Space → Space → ℝ) (f) (h0 : ∀ y0 y1 y2 y3 y4 y5 y6 y7, g y1 y0 y2 y3 y4 y5 y6 y7 = -g y0 y1 y2 y3 y4 y5 y6 y7) (h1 : ∀ y0 y1 y2 y3 y4 y5 y6 y7, g y0 y2 y1 y3 y4 y5 y6 y7 = -g y0 y1 y2 y3 y4 y5 y6 y7) (h2 : ∀ y0 y1 y2 y3 y4 y5 y6 y7, g y0 y1 y3 y2 y4 y5 y6 y7 = -g y0 y1 y2 y3 y4 y5 y6 y7) (h4 : ∀ y0 y1 y2 y3 y4 y5 y6 y7, g y0 y1 y2 y3 y5 y4 y6 y7 = -g y0 y1 y2 y3 y4 y5 y6 y7) (h5 : ∀ y0 y1 y2 y3 y4 y5 y6 y7, g y0 y1 y2 y3 y4 y6 y5 y7 = -g y0 y1 y2 y3 y4 y5 y6 y7) (h6 : ∀ y0 y1 y2 y3 y4 y5 y6 y7, g y0 y1 y2 y3 y4 y5 y7 y6 = -g y0 y1 y2 y3 y4 y5 y6 y7) (y0 y1 y2 y3 y4 y5 y6 y7 y8 : Space) : psi4 g f y1 y0 y2 y3 y4 y5 y6 y7 y8 = -psi4 g f y0 y1 y2 y3 y4 y5 y6 y7 y8 := by
  simp only [psi4, h0 y0 y1 y2 y3 y4 y5 y6 y7, h0 y0 y1 y2 y3 y4 y5 y6 y8, h0 y0 y1 y2 y3 y4 y5 y7 y8, h0 y0 y1 y2 y3 y4 y6 y7 y8, h0 y0 y1 y2 y3 y5 y6 y7 y8, h0 y0 y1 y2 y4 y5 y6 y7 y8, h0 y0 y1 y3 y4 y5 y6 y7 y8]; ring

-- Left out here: 6 repetitive declarations (anti4_1, anti4_2, anti4_3, …, anti4_7).
def chi4 (g : Space → Space → Space → Space → Space → Space → Space → Space → ℝ) : Fin 9 → Config 8 → ℝ := ![fun x => ((1 : ℝ) * g (x 1) (x 2) (x 3) (x 4) (x 5) (x 6) (x 7) (x 0)), fun x => ((-1 : ℝ) * g (x 0) (x 2) (x 3) (x 4) (x 5) (x 6) (x 7) (x 1)), fun x => ((1 : ℝ) * g (x 0) (x 1) (x 3) (x 4) (x 5) (x 6) (x 7) (x 2)), fun x => ((-1 : ℝ) * g (x 0) (x 1) (x 2) (x 4) (x 5) (x 6) (x 7) (x 3)), fun x => ((1 : ℝ) * g (x 0) (x 1) (x 2) (x 3) (x 5) (x 6) (x 7) (x 4)), fun x => ((0 : ℝ) * g (x 0) (x 1) (x 2) (x 3) (x 4) (x 6) (x 7) (x 5)), fun x => ((0 : ℝ) * g (x 0) (x 1) (x 2) (x 3) (x 4) (x 5) (x 7) (x 6)), fun x => ((0 : ℝ) * g (x 0) (x 1) (x 2) (x 3) (x 4) (x 5) (x 6) (x 7)), fun x => ((0 : ℝ) * g (x 0) (x 1) (x 2) (x 3) (x 4) (x 5) (x 6) (x 7))]
theorem descend4 (W : Submodule ℝ (Config 8 → ℝ)) (inv : ∀ φ ∈ W, ∀ σ : Equiv.Perm (Fin 8), (fun x => φ (x ∘ σ)) ∈ W) {ψ} (mem : ψ ∈ W) (nz : ψ ≠ 0) (hP : Pauli 4 ψ) :
    (∃ φ ∈ W, φ ≠ 0 ∧ Pauli 5 φ) ∨ ∃ χ : Fin 9 → Config 8 → ℝ, (∀ i, χ i ∈ W) ∧ (∃ i, χ i ≠ 0) ∧ ∀ f, Pauli 5 (couple f χ) ∧ PureSpin 5 (couple f χ) := by
  obtain ⟨g, rfl⟩ := exists_unc ψ
  --> g : Space → Space → Space → Space → Space → Space → Space → Space → ℝ;  mem : unc g ∈ W
  --> nz : unc g ≠ 0;  hP : Pauli 4 (unc g)
  have hW (e : Fin 8 → Fin 8) (he : Function.Injective e) : (fun x => unc g (x ∘ e)) ∈ W := inv _ mem (Equiv.ofBijective e he.bijective_of_finite)
  by_cases z : (fun x : Config 8 => ((1 : ℝ) * g (x 0) (x 1) (x 2) (x 3) (x 4) (x 5) (x 6) (x 7) + (-1 : ℝ) * g (x 4) (x 1) (x 2) (x 3) (x 0) (x 5) (x 6) (x 7) + (-1 : ℝ) * g (x 0) (x 4) (x 2) (x 3) (x 1) (x 5) (x 6) (x 7) + (-1 : ℝ) * g (x 0) (x 1) (x 4) (x 3) (x 2) (x 5) (x 6) (x 7) + (-1 : ℝ) * g (x 0) (x 1) (x 2) (x 4) (x 3) (x 5) (x 6) (x 7))) = 0; swap
  --> z : ¬(fun x => 1 * g (x 0) (x 1) (x 2) (x 3) (x 4) (x 5) (x 6) (x 7) + -1 * g (x 4) (x 1) (x 2) (x 3) (x 0) (x 5) (x 6) (x 7) + -1 * g (x 0) (x 4) (x 2) (x 3) (x 1) (x 5) (x 6) (x 7) + -1 * g (x 0) (x 1) (x 4) (x 3) (x 2) (x 5) (x 6) (x 7) + -1 * g (x 0) (x 1) (x 2) (x 4) (x 3) (x 5) (x 6) (x 7)) = 0
  · exact .inl ⟨_, (W.add_mem (W.add_mem (W.add_mem (W.add_mem (W.smul_mem (1 : ℝ) (hW ![0,1,2,3,4,5,6,7] (by decide))) (W.smul_mem (-1 : ℝ) (hW ![4,1,2,3,0,5,6,7] (by decide)))) (W.smul_mem (-1 : ℝ) (hW ![0,4,2,3,1,5,6,7] (by decide)))) (W.smul_mem (-1 : ℝ) (hW ![0,1,4,3,2,5,6,7] (by decide)))) (W.smul_mem (-1 : ℝ) (hW ![0,1,2,4,3,5,6,7] (by decide)))), z, raise4 g hP⟩
  --> z : (fun x => 1 * g (x 0) (x 1) (x 2) (x 3) (x 4) (x 5) (x 6) (x 7) + -1 * g (x 4) (x 1) (x 2) (x 3) (x 0) (x 5) (x 6) (x 7) + -1 * g (x 0) (x 4) (x 2) (x 3) (x 1) (x 5) (x 6) (x 7) + -1 * g (x 0) (x 1) (x 4) (x 3) (x 2) (x 5) (x 6) (x 7) + -1 * g (x 0) (x 1) (x 2) (x 4) (x 3) (x 5) (x 6) (x 7)) = 0
  have h0 : ∀ y0 y1 y2 y3 y4 y5 y6 y7, g y1 y0 y2 y3 y4 y5 y6 y7 = -g y0 y1 y2 y3 y4 y5 y6 y7 := fun y0 y1 y2 y3 y4 y5 y6 y7 => hP 0 1 (by decide) (by decide) ![y0,y1,y2,y3,y4,y5,y6,y7]
  have h1 : ∀ y0 y1 y2 y3 y4 y5 y6 y7, g y0 y2 y1 y3 y4 y5 y6 y7 = -g y0 y1 y2 y3 y4 y5 y6 y7 := fun y0 y1 y2 y3 y4 y5 y6 y7 => hP 1 2 (by decide) (by decide) ![y0,y1,y2,y3,y4,y5,y6,y7]
  have h2 : ∀ y0 y1 y2 y3 y4 y5 y6 y7, g y0 y1 y3 y2 y4 y5 y6 y7 = -g y0 y1 y2 y3 y4 y5 y6 y7 := fun y0 y1 y2 y3 y4 y5 y6 y7 => hP 2 3 (by decide) (by decide) ![y0,y1,y2,y3,y4,y5,y6,y7]
  have h4 : ∀ y0 y1 y2 y3 y4 y5 y6 y7, g y0 y1 y2 y3 y5 y4 y6 y7 = -g y0 y1 y2 y3 y4 y5 y6 y7 := fun y0 y1 y2 y3 y4 y5 y6 y7 => hP 4 5 (by decide) (by decide) ![y0,y1,y2,y3,y4,y5,y6,y7]
  have h5 : ∀ y0 y1 y2 y3 y4 y5 y6 y7, g y0 y1 y2 y3 y4 y6 y5 y7 = -g y0 y1 y2 y3 y4 y5 y6 y7 := fun y0 y1 y2 y3 y4 y5 y6 y7 => hP 5 6 (by decide) (by decide) ![y0,y1,y2,y3,y4,y5,y6,y7]
  have h6 : ∀ y0 y1 y2 y3 y4 y5 y6 y7, g y0 y1 y2 y3 y4 y5 y7 y6 = -g y0 y1 y2 y3 y4 y5 y6 y7 := fun y0 y1 y2 y3 y4 y5 y6 y7 => hP 6 7 (by decide) (by decide) ![y0,y1,y2,y3,y4,y5,y6,y7]
  have hR : ∀ y0 y1 y2 y3 y4 y5 y6 y7, ((1 : ℝ) * g y0 y1 y2 y3 y4 y5 y6 y7 + (-1 : ℝ) * g y4 y1 y2 y3 y0 y5 y6 y7 + (-1 : ℝ) * g y0 y4 y2 y3 y1 y5 y6 y7 + (-1 : ℝ) * g y0 y1 y4 y3 y2 y5 y6 y7 + (-1 : ℝ) * g y0 y1 y2 y4 y3 y5 y6 y7) = 0 := fun y0 y1 y2 y3 y4 y5 y6 y7 => congrFun z ![y0,y1,y2,y3,y4,y5,y6,y7]
  refine .inr ⟨chi4 g, fun i => ?_, ⟨4, fun z => nz (funext fun x => ?_)⟩, fun f => ?_⟩
  --> i : Fin 9  ⊢ chi4 g i ∈ W
  · fin_cases i
    --> ⊢ chi4 g ((fun i => i) ⟨0, ⋯⟩) ∈ W
    exacts [(W.smul_mem (1 : ℝ) (hW ![1,2,3,4,5,6,7,0] (by decide))), (W.smul_mem (-1 : ℝ) (hW ![0,2,3,4,5,6,7,1] (by decide))), (W.smul_mem (1 : ℝ) (hW ![0,1,3,4,5,6,7,2] (by decide))), (W.smul_mem (-1 : ℝ) (hW ![0,1,2,4,5,6,7,3] (by decide))), (W.smul_mem (1 : ℝ) (hW ![0,1,2,3,5,6,7,4] (by decide))), (W.smul_mem (0 : ℝ) (hW ![0,1,2,3,4,6,7,5] (by decide))), (W.smul_mem (0 : ℝ) (hW ![0,1,2,3,4,5,7,6] (by decide))), (W.smul_mem (0 : ℝ) (hW ![0,1,2,3,4,5,6,7] (by decide))), (W.smul_mem (0 : ℝ) (hW ![0,1,2,3,4,5,6,7] (by decide)))]
  --> z : chi4 g 4 = 0;  x : Config 8  ⊢ unc g x = 0 x
  · have : (1 : ℝ) * unc g x = 0 := congrFun z ![x 0,x 1,x 2,x 3,x 7,x 4,x 5,x 6]
    simpa using this
  --> f : Space → ℝ  ⊢ Pauli 5 (couple f (chi4 g)) ∧ PureSpin 5 (couple f (chi4 g))
  have e (x) : couple f (chi4 g) x = psi4 g f (x 0) (x 1) (x 2) (x 3) (x 4) (x 5) (x 6) (x 7) (x 8) := sum_nine _
  have P : Pauli 5 (couple f (chi4 g)) := by
    refine pauli_adj fun i hi ne x => ?_
    --> i : ℕ;  hi : i + 1 < 8 + 1;  ne : i + 1 ≠ 5;  x : Fin (8 + 1) → Space
    --> ⊢ couple f (chi4 g) (x ∘ ⇑(Equiv.swap ⟨i, ⋯⟩ ⟨i + 1, hi⟩)) = -couple f (chi4 g) x
    rw [e, e]
    have : i < 8 := by omega
    interval_cases i
    --> hi : 0 + 1 < 8 + 1;  ne : 0 + 1 ≠ 5;  this : 0 < 8  ⊢ (long)
    exacts [anti4_0 g f h0 h1 h2 h4 h5 h6 (x 0) (x 1) (x 2) (x 3) (x 4) (x 5) (x 6) (x 7) (x 8), anti4_1 g f h0 h1 h2 h4 h5 h6 (x 0) (x 1) (x 2) (x 3) (x 4) (x 5) (x 6) (x 7) (x 8), anti4_2 g f h0 h1 h2 h4 h5 h6 (x 0) (x 1) (x 2) (x 3) (x 4) (x 5) (x 6) (x 7) (x 8), anti4_3 g f h0 h1 h2 h4 h5 h6 (x 0) (x 1) (x 2) (x 3) (x 4) (x 5) (x 6) (x 7) (x 8), absurd rfl ne, anti4_5 g f h0 h1 h2 h4 h5 h6 (x 0) (x 1) (x 2) (x 3) (x 4) (x 5) (x 6) (x 7) (x 8), anti4_6 g f h0 h1 h2 h4 h5 h6 (x 0) (x 1) (x 2) (x 3) (x 4) (x 5) (x 6) (x 7) (x 8), anti4_7 g f h0 h1 h2 h4 h5 h6 (x 0) (x 1) (x 2) (x 3) (x 4) (x 5) (x 6) (x 7) (x 8)]
  refine ⟨P, pure_of_one P fun x => ?_⟩
  --> x : Config 9
  --> ⊢ couple f (chi4 g) x = couple f (chi4 g) (x ∘ ⇑(Equiv.swap 0 5)) + couple f (chi4 g) (x ∘ ⇑(Equiv.swap 1 5)) + couple f (chi4 g) (x ∘ ⇑(Equiv.swap 2 5)) + couple f (chi4 g) (x ∘ ⇑(Equiv.swap 3 5)) + couple f (chi4 g) (x ∘ ⇑(Equiv.swap 4 5))
  simp only [e]; exact pure4 g f h0 h1 h2 h4 h5 h6 hR (x 0) (x 1) (x 2) (x 3) (x 4) (x 5) (x 6) (x 7) (x 8)

-- Left out here: 16 repetitive declarations (raise5_0, raise5_1, raise5_2, …, anti5_7).
def chi5 (g : Space → Space → Space → Space → Space → Space → Space → Space → ℝ) : Fin 9 → Config 8 → ℝ := ![fun x => ((1 : ℝ) * g (x 1) (x 2) (x 3) (x 4) (x 5) (x 6) (x 7) (x 0) + (-1 : ℝ) * g (x 1) (x 2) (x 3) (x 4) (x 6) (x 5) (x 7) (x 0) + (1 : ℝ) * g (x 1) (x 2) (x 3) (x 4) (x 7) (x 5) (x 6) (x 0) + (-1 : ℝ) * g (x 1) (x 2) (x 3) (x 4) (x 0) (x 5) (x 6) (x 7)), fun x => ((-1 : ℝ) * g (x 0) (x 2) (x 3) (x 4) (x 5) (x 6) (x 7) (x 1) + (1 : ℝ) * g (x 0) (x 2) (x 3) (x 4) (x 6) (x 5) (x 7) (x 1) + (-1 : ℝ) * g (x 0) (x 2) (x 3) (x 4) (x 7) (x 5) (x 6) (x 1) + (1 : ℝ) * g (x 0) (x 2) (x 3) (x 4) (x 1) (x 5) (x 6) (x 7)), fun x => ((1 : ℝ) * g (x 0) (x 1) (x 3) (x 4) (x 5) (x 6) (x 7) (x 2) + (-1 : ℝ) * g (x 0) (x 1) (x 3) (x 4) (x 6) (x 5) (x 7) (x 2) + (1 : ℝ) * g (x 0) (x 1) (x 3) (x 4) (x 7) (x 5) (x 6) (x 2) + (-1 : ℝ) * g (x 0) (x 1) (x 3) (x 4) (x 2) (x 5) (x 6) (x 7)), fun x => ((-1 : ℝ) * g (x 0) (x 1) (x 2) (x 4) (x 5) (x 6) (x 7) (x 3) + (1 : ℝ) * g (x 0) (x 1) (x 2) (x 4) (x 6) (x 5) (x 7) (x 3) + (-1 : ℝ) * g (x 0) (x 1) (x 2) (x 4) (x 7) (x 5) (x 6) (x 3) + (1 : ℝ) * g (x 0) (x 1) (x 2) (x 4) (x 3) (x 5) (x 6) (x 7)), fun x => ((1 : ℝ) * g (x 0) (x 1) (x 2) (x 3) (x 5) (x 6) (x 7) (x 4) + (-1 : ℝ) * g (x 0) (x 1) (x 2) (x 3) (x 6) (x 5) (x 7) (x 4) + (1 : ℝ) * g (x 0) (x 1) (x 2) (x 3) (x 7) (x 5) (x 6) (x 4) + (-1 : ℝ) * g (x 0) (x 1) (x 2) (x 3) (x 4) (x 5) (x 6) (x 7)), fun x => ((2 : ℝ) * g (x 0) (x 1) (x 2) (x 3) (x 4) (x 6) (x 7) (x 5)), fun x => ((-2 : ℝ) * g (x 0) (x 1) (x 2) (x 3) (x 4) (x 5) (x 7) (x 6)), fun x => ((2 : ℝ) * g (x 0) (x 1) (x 2) (x 3) (x 4) (x 5) (x 6) (x 7)), fun x => ((-2 : ℝ) * g (x 0) (x 1) (x 2) (x 3) (x 4) (x 5) (x 6) (x 7))]
theorem descend5 (W : Submodule ℝ (Config 8 → ℝ)) (inv : ∀ φ ∈ W, ∀ σ : Equiv.Perm (Fin 8), (fun x => φ (x ∘ σ)) ∈ W) {ψ} (mem : ψ ∈ W) (nz : ψ ≠ 0) (hP : Pauli 5 ψ) :
    (∃ φ ∈ W, φ ≠ 0 ∧ Pauli 6 φ) ∨ ∃ χ : Fin 9 → Config 8 → ℝ, (∀ i, χ i ∈ W) ∧ (∃ i, χ i ≠ 0) ∧ ∀ f, Pauli 5 (couple f χ) ∧ PureSpin 5 (couple f χ) := …  -- left out, as it's much like another proof
end Ry
end
end

-- Module Hvz
section
/-! The doublet levels lie below the ion's ground state, unless that has spin 2 or more. -/
set_option maxHeartbeats 100000
set_option autoImplicit false
noncomputable section
namespace Ry
open QM Finset Numerics

variable {N : ℕ} {E : ℝ} {φ ψ : Config N → ℝ}

def qf (E : ℝ) (φ ψ : Config N → ℝ) : ℝ := form (molecule N 0 nuclei) φ ψ - E * ∫ x, φ x * ψ x
theorem qf_self (up) : qf E ψ ψ = (molecule N up nuclei).energy ψ - E * ∫ x, ψ x ^ 2 := by simp only [qf, form_self, sq]; /-> ⊢ (molecule N 0 nuclei).energy ψ - E * ∫ (x : Config N), ψ x * ψ x = (molecule N up nuclei).energy ψ - E * ∫ (x : Config N), ψ x * ψ x -/ rfl

theorem test_perm (h : Test ψ) (σ : Equiv.Perm (Fin N)) : Test fun x : Config N => ψ (x ∘ σ) :=
  let L : Config N ≃L[ℝ] Config N := (LinearEquiv.funCongrLeft ℝ Space σ).toContinuousLinearEquiv
  ⟨h.smooth.comp L.contDiff, h.compact.comp_homeomorph L.toHomeomorph⟩

theorem qf_perm (σ : Equiv.Perm (Fin N)) (φ ψ : Config N → ℝ) : qf E (fun x => φ (x ∘ σ)) (fun x => ψ (x ∘ σ)) = qf E φ ψ := by
  rw [qf, qf, integral_relabel σ fun x => φ x * ψ x]; congr 1
  --> ⊢ (form (molecule N 0 nuclei) (fun x => φ (x ∘ ⇑σ)) fun x => ψ (x ∘ ⇑σ)) = form (molecule N 0 nuclei) φ ψ
  refine .trans ?_ (integral_relabel σ _); unfold form; congr 1; ext x
  --> x : Config N
  --> ⊢ ∑ i, ∑ k, pd (unitOf i k) (fun x => φ (x ∘ ⇑σ)) x * pd (unitOf i k) (fun x => ψ (x ∘ ⇑σ)) x / (2 * (molecule N 0 nuclei).mass i) + (molecule N 0 nuclei).potential x * ((fun x => φ (x ∘ ⇑σ)) x * (fun x => ψ (x ∘ ⇑σ)) x) = ∑ i, ∑ k, pd (unitOf i k) φ (x ∘ ⇑σ) * pd (unitOf i k) ψ (x ∘ ⇑σ) / (2 * (molecule N 0 nuclei).mass i) + (molecule N 0 nuclei).potential (x ∘ ⇑σ) * (φ (x ∘ ⇑σ) * ψ (x ∘ ⇑σ))
  rw [molecule_potential_comp, ← Equiv.sum_comp σ]; simp only [pd_relabel]; /-> ⊢ ∑ x_1, ∑ x_2, pd (unitOf x_1 x_2) φ (x ∘ ⇑σ) * pd (unitOf x_1 x_2) ψ (x ∘ ⇑σ) / (2 * (molecule N 0 nuclei).mass (σ x_1)) + (molecule N 0 nuclei).potential x * (φ (x ∘ ⇑σ) * ψ (x ∘ ⇑σ)) = … + (molecule N 0 nuclei).potential x * (φ (x ∘ ⇑σ) * ψ (x ∘ ⇑σ)) -/ rfl

theorem qf_sum {ι κ : Type} (I : Finset ι) (J : Finset κ) (c : ι → ℝ) (d : κ → ℝ) {u : ι → Config N → ℝ} {v : κ → Config N → ℝ} (hu : ∀ i, Test (u i)) (hv : ∀ j, Test (v j)) :
    qf E (fun x => ∑ i ∈ I, c i * u i x) (fun x => ∑ j ∈ J, d j * v j x) = ∑ i ∈ I, ∑ j ∈ J, c i * qf E (u i) (v j) * d j := by
  rw [qf, form_sum_sum (regular_molecule N 0 nuclei).weight I J c d (fun i _ => (hu i).trial) fun j _ => (hv j).trial,
    integral_sum_mul_sum I J c d fun i _ j _ => (hv j).integrable_mul (hu i).continuous]
  --> ⊢ ∑ i ∈ I, ∑ j ∈ J, c i * form (molecule N 0 nuclei) (u i) (v j) * d j - E * ∑ i ∈ I, ∑ j ∈ J, (c i * ∫ (x : Config N), u i x * v j x) * d j = …
  simp only [mul_sum, ← sum_sub_distrib, qf]; /-> ⊢ ∑ x ∈ I, ∑ x_1 ∈ J, (c x * form (molecule N 0 nuclei) (u x) (v x_1) * d x_1 - E * ((c x * ∫ (x_2 : Config N), u x x_2 * v x_1 x_2) * d x_1)) = ∑ i ∈ I, ∑ j ∈ J, c i * (… - E * ∫ (x : Config N), u i x * v j x) * d j -/ exact sum_congr rfl fun _ _ => sum_congr rfl fun _ _ => by ring

theorem neg_space {up} (hψ : Test ψ) (hP : Pauli up ψ) (neg : qf E ψ ψ < 0) : ∃ W : Submodule ℝ (Config N → ℝ),
    (∀ φ ∈ W, Test φ ∧ qf E φ φ ≤ 0) ∧ (∀ φ ∈ W, ∀ σ : Equiv.Perm (Fin N), (fun x => φ (x ∘ σ)) ∈ W) ∧ ∃ φ ∈ W, φ ≠ 0 ∧ Pauli up φ := by
  let Q : Matrix (Equiv.Perm (Fin N)) (Equiv.Perm (Fin N)) ℝ := fun σ τ => qf E (fun x => ψ (x ∘ σ)) fun x => ψ (x ∘ τ)
  have H : Q.IsHermitian := by ext σ τ; change Q τ σ = _; simp only [Q, qf, mul_comm (ψ (_ ∘ σ))]; /-> σ τ : Equiv.Perm (Fin N)  ⊢ (form (molecule N 0 nuclei) (fun x => ψ (x ∘ ⇑τ)) fun x => ψ (x ∘ ⇑σ)) - E * ∫ (x : Config N), ψ (x ∘ ⇑τ) * ψ (x ∘ ⇑σ) = (form (molecule N 0 nuclei) (fun x => ψ (x ∘ ⇑σ)) fun x => ψ (x ∘ ⇑τ)) - E * ∫ (x : Config N), ψ (x ∘ ⇑τ) * ψ (x ∘ ⇑σ) -/ rw [form_comm]
  obtain ⟨k, hk⟩ : ∃ k, H.eigenvalues k < 0 := by
    by_contra! h
    --> h : ∀ (k : Equiv.Perm (Fin N)), 0 ≤ H.eigenvalues k  ⊢ False
    exact neg.not_ge ((H.posSemidef_iff_eigenvalues_nonneg.2 h).diag_nonneg (i := 1))
  obtain ⟨c, hc, τ, hτ⟩ : ∃ c : Equiv.Perm (Fin N) → ℝ, Q.mulVec c = H.eigenvalues k • c ∧ ∃ τ, c τ ≠ 0 := by
    refine ⟨_, H.mulVec_eigenvectorBasis k, ?_⟩
    --> ⊢ ∃ τ, (H.eigenvectorBasis k).ofLp τ ≠ 0
    by_contra! h; /-> h : ∀ (τ : Equiv.Perm (Fin N)), (H.eigenvectorBasis k).ofLp τ = 0  ⊢ False -/ exact H.eigenvectorBasis.orthonormal.ne_zero k (PiLp.ext h)
  generalize H.eigenvalues k = l at hk hc
  --> l : ℝ;  hk : l < 0;  hc : Q.mulVec c = l • c
  let L : (Equiv.Perm (Fin N) → ℝ) →ₗ[ℝ] Config N → ℝ := ⟨⟨fun c x => ∑ σ, c σ * ψ (x ∘ σ), fun _ _ => by ext; /-> x✝ : Config N  ⊢ ∑ σ, (x✝² + x✝¹) σ * ψ (x✝ ∘ ⇑σ) = ((fun x => ∑ σ, x✝² σ * ψ (x ∘ ⇑σ)) + fun x => ∑ σ, x✝¹ σ * ψ (x ∘ ⇑σ)) x✝ -/ simp [add_mul, sum_add_distrib]⟩,
    fun _ _ => by ext; /-> x✝ : Config N  ⊢ { toFun := fun c x => ∑ σ, c σ * ψ (x ∘ ⇑σ), map_add' := ⋯ }.toFun (x✝² • x✝¹) x✝ = ((RingHom.id ℝ) x✝² • { toFun := fun c x => ∑ σ, c σ * ψ (x ∘ ⇑σ), map_add' := ⋯ }.toFun x✝¹) x✝ -/ simp [mul_sum, mul_assoc]⟩
  let W := (Module.End.eigenspace Q.mulVecLin l).map L
  have mem (φ) : φ ∈ W ↔ ∃ c : Equiv.Perm (Fin N) → ℝ, (∀ σ, ∑ τ, Q σ τ * c τ = l * c σ) ∧ (fun x => ∑ σ, c σ * ψ (x ∘ σ)) = φ :=
    exists_congr fun c => and_congr (Module.End.mem_eigenspace_iff.trans funext_iff) Iff.rfl
  have tL (c : Equiv.Perm (Fin N) → ℝ) : Test fun x => ∑ σ, c σ * ψ (x ∘ σ) := Test.sum _ fun σ _ => (test_perm hψ σ).const_mul _
  have inv : ∀ φ ∈ W, ∀ σ : Equiv.Perm (Fin N), (fun x => φ (x ∘ σ)) ∈ W := by
    simp only [mem]; rintro _ ⟨c, hc, rfl⟩ ρ
    --> hτ : c✝ τ ≠ 0;  hc✝ : Q.mulVec c✝ = l • c✝
    --> hc : ∀ (σ : Equiv.Perm (Fin N)), ∑ τ, Q σ τ * c τ = l * c σ;  ρ : Equiv.Perm (Fin N)
    --> ⊢ ∃ c_1, (∀ (σ : Equiv.Perm (Fin N)), ∑ τ, Q σ τ * c_1 τ = l * c_1 σ) ∧ (fun x => ∑ σ, c_1 σ * ψ (x ∘ ⇑σ)) = fun x => (fun x => ∑ σ, c σ * ψ (x ∘ ⇑σ)) (x ∘ ⇑ρ)
    refine ⟨fun σ => c (ρ⁻¹ * σ), fun σ => ?_, funext fun x => (Fintype.sum_equiv (Equiv.mulLeft ρ) _ _ fun τ => by simp [Function.comp_assoc]).symm⟩
    --> σ : Equiv.Perm (Fin N)  ⊢ ∑ τ, Q σ τ * (fun σ => c (ρ⁻¹ * σ)) τ = l * (fun σ => c (ρ⁻¹ * σ)) σ
    obtain ⟨σ, rfl⟩ := (Equiv.mulLeft ρ).surjective σ
    --> ⊢ ∑ τ, Q ((Equiv.mulLeft ρ) σ) τ * (fun σ => c (ρ⁻¹ * σ)) τ = l * (fun σ => c (ρ⁻¹ * σ)) ((Equiv.mulLeft ρ) σ)
    refine .trans (Fintype.sum_equiv (Equiv.mulLeft ρ) _ _ fun τ => ?_).symm (hc _)
    --> hτ : c✝ τ✝ ≠ 0
    --> ⊢ Q (ρ⁻¹ * (Equiv.mulLeft ρ) σ) τ * c τ = Q ((Equiv.mulLeft ρ) σ) ((Equiv.mulLeft ρ) τ) * (fun σ => c (ρ⁻¹ * σ)) ((Equiv.mulLeft ρ) τ)
    simp only [Equiv.coe_mulLeft, inv_mul_cancel_left]; congr 1; /-> ⊢ Q σ τ = Q (ρ * σ) (ρ * τ) -/ exact (qf_perm ρ _ _).symm
  refine ⟨W, ?_, inv, ?_⟩
  --> ⊢ ∀ φ ∈ W, Test φ ∧ qf E φ φ ≤ 0
  · simp only [mem]; rintro _ ⟨c, hc, rfl⟩
    --> hτ : c✝ τ ≠ 0;  hc✝ : Q.mulVec c✝ = l • c✝
    --> hc : ∀ (σ : Equiv.Perm (Fin N)), ∑ τ, Q σ τ * c τ = l * c σ
    --> ⊢ (Test fun x => ∑ σ, c σ * ψ (x ∘ ⇑σ)) ∧ (qf E (fun x => ∑ σ, c σ * ψ (x ∘ ⇑σ)) fun x => ∑ σ, c σ * ψ (x ∘ ⇑σ)) ≤ 0
    refine ⟨tL c, (qf_sum _ _ c c (test_perm hψ) (test_perm hψ)).trans_le (sum_nonpos fun σ _ => ?_)⟩
    --> σ : Equiv.Perm (Fin N);  x✝ : σ ∈ univ
    --> ⊢ ∑ j, (c σ * qf E (fun x => ψ (x ∘ ⇑σ)) fun x => ψ (x ∘ ⇑j)) * c j ≤ 0
    simp only [mul_assoc, ← mul_sum]; erw [hc σ]; /-> ⊢ c σ * (l * c σ) ≤ 0 -/ nlinarith [mul_self_nonneg (c σ)]
  --> ⊢ ∃ φ ∈ W, φ ≠ 0 ∧ Pauli up φ
  have one {ι : Type} (I : Finset ι) (d : ι → ℝ) {u : Config N → ℝ} {v : ι → Config N → ℝ} (hu : Test u) (hv : ∀ j, Test (v j)) :
      qf E u (fun x => ∑ j ∈ I, d j * v j x) = ∑ j ∈ I, qf E u (v j) * d j := by
    simpa using qf_sum (E := E) {()} I (fun _ => 1) d (fun _ => hu) hv
  obtain ⟨φ, hφ, tφ, ne⟩ : ∃ φ ∈ W, Test φ ∧ qf E ψ φ ≠ 0 := by
    refine ⟨_, inv _ ((mem _).2 ⟨c, congrFun hc, rfl⟩) τ⁻¹, test_perm (tL c) _, ?_⟩
    --> ⊢ (qf E ψ fun x => ∑ σ, c σ * ψ ((x ∘ ⇑τ⁻¹) ∘ ⇑σ)) ≠ 0
    rw [← qf_perm τ]
    --> ⊢ (qf E (fun x => ψ (x ∘ ⇑τ)) fun x => ∑ σ, c σ * ψ (((x ∘ ⇑τ) ∘ ⇑τ⁻¹) ∘ ⇑σ)) ≠ 0
    simp only [show ∀ x : Config N, (x ∘ τ) ∘ ⇑τ⁻¹ = x from fun x => by funext i; /-> x : Config N;  i : Fin N  ⊢ ((x ∘ ⇑τ) ∘ ⇑τ⁻¹) i = x i -/ simp]
    --> ⊢ (qf E (fun x => ψ (x ∘ ⇑τ)) fun x => ∑ x_1, c x_1 * ψ (x ∘ ⇑x_1)) ≠ 0
    rw [one _ _ (test_perm hψ τ) (test_perm hψ)]
    --> ⊢ ∑ j, (qf E (fun x => ψ (x ∘ ⇑τ)) fun x => ψ (x ∘ ⇑j)) * c j ≠ 0
    exact (congrFun hc τ).trans_ne (mul_ne_zero hk.ne hτ)
  refine ⟨antisym up φ, ?_, fun z => ?_, pauli_antisym _ _⟩
  --> ⊢ antisym up φ ∈ W
  · convert W.sum_mem (t := range (qm_perms N up)) fun p _ => W.smul_mem (qm_perm_sign N up p) (inv _ hφ (spinPerm N up p).symm)
    --> ⊢ antisym up φ = ∑ i ∈ range (qm_perms N up), qm_perm_sign N up i • fun x => φ (x ∘ ⇑(Equiv.symm (spinPerm N up i)))
    ext x; /-> x : Config N  ⊢ antisym up φ x = (∑ i ∈ range (qm_perms N up), …) x -/ simp [antisym]
  --> z : antisym up φ = 0  ⊢ False
  have e := one (range (qm_perms N up)) (qm_perm_sign N up) hψ fun p => test_perm tφ (spinPerm N up p).symm
  --> e : (qf E ψ fun x => ∑ j ∈ range (qm_perms N up), qm_perm_sign N up j * φ (x ∘ ⇑(Equiv.symm (spinPerm N up j)))) = ∑ j ∈ range (qm_perms N up), (qf E ψ fun x => φ (x ∘ ⇑(Equiv.symm (spinPerm N up j)))) * qm_perm_sign N up j
  have t (p) : qf E ψ (fun x => φ (x ∘ (spinPerm N up p).symm)) * qm_perm_sign N up p = qf E ψ φ := by
    have s : qm_perm_sign N up p * qm_perm_sign N up p = 1 := by
      have := qf_perm (E := E) (spinPerm N up p) ψ ψ
      --> this : (qf E (fun x => ψ (x ∘ ⇑(spinPerm N up p))) fun x => ψ (x ∘ ⇑(spinPerm N up p))) = qf E ψ ψ
      simp only [pauli_spinPerm hP] at this
      --> this : (qf E (fun x => qm_perm_sign N up p * ψ x) fun x => qm_perm_sign N up p * ψ x) = qf E ψ ψ
      have e := qf_sum (E := E) {()} {()} (fun _ => qm_perm_sign N up p) (fun _ => qm_perm_sign N up p) (fun _ => hψ) fun _ => hψ
      --> e : (qf E (fun x => ∑ i ∈ {()}, qm_perm_sign N up p * ψ x) fun x => ∑ j ∈ {()}, qm_perm_sign N up p * ψ x) = ∑ i ∈ {()}, ∑ j ∈ {()}, qm_perm_sign N up p * qf E ψ ψ * qm_perm_sign N up p
      simp only [sum_singleton, this] at e
      --> e : qf E ψ ψ = qm_perm_sign N up p * qf E ψ ψ * qm_perm_sign N up p
      exact mul_left_cancel₀ neg.ne (by linarith)
    rw [← qf_perm (spinPerm N up p)]
    --> ⊢ (qf E (fun x => ψ (x ∘ ⇑(spinPerm N up p))) fun x => φ ((x ∘ ⇑(spinPerm N up p)) ∘ ⇑(Equiv.symm (spinPerm N up p)))) * qm_perm_sign N up p = qf E ψ φ
    simp only [pauli_spinPerm hP, Function.comp_assoc, Equiv.self_comp_symm, Function.comp_id, qf, form_const_mul, mul_assoc, integral_const_mul]
    --> ⊢ ((qm_perm_sign N up p * form (molecule N 0 nuclei) ψ fun x => φ x) - E * (qm_perm_sign N up p * ∫ (a : Config N), ψ a * φ a)) * qm_perm_sign N up p = form (molecule N 0 nuclei) ψ φ - E * ∫ (x : Config N), ψ x * φ x
    linear_combination (form (molecule N 0 nuclei) ψ φ - E * ∫ x, ψ x * φ x) * s
  have pos (n) : 0 < qm_perms n up := by
    induction n with
    --> ⊢ 0 < qm_perms 0 up
    | zero => rw [qm_perms]; /-> ⊢ 0 < if 0 = 0 then 1 else qm_choices 0 up * qm_perms (0 - 1) up -/ simp
    --> ih : 0 < qm_perms n up  ⊢ 0 < qm_perms (n + 1) up
    | succ n ih => rw [qm_perms, if_neg (by omega)]; /-> ⊢ 0 < qm_choices (n + 1) up * qm_perms (n + 1 - 1) up -/ exact Nat.mul_pos (by unfold qm_choices; split <;> omega) ih
  change qf E ψ (antisym up φ) = _ at e
  --> e : qf E ψ (antisym up φ) = …
  simp only [t, z, sum_const, card_range, nsmul_eq_mul] at e
  --> e : qf E ψ 0 = ↑(qm_perms N up) * qf E ψ φ
  exact mul_ne_zero (Nat.cast_ne_zero.2 (pos N).ne') ne (e.symm.trans (by simp [qf, form, pd]))

theorem pres_last : MeasurePreserving (fun x : Config (N + 1) => (x (Fin.last N), Fin.init x)) ∧
    MeasurableEmbedding fun x : Config (N + 1) => (x (Fin.last N), Fin.init x) := by
  have : (fun x : Config (N + 1) => (x (Fin.last N), Fin.init x)) = MeasurableEquiv.piFinSuccAbove (fun _ => Space) (Fin.last N) := by
    funext x; /-> x : Config (N + 1)  ⊢ (x (Fin.last N), Fin.init x) = (MeasurableEquiv.piFinSuccAbove (fun x => Space) (Fin.last N)) x -/ simp [MeasurableEquiv.piFinSuccAbove, Fin.snocEquiv]
  --> this : (fun x => (x (Fin.last N), Fin.init x)) = ⇑(MeasurableEquiv.piFinSuccAbove (fun x => Space) (Fin.last N))
  rw [this]; /-> ⊢ MeasurePreserving (⇑(MeasurableEquiv.piFinSuccAbove (fun x => Space) (Fin.last N))) volume volume ∧ MeasurableEmbedding ⇑(MeasurableEquiv.piFinSuccAbove (fun x => Space) (Fin.last N)) -/ exact ⟨volume_preserving_piFinSuccAbove _ _, MeasurableEquiv.measurableEmbedding _⟩

theorem integral_withOne (f : Space → ℝ) (χ : Config N → ℝ) : ∫ x, withOne f χ x = (∫ x, χ x) * ∫ y, f y := by
  simp only [withOne, mul_comm _ (f _)]
  --> ⊢ ∫ (x : Config (N + 1)), f (x (Fin.last N)) * χ (Fin.init x) = (∫ (x : Config N), χ x) * ∫ (y : Space), f y
  rw [pres_last.1.integral_comp pres_last.2 fun p => f p.1 * χ p.2, mul_comm]; /-> ⊢ ∫ (y : Space × (Fin N → Space)), f y.1 * χ y.2 ∂volume = (∫ (y : Space), f y) * ∫ (x : Config N), χ x -/ exact integral_prod_mul f χ
theorem integrable_withOne {f : Space → ℝ} {χ : Config N → ℝ} (hf : Integrable f) (hχ : Integrable χ) : Integrable (withOne f χ) := by
  exact (pres_last.1.integrable_comp_of_integrable (hf.mul_prod hχ)).congr (.of_forall fun x => mul_comm (f _) (χ _))

theorem test_withOne {f : Space → ℝ} (hf : Test f) (hψ : Test ψ) : Test (withOne f ψ) := by
  refine ⟨(hψ.smooth.comp (contDiff_pi.2 fun i => contDiff_apply ℝ Space _)).mul (hf.smooth.comp (contDiff_apply ℝ Space _)), ?_⟩
  --> ⊢ HasCompactSupport (withOne f ψ)
  refine .of_support_subset_isCompact ((hψ.compact.isCompact.prod hf.compact.isCompact).image
    (f := fun p : Config N × Space => (Fin.snoc p.1 p.2 : Config (N + 1))) (by fun_prop)) fun x hx => ?_
  --> x : Config (N + 1);  hx : x ∈ Function.support (withOne f ψ)
  --> ⊢ x ∈ (fun p => Fin.snoc p.1 p.2) '' tsupport ψ ×ˢ tsupport f
  exact ⟨(Fin.init x, x (Fin.last N)), ⟨subset_tsupport _ (left_ne_zero_of_mul hx), subset_tsupport _ (right_ne_zero_of_mul hx)⟩, Fin.snoc_init_self x⟩

theorem qf_withOne {f : Space → ℝ} (hf : Test f) (hψ : Test ψ) {δ : ℝ} (q : qf E ψ ψ ≤ 0) (k : ∫ y, gradSq f y ≤ δ * ∫ y, f y ^ 2)
    (far : ∀ x y, ψ x ≠ 0 → f y ≠ 0 → ∑ j, 1 / ‖y - x j‖ ≤ δ / 2) : qf (E + δ) (withOne f ψ) (withOne f ψ) ≤ 0 := by
  have en {n} {u : Config n → ℝ} (h : Test u) : Integrable fun x => kinetic (molecule n 0 nuclei).mass u x + (molecule n 0 nuclei).potential x * u x ^ 2 :=
    (h.kinetic _).integrable.add ((regular_molecule n 0 nuclei).weight.mul_rapid (h.rapid.pow 2)).integrable
  have i1 := integrable_withOne (hf.pow 2).integrable (en hψ)
  --> i1 : Integrable (withOne (fun x => f x ^ 2) fun x => kinetic (molecule N 0 nuclei).mass ψ x + (molecule N 0 nuclei).potential x * ψ x ^ 2) volume
  have i0 := hf.gradSq.integrable.div_const 2; have i0' := (hf.pow 2).integrable.const_mul (δ / 2)
  --> i0 : Integrable (fun x => gradSq f x / 2) volume;  i0' : Integrable (fun x => δ / 2 * f x ^ 2) volume
  have i2 := integrable_withOne (i0.fun_add i0') (hψ.pow 2).integrable
  --> i2 : Integrable (withOne (fun i => gradSq f i / 2 + δ / 2 * f i ^ 2) fun x => ψ x ^ 2) volume
  have le := integral_mono (en (test_withOne hf hψ)) (i1.fun_add i2) fun x => by
    --> x : Fin (N + 1) → Space
    --> ⊢ kinetic (molecule (N + 1) 0 nuclei).mass (withOne f ψ) x + (molecule (N + 1) 0 nuclei).potential x * withOne f ψ x ^ 2 ≤ withOne (fun x => f x ^ 2) (fun x => kinetic (molecule N 0 nuclei).mass ψ x + (molecule N 0 nuclei).potential x * ψ x ^ 2) x + withOne (fun i => gradSq f i / 2 + δ / 2 * f i ^ 2) (fun x => ψ x ^ 2) x
    let L : Config (N + 1) →L[ℝ] Config N := .pi fun i => .proj i.castSucc
    have d (v) : fderiv ℝ (withOne f ψ) x v = ψ (Fin.init x) * fderiv ℝ f (x (Fin.last N)) (v (Fin.last N)) + f (x (Fin.last N)) * fderiv ℝ ψ (Fin.init x) (Fin.init v) :=
      congrArg (· v) (((hψ.differentiable _).hasFDerivAt.comp x L.hasFDerivAt).fun_mul ((hf.differentiable _).hasFDerivAt.comp x (hasFDerivAt_apply (Fin.last N) x))).fderiv
    have s1 (i : Fin N) (v : Space) : Fin.init (Pi.single i.castSucc v : Config (N + 1)) = (Pi.single i v : Config N) := by funext j; /-> j : Fin N  ⊢ Fin.init (Pi.single i.castSucc v) j = Pi.single i v j -/ simp [Fin.init, Pi.single_apply]
    have s2 (v : Space) : Fin.init (Pi.single (Fin.last N) v : Config (N + 1)) = (0 : Config N) := by funext j; /-> j : Fin N  ⊢ Fin.init (Pi.single (Fin.last N) v) j = 0 j -/ simp [Fin.init]
    have K : kinetic (molecule (N + 1) 0 nuclei).mass (withOne f ψ) x = kinetic (molecule N 0 nuclei).mass ψ (Fin.init x) * f (x (Fin.last N)) ^ 2 +
        ψ (Fin.init x) ^ 2 * (gradSq f (x (Fin.last N)) / 2) := by
      rw [kinetic, Fin.sum_univ_castSucc]
      --> ⊢ ∑ i, ∑ k, (fderiv ℝ (withOne f ψ) x) (Pi.single i.castSucc (EuclideanSpace.single k 1)) ^ 2 / (2 * (molecule (N + 1) 0 nuclei).mass i.castSucc) + ∑ k, (fderiv ℝ (withOne f ψ) x) (Pi.single (Fin.last N) (EuclideanSpace.single k 1)) ^ 2 / (2 * (molecule (N + 1) 0 nuclei).mass (Fin.last N)) = …
      simp only [d, s1, s2, kinetic, gradSq, sum_mul, mul_sum, sum_div, molecule, pd, unit, Pi.single_eq_same, Pi.single_eq_of_ne (Fin.castSucc_ne_last _).symm, map_zero]
      exact congrArg₂ _ (sum_congr rfl fun _ _ => sum_congr rfl fun _ _ => by ring) (sum_congr rfl fun _ _ => by ring)
    have V : (molecule (N + 1) 0 nuclei).potential x * withOne f ψ x ^ 2 ≤ ((molecule N 0 nuclei).potential (Fin.init x) + δ / 2) * withOne f ψ x ^ 2 := by
      by_cases z : withOne f ψ x = 0
      --> z : withOne f ψ x = 0
      · simp [z]
      --> z : ¬withOne f ψ x = 0
      refine mul_le_mul_of_nonneg_right ?_ (sq_nonneg _)
      --> ⊢ (molecule (N + 1) 0 nuclei).potential x ≤ (molecule N 0 nuclei).potential (Fin.init x) + δ / 2
      have a := far _ _ (left_ne_zero_of_mul z) (right_ne_zero_of_mul z)
      --> a : ∑ j, 1 / ‖x (Fin.last N) - Fin.init x j‖ ≤ δ / 2
      have b : 0 ≤ (nuclei.map fun n => n.1 / ‖x (Fin.last N) - n.2‖).sum := by simp only [nuclei, List.map, List.sum_cons, List.sum_nil]; /-> ⊢ 0 ≤ 7 / ‖x (Fin.last N) - !₂[-0.536, -0.272, 0]‖ + (1 / ‖x (Fin.last N) - !₂[-0.794, 1.746, 0]‖ + (2 / ‖x (Fin.last N) - !₂[2.274, 8e-2, 0]‖ + 0)) -/ positivity
      simp only [molecule, coulomb]; rw [Fin.sum_univ_castSucc, Fin.Iio_last_eq_map, sum_map]
      --> ⊢ ∑ i, (∑ j < i.castSucc, 1 / ‖x i.castSucc - x j‖ - (List.map (fun n => n.1 / ‖x i.castSucc - n.2‖) nuclei).sum) + (∑ x_1, 1 / ‖x (Fin.last N) - x (Fin.castSuccEmb x_1)‖ - (List.map (fun n => n.1 / ‖x (Fin.last N) - n.2‖) nuclei).sum) + nuclearRepulsion nuclei ≤ ∑ i, (∑ j < i, 1 / ‖Fin.init x i - Fin.init x j‖ - (List.map (fun n => n.1 / ‖Fin.init x i - n.2‖) nuclei).sum) + nuclearRepulsion nuclei + δ / 2
      simp only [Fin.sum_Iio_castSucc, Fin.init, Fin.castSuccEmb_apply] at a ⊢; /-> a : ∑ j, 1 / ‖x (Fin.last N) - x j.castSucc‖ ≤ δ / 2  ⊢ ∑ x_1, (∑ i < x_1, 1 / ‖x x_1.castSucc - x i.castSucc‖ - (List.map (fun n => n.1 / ‖x x_1.castSucc - n.2‖) nuclei).sum) + (∑ x_1, 1 / ‖x (Fin.last N) - x x_1.castSucc‖ - …) + nuclearRepulsion nuclei ≤ ∑ x_1, (∑ i < x_1, 1 / ‖x x_1.castSucc - x i.castSucc‖ - (List.map (fun n => n.1 / ‖x x_1.castSucc - n.2‖) nuclei).sum) + nuclearRepulsion nuclei + δ / 2 -/ linarith
    simp only [K]; simp only [withOne] at V ⊢; linarith
  --> le : ∫ (x : Fin (N + 1) → Space), kinetic (molecule (N + 1) 0 nuclei).mass (withOne f ψ) x + (molecule (N + 1) 0 nuclei).potential x * withOne f ψ x ^ 2 ≤ ∫ (x : Fin (N + 1) → Space), withOne (fun x => f x ^ 2) (fun x => kinetic (molecule N 0 nuclei).mass ψ x + (molecule N 0 nuclei).potential x * ψ x ^ 2) x + withOne (fun i => gradSq f i / 2 + δ / 2 * f i ^ 2) (fun x => ψ x ^ 2) x
  rw [integral_add i1 i2, integral_withOne, integral_withOne, integral_add i0 i0', integral_div, integral_const_mul] at le
  --> le : … ≤ ((∫ (x : Config N), …) * ∫ (y : Space), f y ^ 2) + (∫ (x : Config N), ψ x ^ 2) * ((∫ (a : Space), gradSq f a) / 2 + δ / 2 * ∫ (a : Space), f a ^ 2)
  have n : ∫ x, withOne f ψ x ^ 2 = (∫ x, ψ x ^ 2) * ∫ y, f y ^ 2 := by rw [← integral_withOne]; /-> ⊢ … = ∫ (x : Config (N + 1)), withOne (fun y => f y ^ 2) (fun x => ψ x ^ 2) x -/ simp only [withOne, mul_pow]
  rw [qf_self 0, Particles.energy] at q ⊢; rw [n]
  --> q : (∫ (x : Fin N → Space), kinetic (molecule N 0 nuclei).mass ψ x + (molecule N 0 nuclei).potential x * ψ x ^ 2) - E * ∫ (x : Config N), ψ x ^ 2 ≤ 0
  --> ⊢ (∫ (x : Fin (N + 1) → Space), kinetic (molecule (N + 1) 0 nuclei).mass (withOne f ψ) x + (molecule (N + 1) 0 nuclei).potential x * withOne f ψ x ^ 2) - (E + δ) * ((∫ (x : Config N), ψ x ^ 2) * ∫ (y : Space), f y ^ 2) ≤ 0
  linarith [mul_le_mul_of_nonneg_right q (integral_nonneg (μ := volume) fun y => sq_nonneg (f y)), mul_le_mul_of_nonneg_left k (integral_nonneg (μ := volume) fun y => sq_nonneg (ψ y))]

theorem qf_apart (h : ∀ x ∈ tsupport φ, x ∉ tsupport ψ) : qf E φ ψ = 0 := by
  have z {u : Config N → ℝ} {x} (h : x ∉ tsupport u) : u x = 0 ∧ fderiv ℝ u x = 0 := ⟨image_eq_zero_of_notMem_tsupport h, fderiv_of_notMem_tsupport ℝ h⟩
  have a (x) : φ x * ψ x = 0 ∧ ∀ v, pd v φ x * pd v ψ x = 0 := by
    by_cases c : x ∈ tsupport φ
    --> c : x ∈ tsupport φ
    · simp [pd, z (h x c)]
    --> c : x ∉ tsupport φ
    · simp [pd, z c]
  simp only [qf, form, a]; /-> ⊢ (∫ (x : Config N), ∑ x, ∑ x_1, 0 / (2 * (molecule N 0 nuclei).mass x) + (molecule N 0 nuclei).potential x * 0) - E * ∫ (x : Config N), 0 = 0 -/ simp

theorem test_pos {X : Type} [NormedAddCommGroup X] [NormedSpace ℝ X] [MeasureSpace X] [BorelSpace X] [(volume : Measure X).IsAddHaarMeasure] {f : X → ℝ} (h : Test f) (nz : f ≠ 0) :
    0 < ∫ x, f x ^ 2 := by
  obtain ⟨x, hx⟩ := Function.ne_iff.1 nz
  --> x : X;  hx : f x ≠ 0 x
  exact (h.pow 2).continuous.integral_pos_of_hasCompactSupport_nonneg_nonzero (h.pow 2).compact (fun _ => sq_nonneg _) (x := x) (pow_ne_zero 2 hx)

theorem bumps {δ : ℝ} (hδ : 0 < δ) (R : ℝ) : ∃ f : ℕ → Space → ℝ, ∃ n > 0, ∀ a, Test (f a) ∧ ∫ y, f a y ^ 2 = n ∧ ∫ y, gradSq (f a) y ≤ δ * n ∧
    ∀ y ∈ tsupport (f a), R ≤ ‖y‖ ∧ ∀ b, y ∈ tsupport (f b) → a = b := by
  let b : ContDiffBump (0 : Space) := ⟨1 / 2, 1, by norm_num, by norm_num⟩
  have tb : Test b := ⟨b.contDiff, b.hasCompactSupport⟩
  have pb := test_pos tb fun z => by simpa [z] using b.one_of_mem_closedBall (x := 0) (by simp [b])
  --> pb : 0 < ∫ (x : Space), ↑b x ^ 2
  obtain ⟨t, small, ht⟩ : ∃ t : ℝ, t ^ 2 * (∫ y, gradSq b y) < δ * (∫ y, b y ^ 2) ∧ 0 < t :=
    (((show Continuous fun t : ℝ => t ^ 2 * ∫ y, gradSq b y by fun_prop).tendsto' 0 0 (by simp)).eventually_lt_const (mul_pos hδ pb)
      |>.filter_mono (nhdsWithin_le_nhds (s := Set.Ioi 0)) |>.and self_mem_nhdsWithin).exists
  let c (a : ℕ) : Space := -(t * R + 1 + 3 * a) • unit 0
  have S (a) := similarity₁ (.refl ℝ Space) (c a) ht
  --> S : ∀ (a : ℕ) (f : Space → ℝ), ∫ (y : Space), f (t • (LinearIsometryEquiv.refl ℝ Space) y + c a) = (∫ (y : Space), f y) / t ^ 3 ∧ (Test f → Test fun y => f (t • (LinearIsometryEquiv.refl ℝ Space) y + c a)) ∧ ∀ (y : Space), gradSq (fun y => f (t • (LinearIsometryEquiv.refl ℝ Space) y + c a)) y = t ^ 2 * gradSq f (t • (LinearIsometryEquiv.refl ℝ Space) y + c a)
  simp only [LinearIsometryEquiv.coe_refl, id] at S
  --> S : ∀ (a : ℕ) (f : Space → ℝ), ∫ (y : Space), f (t • y + c a) = (∫ (y : Space), f y) / t ^ 3 ∧ (Test f → Test fun y => f (t • y + c a)) ∧ ∀ (y : Space), gradSq (fun y => f (t • y + c a)) y = t ^ 2 * gradSq f (t • y + c a)
  have loc (a y) (h : y ∈ tsupport fun y => b (t • y + c a)) : |t * y 0 - (t * R + 1 + 3 * a)| ≤ 1 := by
    have : t • y + c a ∈ tsupport b := tsupport_comp_subset_preimage b (f := fun y => t • y + c a) (by fun_prop) h
    rw [b.tsupport_eq, mem_closedBall_zero_iff] at this
    --> this : ‖t • y + c a‖ ≤ b.rOut
    refine le_of_eq_of_le (congrArg abs ?_) ((PiLp.norm_apply_le _ 0).trans this)
    --> ⊢ t * y.ofLp 0 - (t * R + 1 + 3 * ↑a) = (t • y + c a).ofLp 0
    simp [c, unit]; /-> ⊢ t * y.ofLp 0 - (t * R + 1 + 3 * ↑a) = t * y.ofLp 0 + (-(3 * ↑a) + (-1 + -(t * R))) -/ ring
  refine ⟨fun a y => b (t • y + c a), (∫ y, b y ^ 2) / t ^ 3, by positivity, fun a => ⟨(S a b).2.1 tb, (S a fun y => b y ^ 2).1, ?_, fun y hy => ?_⟩⟩
  --> a : ℕ
  --> ⊢ ∫ (y : Space), gradSq ((fun a y => ↑b (t • y + c a)) a) y ≤ δ * ((∫ (y : Space), ↑b y ^ 2) / t ^ 3)
  · simp only [(S a b).2.2, integral_const_mul, (S a (gradSq b)).1, ← mul_div_assoc]; /-> ⊢ (t ^ 2 * ∫ (y : Space), gradSq (↑b) y) / t ^ 3 ≤ (δ * ∫ (y : Space), ↑b y ^ 2) / t ^ 3 -/ gcongr
  --> a : ℕ;  y : Space;  hy : y ∈ tsupport ((fun a y => ↑b (t • y + c a)) a)
  --> ⊢ R ≤ ‖y‖ ∧ ∀ (b_1 : ℕ), y ∈ tsupport ((fun a y => ↑b (t • y + c a)) b_1) → a = b_1
  have h := abs_le.1 (loc a y hy)
  --> h : -1 ≤ t * y.ofLp 0 - (t * R + 1 + 3 * ↑a) ∧ t * y.ofLp 0 - (t * R + 1 + 3 * ↑a) ≤ 1
  refine ⟨le_trans ?_ ((le_abs_self _).trans (PiLp.norm_apply_le y 0)), fun e he => ?_⟩
  --> ⊢ R ≤ y.ofLp 0
  · exact le_of_mul_le_mul_left (by linarith [a.cast_nonneg (α := ℝ)]) ht
  --> e : ℕ;  he : y ∈ tsupport ((fun a y => ↑b (t • y + c a)) e)  ⊢ a = e
  · have g := abs_le.1 (loc e y he)
    --> g : -1 ≤ t * y.ofLp 0 - (t * R + 1 + 3 * ↑e) ∧ t * y.ofLp 0 - (t * R + 1 + 3 * ↑e) ≤ 1
    have : (a : ℝ) < e + 1 ∧ (e : ℝ) < a + 1 := by constructor <;> linarith
    norm_cast at this; /-> this : a < e + 1 ∧ e < a + 1 -/ omega

theorem couple_qf {χ : Fin (N + 1) → Config N → ℝ} (hχ : ∀ i, Test (χ i) ∧ qf E (χ i) (χ i) ≤ 0) (nz : ∃ i, χ i ≠ 0) {δ : ℝ} (hδ : 0 < δ) :
    ∃ f : ℕ → Space → ℝ, ∃ ε > 0, ∀ a, Test (couple (f a) χ) ∧ qf (E + 2 * δ) (couple (f a) χ) (couple (f a) χ) ≤ -ε ∧
      ∀ b, a ≠ b → qf (E + 2 * δ) (couple (f a) χ) (couple (f b) χ) = 0 := by
  obtain ⟨R, hR⟩ := (isCompact_iUnion fun i => (hχ i).1.compact).isBounded.exists_norm_le
  --> R : ℝ;  hR : ∀ x ∈ ⋃ i, tsupport (χ i), ‖x‖ ≤ R
  have inR (i x) (h : x ∈ tsupport (χ i)) (j) : ‖x j‖ ≤ R := (norm_le_pi_norm x j).trans (hR x (Set.mem_iUnion.2 ⟨i, h⟩))
  have pD : 0 < 2 * (N + 1) / δ := by positivity
  obtain ⟨f, n, hn, hf⟩ := bumps hδ (R + 2 * (N + 1) / δ)
  --> f : ℕ → Space → ℝ;  n : ℝ;  hn : n > 0
  --> hf : ∀ (a : ℕ), Test (f a) ∧ ∫ (y : Space), f a y ^ 2 = n ∧ ∫ (y : Space), gradSq (f a) y ≤ δ * n ∧ ∀ y ∈ tsupport (f a), R + 2 * (↑N + 1) / δ ≤ ‖y‖ ∧ ∀ (b : ℕ), y ∈ tsupport (f b) → a = b
  let F (a i) (x : Config (N + 1)) := withOne (f a) (χ i) (x ∘ Equiv.swap i (Fin.last N))
  have tF (a i) : Test (F a i) := test_perm (test_withOne (hf a).1 (hχ i).1) _
  have sup (a i x) (h : x ∈ tsupport (F a i)) : x i ∈ tsupport (f a) ∧ ∀ j ≠ i, ‖x j‖ ≤ R := by
    constructor
    --> ⊢ x i ∈ tsupport (f a)
    · simpa using tsupport_comp_subset_preimage (f a) (f := fun x : Config (N + 1) => x (Equiv.swap i (Fin.last N) (Fin.last N))) (continuous_apply _) (tsupport_mul_subset_right h)
    --> ⊢ ∀ (j : Fin (N + 1)), j ≠ i → ‖x j‖ ≤ R
    intro j ne
    --> j : Fin (N + 1);  ne : j ≠ i
    obtain ⟨k, hk⟩ := Fin.exists_castSucc_eq.2 (show Equiv.swap i (Fin.last N) j ≠ Fin.last N by grind)
    --> k : Fin N;  hk : k.castSucc = (Equiv.swap i (Fin.last N)) j
    simpa [Fin.init, hk] using inR i _ (tsupport_comp_subset_preimage (χ i) (f := fun x : Config (N + 1) => Fin.init (x ∘ Equiv.swap i (Fin.last N)))
      (continuous_pi fun _ => continuous_apply _) (tsupport_mul_subset_left h)) k
  have ex (a b) : qf (E + 2 * δ) (couple (f a) χ) (couple (f b) χ) = ∑ i, qf (E + 2 * δ) (F a i) (F b i) := by
    have := qf_sum (E := E + 2 * δ) univ univ (fun _ => 1) (fun _ => 1) (tF a) (tF b)
    --> this : (qf (E + 2 * δ) (fun x => ∑ i, 1 * F a i x) fun x => ∑ j, 1 * F b j x) = ∑ i, ∑ j, 1 * qf (E + 2 * δ) (F a i) (F b j) * 1
    simp only [one_mul, mul_one] at this
    --> this : (qf (E + 2 * δ) (fun x => ∑ x_1, F a x_1 x) fun x => ∑ x_1, F b x_1 x) = ∑ x, ∑ x_1, qf (E + 2 * δ) (F a x) (F b x_1)
    refine this.trans (sum_congr rfl fun i _ => Fintype.sum_eq_single i fun j ne => qf_apart fun x h g => ?_)
    --> i : Fin (N + 1);  x✝ : i ∈ univ;  j : Fin (N + 1);  ne : j ≠ i;  x : Config (N + 1)
    --> h : x ∈ tsupport (F a i);  g : x ∈ tsupport (F b j)  ⊢ False
    linarith [(sup _ _ _ h).2 j ne, ((hf b).2.2.2 _ (sup _ _ _ g).1).1]
  have pos : 0 < ∑ i, ∫ x, χ i x ^ 2 := sum_pos' (fun _ _ => by positivity) (nz.imp fun i hi => ⟨mem_univ _, test_pos (hχ i).1 hi⟩)
  refine ⟨f, δ * n * ∑ i, ∫ x, χ i x ^ 2, by positivity, fun a => ⟨Test.sum _ fun i _ => tF a i, ?_, fun b ne => ?_⟩⟩
  --> a : ℕ
  --> ⊢ qf (E + 2 * δ) (couple (f a) χ) (couple (f a) χ) ≤ -(δ * n * ∑ i, ∫ (x : Config N), χ i x ^ 2)
  · rw [ex, mul_sum, ← sum_neg_distrib]; refine sum_le_sum fun i _ => ?_
    --> i : Fin (N + 1);  x✝ : i ∈ univ
    --> ⊢ qf (E + 2 * δ) (F a i) (F a i) ≤ -(δ * n * ∫ (x : Config N), χ i x ^ 2)
    have := qf_withOne (δ := δ) (hf a).1 (hχ i).1 (hχ i).2 ((hf a).2.1 ▸ (hf a).2.2.1) fun x y hx hy =>
      (sum_le_sum fun j _ => one_div_le_one_div_of_le pD (by
        --> x : Config N;  y : Space;  hx : χ i x ≠ 0;  hy : f a y ≠ 0;  j : Fin N;  x✝ : j ∈ univ
        --> ⊢ 2 * (↑N + 1) / δ ≤ ‖y - x j‖
        linarith [inR i x (subset_tsupport _ hx) j, ((hf a).2.2.2 y (subset_tsupport _ hy)).1, norm_sub_norm_le y (x j)])).trans (by
          --> x : Config N;  y : Space;  hx : χ i x ≠ 0;  hy : f a y ≠ 0  ⊢ ∑ i, 1 / (2 * (↑N + 1) / δ) ≤ δ / 2
          simp only [sum_const, card_univ, Fintype.card_fin, nsmul_eq_mul]; field_simp; /-> ⊢ ↑N ≤ ↑N + 1 -/ linarith)
    --> this : qf (E + δ) (withOne (f a) (χ i)) (withOne (f a) (χ i)) ≤ 0
    have e : ∫ x, withOne (f a) (χ i) x ^ 2 = (∫ x, χ i x ^ 2) * n := by rw [← (hf a).2.1, ← integral_withOne]; /-> ⊢ … = ∫ (x : Config (N + 1)), withOne (fun y => f a y ^ 2) (fun x => χ i x ^ 2) x -/ simp only [withOne, mul_pow]
    rw [qf_perm _ (withOne (f a) (χ i)) (withOne (f a) (χ i))]; rw [qf_self 0, e] at this ⊢; /-> this : (molecule (N + 1) 0 nuclei).energy (withOne (f a) (χ i)) - (E + δ) * ((∫ (x : Config N), χ i x ^ 2) * n) ≤ 0  ⊢ (molecule (N + 1) 0 nuclei).energy (withOne (f a) (χ i)) - (E + 2 * δ) * ((∫ (x : Config N), χ i x ^ 2) * n) ≤ … -/ linarith
  --> a b : ℕ;  ne : a ≠ b
  · rw [ex]; /-> ⊢ ∑ i, qf (E + 2 * δ) (F a i) (F b i) = 0 -/ exact sum_eq_zero fun i _ => qf_apart fun x h g => ne (((hf a).2.2.2 _ (sup _ _ _ h).1).2 b (sup _ _ _ g).1)

theorem doublets {L : ℝ} (h5 : L ≤ (molecule 8 6 nuclei).groundEnergy) (hE : (molecule 8 4 nuclei).groundEnergy < E) (hL : E < L) {δ : ℝ} (hδ : 0 < δ) :
    states.level 99 < E + 2 * δ := by
  obtain ⟨ψ, hψ, hP, neg⟩ : ∃ ψ : Config 8 → ℝ, Test ψ ∧ Pauli 4 ψ ∧ qf E ψ ψ < 0 := by
    by_contra! h
    --> h : ∀ (ψ : Config 8 → ℝ), Test ψ → Pauli 4 ψ → 0 ≤ qf E ψ ψ  ⊢ False
    exact hE.not_ge ((regular_molecule 8 4 nuclei).le_groundEnergy_iff.2 fun ψ a b => by have := h ψ a b; rw [qf_self 4] at this; /-> ψ : (Fin 8 → Space) → ℝ;  a : Test ψ;  b : (molecule 8 4 nuclei).Allowed ψ;  this : 0 ≤ (molecule 8 4 nuclei).energy ψ - E * ∫ (x : Config 8), ψ x ^ 2  ⊢ E * ∫ (x : Fin 8 → Space), ψ x ^ 2 ≤ (molecule 8 4 nuclei).energy ψ -/ linarith)
  obtain ⟨W, hW, inv, φ, m, nz, P⟩ := neg_space hψ hP neg
  --> W : Submodule ℝ (Config 8 → ℝ);  hW : ∀ φ ∈ W, Test φ ∧ qf E φ φ ≤ 0
  --> inv : ∀ φ ∈ W, ∀ (σ : Equiv.Perm (Fin 8)), (fun x => φ (x ∘ ⇑σ)) ∈ W;  φ : Config 8 → ℝ;  m : φ ∈ W
  --> nz : φ ≠ 0;  P : Pauli 4 φ
  have no : ¬∃ φ ∈ W, φ ≠ 0 ∧ Pauli 6 φ := by
    rintro ⟨φ, m, nz, P⟩
    --> m✝ : φ✝ ∈ W;  nz✝ : φ✝ ≠ 0;  P✝ : Pauli 4 φ✝;  P : Pauli 6 φ  ⊢ False
    obtain ⟨t, q⟩ := hW φ m
    --> t : Test φ;  q : qf E φ φ ≤ 0
    rw [qf_self 6] at q
    --> q : (molecule 8 6 nuclei).energy φ - E * ∫ (x : Config 8), φ x ^ 2 ≤ 0
    linarith [(regular_molecule 8 6 nuclei).le_groundEnergy_iff.1 h5 φ t P, mul_lt_mul_of_pos_right hL (test_pos t nz)]
  obtain ⟨χ, m, nz, ok⟩ := (descend4 W inv m nz P).elim (fun ⟨φ, m, nz, P⟩ => (descend5 W inv m nz P).resolve_left no) id
  --> χ : Fin 9 → Config 8 → ℝ;  m : ∀ (i : Fin 9), χ i ∈ W;  nz : ∃ i, χ i ≠ 0
  --> ok : ∀ (f : Space → ℝ), Pauli 5 (couple f χ) ∧ PureSpin 5 (couple f χ)
  obtain ⟨f, ε, hε, hf⟩ := couple_qf (fun i => hW _ (m i)) nz hδ
  --> f : ℕ → Space → ℝ;  ε : ℝ;  hε : ε > 0
  --> hf : ∀ (a : ℕ), Test (couple (f a) χ) ∧ qf (E + 2 * δ) (couple (f a) χ) (couple (f a) χ) ≤ -ε ∧ ∀ (b : ℕ), a ≠ b → qf (E + 2 * δ) (couple (f a) χ) (couple (f b) χ) = 0
  have ad (a) : Admits states.Allowed (couple (f a) χ) := (hf a).1.admits (ok _)
  have reg : Regular states := (regular_molecule 9 5 nuclei).restrict (ad 0)
    (test_pos (hf 0).1 fun z => by have := (hf 0).2.1; rw [z, qf_apart (by simp)] at this; /-> z : couple (f 0) χ = 0;  this : 0 ≤ -ε  ⊢ False -/ linarith)
    fun t f g _ _ a b j hj x => by simp only [sum_add_distrib, ← mul_sum, ← a j hj, ← b j hj]
  refine (reg.level_lt (fun a _ => ad a) hε (psd_congr (A := fun a b => if a = b then -qf (E + 2 * δ) (couple (f a) χ) (couple (f a) χ) - ε else 0) (fun x => ?_) fun a _ b _ => ?_)).1
  --> x : ℕ → ℝ
  · exact (sum_nonneg fun a _ => mul_nonneg (by linarith [(hf a).2.1]) (sq_nonneg _)).trans_eq (quad_diagonal _ x).symm
  --> a : ℕ;  x✝¹ : a < 99 + 1;  b : ℕ;  x✝ : b < 99 + 1
  --> ⊢ (if a = b then -qf (E + 2 * δ) (couple (f a) χ) (couple (f a) χ) - ε else 0) = ((E + 2 * δ) * ∫ (x : Config 9), couple (f a) χ x * couple (f b) χ x) - form states (couple (f a) χ) (couple (f b) χ) - if a = b then ε else 0
  · have e : form states = form (molecule 9 0 nuclei) := rfl
    split_ifs with c
    --> c : a = b
    --> ⊢ -qf (E + 2 * δ) (couple (f a) χ) (couple (f a) χ) - ε = ((E + 2 * δ) * ∫ (x : Config 9), couple (f a) χ x * couple (f b) χ x) - form states (couple (f a) χ) (couple (f b) χ) - ε
    · subst c; rw [qf, e]; /-> ⊢ -(form (molecule (8 + 1) 0 nuclei) (couple (f a) χ) (couple (f a) χ) - (E + 2 * δ) * ∫ (x : Config (8 + 1)), couple (f a) χ x * couple (f a) χ x) - ε = ((E + 2 * δ) * ∫ (x : Config 9), couple (f a) χ x * couple (f a) χ x) - form (molecule 9 0 nuclei) (couple (f a) χ) (couple (f a) χ) - ε -/ ring
    --> c : ¬a = b
    --> ⊢ 0 = ((E + 2 * δ) * ∫ (x : Config 9), couple (f a) χ x * couple (f b) χ x) - form states (couple (f a) χ) (couple (f b) χ) - 0
    · have := (hf a).2.2 b c; rw [qf] at this; rw [e]; /-> this : form (molecule (8 + 1) 0 nuclei) (couple (f a) χ) (couple (f b) χ) - (E + 2 * δ) * ∫ (x : Config (8 + 1)), couple (f a) χ x * couple (f b) χ x = 0  ⊢ 0 = … - form (molecule 9 0 nuclei) (couple (f a) χ) (couple (f b) χ) - 0 -/ linarith

theorem level_le {L : ℝ} (h5 : L ≤ (molecule 8 6 nuclei).groundEnergy) (hE : (molecule 8 4 nuclei).groundEnergy < L) :
    states.level 99 ≤ (molecule 8 4 nuclei).groundEnergy := by
  refine le_of_forall_gt fun c hc => ?_
  --> c : ℝ;  hc : (molecule 8 4 nuclei).groundEnergy < c  ⊢ states.level 99 < c
  obtain ⟨E, a, b⟩ := exists_between (lt_min hc hE)
  --> E : ℝ;  a : (molecule 8 4 nuclei).groundEnergy < E;  b : E < min c L
  rw [lt_min_iff] at b
  --> b : E < c ∧ E < L
  linarith [doublets h5 a b.2 (δ := (c - E) / 2) (by linarith)]

end Ry
end
end

-- Module Fall
section
/-! A trial state that is mostly a singlet bounds the doublet levels, whatever the ion's spin. -/
set_option maxHeartbeats 300000
set_option autoImplicit false
noncomputable section
namespace Ry
open QM Finset Numerics
section
variable {N : ℕ} {E : ℝ} {φ ψ : Config N → ℝ}
theorem neg_space0 (hψ : Test ψ) (neg : qf E ψ ψ < 0) : ∃ W : Submodule ℝ (Config N → ℝ),
    (∀ φ ∈ W, Test φ ∧ qf E φ φ ≤ 0) ∧ (∀ φ ∈ W, ∀ σ : Equiv.Perm (Fin N), (fun x => φ (x ∘ σ)) ∈ W) ∧ 
    (∀ φ ∈ W, ∃ c : Equiv.Perm (Fin N) → ℝ, (fun x => ∑ σ, c σ * ψ (x ∘ σ)) = φ) ∧ ∃ φ ∈ W, qf E ψ φ ≠ 0 := …  -- left out, as it's much like another proof

theorem sign_sq (n up p) : qm_perm_sign n up p * qm_perm_sign n up p = 1 := by
  induction n generalizing p with
  | zero => rw [qm_perm_sign]; simp
  | succ n ih => rw [qm_perm_sign]; simp only [Nat.add_one_ne_zero, if_false, Nat.add_sub_cancel]; split_ifs <;> simp [ih]

theorem has_pauli {up} {W : Submodule ℝ (Config N → ℝ)} (inv : ∀ φ ∈ W, ∀ σ : Equiv.Perm (Fin N), (fun x => φ (x ∘ σ)) ∈ W) (hψ : Test ψ) (hP : Pauli up ψ)
    (hφ : φ ∈ W) (tφ : Test φ) (ne : qf E ψ φ ≠ 0) : ∃ φ ∈ W, φ ≠ 0 ∧ Pauli up φ := …  -- left out, as it's much like another proof

def gens (N : ℕ) : Set (Config N → ℝ) := {φ | ∃ χ, ∃ σ : Equiv.Perm (Fin N), Test χ ∧ Pauli 6 χ ∧ φ = fun x => χ (x ∘ σ)}
def Low (η : Config N → ℝ) : Prop := ∀ φ ∈ gens N, ∫ x, η x * φ x = 0
theorem test_gens (h : φ ∈ gens N) : Test φ := by obtain ⟨χ, σ, t, -, rfl⟩ := h; /-> χ : (Fin N → Space) → ℝ;  σ : Equiv.Perm (Fin N);  t : Test χ  ⊢ Test fun x => χ (x ∘ ⇑σ) -/ exact test_perm t σ

theorem low_sum {ι : Type} (I : Finset ι) (c : ι → ℝ) {u : ι → Config N → ℝ} (t : ∀ i ∈ I, Trial (u i)) (h : ∀ i ∈ I, c i ≠ 0 → Low (u i)) :
    Low fun x => ∑ i ∈ I, c i * u i x := fun φ hφ => by
  --> ⊢ ∫ (x : Config N), (fun x => ∑ i ∈ I, c i * u i x) x * φ x = 0
  simp only [sum_mul, mul_assoc]
  --> ⊢ ∫ (x : Config N), ∑ x_1 ∈ I, c x_1 * (u x_1 x * φ x) = 0
  rw [integral_finsetSum _ fun i hi => ((test_gens hφ).integrable_mul (t i hi).continuous).const_mul _]
  --> ⊢ ∑ i ∈ I, ∫ (a : Config N), c i * (u i a * φ a) = 0
  refine sum_eq_zero fun i hi => ?_
  --> i : ι;  hi : i ∈ I
  rw [integral_const_mul]; by_cases z : c i = 0
  --> z : c i = 0  ⊢ c i * ∫ (a : Config N), u i a * φ a = 0
  exacts [by rw [z, zero_mul], by rw [h i hi z φ hφ, mul_zero]]

theorem low_slater {f : ℕ → Space → ℝ} (t : ∀ i, Trial (f i)) (a : Fin 8 → ℕ) (S : Finset ℕ) (hS : #S = 4) (h : ∀ k, a k ∈ S) : Low (slater 4 fun k => f (a k)) := by
  convert low_sum univ (fun τ : Equiv.Perm (Fin 8) => (Equiv.Perm.sign τ : ℤ) * (∏ i, sameSpin 4 i (τ i)) / √(Slater.count 8 4))
    (u := fun τ (x : Config 8) => ∏ i, f (a (τ i)) (x i)) (fun τ _ => Trial.prod fun _ => t _) ?_ using 2 with x
  --> x : Config 8
  --> ⊢ slater 4 (fun k => f (a k)) x = ∑ i, (↑↑(Equiv.Perm.sign i) * ∏ i_1, sameSpin 4 i_1 (i i_1)) / √(Slater.count 8 4) * ∏ i_1, f (a (i i_1)) (x i_1)
  · rw [slater, ← Matrix.det_transpose, Matrix.det_apply', sum_div]; refine sum_congr rfl fun τ _ => ?_
    --> τ : Equiv.Perm (Fin 8);  x✝ : τ ∈ univ
    --> ⊢ (↑↑(Equiv.Perm.sign τ) * ∏ i, (Matrix.of fun i k => sameSpin 4 i k * f (a k) (x i)).transpose (τ i) i) / √(Slater.count 8 4) = (↑↑(Equiv.Perm.sign τ) * ∏ i, sameSpin 4 i (τ i)) / √(Slater.count 8 4) * ∏ i, f (a (τ i)) (x i)
    simp only [Matrix.transpose_apply, Matrix.of_apply, prod_mul_distrib]; /-> ⊢ ↑↑(Equiv.Perm.sign τ) * ((∏ x, sameSpin 4 x (τ x)) * ∏ x_1, f (a (τ x_1)) (x x_1)) / √(Slater.count 8 4) = (↑↑(Equiv.Perm.sign τ) * ∏ x, sameSpin 4 x (τ x)) / √(Slater.count 8 4) * ∏ x_1, f (a (τ x_1)) (x x_1) -/ ring
  --> ⊢ ∀ i ∈ univ, (↑↑(Equiv.Perm.sign i) * ∏ i_1, sameSpin 4 i_1 (i i_1)) / √(Slater.count 8 4) ≠ 0 → Low fun x => ∏ i_1, f (a (i i_1)) (x i_1)
  rintro τ - - _ ⟨χ, σ, -, P, rfl⟩
  --> τ : Equiv.Perm (Fin 8);  χ : (Fin 8 → Space) → ℝ;  σ : Equiv.Perm (Fin 8);  P : Pauli 6 χ
  --> ⊢ ∫ (x : Config 8), (fun x => ∏ i, f (a (τ i)) (x i)) x * (fun x => χ (x ∘ ⇑σ)) x = 0
  obtain ⟨i, hi, j, hj, ne, e⟩ := exists_ne_map_eq_of_card_lt_of_maps_to (s := {i : Fin 8 | i.1 < 6}) (t := S) (by rw [hS]; decide) (f := fun i => a (τ (σ i))) fun _ _ => h _
  --> i : Fin 8;  hi : i ∈ {i | ↑i < 6};  j : Fin 8;  hj : j ∈ {i | ↑i < 6};  ne : i ≠ j
  --> e : a (τ (σ i)) = a (τ (σ j))
  have := integral_relabel (Equiv.swap (σ i) (σ j)) fun x => (∏ k, f (a (τ k)) (x k)) * χ (x ∘ σ)
  --> this : ∫ (x : Config 8), (∏ k, f (a (τ k)) ((x ∘ ⇑(Equiv.swap (σ i) (σ j))) k)) * χ ((x ∘ ⇑(Equiv.swap (σ i) (σ j))) ∘ ⇑σ) = ∫ (x : Config 8), (∏ k, f (a (τ k)) (x k)) * χ (x ∘ ⇑σ)
  have p (x : Config 8) : ∏ k, f (a (τ k)) ((x ∘ Equiv.swap (σ i) (σ j)) k) = ∏ k, f (a (τ k)) (x k) :=
    Fintype.prod_equiv (Equiv.swap (σ i) (σ j)) _ _ fun k => by rw [Equiv.apply_swap_eq_self (v := fun k => a (τ k)) e]; /-> x : Config 8;  k : Fin 8  ⊢ f (a (τ k)) ((x ∘ ⇑(Equiv.swap (σ i) (σ j))) k) = f (a (τ k)) (x ((Equiv.swap (σ i) (σ j)) k)) -/ rfl
  have q (x : Config 8) : χ ((x ∘ Equiv.swap (σ i) (σ j)) ∘ σ) = -χ (x ∘ σ) := by
    rw [Function.comp_assoc, σ.injective.swap_comp]; /-> ⊢ χ (x ∘ ⇑σ ∘ ⇑(Equiv.swap i j)) = -χ (x ∘ ⇑σ) -/ exact P i j ne (iff_of_true (mem_filter.1 hi).2 (mem_filter.1 hj).2) (x ∘ σ)
  simp only [p, q, mul_neg, integral_neg] at this; /-> this : -∫ (a_1 : Config 8), (∏ k, f (a (τ k)) (a_1 k)) * χ (a_1 ∘ ⇑σ) = … -/ linarith

theorem qf_comm : qf E φ ψ = qf E ψ φ := by simp only [qf, mul_comm (φ _)]; /-> ⊢ form (molecule N 0 nuclei) φ ψ - E * ∫ (x : Config N), ψ x * φ x = form (molecule N 0 nuclei) ψ φ - E * ∫ (x : Config N), ψ x * φ x -/ rw [form_comm]
theorem qf_right {ι : Type} (I : Finset ι) (d : ι → ℝ) {v : ι → Config N → ℝ} (hu : Test φ) (hv : ∀ j, Test (v j)) :
    qf E φ (fun x => ∑ j ∈ I, d j * v j x) = ∑ j ∈ I, qf E φ (v j) * d j := by
  simpa using qf_sum (E := E) {()} I (fun _ => 1) d (fun _ => hu) hv
theorem qf_move (σ : Equiv.Perm (Fin N)) : qf E (fun x => φ (x ∘ σ)) ψ = qf E φ fun x => ψ (x ∘ ⇑σ⁻¹) := by
  rw [← qf_perm σ φ]; /-> ⊢ qf E (fun x => φ (x ∘ ⇑σ)) ψ = qf E (fun x => φ (x ∘ ⇑σ)) fun x => ψ ((x ∘ ⇑σ) ∘ ⇑σ⁻¹) -/ simp only [show ∀ x : Config N, (x ∘ σ) ∘ ⇑σ⁻¹ = x from fun x => by funext i; /-> x : Config N;  i : Fin N  ⊢ ((x ∘ ⇑σ) ∘ ⇑σ⁻¹) i = x i -/ simp]

theorem split_spin (hψ : Test ψ) : ∃ (n : ℕ) (c : Fin n → ℝ) (g : Fin n → Config N → ℝ) (φ : Config N → ℝ), (∀ i, g i ∈ gens N) ∧ Test φ ∧
    (ψ = fun x => ∑ i, c i * g i x + φ x) ∧ ∀ E, ∀ χ ∈ gens N, qf E χ φ = 0 := by
  let v (E : ℝ) (χ : Config N → ℝ) : EuclideanSpace ℝ (Equiv.Perm (Fin N)) := .toLp 2 fun σ => qf E χ fun x => ψ (x ∘ σ)
  obtain ⟨a, ha, b, hb, e⟩ := (Submodule.span ℝ {c | ∃ E, ∃ χ ∈ gens N, v E χ = c}).exists_add_mem_mem_orthogonal (EuclideanSpace.single 1 1)
  --> a : EuclideanSpace ℝ (Equiv.Perm (Fin N))
  --> ha : a ∈ Submodule.span ℝ {c | ∃ E, ∃ χ ∈ gens N, v E χ = c}
  --> b : EuclideanSpace ℝ (Equiv.Perm (Fin N))
  --> hb : b ∈ (Submodule.span ℝ {c | ∃ E, ∃ χ ∈ gens N, v E χ = c})ᗮ
  --> e : EuclideanSpace.single 1 1 = a + b
  obtain ⟨n, c, g, rfl⟩ := Submodule.mem_span_set'.1 ha
  --> n : ℕ;  c : Fin n → ℝ;  g : Fin n → ↑{c | ∃ E, ∃ χ ∈ gens N, v E χ = c}
  --> ha : ∑ i, c i • ↑(g i) ∈ Submodule.span ℝ {c | ∃ E, ∃ χ ∈ gens N, v E χ = c}
  --> e : EuclideanSpace.single 1 1 = ∑ i, c i • ↑(g i) + b
  refine ⟨n, c, fun i x => ∑ σ, (g i).1 σ * ψ (x ∘ σ), fun x => ∑ σ, b σ * ψ (x ∘ σ), fun i => ?_,
    Test.sum _ fun σ _ => (test_perm hψ σ).const_mul _, funext fun x => ?_, fun E χ hχ => ?_⟩
  --> i : Fin n  ⊢ (fun i x => ∑ σ, (↑(g i)).ofLp σ * ψ (x ∘ ⇑σ)) i ∈ gens N
  · obtain ⟨E, _, ⟨χ, ρ, t, P, rfl⟩, e⟩ := (g i).2
    --> E : ℝ;  χ : (Fin N → Space) → ℝ;  ρ : Equiv.Perm (Fin N);  t : Test χ;  P : Pauli 6 χ
    --> e : (v E fun x => χ (x ∘ ⇑ρ)) = ↑(g i)
    have eqv (ρ : Equiv.Perm (Fin N)) (x : Config N) : ∑ σ, v E χ σ * ψ ((x ∘ ρ) ∘ σ) = ∑ σ, v E (fun x => χ (x ∘ ρ)) σ * ψ (x ∘ σ) :=
      Fintype.sum_equiv (Equiv.mulLeft ρ) _ _ fun τ => congrArg (· * _) (qf_perm ρ _ _).symm
    refine ⟨fun x => ∑ σ, v E χ σ * ψ (x ∘ σ), ρ, Test.sum _ fun σ _ => (test_perm hψ σ).const_mul _, fun i j ne s x => ?_, funext fun x => by simp only [← e, eqv]⟩
    --> e : (v E fun x => χ (x ∘ ⇑ρ)) = ↑(g i✝);  i j : Fin N;  ne : i ≠ j;  s : ↑i < 6 ↔ ↑j < 6
    --> x : Fin N → Space
    --> ⊢ (fun x => ∑ σ, (v E χ).ofLp σ * ψ (x ∘ ⇑σ)) (x ∘ ⇑(Equiv.swap i j)) = -(fun x => ∑ σ, (v E χ).ofLp σ * ψ (x ∘ ⇑σ)) x
    simp only [eqv, P i j ne s, ← sum_neg_distrib, ← neg_mul]; refine sum_congr rfl fun σ _ => congrArg (· * _) ?_
    --> σ : Equiv.Perm (Fin N);  x✝ : σ ∈ univ  ⊢ (v E fun x => -χ x).ofLp σ = -(v E χ).ofLp σ
    simpa [v] using qf_sum (E := E) {()} {()} (fun _ => -1) (fun _ => 1) (fun _ => t) fun _ => test_perm hψ σ
  --> x : Config N
  --> ⊢ ψ x = ∑ i, c i * (fun i x => ∑ σ, (↑(g i)).ofLp σ * ψ (x ∘ ⇑σ)) i x + (fun x => ∑ σ, b.ofLp σ * ψ (x ∘ ⇑σ)) x
  · have := congrArg (fun c : EuclideanSpace ℝ (Equiv.Perm (Fin N)) => ∑ σ, c σ * ψ (x ∘ σ)) e
    --> this : ∑ σ, (EuclideanSpace.single 1 1).ofLp σ * ψ (x ∘ ⇑σ) = ∑ σ, (∑ i, c i • ↑(g i) + b).ofLp σ * ψ (x ∘ ⇑σ)
    simp [add_mul, sum_add_distrib, sum_mul] at this
    --> this : ψ x = ∑ x_1, ∑ i, c i * (↑(g i)).ofLp x_1 * ψ (x ∘ ⇑x_1) + ∑ x_1, b.ofLp x_1 * ψ (x ∘ ⇑x_1)
    rw [this, sum_comm]; /-> ⊢ ∑ y, ∑ x_1, c y * (↑(g y)).ofLp x_1 * ψ (x ∘ ⇑x_1) + ∑ x_1, b.ofLp x_1 * ψ (x ∘ ⇑x_1) = … -/ simp only [mul_sum, mul_assoc]
  --> E : ℝ;  χ : Config N → ℝ;  hχ : χ ∈ gens N  ⊢ (qf E χ fun x => ∑ σ, b.ofLp σ * ψ (x ∘ ⇑σ)) = 0
  · rw [qf_right _ _ (test_gens hχ) (test_perm hψ), ← hb _ (Submodule.subset_span ⟨E, χ, hχ, rfl⟩), PiLp.inner_apply]
    --> ⊢ ∑ j, (qf E χ fun x => ψ (x ∘ ⇑j)) * b.ofLp j = ∑ i, inner ℝ ((v E χ).ofLp i) (b.ofLp i)
    exact sum_congr rfl fun _ _ => mul_comm _ _
end

theorem doublets' {L L' E : ℝ} (h5 : L' ≤ (molecule 8 6 nuclei).groundEnergy) (hL : L < L') (hE : L ≤ E) {ψ η : Config 8 → ℝ} (hψ : Test ψ) (hP : Pauli 4 ψ) (tη : Trial η) (low : Low η)
    (neg : qf E ψ ψ < (L - E) * ((∫ x, ψ x ^ 2) - (2 * (∫ x, η x * ψ x) - ∫ x, η x ^ 2))) {δ : ℝ} (hδ : 0 < δ) : states.level 99 < E + 2 * δ := by
  obtain ⟨n, c, g, v, hg, tv, e, orth⟩ := split_spin hψ
  --> n : ℕ;  c : Fin n → ℝ;  g : Fin n → Config 8 → ℝ;  v : Config 8 → ℝ;  hg : ∀ (i : Fin n), g i ∈ gens 8
  --> tv : Test v;  e : ψ = fun x => ∑ i, c i * g i x + v x;  orth : ∀ (E : ℝ), ∀ χ ∈ gens 8, qf E χ v = 0
  have tg (i) := test_gens (hg i)
  --> tg : ∀ (i : Fin n), Test (g i)
  obtain ⟨u, eu⟩ : ∃ u : Config 8 → ℝ, u = fun x => ∑ i, c i * g i x := ⟨_, rfl⟩
  have tu : Test u := eu ▸ Test.sum _ fun i _ => (tg i).const_mul _
  replace e : ψ = fun x => u x + v x := by rw [e, eu]
  have zu {E φ} (t : Test φ) (h : ∀ i, qf E (g i) φ = 0) : qf E u φ = 0 := by
    rw [qf_comm, eu, qf_right _ _ t tg]; /-> ⊢ ∑ j, qf E φ (g j) * c j = 0 -/ exact sum_eq_zero fun i _ => by rw [qf_comm, h, zero_mul]
  have add {E φ} (t : Test φ) : qf E ψ φ = qf E u φ + qf E v φ := by
    have := qf_right (E := E) univ (fun _ => 1) (v := ![u, v]) t (by simp [Fin.forall_fin_two, tu, tv])
    --> this : (qf E φ fun x => ∑ j, 1 * ![u, v] j x) = ∑ j, qf E φ (![u, v] j) * 1
    simpa [qf_comm (φ := φ), e] using this
  have dec (E) : qf E ψ ψ = qf E u u + qf E v v := by
    rw [add hψ, qf_comm (ψ := ψ), qf_comm (ψ := ψ), add tu, add tv, qf_comm (φ := v) (ψ := u), zu tv fun i => orth E _ (hg i)]; /-> ⊢ qf E u u + 0 + (0 + qf E v v) = qf E u u + qf E v v -/ ring
  have pu : 0 ≤ qf L u u := by
    by_contra! z
    --> z : qf L u u < 0  ⊢ False
    obtain ⟨W, hW, inv, -, φ, m, ne⟩ := neg_space0 tu z
    --> W : Submodule ℝ (Config 8 → ℝ);  hW : ∀ φ ∈ W, Test φ ∧ qf L φ φ ≤ 0
    --> inv : ∀ φ ∈ W, ∀ (σ : Equiv.Perm (Fin 8)), (fun x => φ (x ∘ ⇑σ)) ∈ W;  φ : Config 8 → ℝ;  m : φ ∈ W
    --> ne : qf L u φ ≠ 0
    refine ne (zu (hW φ m).1 fun i => ?_)
    --> i : Fin n  ⊢ qf L (g i) φ = 0
    obtain ⟨χ, σ, t, P, e⟩ := hg i
    --> χ : (Fin 8 → Space) → ℝ;  σ : Equiv.Perm (Fin 8);  t : Test χ;  P : Pauli 6 χ
    --> e : g i = fun x => χ (x ∘ ⇑σ)
    rw [e, qf_move]; by_contra ne
    --> ne : ¬(qf L χ fun x => φ (x ∘ ⇑σ⁻¹)) = 0  ⊢ False
    obtain ⟨φ, m, nz, P⟩ := has_pauli inv t P (inv φ m _) (test_perm (hW φ m).1 _) ne
    --> m✝ : φ✝ ∈ W;  ne✝ : qf L u φ✝ ≠ 0;  ne : ¬(qf L χ fun x => φ✝ (x ∘ ⇑σ⁻¹)) = 0;  nz : φ ≠ 0
    --> P : Pauli 6 φ
    obtain ⟨t, q⟩ := hW φ m
    --> t : Test φ;  q : qf L φ φ ≤ 0
    rw [qf_self 6] at q
    --> q : (molecule 8 6 nuclei).energy φ - L * ∫ (x : Config 8), φ x ^ 2 ≤ 0
    linarith [(regular_molecule 8 6 nuclei).le_groundEnergy_iff.1 h5 φ t P, mul_lt_mul_of_pos_right hL (test_pos t nz)]
  have ηv : ∫ x, η x * ψ x = ∫ x, η x * v x := by
    simp only [e, mul_add]; rw [integral_add (tu.integrable_mul tη.continuous) (tv.integrable_mul tη.continuous), add_eq_right]
    --> ⊢ ∫ (a : Config 8), η a * u a = 0
    simp only [eu, mul_sum, mul_left_comm (η _)]
    --> ⊢ ∫ (a : Config 8), ∑ x, c x * (η a * g x a) = 0
    rw [integral_finsetSum _ fun i _ => ((tg i).integrable_mul tη.continuous).const_mul _]
    --> ⊢ ∑ i, ∫ (a : Config 8), c i * (η a * g i a) = 0
    simp only [integral_const_mul, low _ (hg _), mul_zero, sum_const_zero]
  have nv : qf E v v < 0 := by
    have cs := mul_le_mul_of_nonneg_left (Calculus.two_mul_integral_le tη.memLp tv.memLp) (sub_nonneg.2 hE)
    --> cs : (E - L) * (2 * ∫ (x : Config 8), η x * v x) ≤ (E - L) * ((∫ (x : Config 8), η x ^ 2) + ∫ (x : Config 8), v x ^ 2)
    have a := dec E; have b := dec L
    --> a : qf E ψ ψ = qf E u u + qf E v v;  b : qf L ψ ψ = qf L u u + qf L v v
    rw [ηv] at neg; simp only [qf_self 0] at a b pu neg ⊢; linarith
  obtain ⟨W, hW, inv, sp, φ, m, ne⟩ := neg_space0 tv nv
  --> W : Submodule ℝ (Config 8 → ℝ);  hW : ∀ φ ∈ W, Test φ ∧ qf E φ φ ≤ 0
  --> inv : ∀ φ ∈ W, ∀ (σ : Equiv.Perm (Fin 8)), (fun x => φ (x ∘ ⇑σ)) ∈ W
  --> sp : ∀ φ ∈ W, ∃ c, (fun x => ∑ σ, c σ * v (x ∘ ⇑σ)) = φ;  φ : Config 8 → ℝ;  m : φ ∈ W
  --> ne : qf E v φ ≠ 0
  have oW {φ} (m : φ ∈ W) (E χ) (hχ : χ ∈ gens 8) : qf E χ φ = 0 := by
    obtain ⟨c, rfl⟩ := sp φ m
    --> eu : u = fun x => ∑ i, c✝ i * g i x;  ne : qf E✝ v φ ≠ 0;  c : Equiv.Perm (Fin 8) → ℝ
    --> m : (fun x => ∑ σ, c σ * v (x ∘ ⇑σ)) ∈ W  ⊢ (qf E χ fun x => ∑ σ, c σ * v (x ∘ ⇑σ)) = 0
    rw [qf_right _ _ (test_gens hχ) (test_perm tv)]; refine sum_eq_zero fun σ _ => ?_
    --> σ : Equiv.Perm (Fin 8);  x✝ : σ ∈ univ  ⊢ (qf E χ fun x => v (x ∘ ⇑σ)) * c σ = 0
    obtain ⟨χ, ρ, t, P, rfl⟩ := hχ
    --> χ : (Fin 8 → Space) → ℝ;  ρ : Equiv.Perm (Fin 8);  t : Test χ;  P : Pauli 6 χ
    --> ⊢ (qf E (fun x => χ (x ∘ ⇑ρ)) fun x => v (x ∘ ⇑σ)) * c σ = 0
    rw [qf_comm, qf_move, qf_comm]; /-> ⊢ qf E (fun x => χ ((x ∘ ⇑σ⁻¹) ∘ ⇑ρ)) v * c σ = 0 -/ exact mul_eq_zero_of_left (orth E _ ⟨χ, σ⁻¹ * ρ, t, P, rfl⟩) _
  have no : ¬∃ φ ∈ W, φ ≠ 0 ∧ Pauli 6 φ := by
    rintro ⟨φ, m, nz, P⟩
    --> m✝ : φ✝ ∈ W;  ne : qf E v φ✝ ≠ 0;  nz : φ ≠ 0;  P : Pauli 6 φ  ⊢ False
    have z (E) := oW m E φ ⟨φ, 1, (hW φ m).1, P, rfl⟩
    --> z : ∀ (E : ℝ), qf E φ φ = 0
    simp only [qf_self 0] at z; /-> z : ∀ (E : ℝ), (molecule 8 0 nuclei).energy φ - E * ∫ (x : Config 8), φ x ^ 2 = 0 -/ linarith [z 0, z 1, test_pos (hW φ m).1 nz]
  obtain ⟨φ, m, nz, P⟩ := has_pauli (E := E) inv hψ hP m (hW φ m).1 (by rwa [add (hW φ m).1, zu (hW φ m).1 fun i => oW m E _ (hg i), zero_add])
  --> m✝ : φ✝ ∈ W;  ne : qf E v φ✝ ≠ 0;  nz : φ ≠ 0;  P : Pauli 4 φ
  obtain ⟨χ, m, nz, ok⟩ := (descend4 W inv m nz P).elim (fun ⟨φ, m, nz, P⟩ => (descend5 W inv m nz P).resolve_left no) id
  --> χ : Fin 9 → Config 8 → ℝ;  m : ∀ (i : Fin 9), χ i ∈ W;  nz : ∃ i, χ i ≠ 0
  --> ok : ∀ (f : Space → ℝ), Pauli 5 (couple f χ) ∧ PureSpin 5 (couple f χ)
  obtain ⟨f, ε, hε, hf⟩ := couple_qf (fun i => hW _ (m i)) nz hδ
  --> f : ℕ → Space → ℝ;  ε : ℝ;  hε : ε > 0
  --> hf : ∀ (a : ℕ), Test (couple (f a) χ) ∧ qf (E + 2 * δ) (couple (f a) χ) (couple (f a) χ) ≤ -ε ∧ ∀ (b : ℕ), a ≠ b → qf (E + 2 * δ) (couple (f a) χ) (couple (f b) χ) = 0
  have ad (a) : Admits states.Allowed (couple (f a) χ) := (hf a).1.admits (ok _)
  have reg : Regular states := (regular_molecule 9 5 nuclei).restrict (ad 0)
    (test_pos (hf 0).1 fun z => by have := (hf 0).2.1; rw [z, qf_apart (by simp)] at this; linarith)
    fun t f g _ _ a b j hj x => by simp only [sum_add_distrib, ← mul_sum, ← a j hj, ← b j hj]
  refine (reg.level_lt (fun a _ => ad a) hε (psd_congr (A := fun a b => if a = b then -qf (E + 2 * δ) (couple (f a) χ) (couple (f a) χ) - ε else 0) (fun x => ?_) fun a _ b _ => ?_)).1
  --> x : ℕ → ℝ
  · exact (sum_nonneg fun a _ => mul_nonneg (by linarith [(hf a).2.1]) (sq_nonneg _)).trans_eq (quad_diagonal _ x).symm
  --> a : ℕ;  x✝¹ : a < 99 + 1;  b : ℕ;  x✝ : b < 99 + 1
  --> ⊢ (if a = b then -qf (E + 2 * δ) (couple (f a) χ) (couple (f a) χ) - ε else 0) = ((E + 2 * δ) * ∫ (x : Config 9), couple (f a) χ x * couple (f b) χ x) - form states (couple (f a) χ) (couple (f b) χ) - if a = b then ε else 0
  · have e : form states = form (molecule 9 0 nuclei) := rfl
    split_ifs with c
    --> eu : u = fun x => ∑ i, c✝ i * g i x;  c : a = b
    --> ⊢ -qf (E + 2 * δ) (couple (f a) χ) (couple (f a) χ) - ε = ((E + 2 * δ) * ∫ (x : Config 9), couple (f a) χ x * couple (f b) χ x) - form states (couple (f a) χ) (couple (f b) χ) - ε
    · subst c; rw [qf, e]; /-> c : Fin n → ℝ;  eu : u = fun x => ∑ i, c i * g i x  ⊢ -(form (molecule (8 + 1) 0 nuclei) (couple (f a) χ) (couple (f a) χ) - (E + 2 * δ) * ∫ (x : Config (8 + 1)), couple (f a) χ x * couple (f a) χ x) - ε = ((E + 2 * δ) * ∫ (x : Config 9), couple (f a) χ x * couple (f a) χ x) - form (molecule 9 0 nuclei) (couple (f a) χ) (couple (f a) χ) - ε -/ ring
    --> eu : u = fun x => ∑ i, c✝ i * g i x;  c : ¬a = b
    --> ⊢ 0 = ((E + 2 * δ) * ∫ (x : Config 9), couple (f a) χ x * couple (f b) χ x) - form states (couple (f a) χ) (couple (f b) χ) - 0
    · have := (hf a).2.2 b c; rw [qf] at this; rw [e]; linarith

theorem level_le' {L L' E U n w : ℝ} (h5 : L' ≤ (molecule 8 6 nuclei).groundEnergy) (hL : L < L') (hE : L ≤ E) (ok : (U - L) * n ≤ (E - L) * w)
    (h : ∃ ψ η : Config 8 → ℝ, Admits (Pauli 4) ψ ∧ (molecule 8 4 nuclei).energy ψ < U * (∫ x, ψ x ^ 2) ∧ Trial η ∧ Low η ∧ ∫ x, ψ x ^ 2 = n ∧
      2 * (∫ x, η x * ψ x) - ∫ x, η x ^ 2 = w) {δ : ℝ} (hδ : 0 < δ) : states.level 99 < E + 2 * δ := by
  obtain ⟨ψ, η, ⟨F, hF, P⟩, en, t, low, rfl, rfl⟩ := h
  --> ψ η : Config 8 → ℝ;  F : ℕ → Config 8 → ℝ;  hF : Approximates F ψ;  P : ∀ (n : ℕ), Pauli 4 (F n)
  --> en : (molecule 8 4 nuclei).energy ψ < U * ∫ (x : Config 8), ψ x ^ 2;  t : Trial η;  low : Low η
  --> ok : (U - L) * ∫ (x : Config 8), ψ x ^ 2 ≤ (E - L) * ((2 * ∫ (x : Config 8), η x * ψ x) - ∫ (x : Config 8), η x ^ 2)
  have n := hF.value.sq.integral
  --> n : Filter.Tendsto (fun n => ∫ (x : Config 8), F n x ^ 2) Filter.atTop (nhds (∫ (x : Config 8), ψ x ^ 2))
  obtain ⟨k, hk⟩ := (((hF.tendsto_form hF (regular_molecule 8 4 nuclei).weight).sub (n.const_mul E)).eventually_lt
    ((n.sub (((hF.value.integral_mul t.weight).const_mul 2).sub_const (∫ x, η x ^ 2))).const_mul (L - E)) (by rw [form_self]; linarith)).exists
  --> k : ℕ
  --> hk : form (molecule 8 4 nuclei) (F k) (F k) - E * ∫ (x : Config 8), F k x ^ 2 < (L - E) * ((∫ (x : Config 8), F k x ^ 2) - ((2 * ∫ (x : Config 8), η x * F k x) - ∫ (x : Config 8), η x ^ 2))
  exact doublets' h5 hL hE (hF.test k) (P k) t low (by rwa [qf_self 4, ← form_self]) hδ

namespace UpData
variable (d : UpData)
theorem trial (h : d.OK) (dist : ∀ i < d.nd, ∀ j < i, d.mask (d.da i) ≠ d.mask (d.da j) ∨ d.mask (d.db i) ≠ d.mask (d.db j)) (hF : d.ch.F = m_coul) (hW : ∀ i j, i ≤ j → d.W i j = d.S j i - ∑ k ∈ range i, d.W k j * d.W k i / d.W k k)
    (hU : ∀ i p, d.U i p = (dl i p - ∑ k ∈ range i, d.W k i / √(d.W k k) * d.U k p) / √(d.W i i)) : 
    ∃ ψ η : Config 8 → ℝ, Admits (Pauli 4) ψ ∧ (molecule 8 4 nuclei).energy ψ < d.E * (∫ x, ψ x ^ 2) ∧ Trial η ∧ Low η ∧ ∫ x, ψ x ^ 2 = ∑ i ∈ range d.nd, d.c i * d.c i ∧
      2 * (∫ x, η x * ψ x) - ∫ x, η x ^ 2 = ∑ i ∈ range d.nd, if d.da i = d.db i then d.c i * d.c i else 0 := by
  obtain ⟨ch, hq, pos, -, hd, neg, -⟩ := id h
  --> ch : d.ch.OK
  --> hq : ∀ a < d.n, ∀ b < d.n, d.qa (d.qid a b) = a ∧ d.qb (d.qid a b) = b ∨ d.qa (d.qid a b) = b ∧ d.qb (d.qid a b) = a
  --> pos : ∀ i < d.n, 0 < d.W i i;  hd : ∀ i < d.nd, d.da i < d.ns ∧ d.db i < d.ns;  neg : d.total < 0
  have pa (a ha) := (ch a ha).1.1
  --> pa : ∀ a < d.ch.n, 0 < d.ch.g a 3
  have t0 : ∀ a < d.ch.n, Trial (gsOf d.ch.g a) := fun a ha => trial_gs (pa a ha)
  let f (i) := comb d.ch.n (d.C i) (gsOf d.ch.g)
  have t1 : ∀ i < d.n, Trial (f i) := fun i _ => trial_comb t0 _
  let φ (i) := comb d.n (d.U i) f
  have t2 (i) : Trial (φ i) := trial_comb t1 _
  have orb : Orbitals d.n φ := orbitals_of_gramSchmidt t1 d.S dl d.W (fun p _ q _ => (Form.cj' form_ovl t0 (fun a ha b hb => pK_eq (pa a ha) (pa b hb)) d.C p q).symm)
    (fun j hj i hi => by rw [sum_dl hj]; simp only [mul_comm _ (dl _ _)]; rw [sum_dl (by omega), hW i j hi]) hU pos
  let V (y : Space) := -(nuclei.map fun n => n.1 / ‖y - n.2‖).sum
  have eV : V = fun y => -∑ c ∈ range 3, nZ c * (1 / ‖y - nR c‖) := by
    ext y; simp only [V]; rw [show nuclei = [(nZ 0, nR 0), (nZ 1, nR 1), (nZ 2, nR 2)] from rfl]; simp [sum_range_succ]; ring
  have wV : Weight V := eV ▸ (Weight.sum _ fun c _ => (avg_coul.weight' (nR c)).const_mul _).neg
  have fV : Form (form₁ V) := .of (isL2Form_form₁ wV).toIsForm
  have eh (p q) : d.h p q = form₁ V (φ p) (φ q) := Form.cj' fV t1 (fun i _ j _ => Form.cj' fV t0 (fun a ha b hb => by
    --> p q i : ℕ;  x✝¹ : i < d.n;  j : ℕ;  x✝ : j < d.n;  a : ℕ;  ha : a < d.ch.n;  b : ℕ;  hb : b < d.ch.n
    --> ⊢ d.h0 a b = form₁ V (gsOf d.ch.g a) (gsOf d.ch.g b)
    have k := gs_kin (A := pt (d.ch.g a)) (B := pt (d.ch.g b)) (pa a ha) (pa b hb)
    --> k : kin (gs (d.ch.g a 3) (pt (d.ch.g a))) (gs (d.ch.g b 3) (pt (d.ch.g b))) = g_kin (d.ch.g a 3) (d.ch.g b 3) (‖pt (d.ch.g a) - pt (d.ch.g b)‖ ^ 2)
    rw [kin, form₁_eq (Weight.const 0) (trial_gs (pa a ha)) (trial_gs (pa b hb)), nsq_sub] at k
    --> k : ∑ k, (∫ (x : Space), pd (unit k) (gs (d.ch.g a 3) (pt (d.ch.g a))) x * pd (unit k) (gs (d.ch.g b 3) (pt (d.ch.g b))) x) / 2 + ∫ (x : Space), 0 * (gs (d.ch.g a 3) (pt (d.ch.g a)) x * gs (d.ch.g b 3) (pt (d.ch.g b)) x) = g_kin (d.ch.g a 3) (d.ch.g b 3) (dist2 ((pt (d.ch.g a)).ofLp 0) ((pt (d.ch.g a)).ofLp 1) ((pt (d.ch.g a)).ofLp 2) ((pt (d.ch.g b)).ofLp 0) ((pt (d.ch.g b)).ofLp 1) ((pt (d.ch.g b)).ofLp 2))
    simp only [zero_mul, integral_zero, add_zero] at k
    --> k : ∑ k, (∫ (x : Space), pd (unit k) (gs (d.ch.g a 3) (pt (d.ch.g a))) x * pd (unit k) (gs (d.ch.g b 3) (pt (d.ch.g b))) x) / 2 = g_kin (d.ch.g a 3) (d.ch.g b 3) (dist2 ((pt (d.ch.g a)).ofLp 0) ((pt (d.ch.g a)).ofLp 1) ((pt (d.ch.g a)).ofLp 2) ((pt (d.ch.g b)).ofLp 0) ((pt (d.ch.g b)).ofLp 1) ((pt (d.ch.g b)).ofLp 2))
    rw [form₁_eq wV (t0 a ha) (t0 b hb), h0, sub_eq_add_neg]; refine congrArg₂ _ k.symm ?_
    --> ⊢ -∑ c ∈ range 3, nZ c * (pK d.ch.g a b * m_coul (pP d.ch.g a b 3) (dist2 (pP d.ch.g a b 0) (pP d.ch.g a b 1) (pP d.ch.g a b 2) (nX c) (nY c) 0)) = ∫ (x : Space), V x * (gsOf d.ch.g a x * gsOf d.ch.g b x)
    simp only [eV, neg_mul, integral_neg, sum_mul, mul_assoc (nZ _), neg_inj]
    --> ⊢ … = ∫ (a_1 : Space), ∑ x ∈ range 3, nZ x * (1 / ‖a_1 - nR x‖ * (gsOf d.ch.g a a_1 * gsOf d.ch.g b a_1))
    rw [integral_finsetSum _ fun c _ => (int_pot (avg_coul.weight' (nR c)) (t0 a ha) (t0 b hb)).const_mul _]
    --> ⊢ … = ∑ i ∈ range 3, ∫ (a_1 : Space), nZ i * (1 / ‖a_1 - nR i‖ * …)
    refine sum_congr rfl fun c _ => ?_
    --> c : ℕ;  x✝ : c ∈ range 3  ⊢ … = ∫ (a_1 : Space), nZ c * (1 / ‖a_1 - nR c‖ * …)
    rw [integral_const_mul]; unfold gsOf; rw [avg_coul.one (pa a ha) (pa b hb), nsq_sub, nsq_sub]; rfl) _ i j) _ p q
  have eg (p q r s) : d.g p q r s = rep (φ p) (φ q) (φ r) (φ s) := xf_eq hq t1 _ (fun i _ j _ k _ l _ => xf_eq (fun a ha => (ch a ha).2) t0 _ (fun a ha b hb c hc e he => by
    --> p q r s i : ℕ;  x✝³ : i < d.n;  j : ℕ;  x✝² : j < d.n;  k : ℕ;  x✝¹ : k < d.n;  l : ℕ;  x✝ : l < d.n
    --> a : ℕ;  ha : a < d.ch.n;  b : ℕ;  hb : b < d.ch.n;  c : ℕ;  hc : c < d.ch.n;  e : ℕ;  he : e < d.ch.n
    --> ⊢ d.ch.get a c b e = rep (gsOf d.ch.g a) (gsOf d.ch.g b) (gsOf d.ch.g c) (gsOf d.ch.g e)
    rw [d.ch.get_eq ch ha hc hb he, hF, eri_eq avg_coul (pa a ha) (pa b hb) (pa c hc) (pa e he)]; simp only [rep, mul_one_div]) i j k l) p q r s
  have so : CI.SpinOrbitals (d.n + d.n) (fun p => if p < d.n then 0 else 1) fun p => φ (p % d.n) := ⟨fun _ _ => t2 _, fun p hp q hq e => by
    --> p : ℕ;  hp : p < d.n + d.n;  q : ℕ;  hq : q < d.n + d.n
    --> e : (if p < d.n then 0 else 1) = if q < d.n then 0 else 1
    --> ⊢ ∫ (y : Space), φ (p % d.n) y * φ (q % d.n) y = if p = q then 1 else 0
    have m (p) (hp : p < d.n + d.n) : p % d.n = if p < d.n then p else p - d.n := by
      split_ifs with c; exacts [Nat.mod_eq_of_lt c, by rw [Nat.mod_eq_sub_mod (by omega), Nat.mod_eq_of_lt (by omega)]]
    rw [orb.overlap _ (Nat.mod_lt _ (by omega)) _ (Nat.mod_lt _ (by omega)), m p hp, m q hq]
    --> ⊢ (if (if p < d.n then p else p - d.n) = if q < d.n then q else q - d.n then 1 else 0) = if p = q then 1 else 0
    refine if_congr ?_ rfl rfl; split_ifs at e ⊢ <;> omega⟩
  let v (i) := CI.basis (joinS d.n (d.set (d.da i)) (d.set (d.db i)))
  have sec (i) (hi : i < d.nd) : v i ∈ CI.sector (d.n + d.n) (fun p => if p < d.n then 0 else 1) 4 4 := by
    obtain ⟨sa, ca, -⟩ := d.strings h (hd i hi).1; obtain ⟨sb, cb, -⟩ := d.strings h (hd i hi).2
    --> sa : d.set (d.da i) ⊆ range d.n;  ca : #(d.set (d.da i)) = 4;  sb : d.set (d.db i) ⊆ range d.n
    --> cb : #(d.set (d.db i)) = 4
    refine CI.basis_mem ⟨joinS_sub sa sb, by rw [joinS, card_union_of_disjoint (joinS_disj sa), card_map, ca, cb], .trans (congrArg _ ?_) ca,
      .trans (congrArg _ ?_) ((card_map (addLeftEmbedding d.n)).trans cb)⟩ <;> (clear * - sa; ext x; simp [joinS]; grind)
  let w (i) := CI.wave 8 4 (d.n + d.n) (fun p => if p < d.n then 0 else 1) (fun p => φ (p % d.n)) (v i)
  have tw (i) : Trial (w i) := CI.trial_wave so
  have el (i) (hi : i < d.nd) (j) (hj : j < d.nd) : d.el (d.da i) (d.db i) (d.da j) (d.db j) = form (molecule 8 4 nuclei) (w i) (w j) - d.E * ∫ x, w i x * w j x := by
    have sa := (d.strings h (hd i hi).1).1; have sb := (d.strings h (hd i hi).2).1; have sc := (d.strings h (hd j hj).1).1
    --> sa : d.set (d.da i) ⊆ range d.n;  sb : d.set (d.db i) ⊆ range d.n;  sc : d.set (d.da j) ⊆ range d.n
    have := element_joinS (D := d.set (d.db j)) sa sb sc enuc d.h (g := d.g) fun p q r s => by rw [eg, eg, rep_comm (t2 _) (t2 _) (t2 _) (t2 _)]
    conv_lhs at this => simp only [eh, eg]
    rw [CI.element_wave (elements_molecule 8 4 nuclei) so rfl (sec i hi) (sec j hj), CI.overlap_wave so rfl (sec i hi) (sec j hj), enuc_eq, dot_joinS sa sb sc,
      d.el_eq h (hd i hi).1 (hd i hi).2 (hd j hj).1 (hd j hj).2, eq_sub_iff_add_eq]
    exact .trans (by ring) this.symm
  have ov (a b : ℕ → ℝ) : ∫ x, (∑ i ∈ range d.nd, a i * w i x) * (∑ i ∈ range d.nd, b i * w i x) = ∑ i ∈ range d.nd, a i * b i := by
    rw [integral_sum_mul_sum _ _ _ _ fun i _ j _ => ((tw i).rapid.mul_slow (tw j).slow).integrable]
    --> ⊢ ∑ i ∈ range d.nd, ∑ j ∈ range d.nd, (a i * ∫ (x : Config 8), w i x * w j x) * b j = ∑ i ∈ range d.nd, a i * b i
    have e (i) (hi : i < d.nd) (j) (hj : j < d.nd) : ∫ x, w i x * w j x = _ := (CI.overlap_wave so rfl (sec i hi) (sec j hj)).trans
      (dot_joinS (d.strings h (hd i hi).1).1 (d.strings h (hd i hi).2).1 (d.strings h (hd j hj).1).1)
    --> e : ∀ i < d.nd, ∀ j < d.nd, ∫ (x : Config 8), w i x * w j x = eqS (d.set (d.da i)) (d.set (d.da j)) * eqS (d.set (d.db i)) (d.set (d.db j))
    refine sum_congr rfl fun i hi => (sum_eq_single_of_mem i hi fun j hj ne => ?_).trans (by rw [e i (mem_range.1 hi) i (mem_range.1 hi)]; /-> i : ℕ;  hi : i ∈ range d.nd  ⊢ a i * (eqS (d.set (d.da i)) (d.set (d.da i)) * eqS (d.set (d.db i)) (d.set (d.db i))) * b i = a i * b i -/ simp [eqS])
    --> i : ℕ;  hi : i ∈ range d.nd;  j : ℕ;  hj : j ∈ range d.nd;  ne : j ≠ i
    --> ⊢ (a i * ∫ (x : Config 8), w i x * w j x) * b j = 0
    rw [mem_range] at hi hj
    --> hi : i < d.nd;  hj : j < d.nd
    have z {s t} (hs : s < d.ns) (ht : t < d.ns) (c : d.mask s ≠ d.mask t) : eqS (d.set s) (d.set t) = 0 :=
      if_neg fun e => c (by rw [(d.strings h hs).2.2.1, (d.strings h ht).2.2.1, e])
    have a := dist i hi j; have b := dist j hj i
    --> a : j < i → d.mask (d.da i) ≠ d.mask (d.da j) ∨ d.mask (d.db i) ≠ d.mask (d.db j)
    --> b : i < j → d.mask (d.da j) ≠ d.mask (d.da i) ∨ d.mask (d.db j) ≠ d.mask (d.db i)
    --> ⊢ (a✝ i * ∫ (x : Config 8), w i x * w j x) * b✝ j = 0
    rw [e i hi j hj]
    --> ⊢ a✝ i * (eqS (d.set (d.da i)) (d.set (d.da j)) * eqS (d.set (d.db i)) (d.set (d.db j))) * b✝ j = 0
    obtain c | c : d.mask (d.da i) ≠ d.mask (d.da j) ∨ d.mask (d.db i) ≠ d.mask (d.db j) := by omega
    · rw [z (hd i hi).1 (hd j hj).1 c]; /-> ⊢ a✝ i * (0 * eqS (d.set (d.db i)) (d.set (d.db j))) * b✝ j = 0 -/ simp
    · rw [z (hd i hi).2 (hd j hj).2 c]; /-> ⊢ a✝ i * (eqS (d.set (d.da i)) (d.set (d.da j)) * 0) * b✝ j = 0 -/ simp
  have low : Low fun x => ∑ i ∈ range d.nd, (if d.da i = d.db i then d.c i else 0) * w i x := low_sum _ _ (fun i _ => tw i) fun i hi nz => by
    --> i : ℕ;  hi : i ∈ range d.nd;  nz : (if d.da i = d.db i then d.c i else 0) ≠ 0  ⊢ Low (w i)
    have e : d.da i = d.db i := by by_contra c; /-> c : ¬d.da i = d.db i  ⊢ False -/ exact nz (if_neg c)
    obtain ⟨sa, ca, -⟩ := d.strings h (hd i (mem_range.1 hi)).1
    --> sa : d.set (d.da i) ⊆ range d.n;  ca : #(d.set (d.da i)) = 4
    refine low_sum _ _ (fun A _ => trial_slater fun _ => t2 _) fun A _ nz => low_slater t2 _ (d.set (d.da i)) ca fun k => ?_
    --> A : CI.Listed 8 4 (d.n + d.n) fun p => if p < d.n then 0 else 1;  x✝ : A ∈ univ
    --> nz : v i ↑A * CI.ket ⋯.choose ↑A ≠ 0;  k : Fin 8  ⊢ ⋯.choose k % d.n ∈ d.set (d.da i)
    have a : A.1 = joinS d.n (d.set (d.da i)) (d.set (d.db i)) := by by_contra c; /-> c : ¬↑A = joinS d.n (d.set (d.da i)) (d.set (d.db i))  ⊢ False -/ exact left_ne_zero_of_mul nz (Pi.single_eq_of_ne c _)
    have := (A.2.choose_spec.2.2.trans a).subset (mem_image_of_mem _ (mem_univ k))
    --> this : ⋯.choose k ∈ joinS d.n (d.set (d.da i)) (d.set (d.db i))
    generalize A.2.choose k = p at this ⊢
    --> p : ℕ;  this : p ∈ joinS d.n (d.set (d.da i)) (d.set (d.db i))  ⊢ p % d.n ∈ d.set (d.da i)
    rw [← e] at this; simp only [joinS, mem_union, mem_map, addLeftEmbedding_apply] at this
    --> this : p ∈ d.set (d.da i) ∨ ∃ a ∈ d.set (d.da i), d.n + a = p
    rcases this with m | ⟨q, m, rfl⟩ <;> simpa [Nat.mod_eq_of_lt (mem_range.1 (sa m))] using m
  refine ⟨fun x => ∑ i ∈ range d.nd, d.c i * w i x, _,
    ((smoothable_pauli 4).admits (Trial.sum _ fun i _ => (tw i).const_mul _) fun a b ne s x => by simp only [w, CI.pauli_wave a b ne s, mul_neg, sum_neg_distrib]), ?_, Trial.sum _ fun i _ => (tw i).const_mul _, low, by simp only [sq, ov], by
    --> ⊢ (2 * ∫ (x : Config 8), (∑ i ∈ range d.nd, (if d.da i = d.db i then d.c i else 0) * w i x) * (fun x => ∑ i ∈ range d.nd, d.c i * w i x) x) - ∫ (x : Config 8), (∑ i ∈ range d.nd, (if d.da i = d.db i then d.c i else 0) * w i x) ^ 2 = …
    simp only [sq, ov]; rw [mul_sum, ← sum_sub_distrib]; /-> ⊢ ∑ x ∈ range d.nd, (2 * ((if d.da x = d.db x then d.c x else 0) * d.c x) - (if d.da x = d.db x then d.c x else 0) * if d.da x = d.db x then d.c x else 0) = … -/ exact sum_congr rfl fun i _ => by split <;> ring⟩
  --> ⊢ ((molecule 8 4 nuclei).energy fun x => ∑ i ∈ range d.nd, d.c i * w i x) < d.E * ∫ (x : Config 8), (fun x => ∑ i ∈ range d.nd, d.c i * w i x) x ^ 2
  rw [← form_self, form_sum_sum (regular_molecule 8 4 nuclei).weight _ _ _ _ (fun i _ => tw i) fun i _ => tw i]
  --> ⊢ ∑ i ∈ range d.nd, ∑ j ∈ range d.nd, d.c i * form (molecule 8 4 nuclei) (w i) (w j) * d.c j < …
  simp only [sq]
  --> ⊢ … < d.E * ∫ (x : Config 8), (∑ i ∈ range d.nd, d.c i * w i x) * ∑ i ∈ range d.nd, d.c i * w i x
  rw [integral_sum_mul_sum _ _ _ _ fun i _ j _ => ((tw i).rapid.mul_slow (tw j).slow).integrable, ← sub_neg]
  --> ⊢ … - d.E * ∑ i ∈ range d.nd, ∑ j ∈ range d.nd, (d.c i * ∫ (x : Config 8), w i x * w j x) * d.c j < 0
  refine lt_of_eq_of_lt ?_ neg
  --> ⊢ … = d.total
  simp only [mul_sum, ← sum_sub_distrib]; rw [sum_tri]; refine sum_congr rfl fun i hi => ?_
  --> i : ℕ;  hi : i ∈ range d.nd  ⊢ (long)
  rw [mem_range] at hi
  --> hi : i < d.nd  ⊢ (long)
  rw [sum_range_succ, if_pos rfl, mul_add, add_comm, el i hi i hi, mul_sum, mul_sum]
  refine congrArg₂ _ (by ring) (sum_congr rfl fun j hj => ?_)
  --> j : ℕ;  hj : j ∈ range i
  --> ⊢ (if i = j then … - d.E * (… * d.c j) else d.c i * form (molecule 8 4 nuclei) (w i) (w j) * d.c j - d.E * ((d.c i * ∫ (x : Config 8), w i x * w j x) * d.c j) + (d.c j * form (molecule 8 4 nuclei) (w j) (w i) * d.c i - d.E * ((d.c j * ∫ (x : Config 8), w j x * w i x) * d.c i))) = d.c i * (2 * if d.near (d.da i) (d.db i) (d.da j) (d.db j) = 0 then 0 else d.el (d.da i) (d.db i) (d.da j) (d.db j) * d.c j)
  rw [mem_range] at hj
  --> hj : j < i
  rw [if_neg hj.ne', ite_eq_right_iff.2 fun z => by rw [UpData.el, if_pos (not_not.1 (mt (ite_eq_left_iff.1 z) one_ne_zero)), zero_mul], el i hi j (by omega), form_comm (φ := w j)]
  --> ⊢ … + (d.c j * … * d.c i - …) = d.c i * (2 * ((form (molecule 8 4 nuclei) (w i) (w j) - d.E * ∫ (x : Config 8), w i x * w j x) * d.c j))
  simp only [mul_comm (w j _)]; ring

end UpData
end Ry
end
end

-- Module Main
def Main.Facts : Prop :=
  (∀ «i» : ℕ, «i» < (Numerics.«und») → (∀ «j» : ℕ, «j» < «i» → (((Numerics.«umask» (Numerics.«uda» «i»)) ≠ (Numerics.«umask» (Numerics.«uda» «j»))) ∨ ((Numerics.«umask» (Numerics.«udb» «i»)) ≠ (Numerics.«umask» (Numerics.«udb» «j»)))))) ∧
  (((((Numerics.«uE») - ((Numerics.«c8E») - (0.000001 : ℝ))) * (Numerics.«unorm»)) ≤ ((13.845931 : ℝ) * (Numerics.«uclosed»))) ∧ (((Numerics.«c9E») ≤ (0 : ℝ)) ∧ (((Numerics.«uE») - (Numerics.«c9E»)) < (370.112722 : ℝ)))) ∧
  True
theorem Facts.Pot (h : _root_.Facts) : Pot.Facts :=
  ⟨h.1, h.2.1, h.2.2.1, h.2.2.2.1, trivial⟩
theorem Facts.Cover (h : _root_.Facts) : Cover.Facts := …  -- left out, as it's much like another proof
theorem Facts.One (h : _root_.Facts) : One.Facts :=
  ⟨h.2.2.2.2.2.2.2.2.2.2.2.1, h.2.2.2.2.2.2.2.2.2.2.2.2.1, trivial⟩
theorem Facts.Up1 (h : _root_.Facts) : Up1.Facts := …  -- left out, as it's much like another proof
theorem Facts.One0 (h : _root_.Facts) : One0.Facts := …  -- left out, as it's much like another proof
theorem Facts.One1 (h : _root_.Facts) : One1.Facts := …  -- left out, as it's much like another proof
theorem Facts.Ham1 (h : _root_.Facts) : Ham1.Facts :=
  ⟨h.2.2.2.2.2.2.2.2.2.2.2.2.2.2.2.2.2.2.2.2.2.2.2.2.2.2.2.2.2.2.2.2.2.2.2.1, h.2.2.2.2.2.2.2.2.2.2.2.2.2.2.2.2.2.2.2.2.2.2.2.2.2.2.2.2.2.2.2.2.2.2.2.2.1, h.2.2.2.2.2.2.2.2.2.2.2.2.2.2.2.2.2.2.2.2.2.2.2.2.2.2.2.2.2.2.2.2.2.2.2.2.2.1, h.2.2.2.2.2.2.2.2.2.2.2.2.2.2.2.2.2.2.2.2.2.2.2.2.2.2.2.2.2.2.2.2.2.2.2.2.2.2.1, h.2.2.2.2.2.2.2.2.2.2.2.2.2.2.2.2.2.2.2.2.2.2.2.2.2.2.2.2.2.2.2.2.2.2.2.2.2.2.2.1, h.2.2.2.2.2.2.2.2.2.2.2.2.2.2.2.2.2.2.2.2.2.2.2.2.2.2.2.2.2.2.2.2.2.2.2.2.2.2.2.2.1, h.2.2.2.2.2.2.2.2.2.2.2.2.2.2.2.2.2.2.2.2.2.2.2.2.2.2.2.2.2.2.2.2.2.2.2.2.2.2.2.2.2.1, h.2.2.2.2.2.2.2.2.2.2.2.2.2.2.2.2.2.2.2.2.2.2.2.2.2.2.2.2.2.2.2.2.2.2.2.2.2.2.2.2.2.2.1, h.2.2.2.2.2.2.2.2.2.2.2.2.2.2.2.2.2.2.2.2.2.2.2.2.2.2.2.2.2.2.2.2.2.2.2.2.2.2.2.2.2.2.2.1, h.2.2.2.2.2.2.2.2.2.2.2.2.2.2.2.2.2.2.2.2.2.2.2.2.2.2.2.2.2.2.2.2.2.2.2.2.2.2.2.2.2.2.2.2.1, h.2.2.2.2.2.2.2.2.2.2.2.2.2.2.2.2.2.2.2.2.2.2.2.2.2.2.2.2.2.2.2.2.2.2.2.2.2.2.2.2.2.2.2.2.2.1, h.2.2.2.2.2.2.2.2.2.2.2.2.2.2.2.2.2.2.2.2.2.2.2.2.2.2.2.2.2.2.2.2.2.2.2.2.2.2.2.2.2.2.2.2.2.2.1, h.2.2.2.2.2.2.2.2.2.2.2.2.2.2.2.2.2.2.2.2.2.2.2.2.2.2.2.2.2.2.2.2.2.2.2.2.2.2.2.2.2.2.2.2.2.2.2.1, h.2.2.2.2.2.2.2.2.2.2.2.2.2.2.2.2.2.2.2.2.2.2.2.2.2.2.2.2.2.2.2.2.2.2.2.2.2.2.2.2.2.2.2.2.2.2.2.2.1, h.2.2.2.2.2.2.2.2.2.2.2.2.2.2.2.2.2.2.2.2.2.2.2.2.2.2.2.2.2.2.2.2.2.2.2.2.2.2.2.2.2.2.2.2.2.2.2.2.2.1, h.2.2.2.2.2.2.2.2.2.2.2.2.2.2.2.2.2.2.2.2.2.2.2.2.2.2.2.2.2.2.2.2.2.2.2.2.2.2.2.2.2.2.2.2.2.2.2.2.2.2.1, trivial⟩
theorem Facts.Cert9 (h : _root_.Facts) : Cert9.Facts :=
  ⟨h.2.2.2.2.2.2.2.2.2.2.2.2.2.2.2.2.2.2.2.2.2.2.2.2.2.2.2.2.2.2.2.2.2.2.2.2.2.2.2.2.2.2.2.2.2.2.2.2.2.2.2.1, h.2.2.2.2.2.2.2.2.2.2.2.2.2.2.2.2.2.2.2.2.2.2.2.2.2.2.2.2.2.2.2.2.2.2.2.2.2.2.2.2.2.2.2.2.2.2.2.2.2.2.2.2.1, h.2.2.2.2.2.2.2.2.2.2.2.2.2.2.2.2.2.2.2.2.2.2.2.2.2.2.2.2.2.2.2.2.2.2.2.2.2.2.2.2.2.2.2.2.2.2.2.2.2.2.2.2.2.1, h.2.2.2.2.2.2.2.2.2.2.2.2.2.2.2.2.2.2.2.2.2.2.2.2.2.2.2.2.2.2.2.2.2.2.2.2.2.2.2.2.2.2.2.2.2.2.2.2.2.2.2.2.2.2.1, … (the rest is mostly numbers)
theorem Facts.Cert8 (h : _root_.Facts) : Cert8.Facts :=
  ⟨h.2.2.2.2.2.2.2.2.2.2.2.2.2.2.2.2.2.2.2.2.2.2.2.2.2.2.2.2.2.2.2.2.2.2.2.2.2.2.2.2.2.2.2.2.2.2.2.2.2.2.2.2.2.2.2.2.2.2.2.2.2.2.2.2.2.2.2.2.2.2.2.2.2.2.2.2.2.2.2.2.2.2.2.2.2.2.2.2.2.2.2.2.2.2.2.2.2.2.2.2.2.2.2.2.2.1, h.2.2.2.2.2.2.2.2.2.2.2.2.2.2.2.2.2.2.2.2.2.2.2.2.2.2.2.2.2.2.2.2.2.2.2.2.2.2.2.2.2.2.2.2.2.2.2.2.2.2.2.2.2.2.2.2.2.2.2.2.2.2.2.2.2.2.2.2.2.2.2.2.2.2.2.2.2.2.2.2.2.2.2.2.2.2.2.2.2.2.2.2.2.2.2.2.2.2.2.2.2.2.2.2.2.2.1, … (the rest is mostly numbers)
theorem Facts.Main (h : _root_.Facts) : Main.Facts :=
  ⟨h.2.2.2.2.2.2.2.2.2.2.2.2.2.2.2.2.2.2.2.2.2.2.2.2.2.2.2.2.2.2.2.2.2.2.2.2.2.2.2.2.2.2.2.2.2.2.2.2.2.2.2.2.2.2.2.2.2.2.2.2.2.2.2.2.2.2.2.2.2.2.2.2.2.2.2.2.2.2.2.2.2.2.2.2.2.2.2.2.2.2.2.2.2.2.2.2.2.2.2.2.2.2.2.2.2.2.2.2.2.2.2.2.2.2.2.2.2.2.2.2.2.2.2.2.2.2.2.2.2.2.2.2.2.2.2.2.2.2.2.2.2.2.2.2.2.2.2.2.2.2.2.1, h.2.2.2.2.2.2.2.2.2.2.2.2.2.2.2.2.2.2.2.2.2.2.2.2.2.2.2.2.2.2.2.2.2.2.2.2.2.2.2.2.2.2.2.2.2.2.2.2.2.2.2.2.2.2.2.2.2.2.2.2.2.2.2.2.2.2.2.2.2.2.2.2.2.2.2.2.2.2.2.2.2.2.2.2.2.2.2.2.2.2.2.2.2.2.2.2.2.2.2.2.2.2.2.2.2.2.2.2.2.2.2.2.2.2.2.2.2.2.2.2.2.2.2.2.2.2.2.2.2.2.2.2.2.2.2.2.2.2.2.2.2.2.2.2.2.2.2.2.2.2.2.2.1, trivial⟩
section
theorem main : Facts → Claim (-13.845931) ∧ ¬Claim (370.112722) := fun h => by
  --> ⊢ Claim (-13.845931) ∧ ¬Claim 370.112722
  have all := Ry.ham1_all h.Pot h.Cover h.One h.One0 h.One1 h.Ham1
  --> all : Ry.ham1.All
  have upper := Ry.up1_lt h.Up1
  --> upper : (molecule 8 4 nuclei).groundEnergy < Numerics.uE
  obtain ⟨dist, ⟨a, b, c⟩, -⟩ := h.Main
  --> dist : ∀ i < Numerics.und, ∀ j < i, Numerics.umask (Numerics.uda i) ≠ Numerics.umask (Numerics.uda j) ∨ Numerics.umask (Numerics.udb i) ≠ Numerics.umask (Numerics.udb j)
  --> a : (Numerics.uE - (Numerics.c8E - 1e-6)) * Numerics.unorm ≤ 13.845931 * Numerics.uclosed
  --> b : Numerics.c9E ≤ 0;  c : Numerics.uE - Numerics.c9E < 370.112722
  obtain ⟨ℓ, nine⟩ := Ry.gap9 all h.Cert9
  --> ℓ : ℕ → QM.Fock →ₗ[ℝ] ℝ
  --> nine : ∀ (ψ : QM.Config 9 → ℝ), QM.Test ψ → Pauli 5 ψ → ∫ (x : QM.Config 9), ψ x ^ 2 = 1 → (0 < Numerics.c9nr → PureSpin 5 ψ) → (∀ j < 99, (ℓ j) (QM.Fock.embed 5 ψ) = 0) → Numerics.c9E ≤ (molecule 9 5 nuclei).energy ψ
  obtain ⟨_, eight⟩ := Ry.gap8 all h.Cert8
  --> eight : ∀ (ψ : QM.Config 8 → ℝ), QM.Test ψ → Pauli 6 ψ → ∫ (x : QM.Config 8), ψ x ^ 2 = 1 → (0 < 0 → PureSpin 6 ψ) → (∀ j < 0, (w✝ j) (QM.Fock.embed 6 ψ) = 0) → Numerics.c8E ≤ (molecule 8 6 nuclei).energy ψ
  have lower := Ry.level_ge b ℓ fun ψ t p n s z => nine ψ t p n (fun _ => s) z
  --> lower : Numerics.c9E ≤ states.level 99
  have quintet : Numerics.c8E ≤ (molecule 8 6 nuclei).groundEnergy := (QM.regular_molecule 8 6 nuclei).le_groundEnergy_iff_states.2
    fun ψ s => eight ψ ⟨s.1, s.2.1⟩ s.2.2.1 s.2.2.2 (fun z => absurd z (lt_irrefl 0)) fun j z => absurd z j.not_lt_zero
  have trial := Ry.up1.trial (Ry.up1_ok h.Up1) dist rfl (fun i j _ => by change Numerics.uW i j = _; rw [Numerics.uW]; /-> i j : ℕ;  x✝ : i ≤ j  ⊢ Numerics.uS j i - ∑ k ∈ Finset.range i, Numerics.uW k j * Numerics.uW k i / Numerics.uW k k = Ry.up1.S j i - ∑ k ∈ Finset.range i, Ry.up1.W k j * Ry.up1.W k i / Ry.up1.W k k -/ rfl)
    fun i p => by change Numerics.uU i p = _; rw [Numerics.uU]; /-> i p : ℕ  ⊢ (Numerics.kron i p - ∑ k ∈ Finset.range i, Numerics.uW k i / √(Numerics.uW k k) * Numerics.uU k p) / √(Numerics.uW i i) = (Ry.dl i p - ∑ k ∈ Finset.range i, Ry.up1.W k i / √(Ry.up1.W k k) * Ry.up1.U k p) / √(Ry.up1.W i i) -/ rfl
  --> trial : ∃ ψ η, QM.Admits (Pauli 4) ψ ∧ (molecule 8 4 nuclei).energy ψ < Ry.up1.E * ∫ (x : QM.Config 8), ψ x ^ 2 ∧ QM.Trial η ∧ Ry.Low η ∧ ∫ (x : QM.Config 8), ψ x ^ 2 = ∑ i ∈ Finset.range Ry.up1.nd, Ry.up1.c i * Ry.up1.c i ∧ (2 * ∫ (x : QM.Config 8), η x * ψ x) - ∫ (x : QM.Config 8), η x ^ 2 = ∑ i ∈ Finset.range Ry.up1.nd, if Ry.up1.da i = Ry.up1.db i then Ry.up1.c i * Ry.up1.c i else 0
  have bound := Ry.level_le' (L := Numerics.c8E - 0.000001) (E := Numerics.c8E - 0.000001 + 13.845931) (U := Numerics.uE) (n := Numerics.unorm) (w := Numerics.uclosed)
    quintet (by linarith only) (by linarith only) (by rwa [add_sub_cancel_left]) trial (δ := 0.0000001) (by norm_num)
  --> bound : states.level 99 < Numerics.c8E - 1e-6 + 13.845931 + 2 * 1e-7
  unfold Claim quantity
  --> ⊢ -13.845931 ≤ (molecule 8 4 nuclei).groundEnergy - states.level 99 ∧ ¬370.112722 ≤ (molecule 8 4 nuclei).groundEnergy - states.level 99
  refine ⟨?_, not_le.2 (by linarith only [upper, lower, c])⟩
  --> ⊢ -13.845931 ≤ (molecule 8 4 nuclei).groundEnergy - states.level 99
  rcases lt_or_ge (molecule 8 4 nuclei).groundEnergy Numerics.c8E with low | high
  --> low : (molecule 8 4 nuclei).groundEnergy < Numerics.c8E
  · linarith only [Ry.level_le quintet low]
  --> high : Numerics.c8E ≤ (molecule 8 4 nuclei).groundEnergy
  · linarith only [bound, high]
end
```
